# Ground-state energy of a bipartite spin glass in a field: bounds proved in Lean

## Problem

One layer has n spins σ(i) = ±1 and another has 2n spins τ(j) = ±1. Every pair of spins from different layers has an independent coupling J(i,j) that is +1 or −1 with equal probability. The number is the limit superior, as n goes to infinity, of the expected maximum over the spins of Σ J(i,j) σ(i) τ(j) / √n + (Σ σ(i) + Σ τ(j)) / 4, divided by n.

## Result

The exact value is between 2.68938687747723473182167932 and 2.68938687747723473182182482. The gap is 5.4e-23 of its size.

## The claim in Lean 4

```lean
import Mathlib

namespace Problem

noncomputable section

open scoped BigOperators

def sign (b : Bool) : ℝ := if b then 1 else -1

abbrev Couplings (n : ℕ) := Fin n → Fin (2 * n) → Bool

def gain {n : ℕ} (J : Couplings n) (σ : Fin n → Bool) (τ : Fin (2 * n) → Bool) : ℝ :=
  (∑ i, ∑ j, sign (J i j) * sign (σ i) * sign (τ j)) / Real.sqrt n +
    ((∑ i, sign (σ i)) + ∑ j, sign (τ j)) / 4

def meanBest (n : ℕ) : ℝ := 𝔼 J : Couplings n, ⨆ σ, ⨆ τ, gain J σ τ

end

end Problem

noncomputable def value : ℝ :=
  Filter.limsup (fun n : ℕ => Problem.meanBest n / (n : ℝ)) Filter.atTop

def Lower (b : ℝ) : Prop := b ≤ value

def Upper (b : ℝ) : Prop := value ≤ b
```

## Numerical facts for the lower bound

These assertions were checked in ball arithmetic. The proof assumes them, as the proposition `Facts` about exact real numbers, with their definitions in the namespace `Numerics`. A body of `...` stands for an array in the certificate.

```python
bits = 192

# ---- The store of coefficients. The proof treats `coef` as opaque. ----

def coefCount() -> Nat: ...
def coefBytes(c: Nat) -> Nat: ...
def coefTop(c: Nat) -> Real: ...
def coefExp(c: Nat) -> Nat: ...
def lowByte(c: Nat) -> Nat: ...

@table(coefCount())
def coefAt(c: Nat) -> Nat:
    return 0 if c == 0 else coefAt(c - 1) + coefBytes(c - 1)

@table(1024)
def twoTo(n: Nat) -> Real:
    return real(2) ** n

@table(coefCount())
def coef(c: Nat) -> Real:
    low = sum(lowByte(coefAt(c) + b) * twoTo(8 * b) for b in range(coefBytes(c)))
    return (coefTop(c) * twoTo(8 * coefBytes(c)) + low) / twoTo(coefExp(c))

# Row p has the coefficients coef(rowStart(p) + k), k < rowSize(p).
def rowStart(p: Nat) -> Nat: ...
def rowSize(p: Nat) -> Nat: ...

# Sheet f has the rows sheetStart(f) + a, a < sheetRows(f), cut off at sheetCols(f).
def sheetStart(f: Nat) -> Nat: ...
def sheetRows(f: Nat) -> Nat: ...
def sheetCols(f: Nat) -> Nat: ...

# ---- Chebyshev series ----

def chebT(n: Nat, x: Real) -> Real:
    return (cos(n * (pi / 2 - arcsin(x))) if abs(x) <= 1 else
            1 if n == 0 else x if n == 1 else 2 * x * chebT(n - 1, x) - chebT(n - 2, x))

# The d-th derivative of T_n at 1, which bounds it on [-1, 1].
def chebMax(d: Nat, n: Nat) -> Real:
    return prod((real(n) ** 2 - real(l) ** 2) / (2 * real(l) + 1) for l in range(d))

# The d-th derivative of T_n at x, given a = T_{n-1}(x) and b = T_n(x).
def chebLift(d: Nat, n: Nat, x: Real, a: Real, b: Real) -> Real:
    return (x ** (n + d) * chebMax(d, n) if abs(x) == 1 else
            b if d == 0 else
            n * (a - x * b) / (1 - x * x) if d == 1 else
            ((2 * real(d) - 3) * x * chebLift(d - 1, n, x, a, b)
             - (real(n) ** 2 - (real(d) - 2) ** 2) * chebLift(d - 2, n, x, a, b)) / (1 - x * x))

def cheb(d: Nat, n: Nat, x: Real) -> Real:
    return chebT(n, x) if d == 0 and abs(x) != 1 else chebLift(d, n, x, chebT(n - 1, x), chebT(n, x))

def node(n: Nat, j: Nat) -> Real:
    return cos((2 * real(j) + 1) / (2 * real(n)) * pi)

# T_k(node(n, j)) = wave(n, k * (2 * j + 1) % (4 * n))
def wave(n: Nat, m: Nat) -> Real:
    return cos(m / (2 * real(n)) * pi)

def fejer(n: Nat, x: Real) -> Real:
    return sum((real(1) if k == 0 else 2) / (1 - 4 * real(k) ** 2) * chebT(2 * k, x) for k in range(n))

def series(n: Nat, p: Nat, m: Nat, o: Nat, d: Nat, x: Real) -> Real:
    return sum(coef(rowStart(p) + k) * cheb(d, m * k + o, x) for k in range(n))

def seriesMax(n: Nat, p: Nat, m: Nat, o: Nat, d: Nat) -> Real:
    return sum(abs(coef(rowStart(p) + k)) * chebMax(d, m * k + o) for k in range(n))

def sheetSize(f: Nat, a: Nat) -> Nat:
    return min(rowSize(sheetStart(f) + a), sheetCols(f))

# The e-th derivative in t and the d-th in z of a polynomial with parity o in z.
def sheet(f: Nat, o: Nat, e: Nat, d: Nat, t: Real, z: Real) -> Real:
    @table(sheetCols(f))
    def zb(k: Nat) -> Real:
        return cheb(d, 2 * k + o, z)
    return sum(cheb(e, a, t) * sum(coef(rowStart(sheetStart(f) + a) + k) * zb(k) for k in range(sheetSize(f, a)))
               for a in range(sheetRows(f)))

def sheetMax(f: Nat, o: Nat, e: Nat, d: Nat) -> Real:
    return sum(chebMax(e, a) * seriesMax(sheetSize(f, a), sheetStart(f) + a, 2, o, d) for a in range(sheetRows(f)))

# Lower bounds come from a fine uniform grid and a bound on the derivative.
def fineSteps() -> Nat: ...
def fineTerms() -> Nat: ...
fineN = fineSteps() + 1

def fine(j: Nat) -> Real:
    return (2 * real(j) + 1) / fineN - 1

@table(2, fineN, fineTerms())
def fineCheb(d: Nat, j: Nat, n: Nat) -> Real:
    return cheb(d, n, fine(j))

def seriesFine(p: Nat, m: Nat, o: Nat, d: Nat, j: Nat) -> Real:
    return sum(coef(rowStart(p) + k) * fineCheb(d, j, m * k + o) for k in range(rowSize(p)))

def curve(p: Nat, d: Nat, t: Real) -> Real:
    return series(rowSize(p), p, 1, 0, d, t)

def curveDeg(p: Nat) -> Nat:
    return rowSize(p) - 1

def curveCount() -> Nat: ...

@table(curveCount(), 3)
def curveMax(p: Nat, d: Nat) -> Real:
    return seriesMax(rowSize(p), p, 1, 0, d)

def curveLow(p: Nat, d: Nat, j: Nat) -> Real:
    return seriesFine(p, 1, 0, d, j) - curveMax(p, d + 1) / fineN

# ---- The certificate (see C/Abstract.lean): species s < 2, slab i < slabs, o = 1 for U and o = 0 for R ----

def slabCount() -> Nat: ...
def rsbSlab() -> Nat: ...
def invTemp(s: Nat) -> Real: ...
def gamRow(i: Nat) -> Nat: ...
def qRow(s: Nat, i: Nat) -> Nat: ...
def ellRow(s: Nat, i: Nat) -> Nat: ...
def slackRow(s: Nat, i: Nat) -> Nat: ...
def gRow(s: Nat) -> Nat: ...
def startRow(s: Nat) -> Nat: ...
def zhAt(s: Nat) -> Nat: ...
def sheetOf(s: Nat, i: Nat, o: Nat) -> Nat: ...
def tailExp(s: Nat, i: Nat) -> Real: ...
def ellLow(s: Nat, i: Nat) -> Real: ...
def gLow(s: Nat) -> Real: ...
slabs = slabCount()

# Tolerances: w = 0 for R, 1 for U, 2 for the overlap, 3 for the start, 4 for the total.
def tol(w: Nat, s: Nat, i: Nat) -> Real: ...

# The tag only serves solver/pack.py, which fits the tolerances.
def excess(tag: Nat, w: Nat, s: Nat, i: Nat, x: Real) -> Real:
    return x - tol(w, s, i)

def own(s: Nat, i: Nat, d: Nat, t: Real) -> Real:
    return curve(qRow(1 - s, i), d, t) / (real(s) + 1)

def stretch(s: Nat, d: Nat, z: Real) -> Real:
    return series(rowSize(gRow(s)), gRow(s), 2, 1, d, z)

def stretchMax(s: Nat, d: Nat) -> Real:
    return seriesMax(rowSize(gRow(s)), gRow(s), 2, 1, d)

def stretchDeg(s: Nat) -> Nat:
    return 2 * (rowSize(gRow(s)) - 1) + 1

def win(s: Nat, i: Nat, e: Nat, d: Nat, t: Real, z: Real) -> Real:
    return curve(ellRow(s, i), e, t) * stretch(s, d, z)

@table(2, slabs, 2, 2)
def winMax(s: Nat, i: Nat, e: Nat, d: Nat) -> Real:
    return curveMax(ellRow(s, i), e) * stretchMax(s, d)

def sol(s: Nat, i: Nat, o: Nat, e: Nat, d: Nat, t: Real, z: Real) -> Real:
    return sheet(sheetOf(s, i, o), o, e, d, t, z)

@table(2, slabs, 2, 2)
def solMax(s: Nat, i: Nat, o: Nat, d: Nat) -> Real:
    return sheetMax(sheetOf(s, i, o), o, 0, d)

def degT(s: Nat, i: Nat, o: Nat) -> Nat:
    return sheetRows(sheetOf(s, i, o)) - 1

def degZ(s: Nat, i: Nat, o: Nat) -> Nat:
    return 2 * (sheetCols(sheetOf(s, i, o)) - 1) + o

@table(2)
def qEnd(s: Nat) -> Real:
    return curve(qRow(s, slabs - 1), 0, 1)

@table(2)
def gEnd(s: Nat) -> Real:
    return stretch(s, 0, 1)

@table(2, slabs)
def slabMass(s: Nat, i: Nat) -> Real:
    return curve(gamRow(i), 0, 1) * (curve(qRow(s, i), 0, 1) - curve(qRow(s, i), 0, -1))

# ---- The curves ----

assert 1 <= rsbSlab() and rsbSlab() < slabs and invTemp(0) <= invTemp(1)
assert all(rowSize(gamRow(i)) == 0 for i in range(rsbSlab()))
assert all(0 <= curveLow(gamRow(i), 1, j) for i in range(slabs) for j in range(fineN))
assert all(curve(gamRow(i), 0, 1) <= curve(gamRow(i + 1), 0, -1) for i in range(slabs - 1))
assert curve(gamRow(slabs - 1), 0, 1) < invTemp(0)

assert all(0 < invTemp(s) and 0 < gLow(s) for s in range(2))
assert all(gLow(s) <= seriesFine(gRow(s), 2, 1, 1, j) - stretchMax(s, 2) / fineN for s in range(2) for j in range(fineN))
assert all(0 < ellLow(s, i) for s in range(2) for i in range(slabs))
assert all(ellLow(s, i) <= curveLow(ellRow(s, i), 0, j) for s in range(2) for i in range(slabs) for j in range(fineN))
assert all(curve(ellRow(s, i), 0, 1) == curve(ellRow(s, i + 1), 0, -1) for s in range(2) for i in range(slabs - 1))

assert all(0 < curveLow(qRow(s, i), 1, j) for s in range(2) for i in range(slabs) for j in range(fineN))
assert all(curve(qRow(s, 0), 0, -1) == 0 and 1 / 8 <= curve(qRow(s, rsbSlab()), 0, -1) for s in range(2))
assert all(curve(qRow(s, i), 0, 1) == curve(qRow(s, i + 1), 0, -1) for s in range(2) for i in range(slabs - 1))
assert all(sum(slabMass(s, i) for i in range(slabs)) < 4 for s in range(2))

def room(s: Nat, i: Nat, x: Real, q: Real) -> Real:
    return x * x - (2 * tailExp(s, i) * (qEnd(s) - q) + (tailExp(s, i) / (2 * invTemp(s))) ** 2)

def roomLow(s: Nat, i: Nat, j: Nat) -> Real:
    return (room(s, i, seriesFine(ellRow(s, i), 1, 0, 0, j) * gEnd(s), seriesFine(qRow(s, i), 1, 0, 0, j))
            - 2 * (winMax(s, i, 0, 0) * winMax(s, i, 1, 0) + abs(tailExp(s, i)) * curveMax(qRow(s, i), 1)) / fineN)

assert all(0 <= roomLow(s, i, j) for s in range(2) for i in range(slabs) for j in range(fineN))

# ---- The edges of the slabs ----

def fluxErr(s: Nat, i: Nat) -> Real:
    return 8 * exp(-tailExp(s, i)) * (winMax(s, i, 1, 0) * solMax(s, i, 0, 0) + curveMax(qRow(s, i), 1) * (
        solMax(s, i, 0, 1) / (ellLow(s, i) * gLow(s)) + 3 * invTemp(s) * solMax(s, i, 0, 0)))

def edgeErr(s: Nat, i: Nat) -> Real:
    n = degT(s, i, 1) + 1
    return sqrt(2 * sum((sol(s, i, 1, 0, 0, node(n, j), 1) - 1) ** 2 for j in range(n)))

def joinErr(s: Nat, i: Nat, o: Nat) -> Real:
    n = max(degZ(s, i, o), degZ(s, i + 1, o)) // 2 + 1
    def f(z: Real) -> Real:
        return sol(s, i, o, 0, 0, 1, z) - sol(s, i + 1, o, 0, 0, -1, z)
    return sqrt(4 * sum(f(node(2 * n, j)) ** 2 for j in range(n)))

def finalErr(s: Nat, i: Nat) -> Real:
    n = (2 * degZ(s, i, 1) + stretchDeg(s)) // 2 + 1
    def f(z: Real) -> Real:
        return sol(s, i, 1, 0, 1, 1, z) - invTemp(s) * win(s, i, 0, 1, 1, z) * (1 - sol(s, i, 1, 0, 0, 1, z) ** 2)
    return sqrt(4 * sum(f(node(2 * n, j)) ** 2 for j in range(n)))

def startTime(s: Nat) -> Real:
    return curve(qRow(s, 1), 0, -1)

def startOdeErr(s: Nat) -> Real:
    n = curveDeg(startRow(s)) + 2 * stretchDeg(s) + 1
    def f(z: Real) -> Real:
        return (startTime(s) * curve(startRow(s), 1, z)
                + win(s, 1, 0, 1, -1, z) * (win(s, 1, 0, 0, -1, z) - 1 / 4) * curve(startRow(s), 0, z))
    return sqrt(2 * sum(f(node(n, j)) ** 2 for j in range(n)))

def startZeroErr(s: Nat) -> Real:
    return abs(curve(startRow(s), 0, 0) - exp(-(1 / (32 * startTime(s)))) / sqrt(2 * pi * startTime(s)))

def startEvenErr(s: Nat) -> Real:
    n = max(curveDeg(startRow(s)), degZ(s, 1, 0)) + 1
    def f(z: Real) -> Real:
        return sol(s, 1, 0, 0, 0, -1, z) - (curve(startRow(s), 0, z) + curve(startRow(s), 0, -z)) / 2
    return sqrt(2 * sum(f(node(n, j)) ** 2 for j in range(n)))

assert all(excess(3, 1, s, i, 2 * exp(-tailExp(s, i))) <= 0 for s in range(2) for i in range(slabs))
assert all(excess(4, 0, s, i, fluxErr(s, i)) <= 0 for s in range(2) for i in range(slabs))
assert all(excess(5, 1, s, i, edgeErr(s, i)) <= 0 for s in range(2) for i in range(slabs))
assert all(excess(6, 1, s, i, joinErr(s, i, 1)) <= 0 for s in range(2) for i in range(slabs - 1))
assert all(excess(7, 0, s, i, joinErr(s, i, 0) * winMax(s, i, 0, 1)) <= 0 for s in range(2) for i in range(slabs - 1))
assert all(excess(6, 1, s, slabs - 1, finalErr(s, slabs - 1)) <= 0 for s in range(2))
assert all(excess(8, 3, s, 0, startOdeErr(s)) <= 0 and excess(9, 3, s, 0, startZeroErr(s)) <= 0
           and excess(10, 3, s, 0, startEvenErr(s)) <= 0 for s in range(2))

# ---- The two equations ----

# The residual of the equation for f, times denom(o, l, g1).
def numer(o: Nat, ga: Real, dq: Real, l: Real, dl: Real, g0: Real, g1: Real, g2: Real,
          u: Real, uz: Real, f: Real, ft: Real, fz: Real, fzz: Real) -> Real:
    return (l * g1 ** 2 * (l * g1 * ft - dl * g0 * fz + dq * ga * (uz * f + u * fz) / (real(o) + 1))
            + (real(o) - 0.5) * dq * (fzz * g1 - fz * g2))

def denom(o: Nat, l: Real, g1: Real) -> Real:
    return l * g1 ** 2 * (l * g1) ** o

def gridT(s: Nat, i: Nat) -> Nat:
    l = curveDeg(ellRow(s, i))
    return max(degT(s, i, 0), degT(s, i, 1)) + l + max(l, curveDeg(qRow(s, i)) + curveDeg(gamRow(i)) + degT(s, i, 1)) + 1

def gridZ(s: Nat, i: Nat) -> Nat:
    return (max(degZ(s, i, 0), degZ(s, i, 1)) + degZ(s, i, 1) + 3 * stretchDeg(s)) // 2 + 1

def pdeExcess(s: Nat, i: Nat) -> Real:
    A = gridT(s, i)
    B = gridZ(s, i)
    rows = max(degT(s, i, 0), degT(s, i, 1)) + 1
    @table(8 * B)
    def cs(m: Nat) -> Real:
        return wave(2 * B, m)
    def zT(b: Nat, n: Nat) -> Real:
        return cs(n * (2 * b + 1) % (4 * (2 * B)))
    @table(B)
    def zn(b: Nat) -> Real:
        return node(2 * B, b)
    @table(B, 3, max(degZ(s, i, 0), degZ(s, i, 1)) + 1)
    def zb(b: Nat, d: Nat, n: Nat) -> Real:
        return chebLift(d, n, zn(b), zT(b, n - 1), zT(b, n))
    @table(2, A, rows)
    def tb(e: Nat, a: Nat, n: Nat) -> Real:
        return cheb(e, n, node(A, a))
    @table(B, 3, 2, rows)
    def half(b: Nat, d: Nat, o: Nat, n: Nat) -> Real:
        p = rowStart(sheetStart(sheetOf(s, i, o)) + n)
        return sum(coef(p + k) * zb(b, d, 2 * k + o) for k in range(sheetSize(sheetOf(s, i, o), n)))
    def val(o: Nat, e: Nat, d: Nat, a: Nat, b: Nat) -> Real:
        return sum(tb(e, a, n) * half(b, d, o, n) for n in range(sheetRows(sheetOf(s, i, o))))
    @table(2, 2, B, A)
    def kept(o: Nat, d: Nat, b: Nat, a: Nat) -> Real:
        return val(o, 0, d, a, b)
    @table(A)
    def ga(a: Nat) -> Real:
        return curve(gamRow(i), 0, node(A, a))
    @table(A)
    def dq(a: Nat) -> Real:
        return curve(qRow(s, i), 1, node(A, a))
    @table(2, A)
    def el(e: Nat, a: Nat) -> Real:
        return curve(ellRow(s, i), e, node(A, a))
    @table(3, B)
    def gg(d: Nat, b: Nat) -> Real:
        return stretch(s, d, zn(b))
    def bound(o: Nat) -> Real:
        return sqrt(8 * sum(numer(o, ga(a), dq(a), el(0, a), el(1, a), gg(0, b), gg(1, b), gg(2, b),
                                  kept(1, 0, b, a), kept(1, 1, b, a),
                                  kept(o, 0, b, a), val(o, 1, 0, a, b), kept(o, 1, b, a), val(o, 0, 2, a, b)) ** 2
                            for b in range(B) for a in range(A))) / denom(o, ellLow(s, i), gLow(s))
    return max(excess(0, 0, s, i, bound(0)), excess(1, 1, s, i, bound(1)))

assert all(pdeExcess(s, i) <= 0 for s in range(2) for i in range(slabs))

# ---- The overlaps ----

def ovGridT(s: Nat, i: Nat) -> Nat:
    return max(max(curveDeg(qRow(1 - s, i)), 2 * curveDeg(slackRow(s, i))),
               degT(s, i, 0) + curveDeg(ellRow(s, i)) + 2 * degT(s, i, 1)) + 1

def ovGridZ(s: Nat, i: Nat) -> Nat:
    return (degZ(s, i, 0) + stretchDeg(s) + 2 * degZ(s, i, 1)) // 2 + 1

def ovErr(s: Nat, i: Nat) -> Real:
    A = ovGridT(s, i)
    B = ovGridZ(s, i)
    rows = max(degT(s, i, 0), degT(s, i, 1)) + 1
    @table(8 * B)
    def cs(m: Nat) -> Real:
        return wave(2 * B, m)
    @table(A, rows)
    def tb(a: Nat, n: Nat) -> Real:
        return cheb(0, n, node(A, a))
    @table(B, 2, rows)
    def half(b: Nat, o: Nat, n: Nat) -> Real:
        p = rowStart(sheetStart(sheetOf(s, i, o)) + n)
        return sum(coef(p + k) * cs((2 * k + o) * (2 * b + 1) % (4 * (2 * B))) for k in range(sheetSize(sheetOf(s, i, o), n)))
    @table(B, 2, A)
    def val(b: Nat, o: Nat, a: Nat) -> Real:
        return sum(tb(a, n) * half(b, o, n) for n in range(sheetRows(sheetOf(s, i, o))))
    @table(B)
    def weight(b: Nat) -> Real:
        return sum((real(1) if k == 0 else 2) / (1 - 4 * real(k) ** 2) * cs(2 * k * (2 * b + 1) % (4 * (2 * B))) for k in range(B))
    @table(B)
    def gg(b: Nat) -> Real:
        return stretch(s, 1, node(2 * B, b))
    def f(a: Nat) -> Real:
        t = node(A, a)
        l = curve(ellRow(s, i), 0, t)
        return own(s, i, 0, t) + curve(slackRow(s, i), 0, t) ** 2 - (
            1 - 2 * sum(weight(b) * (val(b, 0, a) * (l * gg(b)) * (1 - val(b, 1, a) ** 2)) for b in range(B)) / B)
    return sqrt(2 * sum(f(a) ** 2 for a in range(A)))

assert all(i == 0 or excess(2, 2, s, i, ovErr(s, i)) <= 0 for s in range(2) for i in range(slabs))

# ---- The accumulated errors ----

def slopeMax(s: Nat, i: Nat) -> Real:
    return solMax(s, i, 1, 1) / (ellLow(s, i) * gLow(s))

@table(2, slabs + 1)
def errB(s: Nat, i: Nat) -> Real:
    return sum(5.001 * tol(1, s, i + k) for k in range(slabs - i))

@table(2, slabs + 1)
def errA(s: Nat, i: Nat) -> Real:
    return sum(errB(s, i + k) * (slabMass(s, i + k) + 1e-30) for k in range(slabs - i))

def errU(s: Nat, i: Nat) -> Real:
    return errB(s, i) + errA(s, i) * slopeMax(s, i)

@table(2)
def errStart(s: Nat) -> Real:
    return (2 * winMax(s, 1, 0, 0) * tol(3, s, 0) * (1 + exp(1 / (32 * startTime(s))) * (1 + 1 / startTime(s)))
            + 2 * tol(1, s, 1))

@table(2, slabs)
def errC(s: Nat, i: Nat) -> Real:
    return 1.001 * (errStart(s) + sum(8 * tol(0, s, k + 1) + 4 * solMax(s, k + 1, 0, 0) * errU(s, k + 1) * slabMass(s, k + 1)
                                      for k in range(i)))

def errOv(s: Nat, i: Nat) -> Real:
    return errC(s, i) + 2 * solMax(s, i, 0, 0) * winMax(s, i, 0, 0) * errU(s, i) * (2 + errU(s, i))

def zh(s: Nat) -> Real:
    return coef(zhAt(s))

def uhLow(s: Nat) -> Real:
    return sol(s, 0, 1, 0, 0, -1, zh(s)) - errU(s, 0)

assert all(0 <= errB(s, slabs) and 0 <= errA(s, slabs) and errStart(s) < errC(s, 0) for s in range(2))
assert all(tol(1, s, i) <= 1 / 100 for s in range(2) for i in range(slabs))
assert all(errB(s, i + 1) + 5 * tol(1, s, i) <= errB(s, i) for s in range(2) for i in range(slabs))
assert all(errA(s, i + 1) + errB(s, i) * slabMass(s, i) < errA(s, i) for s in range(2) for i in range(slabs))
assert all(i == 0 or errC(s, i - 1) + 8 * tol(0, s, i) + 4 * solMax(s, i, 0, 0) * errU(s, i) * slabMass(s, i) < errC(s, i)
           for s in range(2) for i in range(slabs))
assert all(excess(11, 4, 0, 0, tol(2, s, i) + errOv(s, i)) <= 0 for s in range(2) for i in range(slabs))
assert all(i < rsbSlab() or rowSize(slackRow(s, i)) == 0 for s in range(2) for i in range(slabs))
assert all(0 <= zh(s) and zh(s) <= 1 and win(s, 0, 0, 0, -1, zh(s)) <= 1 / 4 for s in range(2))
assert all(excess(12, 4, 0, 0, 8 * (1 / 4 - win(s, 0, 0, 0, -1, zh(s)) + 2 * winMax(s, 0, 0, 0) * errU(s, 0))) <= 0
           for s in range(2))
assert all(1 / 10 <= uhLow(s) and own(s, 0, 0, 1) <= uhLow(s) ** 2 for s in range(2))

# ---- The value ----

def slabEnergy(i: Nat) -> Real:
    n = (curveDeg(gamRow(i)) + curveDeg(qRow(0, i)) + curveDeg(qRow(1, i))) // 2 + 1
    def f(t: Real) -> Real:
        return curve(gamRow(i), 0, t) * (own(0, i, 1, t) * (1 - own(1, i, 0, t)) + own(1, i, 1, t) * (1 - own(0, i, 0, t)))
    return sum(fejer(n, node(2 * n, j)) * f(node(2 * n, j)) for j in range(2 * n)) / n

def potential(s: Nat) -> Real:
    n = (degZ(s, 0, 1) + stretchDeg(s)) // 2 + 1
    def f(z: Real) -> Real:
        return sol(s, 0, 1, 0, 0, -1, z) * win(s, 0, 0, 1, -1, z)
    return win(s, 0, 0, 0, -1, 1) - (1 - zh(s)) / 2 * (
        sum(fejer(n, node(2 * n, j)) * f((1 - zh(s)) / 2 * node(2 * n, j) + (1 + zh(s)) / 2) for j in range(2 * n)) / n)

centre = potential(0) + 2 * potential(1) + sum(slabEnergy(i) for i in range(slabs))
eta = tol(4, 0, 0)
defect1 = 1 - own(0, slabs - 1, 0, 1)
defect2 = 1 - own(1, slabs - 1, 0, 1)

upper = 2.68938687747723473182182482
lower = 2.68938687747723473182167932

assert show(centre) <= 3 and 0 < show(eta) and eta <= 1 / 1000 and 0 <= show(defect1) and 0 <= show(defect2)
assert show(centre + 7 * eta + invTemp(1) * (defect1 + eta) * (defect2 + eta)) <= upper
assert lower <= show(centre - 240 * eta - (13 * (defect1 + eta) + 1 / real(10) ** 21) / invTemp(0)
                     - 2 * ((13 * (defect2 + eta) + 1 / real(10) ** 21) / invTemp(1)))
```

The certificate's arrays, by value or by size: slabCount = 59; rsbSlab = 9; invTemp = [4000000.0, 320000000000.0]; fineSteps = 4095; gamRow: 59; qRow: 2 × 59; ellRow: 2 × 59; curveCount = 295; fineTerms = 36; slackRow: 2 × 59; gRow = [413, 414]; startRow = [415, 416]; zhAt = [5663, 5664]; tol: 5 × 2 × 59; sheetOf: 2 × 59 × 2; sheetStart: 236; sheetRows: 236; sheetCols: 236; rowSize: 8647; rowStart: 8648; coefCount = 684752; coefBytes: 684752; coefTop: 684752; coefExp: 684752; lowByte: 3725375; gLow = [0.12370604633912444, 0.12370604633912444]; ellLow: 2 × 59; tailExp: 2 × 59.

The calls to `show` printed:

```text
[2.689386877477234731821821 +/- 3.35e-25]
[5.542960824307124249938114e-25 +/- 3.77e-50]
[7.555503764081695563063315e-24 +/- 2.52e-49]
[1.022575860031759988654130e-13 +/- 4.39e-38]
[2.689386877477234731821825 +/- 1.90e-25]
[2.689386877477234731821679 +/- 3.26e-25]
```

## Proof for the lower bound

Comments that start with `-->` or `/->` are Lean's own output: what is new in the first goal and its hypotheses before the next tactic, apart from very long entries. In them, … is a subterm that hasn't changed since that goal or hypothesis was last shown.

```lean
section -- SG.Defs


/-! Shared definitions, and the statements that connect the parts of the proof. See ./PLAN.md. -/

noncomputable section

open MeasureTheory ProbabilityTheory Filter

namespace SG

/-! ### The Gaussian model -/

/-- The standard Gaussian law. -/
abbrev stdG : Measure ℝ := gaussianReal 0 1

/-- Independent standard Gaussians indexed by `ι`. -/
abbrev piG (ι : Type*) [Fintype ι] : Measure (ι → ℝ) := Measure.pi fun _ => stdG

/-- A configuration of both layers. -/
abbrev Cfg (n : ℕ) := (Fin n → Bool) × (Fin (2 * n) → Bool)

/-- `Problem.gain` with real couplings. -/
def gainR {n : ℕ} (J : Fin n × Fin (2 * n) → ℝ) (c : Cfg n) : ℝ :=
  (∑ i, ∑ j, J (i, j) * Problem.sign (c.1 i) * Problem.sign (c.2 j)) / Real.sqrt n +
    ((∑ i, Problem.sign (c.1 i)) + ∑ j, Problem.sign (c.2 j)) / 4

/-- `Problem.meanBest` with Gaussian couplings. -/
def gaussBest (n : ℕ) : ℝ := ∫ J, ⨆ c : Cfg n, gainR J c ∂piG (Fin n × Fin (2 * n))

def GUpper (b : ℝ) : Prop := ∀ ε > 0, ∀ᶠ n : ℕ in atTop, gaussBest n / n ≤ b + ε

def GLower (b : ℝ) : Prop := ∀ ε > 0, ∀ᶠ n : ℕ in atTop, b - ε ≤ gaussBest n / n

/-! ### The one-spin Parisi recursion -/

/-- The heat semigroup at variance `v`. -/
def heat (v : ℝ) (g : ℝ → ℝ) (x : ℝ) : ℝ := ∫ z, g (x + Real.sqrt v * z) ∂stdG

/-- One Cole–Hopf step with Parisi parameter `m > 0` and variance `v ≥ 0`. -/
def ch (m v : ℝ) (φ : ℝ → ℝ) (x : ℝ) : ℝ :=
  Real.log (heat v (fun y => Real.exp (m * φ y)) x) / m

/-- The Markov operator of that step, applied to `g`. -/
def tilt (m v : ℝ) (φ g : ℝ → ℝ) (x : ℝ) : ℝ :=
  heat v (fun y => g y * Real.exp (m * φ y)) x / heat v (fun y => Real.exp (m * φ y)) x

/-- The terminal condition. -/
def lcosh (β x : ℝ) : ℝ := Real.log (2 * Real.cosh (β * x)) / β

/-- The steps `(m, v)` of the list, earliest first, applied to the terminal potential `φ`. -/
def PhiL (φ : ℝ → ℝ) : List (ℝ × ℝ) → ℝ → ℝ
  | [] => φ
  | s :: L => ch s.1 s.2 (PhiL φ L)

/-- The Markov operator of those steps, applied to `g`. -/
def TrL (φ g : ℝ → ℝ) : List (ℝ × ℝ) → ℝ → ℝ
  | [] => g
  | s :: L => tilt s.1 s.2 (PhiL φ L) (TrL φ g L)

/-- The steps from node `a` to node `b`. Step `k` has parameter `m k` and runs from time `q k` to `q (k+1)`. -/
def steps (m q : ℕ → ℝ) (a b : ℕ) : List (ℝ × ℝ) :=
  (List.range' a (b - a)).map fun k => (m k, q (k + 1) - q k)

/-- The Parisi solution at node `k ≤ N`. -/
def Phi (β : ℝ) (m q : ℕ → ℝ) (N k : ℕ) : ℝ → ℝ := PhiL (lcosh β) (steps m q k N)

/-- `E[g(X_k) | X_j = ·]` for `j ≤ k ≤ N`. -/
def Tr (β : ℝ) (m q : ℕ → ℝ) (N j k : ℕ) (g : ℝ → ℝ) : ℝ → ℝ :=
  TrL (Phi β m q N k) g (steps m q j k)

/-- The overlap `E[Φ'_k(X_k)²]` at node `k ≤ N`, with `X_0 = 1/4`. -/
def ov (β : ℝ) (m q : ℕ → ℝ) (N k : ℕ) : ℝ :=
  Tr β m q N 0 k (fun x => deriv (Phi β m q N k) x ^ 2) (1 / 4)

/-- A valid schedule with `N` steps. -/
structure Sched (β : ℝ) (m q : ℕ → ℝ) (N : ℕ) : Prop where
  β_pos : 0 < β
  m_pos : ∀ k < N, 0 < m k
  m_le : ∀ k < N, m k ≤ β
  q_le : ∀ k < N, q k ≤ q (k + 1)

/-! ### The certificate -/

/-- One species: field variances `q`, target overlaps `r`. Steps before `k0` are the replica-symmetric stretch. -/
structure Side (η β δ : ℝ) (N k0 : ℕ) (m q r : ℕ → ℝ) : Prop where
  sched : Sched β m q N
  q_zero : q 0 = 0
  mesh : ∀ k < N, q (k + 1) - q k ≤ δ
  q_k0 : 1 / 8 ≤ q k0
  mass : ∑ k ∈ Finset.range N, m k * (q (k + 1) - q k) ≤ 4
  ov_zero : 1 / 100 ≤ ov β m q N 0
  ov_ge : ∀ k ≤ N, r k - η ≤ ov β m q N k
  ov_le : ∀ k ≤ N, k0 ≤ k → ov β m q N k ≤ r k + η

/-- An approximate solution of the two-species Parisi equations, with mesh `δ`. -/
structure Scheme (V η β1 β2 d1 d2 δ : ℝ) (N k0 : ℕ) (m r1 r2 : ℕ → ℝ) : Prop where
  k0_le : k0 ≤ N
  m_mono : ∀ k, k + 1 < N → m k ≤ m (k + 1)
  m_init : ∀ k < k0, m k = m 0
  m_small : m 0 ≤ δ
  side1 : Side η β1 δ N k0 m (fun k => 2 * r2 k) r1
  side2 : Side η β2 δ N k0 m r1 r2
  r1_end : r1 N = 1 - d1
  r2_end : r2 N = 1 - d2
  value : |Phi β1 m (fun k => 2 * r2 k) N 0 (1 / 4) + 2 * Phi β2 m r1 N 0 (1 / 4)
    - ∑ k ∈ Finset.range N, m k * (r1 (k + 1) * r2 (k + 1) - r1 k * r2 k) - V| ≤ η

/-- What the numerics establish. -/
structure Cert (V η β1 β2 d1 d2 : ℝ) : Prop where
  V_le : V ≤ 3
  η_pos : 0 < η
  η_le : η ≤ 1 / 1000
  β_le : β1 ≤ β2
  d1_nonneg : 0 ≤ d1
  d2_nonneg : 0 ≤ d2
  scheme : ∀ δ > 0, ∃ N k0 m r1 r2, Scheme V η β1 β2 d1 d2 δ N k0 m r1 r2

/-! ### Statements: universality -/

def StmtUnivUpper : Prop := ∀ b, GUpper b → Upper b

def StmtUnivLower : Prop := ∀ b, GLower b → Lower b

/-! ### Statements: upper bound -/

/-- The one-spin functional with levels `(j+1) w`, `j < K`, and `β = (K+1) w` lies below a cone with apex `C` at `qs`,
with slopes `p` where `q ≥ qs` and slopes `1` where `q ≤ qs`. -/
def Tangent (K : ℕ) (w : ℝ) (qs p : ℕ → ℝ) (C : ℝ) : Prop :=
  ∀ q : ℕ → ℝ, q 0 = 0 → Monotone q →
    Phi ((K + 1) * w) (fun j => (j + 1) * w) q K 0 (1 / 4) - (K + 1) * w * q K / 2 ≤
      C + w / 2 * ∑ l ∈ Finset.range K, max (p l * (qs l - q (l + 1))) (qs l - q (l + 1))

def StmtUND : Prop :=
  ∀ (K : ℕ) (w η C1 C2 : ℝ) (p1 p2 : ℕ → ℝ), 0 < K → 0 < w → 0 ≤ η → Monotone p1 → Monotone p2 →
    (∀ l, 0 ≤ p1 l ∧ p1 l < 1) → (∀ l, 0 ≤ p2 l ∧ p2 l < 1) →
    Tangent K w (fun l => 2 * (p2 l + η)) p1 C1 → Tangent K w (fun l => p1 l + η) p2 C2 →
    GUpper (C1 + 2 * C2 + (K + 10) * w + w * ∑ l ∈ Finset.range K, (p1 l * p2 l + 2 * η))

def StmtUpper : Prop :=
  ∀ V η β1 β2 d1 d2, Cert V η β1 β2 d1 d2 → GUpper (V + 7 * η + β2 * (d1 + η) * (d2 + η))

/-! ### Statements: lower bound -/

/-- `E[g(X_k) | X_j = ·]` for the chain `X_{i+1} = F i X_i G_i` driven by standard Gaussians. -/
def chain (F : ℕ → ℝ → ℝ → ℝ) (j k : ℕ) (g : ℝ → ℝ) : ℝ → ℝ :=
  (List.range' j (k - j)).foldr (fun i f x => ∫ z, f (F i x z) ∂stdG) g

/-- `E[E[σ | G_0, …, G_{k-1}]²]` for `σ = u(X_N)`, `X_0 = 1/4`. -/
def chainOv (F : ℕ → ℝ → ℝ → ℝ) (u : ℝ → ℝ) (N k : ℕ) : ℝ :=
  chain F 0 k (fun x => chain F k N u x ^ 2) (1 / 4)

/-- `E[σ G_k]`. -/
def chainCorr (F : ℕ → ℝ → ℝ → ℝ) (u : ℝ → ℝ) (N k : ℕ) : ℝ :=
  chain F 0 k (fun x => ∫ z, z * chain F (k + 1) N u (F k x z) ∂stdG) (1 / 4)

/-- `E[σ (1/4 + ∑ a_k G_k)]`. -/
def chainGain (F : ℕ → ℝ → ℝ → ℝ) (u : ℝ → ℝ) (a : ℕ → ℝ) (N : ℕ) : ℝ :=
  chain F 0 N u (1 / 4) / 4 + ∑ k ∈ Finset.range N, a k * chainCorr F u N k

def StmtLND : Prop :=
  ∀ (N : ℕ) (F1 F2 : ℕ → ℝ → ℝ → ℝ) (u1 u2 : ℝ → ℝ) (a1 a2 : ℕ → ℝ),
    (∀ k, Continuous fun p : ℝ × ℝ => F1 k p.1 p.2) → (∀ k, Continuous fun p : ℝ × ℝ => F2 k p.1 p.2) →
    Continuous u1 → Continuous u2 → (∀ x, |u1 x| ≤ 1) → (∀ x, |u2 x| ≤ 1) →
    (∀ k < N, ∑ i ∈ Finset.range (k + 1), a2 i ^ 2 < chainOv F1 u1 N k) →
    (∀ k < N, ∑ i ∈ Finset.range (k + 1), a1 i ^ 2 < 2 * chainOv F2 u2 N k) →
    GLower (chainGain F1 u1 a1 N + 2 * chainGain F2 u2 a2 N)

def StmtLower : Prop :=
  ∀ V η β1 β2 d1 d2, Cert V η β1 β2 d1 d2 →
    GLower (V - 240 * η - (13 * (d1 + η) + 1 / 10 ^ 21) / β1 - 2 * ((13 * (d2 + η) + 1 / 10 ^ 21) / β2))

end SG

end

end

section -- SG.Lib.Growth


/-! Regularity classes, with `fun_prop` rules.  `Pot → SP → LG → EG → Continuous` and `BS → SP`, `BS → BC → LG`. -/

noncomputable section

namespace SG

variable {E F G : Type*} [NormedAddCommGroup E] [NormedAddCommGroup F] [NormedAddCommGroup G] {ι : Type*}

/-- Bounded and continuous. -/
@[fun_prop] structure BC (f : E → F) : Prop where
  cont : Continuous f
  bound : ∃ C > 0, ∀ x, ‖f x‖ ≤ C

/-- Continuous, with linear growth. -/
@[fun_prop] structure LG (f : E → F) : Prop where
  cont : Continuous f
  bound : ∃ C > 0, ∀ x, ‖f x‖ ≤ C * (1 + ‖x‖)

/-- Continuous, with exponential growth. -/
@[fun_prop] structure EG (f : E → F) : Prop where
  cont : Continuous f
  bound : ∃ C > 0, ∀ x, ‖f x‖ ≤ Real.exp (C * (1 + ‖x‖))

/-- All derivatives, from order 0, exist and are bounded. -/
@[fun_prop] structure BS (f : ℝ → ℝ) : Prop where
  out : ∀ n, Differentiable ℝ (deriv^[n] f) ∧ BC (deriv^[n] f)

/-- Smooth potential: all derivatives, from order 1, exist and are bounded. -/
@[fun_prop] structure SP (f : ℝ → ℝ) : Prop where
  diff : Differentiable ℝ f
  bs : BS (deriv f)

/-- The potentials that occur in the Parisi recursion. -/
@[fun_prop] structure Pot (β : ℝ) (φ : ℝ → ℝ) : Prop where
  β_pos : 0 < β
  sp : SP φ
  even : ∀ x, φ (-x) = φ x
  abs_d_le : ∀ x, |deriv φ x| ≤ 1
  dd_nonneg : ∀ x, 0 ≤ deriv (deriv φ) x
  dd_le : ∀ x, deriv (deriv φ) x ≤ β * (1 - deriv φ x ^ 2)

section transitions
variable {f : E → F} {g : ℝ → ℝ} {β : ℝ}
theorem BC.lg (h : BC f) : LG f := by
  obtain ⟨C, hC, hb⟩ := h.bound
  --> C : ℝ;  hC : C > 0;  hb : ∀ (x : E), ‖f x‖ ≤ C
  exact ⟨h.cont, C, hC, fun x => (hb x).trans (by nlinarith [norm_nonneg x])⟩
theorem LG.eg (h : LG f) : EG f := by
  obtain ⟨C, hC, hb⟩ := h.bound
  --> C : ℝ;  hC : C > 0;  hb : ∀ (x : E), ‖f x‖ ≤ C * (1 + ‖x‖)
  exact ⟨h.cont, C, hC, fun x => by linarith [hb x, Real.add_one_le_exp (C * (1 + ‖x‖))]⟩
theorem lg_of_lipschitz (K : ℝ) (h : ∀ x y, ‖f x - f y‖ ≤ K * ‖x - y‖) : LG f := by
  refine ⟨(LipschitzWith.of_dist_le' (K := K) (by simpa only [dist_eq_norm] using h)).continuous,
    |K| + ‖f 0‖ + 1, by positivity, fun x => ?_⟩
  --> x : E  ⊢ ‖f x‖ ≤ (|K| + ‖f 0‖ + 1) * (1 + ‖x‖)
  have := h x 0
  --> this : ‖f x - f 0‖ ≤ K * ‖x - 0‖
  rw [sub_zero] at this
  --> this : ‖f x - f 0‖ ≤ K * ‖x‖
  nlinarith [norm_nonneg x, le_abs_self K, abs_nonneg K, norm_nonneg (f 0), norm_sub_norm_le (f x) (f 0)]
theorem BC.eg (h : BC f) : EG f := h.lg.eg
theorem BS.bc (h : BS g) : BC g := (h.out 0).2
theorem BS.diff (h : BS g) : Differentiable ℝ g := (h.out 0).1
theorem BS.sp (h : BS g) : SP g := ⟨h.diff, ⟨fun n => h.out (n + 1)⟩⟩
theorem BS.lg (h : BS g) : LG g := h.bc.lg
theorem BS.eg (h : BS g) : EG g := h.bc.eg
theorem BS.cont (h : BS g) : Continuous g := h.bc.cont
theorem SP.lg (h : SP g) : LG g := by
  obtain ⟨C, -, hb⟩ := h.bs.bc.bound
  --> C : ℝ;  hb : ∀ (x : ℝ), ‖deriv g x‖ ≤ C
  exact lg_of_lipschitz C fun x y =>
    convex_univ.norm_image_sub_le_of_norm_deriv_le (fun x _ => h.diff x) (fun x _ => hb x) trivial trivial
theorem SP.eg (h : SP g) : EG g := h.lg.eg
theorem SP.cont (h : SP g) : Continuous g := h.lg.cont
theorem Pot.diff (h : Pot β g) : Differentiable ℝ g := h.sp.diff
theorem Pot.lg (h : Pot β g) : LG g := h.sp.lg
theorem Pot.eg (h : Pot β g) : EG g := h.sp.eg
theorem Pot.cont (h : Pot β g) : Continuous g := h.sp.cont
theorem BS.diffAt (h : BS g) {x : ℝ} : DifferentiableAt ℝ g x := h.diff x
theorem SP.diffAt (h : SP g) {x : ℝ} : DifferentiableAt ℝ g x := h.diff x
theorem Pot.diffAt (h : Pot β g) {x : ℝ} : DifferentiableAt ℝ g x := h.diff x

-- The order matters, because `fun_prop` caches failures: the strongest class must be tried first.
attribute [fun_prop] Pot.sp Pot.lg Pot.eg Pot.cont Pot.diff Pot.diffAt BS.sp BS.bc BS.lg BS.eg BS.cont BS.diff BS.diffAt
  SP.lg SP.eg SP.cont SP.diff SP.diffAt BC.lg BC.eg BC.cont LG.eg LG.cont EG.cont
end transitions

variable {f g : E → F} {h : E → G} {k : F → G} {a b : E → ℝ} {p : E → F × G} {fs : E → ι → F} {as : E → ι → ℝ}

/-! ### `BC` -/
theorem bc_of_bound (hf : Continuous f) (C : ℝ) (h : ∀ x, ‖f x‖ ≤ C) : BC f :=
  ⟨hf, max C 1, by positivity, fun x => le_max_of_le_left (h x)⟩
theorem BC.of_le (ha : BC a) (hf : Continuous f) (h : ∀ x, ‖f x‖ ≤ a x) : BC f :=
  ⟨hf, ha.bound.imp fun _ hC => ⟨hC.1, fun x => ((h x).trans (le_abs_self _)).trans (hC.2 x)⟩⟩
@[fun_prop] theorem BC.const (c : F) : BC fun _ : E => c := bc_of_bound continuous_const _ fun _ => le_rfl
@[fun_prop] theorem BC.comp (hk : BC k) (hf : Continuous f) : BC fun x => k (f x) :=
  ⟨hk.cont.comp hf, hk.bound.imp fun _ hC => ⟨hC.1, fun _ => hC.2 _⟩⟩
@[fun_prop] theorem BC.comp' [ProperSpace F] (hf : BC f) (hk : Continuous k) : BC fun x => k (f x) := by
  obtain ⟨C, -, hb⟩ := hf.bound
  --> C : ℝ;  hb : ∀ (x : E), ‖f x‖ ≤ C
  obtain ⟨D, hD⟩ := (isCompact_closedBall (0 : F) C).exists_bound_of_continuousOn hk.continuousOn
  --> D : ℝ;  hD : ∀ x ∈ Metric.closedBall 0 C, ‖k x‖ ≤ D
  exact bc_of_bound (hk.comp hf.cont) D fun x => hD _ (by simpa using hb x)
@[fun_prop] theorem BC.norm (hf : BC f) : BC fun x => ‖f x‖ := ⟨hf.cont.norm, by simpa using hf.bound⟩
@[fun_prop] theorem BC.add (hf : BC f) (hg : BC g) : BC fun x => f x + g x := by
  obtain ⟨C, -, hC⟩ := hf.bound
  --> C : ℝ;  hC : ∀ (x : E), ‖f x‖ ≤ C
  obtain ⟨D, -, hD⟩ := hg.bound
  --> D : ℝ;  hD : ∀ (x : E), ‖g x‖ ≤ D
  exact bc_of_bound (by fun_prop) _ fun x => norm_add_le_of_le (hC x) (hD x)
@[fun_prop] theorem BC.neg (hf : BC f) : BC fun x => -f x := hf.norm.of_le (by fun_prop) (by simp)
@[fun_prop] theorem BC.sub (hf : BC f) (hg : BC g) : BC fun x => f x - g x := by
  simpa only [sub_eq_add_neg] using hf.add hg.neg
@[fun_prop] theorem BC.smul [NormedSpace ℝ F] (ha : BC a) (hf : BC f) : BC fun x => a x • f x := by
  obtain ⟨C, _, hC⟩ := ha.bound
  --> C : ℝ;  left✝ : C > 0;  hC : ∀ (x : E), ‖a x‖ ≤ C
  obtain ⟨D, -, hD⟩ := hf.bound
  --> D : ℝ;  hD : ∀ (x : E), ‖f x‖ ≤ D
  exact bc_of_bound (by fun_prop) (C * D) fun x => by grw [norm_smul, hC, hD]
@[fun_prop] theorem BC.mul (ha : BC a) (hb : BC b) : BC fun x => a x * b x := ha.smul hb
@[fun_prop] theorem BC.div_const (ha : BC a) (c : ℝ) : BC fun x => a x / c := ha.mul (.const c⁻¹)
@[fun_prop] theorem BC.sum (s : Finset ι) (h : ∀ i, BC fun x => fs x i) : BC fun x => ∑ i ∈ s, fs x i := by
  induction s using Finset.cons_induction <;> simp only [Finset.sum_empty, Finset.sum_cons] <;> fun_prop
@[fun_prop] theorem BC.prodMk (hf : BC f) (hh : BC h) : BC fun x => (f x, h x) :=
  (hf.norm.add hh.norm).of_le (by fun_prop) (by simp)
theorem pi_norm_le_sum_norm [Fintype ι] (z : ι → F) : ‖z‖ ≤ ∑ i, ‖z i‖ :=
  (pi_norm_le_iff_of_nonneg (by positivity)).2 fun i => Finset.single_le_sum (fun j _ => norm_nonneg (z j)) (Finset.mem_univ i)
@[fun_prop] theorem BC.pi [Fintype ι] (h : ∀ i, BC fun x => fs x i) : BC fun x i => fs x i :=
  (BC.sum _ fun i => (h i).norm).of_le (continuous_pi fun i => (h i).cont) fun _ => pi_norm_le_sum_norm _
@[fun_prop] theorem BC.ite (P : Prop) [Decidable P] (hf : BC f) (hg : BC g) : BC fun x => if P then f x else g x := by
  split_ifs <;> assumption

/-! ### `LG` -/
theorem LG.of_le (ha : LG a) (hf : Continuous f) (h : ∀ x, ‖f x‖ ≤ a x) : LG f :=
  ⟨hf, ha.bound.imp fun _ hC => ⟨hC.1, fun x => ((h x).trans (le_abs_self _)).trans (hC.2 x)⟩⟩

@[fun_prop] theorem LG.const (c : F) : LG fun _ : E => c := (BC.const c).lg
@[fun_prop] theorem LG.id : LG fun x : E => x := lg_of_lipschitz 1 (by simp)
theorem LG.bound' (hf : LG f) : ∃ C > 0, ∀ x, 1 + ‖f x‖ ≤ C * (1 + ‖x‖) := by
  obtain ⟨C, _, hC⟩ := hf.bound
  --> C : ℝ;  left✝ : C > 0;  hC : ∀ (x : E), ‖f x‖ ≤ C * (1 + ‖x‖)
  exact ⟨C + 1, by positivity, fun x => by linarith [hC x, norm_nonneg x]⟩
@[fun_prop] theorem LG.comp (hk : LG k) (hf : LG f) : LG fun x => k (f x) := by
  obtain ⟨C, _, hC⟩ := hk.bound
  --> C : ℝ;  left✝ : C > 0;  hC : ∀ (x : F), ‖k x‖ ≤ C * (1 + ‖x‖)
  obtain ⟨D, _, hD⟩ := hf.bound'
  --> D : ℝ;  left✝ : D > 0;  hD : ∀ (x : E), 1 + ‖f x‖ ≤ D * (1 + ‖x‖)
  exact ⟨by fun_prop, C * D, by positivity, fun x => by grw [hC, hD, mul_assoc]⟩
@[fun_prop] theorem LG.norm (hf : LG f) : LG fun x => ‖f x‖ := ⟨hf.cont.norm, by simpa using hf.bound⟩
@[fun_prop] theorem LG.abs (ha : LG a) : LG fun x => |a x| := ha.norm
@[fun_prop] theorem LG.add (hf : LG f) (hg : LG g) : LG fun x => f x + g x := by
  obtain ⟨C, _, hC⟩ := hf.bound
  --> C : ℝ;  left✝ : C > 0;  hC : ∀ (x : E), ‖f x‖ ≤ C * (1 + ‖x‖)
  obtain ⟨D, _, hD⟩ := hg.bound
  --> D : ℝ;  left✝ : D > 0;  hD : ∀ (x : E), ‖g x‖ ≤ D * (1 + ‖x‖)
  exact ⟨by fun_prop, C + D, by positivity, fun x => by grw [norm_add_le, hC, hD, add_mul]⟩
@[fun_prop] theorem LG.neg (hf : LG f) : LG fun x => -f x := hf.norm.of_le (by fun_prop) (by simp)
@[fun_prop] theorem LG.sub (hf : LG f) (hg : LG g) : LG fun x => f x - g x := by
  simpa only [sub_eq_add_neg] using hf.add hg.neg
@[fun_prop] theorem BC.smul_lg [NormedSpace ℝ F] (ha : BC a) (hf : LG f) : LG fun x => a x • f x := by
  obtain ⟨C, _, hC⟩ := ha.bound
  --> C : ℝ;  left✝ : C > 0;  hC : ∀ (x : E), ‖a x‖ ≤ C
  obtain ⟨D, _, hD⟩ := hf.bound
  --> D : ℝ;  left✝ : D > 0;  hD : ∀ (x : E), ‖f x‖ ≤ D * (1 + ‖x‖)
  exact ⟨by fun_prop, C * D, by positivity, fun x => by grw [norm_smul, hC, hD, mul_assoc]⟩
@[fun_prop] theorem LG.smul_bc [NormedSpace ℝ F] (ha : LG a) (hf : BC f) : LG fun x => a x • f x :=
  (hf.norm.smul_lg ha.norm).of_le (by fun_prop) (by simp [norm_smul, mul_comm])
@[fun_prop] theorem BC.mul_lg (ha : BC a) (hb : LG b) : LG fun x => a x * b x := ha.smul_lg hb
@[fun_prop] theorem LG.mul_bc (ha : LG a) (hb : BC b) : LG fun x => a x * b x := ha.smul_bc hb
theorem LG.const_mul (ha : LG a) (c : ℝ) : LG fun x => c * a x := (BC.const c).mul_lg ha
@[fun_prop] theorem LG.div_const (ha : LG a) (c : ℝ) : LG fun x => a x / c := ha.mul_bc (.const c⁻¹)
@[fun_prop] theorem LG.sum (s : Finset ι) (h : ∀ i, LG fun x => fs x i) : LG fun x => ∑ i ∈ s, fs x i := by
  induction s using Finset.cons_induction <;> simp only [Finset.sum_empty, Finset.sum_cons] <;> fun_prop
@[fun_prop] theorem LG.fst (hp : LG p) : LG fun x => (p x).1 := hp.norm.of_le hp.cont.fst fun _ => norm_fst_le _
@[fun_prop] theorem LG.snd (hp : LG p) : LG fun x => (p x).2 := hp.norm.of_le hp.cont.snd fun _ => norm_snd_le _
@[fun_prop] theorem LG.prodMk (hf : LG f) (hh : LG h) : LG fun x => (f x, h x) :=
  (hf.norm.add hh.norm).of_le (by fun_prop) (by simp)
@[fun_prop] theorem LG.apply [Fintype ι] (i : ι) : LG fun z : ι → F => z i :=
  LG.id.norm.of_le (by fun_prop) fun z => norm_le_pi_norm z i
@[fun_prop] theorem LG.pi [Fintype ι] (h : ∀ i, LG fun x => fs x i) : LG fun x i => fs x i :=
  (LG.sum _ fun i => (h i).norm).of_le (continuous_pi fun i => (h i).cont) fun _ => pi_norm_le_sum_norm _
@[fun_prop] theorem LG.ite (P : Prop) [Decidable P] (hf : LG f) (hg : LG g) : LG fun x => if P then f x else g x := by
  split_ifs <;> assumption
@[fun_prop] theorem LG.update [Fintype ι] [DecidableEq ι] (h : LG fs) (i : ι) (hf : LG f) :
    LG fun x => Function.update (fs x) i (f x) :=
  LG.pi fun j => by simpa only [Function.update_apply] using LG.ite (j = i) hf ((LG.apply j).comp h)
@[fun_prop] theorem LG.max (ha : LG a) (hb : LG b) : LG fun x => max (a x) (b x) :=
  (ha.prodMk hb).norm.of_le (by fun_prop) fun _ => abs_max_le_max_abs_abs
@[fun_prop] theorem LG.min (ha : LG a) (hb : LG b) : LG fun x => min (a x) (b x) :=
  (ha.prodMk hb).norm.of_le (by fun_prop) fun _ => abs_min_le_max_abs_abs
@[fun_prop] theorem LG.sqrt (ha : LG a) : LG fun x => Real.sqrt (a x) :=
  (ha.abs.add (.const 1)).of_le (by fun_prop) fun x => by
    --> ⊢ ‖√(a x)‖ ≤ |a x| + 1
    rw [Real.norm_of_nonneg (Real.sqrt_nonneg _), Real.sqrt_le_left (by positivity)]
    --> ⊢ a x ≤ (|a x| + 1) ^ 2
    nlinarith [le_abs_self (a x), abs_nonneg (a x)]
theorem lg_iSup_pi [Fintype ι] : LG fun z : ι → ℝ => ⨆ i, z i := by
  cases isEmpty_or_nonempty ι
  --> h✝ : IsEmpty ι
  · simpa using LG.const (0 : ℝ)
  --> h✝ : Nonempty ι
  have key (x y : ι → ℝ) : ⨆ i, x i ≤ (⨆ i, y i) + ‖x - y‖ := ciSup_le fun i => by
    --> x y : ι → ℝ;  i : ι  ⊢ x i ≤ (⨆ i, y i) + ‖x - y‖
    have h : |x i - y i| ≤ _ := norm_le_pi_norm (x - y) i
    --> h : |x i - y i| ≤ ‖x - y‖
    linarith [le_abs_self (x i - y i), le_ciSup (Finite.bddAbove_range y) i]
  exact lg_of_lipschitz 1 fun x y => abs_le.2 ⟨by linarith [key y x, norm_sub_rev x y], by linarith [key x y]⟩
@[fun_prop] theorem LG.iSup [Finite ι] (h : ∀ i, LG fun x => as x i) : LG fun x => ⨆ i, as x i := by
  cases nonempty_fintype ι
  --> val✝ : Fintype ι
  exact lg_iSup_pi.comp (LG.pi h)
theorem LG.log_of_bounds {c : E → ℝ} (ha : LG a) (hb : LG b) (hc : Continuous c) (h1 : ∀ x, Real.exp (a x) ≤ c x)
    (h2 : ∀ x, c x ≤ Real.exp (b x)) : LG fun x => Real.log (c x) := by
  have h0 (x) : 0 < c x := (Real.exp_pos _).trans_le (h1 x)
  exact (ha.prodMk hb).norm.of_le (hc.log fun x => (h0 x).ne') fun x =>
    abs_le_max_abs_abs ((Real.le_log_iff_exp_le (h0 x)).2 (h1 x)) ((Real.log_le_iff_le_exp (h0 x)).2 (h2 x))
@[fun_prop] theorem LG.log_sum_exp (s : Finset ι) (h : ∀ i, LG fun x => as x i) :
    LG fun x => Real.log (∑ i ∈ s, Real.exp (as x i)) := by
  obtain rfl | ⟨i, hi⟩ := s.eq_empty_or_nonempty
  --> ⊢ LG fun x => Real.log (∑ i ∈ ∅, Real.exp (as x i))
  · simpa using LG.const (0 : ℝ)
  --> i : ι;  hi : i ∈ s
  refine (h i).log_of_bounds ((LG.const (s.card : ℝ)).add (.sum s fun i => (h i).abs))
    (continuous_finsetSum _ fun i _ => (h i).cont.rexp)
    (fun x => Finset.single_le_sum (fun j _ => Real.exp_nonneg (as x j)) hi) fun x => ?_
  --> x : E  ⊢ ∑ i ∈ s, Real.exp (as x i) ≤ Real.exp (↑s.card + ∑ i ∈ s, |as x i|)
  refine (Finset.sum_le_card_nsmul _ _ _ fun j hj => Real.exp_le_exp.2 <| (le_abs_self _).trans <|
    Finset.single_le_sum (fun j _ => abs_nonneg (as x j)) hj).trans ?_
  --> ⊢ s.card • Real.exp (∑ x_1 ∈ s, |as x x_1|) ≤ Real.exp (↑s.card + ∑ i ∈ s, |as x i|)
  rw [Real.exp_add, nsmul_eq_mul]
  --> ⊢ ↑s.card * Real.exp (∑ x_1 ∈ s, |as x x_1|) ≤ Real.exp ↑s.card * Real.exp (∑ i ∈ s, |as x i|)
  gcongr
  --> ⊢ ↑s.card ≤ Real.exp ↑s.card
  linarith [Real.add_one_le_exp s.card]

/-! ### `EG` -/
theorem EG.of_le (ha : EG a) (hf : Continuous f) (h : ∀ x, ‖f x‖ ≤ a x) : EG f :=
  ⟨hf, ha.bound.imp fun _ hC => ⟨hC.1, fun x => ((h x).trans (le_abs_self _)).trans (hC.2 x)⟩⟩
@[fun_prop] theorem EG.const (c : F) : EG fun _ : E => c := (LG.const c).eg
@[fun_prop] theorem EG.id : EG fun x : E => x := LG.id.eg
@[fun_prop] theorem LG.exp (ha : LG a) : EG fun x => Real.exp (a x) :=
  ⟨ha.cont.rexp, ha.bound.imp fun _ hC => ⟨hC.1, fun x => by simpa using (le_abs_self _).trans (hC.2 x)⟩⟩
@[fun_prop] theorem EG.comp (hk : EG k) (hf : LG f) : EG fun x => k (f x) := by
  obtain ⟨C, _, hC⟩ := hk.bound
  --> C : ℝ;  left✝ : C > 0;  hC : ∀ (x : F), ‖k x‖ ≤ Real.exp (C * (1 + ‖x‖))
  exact EG.of_le (by fun_prop) (by fun_prop) fun x => hC (f x)
@[fun_prop] theorem LG.comp_eg (hk : LG k) (hf : EG f) : EG fun x => k (f x) := by
  obtain ⟨C, _, hC⟩ := hk.bound
  --> C : ℝ;  left✝ : C > 0;  hC : ∀ (x : F), ‖k x‖ ≤ C * (1 + ‖x‖)
  obtain ⟨D, _, hD⟩ := hf.bound
  --> D : ℝ;  left✝ : D > 0;  hD : ∀ (x : E), ‖f x‖ ≤ Real.exp (D * (1 + ‖x‖))
  refine EG.of_le (a := fun x => Real.exp (Real.log (2 * C) + D * (1 + ‖x‖))) (by fun_prop) (by fun_prop) fun x => ?_
  --> x : E  ⊢ ‖k (f x)‖ ≤ Real.exp (Real.log (2 * C) + D * (1 + ‖x‖))
  grw [hC, hD, Real.exp_add, Real.exp_log (by positivity)]
  --> ⊢ C * (1 + Real.exp (D * (1 + ‖x‖))) ≤ 2 * C * Real.exp (D * (1 + ‖x‖))
  nlinarith [Real.one_le_exp (x := D * (1 + ‖x‖)) (by positivity)]
@[fun_prop] theorem BC.comp_eg (hk : BC k) (hf : Continuous f) : EG fun x => k (f x) := (hk.comp hf).eg
@[fun_prop] theorem EG.norm (hf : EG f) : EG fun x => ‖f x‖ := LG.id.norm.comp_eg hf
@[fun_prop] theorem EG.abs (ha : EG a) : EG fun x => |a x| := ha.norm
@[fun_prop] theorem EG.prodMk (hf : EG f) (hh : EG h) : EG fun x => (f x, h x) := by
  obtain ⟨C, _, hC⟩ := hf.bound
  --> C : ℝ;  left✝ : C > 0;  hC : ∀ (x : E), ‖f x‖ ≤ Real.exp (C * (1 + ‖x‖))
  obtain ⟨D, _, hD⟩ := hh.bound
  --> D : ℝ;  left✝ : D > 0;  hD : ∀ (x : E), ‖h x‖ ≤ Real.exp (D * (1 + ‖x‖))
  refine ⟨by fun_prop, C + D, by positivity, fun x => max_le ((hC x).trans ?_) ((hD x).trans ?_)⟩ <;> gcongr <;> linarith
@[fun_prop] theorem EG.add (hf : EG f) (hg : EG g) : EG fun x => f x + g x := (LG.id.fst.add LG.id.snd).comp_eg (hf.prodMk hg)
@[fun_prop] theorem EG.neg (hf : EG f) : EG fun x => -f x := LG.id.neg.comp_eg hf
@[fun_prop] theorem EG.sub (hf : EG f) (hg : EG g) : EG fun x => f x - g x := (LG.id.fst.sub LG.id.snd).comp_eg (hf.prodMk hg)
@[fun_prop] theorem EG.smul [NormedSpace ℝ F] (ha : EG a) (hf : EG f) : EG fun x => a x • f x := by
  obtain ⟨C, _, hC⟩ := ha.bound
  --> C : ℝ;  left✝ : C > 0;  hC : ∀ (x : E), ‖a x‖ ≤ Real.exp (C * (1 + ‖x‖))
  obtain ⟨D, _, hD⟩ := hf.bound
  --> D : ℝ;  left✝ : D > 0;  hD : ∀ (x : E), ‖f x‖ ≤ Real.exp (D * (1 + ‖x‖))
  exact ⟨by fun_prop, C + D, by positivity, fun x => by grw [norm_smul, hC, hD, add_mul, Real.exp_add]⟩
@[fun_prop] theorem EG.mul (ha : EG a) (hb : EG b) : EG fun x => a x * b x := ha.smul hb
@[fun_prop] theorem EG.div_const (ha : EG a) (c : ℝ) : EG fun x => a x / c := ha.mul (.const c⁻¹)
@[fun_prop] theorem EG.pow (ha : EG a) (n : ℕ) : EG fun x => a x ^ n := by
  induction n <;> simp only [pow_zero, pow_succ] <;> fun_prop
@[fun_prop] theorem EG.sum (s : Finset ι) (h : ∀ i, EG fun x => fs x i) : EG fun x => ∑ i ∈ s, fs x i := by
  induction s using Finset.cons_induction <;> simp only [Finset.sum_empty, Finset.sum_cons] <;> fun_prop
@[fun_prop] theorem EG.prod (s : Finset ι) (h : ∀ i, EG fun x => as x i) : EG fun x => ∏ i ∈ s, as x i := by
  induction s using Finset.cons_induction <;> simp only [Finset.prod_empty, Finset.prod_cons] <;> fun_prop
@[fun_prop] theorem EG.fst (hp : EG p) : EG fun x => (p x).1 := LG.id.fst.comp_eg hp
@[fun_prop] theorem EG.snd (hp : EG p) : EG fun x => (p x).2 := LG.id.snd.comp_eg hp

@[fun_prop] theorem EG.apply [Fintype ι] (i : ι) : EG fun z : ι → F => z i := (LG.apply i).eg
@[fun_prop] theorem EG.pi [Fintype ι] (h : ∀ i, EG fun x => fs x i) : EG fun x i => fs x i :=
  (EG.sum _ fun i => (h i).norm).of_le (continuous_pi fun i => (h i).cont) fun _ => pi_norm_le_sum_norm _
@[fun_prop] theorem EG.ite (P : Prop) [Decidable P] (hf : EG f) (hg : EG g) : EG fun x => if P then f x else g x := by
  split_ifs <;> assumption
@[fun_prop] theorem EG.max (ha : EG a) (hb : EG b) : EG fun x => max (a x) (b x) :=
  (LG.id.fst.max LG.id.snd).comp_eg (ha.prodMk hb)
@[fun_prop] theorem EG.min (ha : EG a) (hb : EG b) : EG fun x => min (a x) (b x) :=
  (LG.id.fst.min LG.id.snd).comp_eg (ha.prodMk hb)
@[fun_prop] theorem EG.iSup [Finite ι] (h : ∀ i, EG fun x => as x i) : EG fun x => ⨆ i, as x i := by
  cases nonempty_fintype ι
  --> val✝ : Fintype ι
  exact lg_iSup_pi.comp_eg (EG.pi h)
@[fun_prop] theorem LG.cosh (ha : LG a) : EG fun x => Real.cosh (a x) := by simp only [Real.cosh_eq]; /-> ⊢ EG fun x => (Real.exp (a x) + Real.exp (-a x)) / 2 -/ fun_prop
@[fun_prop] theorem LG.sinh (ha : LG a) : EG fun x => Real.sinh (a x) := by simp only [Real.sinh_eq]; /-> ⊢ EG fun x => (Real.exp (a x) - Real.exp (-a x)) / 2 -/ fun_prop
/-- Division by a partition function. -/
theorem EG.div_of_log (ha : EG a) (h0 : ∀ x, 0 < b x) (hb : LG fun x => Real.log (b x)) : EG fun x => a x / b x := by
  simpa only [Real.exp_neg, Real.exp_log (h0 _), div_eq_mul_inv] using ha.mul hb.neg.exp
@[fun_prop] theorem EG.div_sum_exp (ha : EG a) (s : Finset ι) (h : ∀ i, LG fun x => as x i) :
    EG fun x => a x / ∑ i ∈ s, Real.exp (as x i) := by
  obtain rfl | hs := s.eq_empty_or_nonempty
  --> ⊢ EG fun x => a x / ∑ i ∈ ∅, Real.exp (as x i)
  · simpa using EG.const (0 : ℝ)
  --> hs : s.Nonempty
  exact ha.div_of_log (fun x => by positivity) (LG.log_sum_exp s h)

end SG

end

end

section -- SG.Gauss


/-! Gaussian integrals.  Regularity hypotheses come last, and are filled in by `fun_prop` when omitted (also in `rw`). -/

noncomputable section

open MeasureTheory ProbabilityTheory

namespace SG

variable {E Y Z : Type*} [NormedAddCommGroup E] [NormedAddCommGroup Y] [NormedAddCommGroup Z]
  [MeasurableSpace Y] [MeasurableSpace Z] {ι : Type*} [Fintype ι]

/-- All exponential moments are finite. Holds for `stdG`, `piG ι`, and finite products of such measures. -/
class ExpMom (μ : Measure Z) : Prop where
  out : ∀ f : Z → ℝ, EG f → Integrable f μ

theorem EG.integrable {μ : Measure Z} [ExpMom μ] {f : Z → ℝ} (hf : EG f) : Integrable f μ := ExpMom.out f hf

theorem expMom_of_le [BorelSpace Z] {μ : Measure Z} (h : ∀ C > 0, ∃ B, Integrable B μ ∧ ∀ z, Real.exp (C * ‖z‖) ≤ B z) :
    ExpMom μ := by
  refine ⟨fun f hf => ?_⟩
  --> f : Z → ℝ;  hf : EG f  ⊢ Integrable f μ
  obtain ⟨C, hC, hb⟩ := hf.bound
  --> C : ℝ;  hC : C > 0;  hb : ∀ (x : Z), ‖f x‖ ≤ Real.exp (C * (1 + ‖x‖))
  obtain ⟨B, hB, h⟩ := h C hC
  --> B : Z → ℝ;  hB : Integrable B μ;  h : ∀ (z : Z), Real.exp (C * ‖z‖) ≤ B z
  refine (hB.const_mul (Real.exp C)).mono' hf.cont.aestronglyMeasurable (.of_forall fun z => ?_)
  --> z : Z  ⊢ ‖f z‖ ≤ Real.exp C * B z
  grw [hb, mul_one_add, Real.exp_add, h]
instance expMom_gaussianReal (a : ℝ) (v : NNReal) : ExpMom (gaussianReal a v) :=
  expMom_of_le fun C _ => ⟨_, (integrable_exp_mul_gaussianReal C).add (integrable_exp_mul_gaussianReal (-C)), fun z => by
    --> ⊢ Real.exp (C * ‖z‖) ≤ ((fun x => Real.exp (C * x)) + fun x => Real.exp (-C * x)) z
    rcases abs_choice z with h | h <;> simp [h, Real.exp_nonneg]⟩
instance expMom_pi [BorelSpace Z] [SecondCountableTopology Z] (μ : ι → Measure Z) [∀ i, IsProbabilityMeasure (μ i)]
    [∀ i, ExpMom (μ i)] : ExpMom (Measure.pi μ) :=
  expMom_of_le fun C _ => ⟨_, .fintype_prod fun _ => (LG.id.norm.const_mul C).exp.integrable, fun z => by
    --> ⊢ Real.exp (C * ‖z‖) ≤ ∏ i, Real.exp (C * ‖z i‖)
    grw [pi_norm_le_sum_norm z, Finset.mul_sum, Real.exp_sum]⟩
instance expMom_prod [BorelSpace Y] [BorelSpace Z] [SecondCountableTopology Z] (ν : Measure Y) (μ : Measure Z)
    [IsProbabilityMeasure μ] [ExpMom ν] [ExpMom μ] : ExpMom (ν.prod μ) :=
  expMom_of_le fun C _ => ⟨_, (LG.id.norm.const_mul C).exp.integrable.mul_prod (LG.id.norm.const_mul C).exp.integrable,
    fun z => by rw [← Real.exp_add, ← mul_add]; gcongr; /-> ⊢ ‖z‖ ≤ ‖z.1‖ + ‖z.2‖ -/ simp [Prod.norm_def]⟩
theorem exists_clamp [NormedSpace ℝ E] (s : E) : ∃ c : E → E, BC c ∧ ∀ᶠ x in nhds s, c x = x := by
  obtain ⟨R, hR⟩ := exists_gt ‖s‖
  --> R : ℝ;  hR : ‖s‖ < R
  have h0 : 0 < R := (norm_nonneg s).trans_lt hR
  refine ⟨fun x => (R / max R ‖x‖) • x, bc_of_bound (by fun_prop (disch := intros; positivity)) R fun x => ?_, ?_⟩
  --> x : E  ⊢ ‖(R / max R ‖x‖) • x‖ ≤ R
  · rw [norm_smul_of_nonneg (by positivity), div_mul_eq_mul_div, div_le_iff₀ (by positivity)]
    --> ⊢ R * ‖x‖ ≤ R * max R ‖x‖
    gcongr; /-> ⊢ ‖x‖ ≤ max R ‖x‖ -/ simp
  --> ⊢ ∀ᶠ (x : E) in nhds s, (fun x => (R / max R ‖x‖) • x) x = x
  · filter_upwards [(continuous_norm.tendsto s).eventually_le_const hR] with x hx
    --> x : E;  hx : ‖x‖ ≤ R  ⊢ (R / max R ‖x‖) • x = x
    simp [hx, h0.ne']

section
omit [MeasurableSpace Z]
variable {F : E → Z → ℝ}

theorem EG.slice (hF : EG fun p : E × Z => F p.1 p.2) (x : E) : EG (F x) := hF.comp ((LG.const x).prodMk .id)
theorem LG.slice (hF : LG fun p : E × Z => F p.1 p.2) (x : E) : LG (F x) := hF.comp ((LG.const x).prodMk .id)

theorem EG.bound_prod (hF : EG fun p : E × Z => F p.1 p.2) :
    ∃ (A : E → ℝ) (B : Z → ℝ), EG A ∧ EG B ∧ ∀ x z, ‖F x z‖ ≤ A x * B z := by
  obtain ⟨C, _, hC⟩ := hF.bound
  --> C : ℝ;  left✝ : C > 0;  hC : ∀ (x : E × Z), ‖F x.1 x.2‖ ≤ Real.exp (C * (1 + ‖x‖))
  refine ⟨fun x => Real.exp (C * (1 + ‖x‖)), fun z => Real.exp (C * ‖z‖), by fun_prop, by fun_prop,
    fun x z => (hC (x, z)).trans ?_⟩
  --> x : E;  z : Z
  --> ⊢ Real.exp (C * (1 + ‖(x, z)‖)) ≤ (fun x => Real.exp (C * (1 + ‖x‖))) x * (fun z => Real.exp (C * ‖z‖)) z
  rw [← Real.exp_add, ← mul_add, add_assoc]; gcongr; /-> ⊢ ‖(x, z)‖ ≤ ‖x‖ + ‖z‖ -/ simp

theorem LG.bound_prod (hF : LG fun p : E × Z => F p.1 p.2) :
    ∃ (A : E → ℝ) (B : Z → ℝ), LG A ∧ LG B ∧ ∀ x z, |F x z| ≤ A x + B z := by
  obtain ⟨C, _, hC⟩ := hF.bound
  --> C : ℝ;  left✝ : C > 0;  hC : ∀ (x : E × Z), ‖F x.1 x.2‖ ≤ C * (1 + ‖x‖)
  refine ⟨fun x => C * (1 + ‖x‖), fun z => C * ‖z‖, by fun_prop, by fun_prop, fun x z => (hC (x, z)).trans ?_⟩
  --> x : E;  z : Z  ⊢ C * (1 + ‖(x, z)‖) ≤ (fun x => C * (1 + ‖x‖)) x + (fun z => C * ‖z‖) z
  rw [← mul_add, add_assoc]; gcongr; simp

theorem EG.locally_dominated (hF : EG fun p : E × Z => F p.1 p.2) (s : E) :
    ∃ B : Z → ℝ, EG B ∧ ∀ᶠ x in nhds s, ∀ z, ‖F x z‖ ≤ B z := by
  obtain ⟨A, B, hA, hB, h⟩ := hF.bound_prod
  --> A : E → ℝ;  B : Z → ℝ;  hA : EG A;  hB : EG B;  h : ∀ (x : E) (z : Z), ‖F x z‖ ≤ A x * B z
  refine ⟨fun z => (|A s| + 1) * |B z|, by fun_prop, ?_⟩
  --> ⊢ ∀ᶠ (x : E) in nhds s, ∀ (z : Z), ‖F x z‖ ≤ (fun z => (|A s| + 1) * |B z|) z
  filter_upwards [(hA.cont.abs.tendsto s).eventually_le_const (lt_add_one _)] with x hx z
  --> x : E;  hx : |A x| ≤ |A s| + 1;  z : Z  ⊢ ‖F x z‖ ≤ (|A s| + 1) * |B z|
  grw [h, ← hx, ← abs_mul, ← le_abs_self]
end

section general
variable {μ : Measure Z} {ν : Measure Y} [ExpMom μ] [ExpMom ν] {f g : Z → ℝ} {F : E → Z → ℝ}

theorem eg_integrable (hf : EG f := by fun_prop) : Integrable f μ := hf.integrable
theorem eg_integral_add (hf : EG f := by fun_prop) (hg : EG g := by fun_prop) :
    ∫ z, f z + g z ∂μ = ∫ z, f z ∂μ + ∫ z, g z ∂μ := integral_add hf.integrable hg.integrable
theorem eg_integral_sub (hf : EG f := by fun_prop) (hg : EG g := by fun_prop) :
    ∫ z, f z - g z ∂μ = ∫ z, f z ∂μ - ∫ z, g z ∂μ := integral_sub hf.integrable hg.integrable
theorem eg_integral_sum {κ : Type*} {s : Finset κ} {f : κ → Z → ℝ} (hf : ∀ i, EG (f i) := by fun_prop) :
    ∫ z, ∑ i ∈ s, f i z ∂μ = ∑ i ∈ s, ∫ z, f i z ∂μ := integral_finsetSum _ fun i _ => (hf i).integrable
theorem eg_integral_mono (h : ∀ z, f z ≤ g z) (hf : EG f := by fun_prop) (hg : EG g := by fun_prop) :
    ∫ z, f z ∂μ ≤ ∫ z, g z ∂μ := integral_mono hf.integrable hg.integrable h

theorem EG.cont_integral (hF : EG fun p : E × Z => F p.1 p.2) : Continuous fun x => ∫ z, F x z ∂μ := by
  refine continuous_iff_continuousAt.2 fun s => ?_
  --> s : E  ⊢ ContinuousAt (fun x => ∫ (z : Z), F x z ∂μ) s
  obtain ⟨B, hB, h⟩ := hF.locally_dominated s
  --> B : Z → ℝ;  hB : EG B;  h : ∀ᶠ (x : E) in nhds s, ∀ (z : Z), ‖F x z‖ ≤ B z
  exact continuousAt_of_dominated (.of_forall fun x => (hF.slice x).integrable.1) (h.mono fun _ => .of_forall)
    hB.integrable (.of_forall fun z => (hF.cont.comp (continuous_id.prodMk continuous_const)).continuousAt)
/-- Only bounded values `c _` of the parameter matter, so `F s z = exp (s * z)` is allowed. -/
theorem eg_continuous_integral [NormedSpace ℝ E]
    (hF : ∀ c : E → E, BC c → EG fun p : E × Z => F (c p.1) p.2 := by fun_prop) :
    Continuous fun s => ∫ z, F s z ∂μ := by
  refine continuous_iff_continuousAt.2 fun s => ?_
  --> s : E  ⊢ ContinuousAt (fun s => ∫ (z : Z), F s z ∂μ) s
  obtain ⟨c, hc, h⟩ := exists_clamp s
  --> c : E → E;  hc : BC c;  h : ∀ᶠ (x : E) in nhds s, c x = x
  exact (EG.cont_integral (μ := μ) (F := fun x => F (c x)) (hF c hc)).continuousAt.congr (h.mono fun x hx => by simp [hx])

/-- Differentiation under the integral. -/
theorem eg_hasDerivAt_integral {F F' : ℝ → Z → ℝ} {s : ℝ} (hd : ∀ s z, HasDerivAt (fun s => F s z) (F' s z) s)
    (hF : ∀ s, EG (F s) := by fun_prop)
    (hF' : ∀ c : ℝ → ℝ, BC c → EG fun p : ℝ × Z => F' (c p.1) p.2 := by fun_prop) :
    HasDerivAt (fun s => ∫ z, F s z ∂μ) (∫ z, F' s z ∂μ) s := by
  obtain ⟨c, hc, h⟩ := exists_clamp s
  --> c : ℝ → ℝ;  hc : BC c;  h : ∀ᶠ (x : ℝ) in nhds s, c x = x
  obtain ⟨B, hB, h'⟩ := EG.locally_dominated (F := fun x => F' (c x)) (hF' c hc) s
  --> B : Z → ℝ;  hB : EG B;  h' : ∀ᶠ (x : ℝ) in nhds s, ∀ (z : Z), ‖F' (c x) z‖ ≤ B z
  exact (hasDerivAt_integral_of_dominated_loc_of_deriv_le (h.and h') (.of_forall fun x => (hF x).integrable.1)
    (hF s).integrable (EG.slice (F := fun _ => F' s) (hF' _ (.const s)) s).integrable.1
    (.of_forall fun z x hx => hx.1 ▸ hx.2 z) hB.integrable (.of_forall fun z x _ => hd x z)).2

/-- Stein's lemma is the derivative of the Cameron–Martin formula. -/
theorem stein_of_shift [NormedSpace ℝ Z] {l g' : Z → ℝ} (a : Z) (c : ℝ) (hl : LG l) (hg : EG g) (hg' : EG g')
    (hd : ∀ s z, HasDerivAt (fun t : ℝ => g (z + t • a)) (g' (z + s • a)) s)
    (h : ∀ t, ∫ z, g z * Real.exp (t * l z) ∂μ = Real.exp (t ^ 2 * c / 2) * ∫ z, g (z + t • a) ∂μ) :
    ∫ z, l z * g z ∂μ = ∫ z, g' z ∂μ := by
  have h1 := eg_hasDerivAt_integral (μ := μ) (s := 0) fun s z => (hasDerivAt_mul_const (x := s) (l z)).exp.const_mul (g z)
  --> h1 : HasDerivAt (fun s => ∫ (z : Z), g z * Real.exp (s * l z) ∂μ) (∫ (z : Z), g z * (Real.exp (0 * l z) * l z) ∂μ) 0
  have h2 := (((hasDerivAt_pow 2 (0 : ℝ)).mul_const c).div_const 2).exp.fun_mul (eg_hasDerivAt_integral (μ := μ) hd)
  --> h2 : HasDerivAt (fun i => Real.exp (i ^ 2 * c / 2) * ∫ (z : Z), g (z + i • a) ∂μ) (Real.exp (0 ^ 2 * c / 2) * (↑2 * 0 ^ (2 - 1) * c / 2) * ∫ (z : Z), g (z + 0 • a) ∂μ + Real.exp (0 ^ 2 * c / 2) * ∫ (z : Z), g' (z + 0 • a) ∂μ) 0
  simp only [← h] at h2
  --> h2 : HasDerivAt (fun i => ∫ (z : Z), g z * Real.exp (i * l z) ∂μ) … 0
  simpa [mul_comm] using h1.unique h2
@[fun_prop] theorem EG.integral (hF : EG fun p : E × Z => F p.1 p.2) : EG fun x => ∫ z, F x z ∂μ := by
  obtain ⟨A, B, hA, hB, h⟩ := hF.bound_prod
  --> A : E → ℝ;  B : Z → ℝ;  hA : EG A;  hB : EG B;  h : ∀ (x : E) (z : Z), ‖F x z‖ ≤ A x * B z
  refine EG.of_le ?_ hF.cont_integral fun x => norm_integral_le_of_norm_le eg_integrable (.of_forall (h x))
  --> ⊢ EG fun x => ∫ (x_1 : Z), A x * B x_1 ∂μ
  simp only [integral_const_mul]; /-> ⊢ EG fun x => A x * ∫ (a : Z), B a ∂μ -/ fun_prop
@[fun_prop] theorem LG.integral (hF : LG fun p : E × Z => F p.1 p.2) : LG fun x => ∫ z, F x z ∂μ := by
  obtain ⟨A, B, hA, hB, h⟩ := hF.bound_prod
  --> A : E → ℝ;  B : Z → ℝ;  hA : LG A;  hB : LG B;  h : ∀ (x : E) (z : Z), |F x z| ≤ A x + B z
  refine LG.of_le ?_ hF.eg.cont_integral fun x => norm_integral_le_of_norm_le eg_integrable (.of_forall (h x))
  --> ⊢ LG fun x => ∫ (x_1 : Z), A x + B x_1 ∂μ
  simp only [eg_integral_add (.const _) hB.eg, integral_const]; /-> ⊢ LG fun x => μ.real Set.univ • A x + ∫ (z : Z), B z ∂μ -/ fun_prop
@[fun_prop] theorem BC.integral (hF : BC fun p : E × Z => F p.1 p.2) : BC fun x => ∫ z, F x z ∂μ := by
  obtain ⟨C, -, h⟩ := hF.bound
  --> C : ℝ;  h : ∀ (x : E × Z), ‖F x.1 x.2‖ ≤ C
  exact bc_of_bound hF.eg.cont_integral _ fun x =>
    norm_integral_le_of_norm_le (EG.const C).integrable (.of_forall fun z => h (x, z))

variable [IsProbabilityMeasure μ] [IsProbabilityMeasure ν]

theorem eg_integral_pos (h : ∀ z, 0 < f z) (hf : EG f := by fun_prop) : 0 < ∫ z, f z ∂μ := by
  rw [integral_pos_iff_support_of_nonneg (fun z => (h z).le) hf.integrable]
  --> ⊢ 0 < μ (Function.support f)
  simp [Function.support, (h _).ne']
theorem eg_exp_integral_le (hf : LG f := by fun_prop) : Real.exp (∫ z, f z ∂μ) ≤ ∫ z, Real.exp (f z) ∂μ :=
  convexOn_exp.map_integral_le (by fun_prop) isClosed_univ (by simp) hf.eg.integrable hf.exp.integrable
theorem eg_sq_integral_le (hf : EG f := by fun_prop) : (∫ z, f z ∂μ) ^ 2 ≤ ∫ z, f z ^ 2 ∂μ :=
  even_two.convexOn_pow.map_integral_le (by fun_prop) isClosed_univ (by simp) hf.integrable (hf.pow 2).integrable
theorem eg_integral_swap [BorelSpace Y] [BorelSpace Z] [SecondCountableTopology Z] {F : Y → Z → ℝ}
    (hF : EG fun p : Y × Z => F p.1 p.2 := by fun_prop) :
    ∫ y, ∫ z, F y z ∂μ ∂ν = ∫ z, ∫ y, F y z ∂ν ∂μ := integral_integral_swap hF.integrable
@[fun_prop] theorem LG.log_integral_exp (hF : LG fun p : E × Z => F p.1 p.2) :
    LG fun x => Real.log (∫ z, Real.exp (F x z) ∂μ) := by
  obtain ⟨A, B, hA, hB, h⟩ := hF.bound_prod
  --> A : E → ℝ;  B : Z → ℝ;  hA : LG A;  hB : LG B;  h : ∀ (x : E) (z : Z), |F x z| ≤ A x + B z
  refine (hF.integral (μ := μ)).log_of_bounds (hA.add (.const (Real.log (∫ z, Real.exp (B z) ∂μ))))
    (EG.cont_integral hF.exp) (fun x => eg_exp_integral_le (hF.slice x)) fun x => ?_
  --> x : E  ⊢ ∫ (z : Z), Real.exp (F x z) ∂μ ≤ Real.exp (A x + Real.log (∫ (z : Z), Real.exp (B z) ∂μ))
  rw [Real.exp_add, Real.exp_log (integral_exp_pos hB.exp.integrable), ← integral_const_mul]
  --> ⊢ ∫ (z : Z), Real.exp (F x z) ∂μ ≤ ∫ (a : Z), Real.exp (A x) * Real.exp (B a) ∂μ
  exact eg_integral_mono (fun z => by grw [← Real.exp_add, ← h, ← le_abs_self]) (hF.slice x).exp
@[fun_prop] theorem EG.div_integral_exp {a : E → ℝ} (ha : EG a) (hF : LG fun p : E × Z => F p.1 p.2) :
    EG fun x => a x / ∫ z, Real.exp (F x z) ∂μ :=
  ha.div_of_log (fun x => integral_exp_pos (hF.slice x).exp.integrable) hF.log_integral_exp
end general

section one
variable {g g' : ℝ → ℝ}

theorem stdG_density (g : ℝ → ℝ) : ∫ z, g z ∂stdG = ∫ z, gaussianPDFReal 0 1 z * g z :=
  integral_gaussianReal_eq_integral_smul one_ne_zero
theorem stdG_pdf_add (z a : ℝ) :
    gaussianPDFReal 0 1 (z + a) * Real.exp (a * (z + a)) = Real.exp (a ^ 2 / 2) * gaussianPDFReal 0 1 z := by
  simp only [gaussianPDFReal]
  --> ⊢ (√(2 * Real.pi * ↑1))⁻¹ * Real.exp (-(z + a - 0) ^ 2 / (2 * ↑1)) * Real.exp (a * (z + a)) = Real.exp (a ^ 2 / 2) * ((√(2 * Real.pi * ↑1))⁻¹ * Real.exp (-(z - 0) ^ 2 / (2 * ↑1)))
  rw [mul_assoc, mul_left_comm (Real.exp _), ← Real.exp_add, ← Real.exp_add]
  --> ⊢ (√(2 * Real.pi * ↑1))⁻¹ * Real.exp (-(z + a - 0) ^ 2 / (2 * ↑1) + a * (z + a)) = (√(2 * Real.pi * ↑1))⁻¹ * Real.exp (a ^ 2 / 2 + -(z - 0) ^ 2 / (2 * ↑1))
  congr 2; push_cast; /-> ⊢ -(z + a - 0) ^ 2 / (2 * 1) + a * (z + a) = a ^ 2 / 2 + -(z - 0) ^ 2 / (2 * 1) -/ ring
theorem stdG_neg (g : ℝ → ℝ) : ∫ z, g (-z) ∂stdG = ∫ z, g z ∂stdG := by
  rw [stdG_density, stdG_density, ← integral_neg_eq_self]
  simp [gaussianPDFReal]
/-- Cameron–Martin. -/
theorem stdG_shift (g : ℝ → ℝ) (a : ℝ) :
    ∫ z, g z * Real.exp (a * z) ∂stdG = Real.exp (a ^ 2 / 2) * ∫ z, g (z + a) ∂stdG := by
  rw [stdG_density, stdG_density, ← integral_add_right_eq_self _ a, ← integral_const_mul]
  --> ⊢ ∫ (x : ℝ), gaussianPDFReal 0 1 (x + a) * (g (x + a) * Real.exp (a * (x + a))) ∂ℙ = ∫ (a_1 : ℝ), Real.exp (a ^ 2 / 2) * (gaussianPDFReal 0 1 a_1 * g (a_1 + a))
  congr 1 with z
  --> z : ℝ
  --> ⊢ gaussianPDFReal 0 1 (z + a) * (g (z + a) * Real.exp (a * (z + a))) = Real.exp (a ^ 2 / 2) * (gaussianPDFReal 0 1 z * g (z + a))
  linear_combination g (z + a) * stdG_pdf_add z a
theorem stdG_exp (a : ℝ) : ∫ z, Real.exp (a * z) ∂stdG = Real.exp (a ^ 2 / 2) := by simpa using stdG_shift 1 a
theorem stdG_stein (hd : ∀ z, HasDerivAt g (g' z) z) (hg : EG g := by fun_prop) (hg' : EG g' := by fun_prop) :
    ∫ z, z * g z ∂stdG = ∫ z, g' z ∂stdG :=
  stein_of_shift 1 1 .id hg hg' (fun s z => by simpa using (hd (z + s)).comp_const_add) (by simpa using stdG_shift g)
theorem stdG_id : ∫ z, z ∂stdG = 0 := integral_id_gaussianReal
theorem stdG_sq : ∫ z, z ^ 2 ∂stdG = 1 := by simpa [sq] using stdG_stein hasDerivAt_id'
theorem stdG_abs : ∫ z, |z| ∂stdG ≤ 1 :=
  le_of_sq_le_sq (by simpa [stdG_sq] using eg_sq_integral_le (μ := stdG) EG.id.abs) zero_le_one
end one

section pi
variable {g g' : (ι → ℝ) → ℝ}

theorem piG_eval (g : ℝ → ℝ) (i : ι) (hg : Continuous g := by fun_prop) : ∫ z, g (z i) ∂piG ι = ∫ t, g t ∂stdG :=
  integral_comp_eval (μ := fun _ => stdG) hg.aestronglyMeasurable
theorem measurePreserving_update [DecidableEq ι] (μ : ι → Measure ℝ) (ν : Measure ℝ) [∀ i, IsProbabilityMeasure (μ i)]
    [IsProbabilityMeasure ν] (i : ι) : MeasurePreserving (fun p : (ι → ℝ) × ℝ => Function.update p.1 i p.2)
      ((Measure.pi μ).prod ν) (Measure.pi (Function.update μ i ν)) := by
  have _ (j : ι) : IsProbabilityMeasure (Function.update μ i ν j) := by rw [Function.update_apply]; /-> ⊢ IsProbabilityMeasure (if j = i then ν else μ j) -/ split_ifs <;> infer_instance
  refine ⟨measurable_update', (Measure.pi_eq fun s hs => ?_).symm⟩
  --> s : ι → Set ℝ;  hs : ∀ (i : ι), MeasurableSet (s i)
  --> ⊢ (Measure.map … ((Measure.pi μ).prod ν)) (Set.univ.pi s) = ∏ i_1, (Function.update μ i ν i_1) (s i_1)
  have : (fun p : (ι → ℝ) × ℝ => Function.update p.1 i p.2) ⁻¹' Set.univ.pi s =
      Set.univ.pi (Function.update s i Set.univ) ×ˢ s i := by
    ext p
    --> p : (ι → ℝ) × ℝ
    --> ⊢ p ∈ (fun p => Function.update p.1 i p.2) ⁻¹' Set.univ.pi s ↔ p ∈ Set.univ.pi (Function.update s i Set.univ) ×ˢ s i
    simp only [Set.mem_preimage, Set.mem_prod, Set.mem_univ_pi]
    --> ⊢ (∀ (i_1 : ι), Function.update p.1 i p.2 i_1 ∈ s i_1) ↔ (∀ (i_1 : ι), p.1 i_1 ∈ Function.update s i Set.univ i_1) ∧ p.2 ∈ s i
    rw [Function.forall_update_iff _ fun j x => x ∈ s j, Function.forall_update_iff s fun j t => p.1 j ∈ t]
    --> ⊢ (p.2 ∈ s i ∧ ∀ (x : ι), x ≠ i → p.1 x ∈ s x) ↔ (p.1 i ∈ Set.univ ∧ ∀ (x : ι), x ≠ i → p.1 x ∈ s x) ∧ p.2 ∈ s i
    simp [and_comm]
  rw [Measure.map_apply measurable_update' (.univ_pi hs), this, Measure.prod_prod, Measure.pi_pi]
  --> ⊢ (∏ i_1, (μ i_1) (Function.update s i Set.univ i_1)) * ν (s i) = ∏ i_1, (Function.update μ i ν i_1) (s i_1)
  simp only [← Finset.prod_erase_mul _ _ (Finset.mem_univ i), Function.update_self, measure_univ, mul_one]
  --> ⊢ (∏ i_1 ∈ Finset.univ.erase i, …) * ν (s i) = (∏ i_1 ∈ Finset.univ.erase i, (Function.update μ i ν i_1) (s i_1)) * ν (s i)
  congr! 3 with j hj <;> rw [Function.update_of_ne (Finset.ne_of_mem_erase hj)]
/-- Resampling one coordinate. -/
theorem piG_update [DecidableEq ι] (i : ι) (hg : EG g := by fun_prop) :
    ∫ z, g z ∂piG ι = ∫ z, ∫ t, g (Function.update z i t) ∂stdG ∂piG ι := by
  have h := measurePreserving_update (fun _ => stdG) stdG i
  --> h : MeasurePreserving (fun p => Function.update p.1 i p.2) ((Measure.pi fun x => stdG).prod stdG) (Measure.pi (Function.update (fun x => stdG) i stdG))
  rw [Function.update_eq_self i fun _ => stdG] at h
  --> h : MeasurePreserving … … (Measure.pi fun x => stdG)
  conv_lhs => rw [piG, ← h.map_eq]
  --> ⊢ ∫ (z : ι → ℝ), g z ∂Measure.map (fun p => Function.update p.1 i p.2) ((Measure.pi fun x => stdG).prod stdG) = …
  rw [integral_map h.1.aemeasurable hg.cont.aestronglyMeasurable, integral_prod _ eg_integrable]
theorem piG_density (g : (ι → ℝ) → ℝ) : ∫ z, g z ∂piG ι = ∫ z, (∏ i, gaussianPDFReal 0 1 (z i)) * g z := by
  have h0 (z : ι → ℝ) : 0 ≤ ∏ i, gaussianPDFReal 0 1 (z i) := Finset.prod_nonneg fun _ _ => gaussianPDFReal_nonneg ..
  have : piG ι = volume.withDensity fun z => .ofReal (∏ i, gaussianPDFReal 0 1 (z i)) := by
    refine Measure.pi_eq fun s hs => ?_
    --> s : ι → Set ℝ;  hs : ∀ (i : ι), MeasurableSet (s i)
    --> ⊢ (ℙ.withDensity fun z => ENNReal.ofReal (∏ i, gaussianPDFReal 0 1 (z i))) (Set.univ.pi s) = ∏ i, stdG (s i)
    rw [withDensity_apply', volume_pi, Measure.restrict_pi_pi, ← ofReal_integral_eq_lintegral_ofReal
      (.fintype_prod fun _ => (integrable_gaussianPDFReal 0 1).restrict) (.of_forall h0), integral_fintype_prod_eq_prod,
      ENNReal.ofReal_prod_of_nonneg fun _ _ => integral_nonneg (gaussianPDFReal_nonneg 0 1)]
    --> ⊢ ∏ i, ENNReal.ofReal (∫ (x : ℝ) in s i, gaussianPDFReal 0 1 x ∂ℙ) = ∏ i, stdG (s i)
    simp only [gaussianReal_apply_eq_integral 0 one_ne_zero]
  rw [this, integral_withDensity_eq_integral_toReal_smul (by fun_prop) (by simp)]
  --> ⊢ ∫ (x : ι → ℝ), (ENNReal.ofReal (∏ i, gaussianPDFReal 0 1 (x i))).toReal • g x ∂ℙ = …
  simp [h0]
theorem piG_neg (g : (ι → ℝ) → ℝ) : ∫ z, g (-z) ∂piG ι = ∫ z, g z ∂piG ι := by
  rw [piG_density, piG_density, ← integral_neg_eq_self]
  --> ⊢ ∫ (x : ι → ℝ), (∏ i, gaussianPDFReal 0 1 ((-x) i)) * g (- -x) = ∫ (z : ι → ℝ), (∏ i, gaussianPDFReal 0 1 (z i)) * g z
  simp [gaussianPDFReal]
/-- Cameron–Martin. -/
theorem piG_shift (g : (ι → ℝ) → ℝ) (a : ι → ℝ) :
    ∫ z, g z * Real.exp (∑ i, a i * z i) ∂piG ι = Real.exp ((∑ i, a i ^ 2) / 2) * ∫ z, g (z + a) ∂piG ι := by
  rw [piG_density, piG_density, ← integral_add_right_eq_self _ a, ← integral_const_mul]
  --> ⊢ ∫ (x : ι → ℝ), (∏ i, gaussianPDFReal 0 1 ((x + a) i)) * (g (x + a) * Real.exp (∑ i, a i * (x + a) i)) ∂ℙ = ∫ (a_1 : ι → ℝ), Real.exp ((∑ i, a i ^ 2) / 2) * ((∏ i, gaussianPDFReal 0 1 (a_1 i)) * g (a_1 + a))
  congr 1 with z
  --> z : ι → ℝ
  --> ⊢ (∏ i, gaussianPDFReal 0 1 ((z + a) i)) * (g (z + a) * Real.exp (∑ i, a i * (z + a) i)) = Real.exp ((∑ i, a i ^ 2) / 2) * ((∏ i, gaussianPDFReal 0 1 (z i)) * g (z + a))
  have := Finset.univ.prod_congr rfl fun i _ => stdG_pdf_add (z i) (a i)
  --> this : ∏ i, gaussianPDFReal 0 1 (z i + a i) * Real.exp (a i * (z i + a i)) = ∏ i, Real.exp (a i ^ 2 / 2) * gaussianPDFReal 0 1 (z i)
  simp only [Finset.prod_mul_distrib, ← Real.exp_sum, ← Finset.sum_div, Pi.add_apply] at this ⊢
  --> this : (∏ x, gaussianPDFReal 0 1 (z x + a x)) * Real.exp (∑ x, a x * (z x + a x)) = Real.exp ((∑ i, a i ^ 2) / 2) * ∏ x, gaussianPDFReal 0 1 (z x)
  --> ⊢ (∏ x, gaussianPDFReal 0 1 (z x + a x)) * (g (z + a) * Real.exp (∑ x, a x * (z x + a x))) = …
  linear_combination g (z + a) * this
theorem piG_exp (a : ι → ℝ) : ∫ z, Real.exp (∑ i, a i * z i) ∂piG ι = Real.exp ((∑ i, a i ^ 2) / 2) := by
  simpa using piG_shift 1 a
/-- Stein's lemma in the direction `a`. -/
theorem piG_stein_dir (a : ι → ℝ) (hd : ∀ z, HasDerivAt (fun t : ℝ => g (z + t • a)) (g' z) 0)
    (hg : EG g := by fun_prop) (hg' : EG g' := by fun_prop) :
    ∫ z, (∑ i, a i * z i) * g z ∂piG ι = ∫ z, g' z ∂piG ι := by
  refine stein_of_shift a (∑ i, a i ^ 2) (by fun_prop) hg hg' (fun s z => ?_) fun t => ?_
  --> s : ℝ;  z : ι → ℝ  ⊢ HasDerivAt (fun t => g (z + t • a)) (g' (z + s • a)) s
  · have := (sub_self s ▸ hd (z + s • a)).comp_sub_const s s
    --> this : HasDerivAt (fun x => g (z + s • a + (x - s) • a)) (g' (z + s • a)) s
    simpa only [add_assoc, ← add_smul, add_sub_cancel] using this
  --> t : ℝ
  --> ⊢ ∫ (z : ι → ℝ), g z * Real.exp (t * ∑ i, a i * z i) ∂piG ι = Real.exp ((t ^ 2 * ∑ i, a i ^ 2) / 2) * ∫ (z : ι → ℝ), g (z + t • a) ∂piG ι
  · simpa [Finset.mul_sum, mul_assoc, mul_pow] using piG_shift g (t • a)
/-- Stein's lemma in the coordinate `i`. -/
theorem piG_stein [DecidableEq ι] (i : ι) (hd : ∀ z, HasDerivAt (fun t => g (Function.update z i t)) (g' z) (z i))
    (hg : EG g := by fun_prop) (hg' : EG g' := by fun_prop) : ∫ z, z i * g z ∂piG ι = ∫ z, g' z ∂piG ι := by
  rw [← piG_stein_dir (Pi.single i 1) (fun z => ?_) hg hg']
  --> ⊢ ∫ (z : ι → ℝ), z i * g z ∂piG ι = ∫ (z : ι → ℝ), (∑ i_1, Pi.single i 1 i_1 * z i_1) * g z ∂piG ι
  · simp [Pi.single_apply]
  --> z : ι → ℝ  ⊢ HasDerivAt (fun t => g (z + t • Pi.single i 1)) (g' z) 0
  · convert! HasDerivAt.comp_const_add (z i) 0 ((add_zero (z i)).symm ▸ hd z) using 3 with t
    --> x✝ : ℝ  ⊢ z + x✝ • Pi.single i 1 = Function.update z i (z i + x✝)
    ext j
    --> j : ι  ⊢ (z + x✝ • Pi.single i 1) j = Function.update z i (z i + x✝) j
    by_cases h : j = i <;> simp [h]
theorem piG_id (i : ι) : ∫ z, z i ∂piG ι = 0 := integral_eval.trans stdG_id
theorem piG_mul [DecidableEq ι] (i j : ι) : ∫ z, z i * z j ∂piG ι = if i = j then 1 else 0 := by
  rw [piG_stein (g' := fun _ => if i = j then 1 else 0) i fun z => ?_]
  --> ⊢ ∫ (z : ι → ℝ), if i = j then 1 else 0 ∂piG ι = if i = j then 1 else 0
  · simp
  --> z : ι → ℝ  ⊢ HasDerivAt (fun t => Function.update z i t j) (if i = j then 1 else 0) (z i)
  · split_ifs with h
    --> h : i = j  ⊢ HasDerivAt (fun t => Function.update z i t j) 1 (z i)
    · simpa [h] using hasDerivAt_id' _
    --> h : ¬i = j  ⊢ HasDerivAt (fun t => Function.update z i t j) 0 (z i)
    · simpa [Ne.symm h] using hasDerivAt_const _ _
end pi

end SG

end

end

section -- SG.Univ.Lind


/-! Lindeberg's replacement argument for a maximum of linear forms with coefficients `± l`. -/

noncomputable section

open MeasureTheory ProbabilityTheory Function Real
open scoped BigOperators

namespace SG.Univ

lemma abs_le_pow_succ {g g' : ℝ → ℝ} {k : ℕ} (hd : ∀ t, HasDerivAt g (g' t) t)
    (h : ∀ t, |g' t| ≤ 2 * |t| ^ k) (t : ℝ) : |g t - g 0| ≤ 2 * |t| ^ (k + 1) := by
  simpa [pow_succ, mul_assoc] using (convex_closedBall 0 |t|).norm_image_sub_le_of_norm_hasDerivWithin_le
    (C := 2 * |t| ^ k) (x := 0) (y := t) (fun x _ => (hd x).hasDerivWithinAt)
    (fun x hx => (h x).trans (by gcongr 2; simpa using hx)) (by simp) (by simp)

variable {ι κ : Type*} [Fintype ι] [DecidableEq ι] [Fintype κ] [Nonempty κ]

/-- The soft maximum. -/
def lse (a : κ → ℝ) : ℝ := log (∑ c, exp (a c))

lemma iSup_le_lse (a : κ → ℝ) : ⨆ c, a c ≤ lse a :=
  ciSup_le fun c => (le_log_iff_exp_le (by positivity)).2
    (Finset.single_le_sum (fun c _ => (exp_pos (a c)).le) (Finset.mem_univ c))

lemma lse_le_iSup (a : κ → ℝ) : lse a ≤ log (Fintype.card κ) + ⨆ c, a c := by
  rw [lse, log_le_iff_le_exp (by positivity), exp_add, exp_log (by positivity), ← nsmul_eq_mul]
  --> ⊢ ∑ c, rexp (a c) ≤ Fintype.card κ • rexp (⨆ c, a c)
  exact Finset.sum_le_card_nsmul _ _ _ fun c _ => exp_le_exp.2 (Finite.le_ciSup a c)

lemma lse_taylor (a s : κ → ℝ) (hs : ∀ c, |s c| = 1) :
    ∃ c0 c1 c2, ∀ t, |lse (fun c => a c + s c * t) - (c0 + c1 * t + c2 * t ^ 2)| ≤ 2 * |t| ^ 3 := by
  let Z (t : ℝ) := ∑ c, exp (a c + s c * t)
  let Y (t : ℝ) := ∑ c, exp (a c + s c * t) * s c
  have pos (t) : 0 < Z t := by positivity
  have d (c t) := ((hasDerivAt_const_mul (x := t) (s c)).const_add (a c)).exp
  --> d : ∀ (c : κ) (t : ℝ), HasDerivAt (fun x => rexp (a c + s c * x)) (rexp (a c + s c * t) * s c) t
  have dZ (t) : HasDerivAt Z (Y t) t := .fun_sum fun c _ => d c t
  have dY (t) : HasDerivAt Y (Z t) t := .fun_sum fun c _ => ((d c t).mul_const _).congr_deriv (by
    --> t : ℝ;  c : κ;  x✝ : c ∈ Finset.univ  ⊢ rexp (a c + s c * t) * s c * s c = rexp (a c + s c * t)
    rw [mul_assoc, ← abs_mul_abs_self, hs]; /-> ⊢ rexp (a c + s c * t) * (1 * 1) = rexp (a c + s c * t) -/ ring)
  obtain ⟨m, d0, d1, hm⟩ : ∃ m : ℝ → ℝ, (∀ t, HasDerivAt (fun t => log (Z t)) (m t) t) ∧
      (∀ t, HasDerivAt m (1 - m t ^ 2) t) ∧ ∀ t, |m t| ≤ 1 := by
    refine ⟨_, fun t => (dZ t).log (pos t).ne',
      fun t => ((dY t).fun_div (dZ t) (pos t).ne').congr_deriv ?_, fun t => ?_⟩
    --> t : ℝ  ⊢ (Z t * Z t - Y t * Y t) / Z t ^ 2 = 1 - (Y t / Z t) ^ 2
    · field_simp [(pos t).ne']
    --> t : ℝ  ⊢ |Y t / Z t| ≤ 1
    · rw [abs_div, abs_of_pos (pos t), div_le_one (pos t)]
      --> ⊢ |Y t| ≤ Z t
      exact (Finset.abs_sum_le_sum_abs _ _).trans (by simp [hs, Z])
  have h2 := abs_le_pow_succ (k := 0) (fun t => ((d1 t).fun_pow 2).const_sub 1) fun t => by
    --> t : ℝ  ⊢ |(-(↑2 * m t ^ (2 - 1) * (1 - m t ^ 2)))| ≤ 2 * |t| ^ 0
    have := (sq_le_one_iff_abs_le_one _).2 (hm t)
    --> this : m t ^ 2 ≤ 1
    simp [abs_of_nonneg (sub_nonneg.2 this)]
    --> ⊢ 2 * |m t| * (1 - m t ^ 2) ≤ 2
    nlinarith [hm t, sq_nonneg (m t)]
  --> h2 : ∀ (t : ℝ), |1 - m t ^ 2 - (1 - m 0 ^ 2)| ≤ 2 * |t| ^ (0 + 1)
  have h1 := abs_le_pow_succ (fun t => (d1 t).fun_sub (hasDerivAt_const_mul _)) h2
  --> h1 : ∀ (t : ℝ), |m t - (1 - m 0 ^ 2) * t - (m 0 - (1 - m 0 ^ 2) * 0)| ≤ 2 * |t| ^ (0 + 1 + 1)
  have h0 := abs_le_pow_succ (fun t => (((d0 t).fun_sub (hasDerivAt_const_mul (m 0))).fun_sub
    ((hasDerivAt_pow 2 t).const_mul ((1 - m 0 ^ 2) / 2))).congr_deriv (by push_cast; ring)) h1
  --> h0 : ∀ (t : ℝ), |log (Z t) - m 0 * t - (1 - m 0 ^ 2) / 2 * t ^ 2 - (log (Z 0) - m 0 * 0 - (1 - m 0 ^ 2) / 2 * 0 ^ 2)| ≤ 2 * |t| ^ (0 + 1 + 1 + 1)
  refine ⟨log (Z 0), m 0, (1 - m 0 ^ 2) / 2, fun t => Eq.trans_le (congrArg abs ?_) (h0 t)⟩
  --> t : ℝ
  --> ⊢ (lse fun c => a c + s c * t) - (log (Z 0) + m 0 * t + (1 - m 0 ^ 2) / 2 * t ^ 2) = log (Z t) - m 0 * t - (1 - m 0 ^ 2) / 2 * t ^ 2 - (log (Z 0) - m 0 * 0 - (1 - m 0 ^ 2) / 2 * 0 ^ 2)
  change log (Z t) - _ = _
  --> ⊢ log (Z t) - … = …
  ring

/-- The constant of one swap. -/
def swapC : ℝ := 2 * ∫ t, |t| ^ 3 ∂stdG + 2

lemma lse_swap (a s : κ → ℝ) (hs : ∀ c, |s c| = 1) {l : ℝ} (hl : 0 ≤ l) {g : ℝ → ℝ}
    (hg : ∀ t, g t = lse fun c => a c + s c * (l * t)) :
    |∫ t, g t ∂stdG - (g 1 + g (-1)) / 2| ≤ swapC * l ^ 3 := by
  have eg : EG g := by rw [funext hg]; /-> ⊢ EG fun x => lse fun c => a c + s c * (l * x) -/ exact LG.eg (by unfold lse; /-> ⊢ LG fun x => log (∑ c, rexp ((fun c => a c + s c * (l * x)) c)) -/ fun_prop)
  obtain ⟨c0, c1, c2, h⟩ := lse_taylor a s hs
  --> c0 c1 c2 : ℝ
  --> h : ∀ (t : ℝ), |(lse fun c => a c + s c * t) - (c0 + c1 * t + c2 * t ^ 2)| ≤ 2 * |t| ^ 3
  have h (t) := h (l * t)
  --> h : ∀ (t : ℝ), |(lse fun c => a c + s c * (l * t)) - (c0 + c1 * (l * t) + c2 * (l * t) ^ 2)| ≤ 2 * |l * t| ^ 3
  simp only [← hg, abs_mul, abs_of_nonneg hl, mul_pow] at h
  --> h : ∀ (t : ℝ), |g t - (c0 + c1 * (l * t) + c2 * (l ^ 2 * t ^ 2))| ≤ 2 * (l ^ 3 * |t| ^ 3)
  have h0 := norm_integral_le_of_norm_le (μ := stdG) (G := ℝ) (EG.integrable (by fun_prop)) (.of_forall h)
  --> h0 : ‖∫ (x : ℝ), g x - (c0 + c1 * (l * x) + c2 * (l ^ 2 * x ^ 2)) ∂stdG‖ ≤ ∫ (x : ℝ), 2 * (l ^ 3 * |x| ^ 3) ∂stdG
  rw [eg_integral_sub, eg_integral_add, eg_integral_add, integral_const_mul, integral_const_mul] at h0
  --> h0 : ‖∫ (z : ℝ), g z ∂stdG - (∫ (z : ℝ), c0 ∂stdG + c1 * (l * ∫ (a : ℝ), a ∂stdG) + ∫ (z : ℝ), c2 * (l ^ 2 * z ^ 2) ∂stdG)‖ ≤ …
  have h1 := h 1
  --> h1 : |g 1 - (c0 + c1 * (l * 1) + c2 * (l ^ 2 * 1 ^ 2))| ≤ 2 * (l ^ 3 * |1| ^ 3)
  have h2 := h (-1)
  --> h2 : |g (-1) - (c0 + c1 * (l * -1) + c2 * (l ^ 2 * (-1) ^ 2))| ≤ 2 * (l ^ 3 * |(-1)| ^ 3)
  simp only [integral_const_mul, stdG_id, stdG_sq, norm_eq_abs, abs_le, abs_neg, abs_one, swapC,
    integral_const, probReal_univ, one_smul] at h0 h1 h2 ⊢
  --> h0 : -(2 * (l ^ 3 * ∫ (a : ℝ), |a| ^ 3 ∂stdG)) ≤ ∫ (z : ℝ), g z ∂stdG - (c0 + c1 * (l * 0) + c2 * (l ^ 2 * 1)) ∧ ∫ (z : ℝ), g z ∂stdG - (c0 + c1 * (l * 0) + c2 * (l ^ 2 * 1)) ≤ 2 * (l ^ 3 * ∫ (a : ℝ), |a| ^ 3 ∂stdG)
  --> h1 : -(2 * (l ^ 3 * 1 ^ 3)) ≤ … ∧ g 1 - (c0 + c1 * (l * 1) + c2 * (l ^ 2 * 1 ^ 2)) ≤ 2 * (l ^ 3 * 1 ^ 3)
  --> h2 : -(2 * (l ^ 3 * 1 ^ 3)) ≤ … ∧ g (-1) - (c0 + c1 * (l * -1) + c2 * (l ^ 2 * (-1) ^ 2)) ≤ 2 * (l ^ 3 * 1 ^ 3)
  --> ⊢ -((2 * ∫ (t : ℝ), |t| ^ 3 ∂stdG + 2) * l ^ 3) ≤ … ∧ ∫ (t : ℝ), g t ∂stdG - (g 1 + g (-1)) / 2 ≤ (2 * ∫ (t : ℝ), |t| ^ 3 ∂stdG + 2) * l ^ 3
  constructor <;> linarith [h0.1, h0.2, h1.1, h1.2, h2.1, h2.2]

lemma lindeberg {f : (ι → ℝ) → ℝ} (hf : EG f) {δ : ℝ}
    (h : ∀ z i, |∫ t, f (update z i t) ∂stdG - (f (update z i 1) + f (update z i (-1))) / 2| ≤ δ) :
    |∫ z, f z ∂piG ι - 𝔼 b : ι → Bool, f fun i => Problem.sign (b i)| ≤ Fintype.card ι * δ := by
  let y (s : Finset ι) (b : ι → Bool) (z : ι → ℝ) (i) := if i ∈ s then Problem.sign (b i) else z i
  suffices ∀ s, |∫ z, f z ∂piG ι - 𝔼 b, ∫ z, f (y s b z) ∂piG ι| ≤ s.card * δ by
    --> this : ∀ (s : Finset ι), |∫ (z : ι → ℝ), f z ∂piG ι - 𝔼 b, ∫ (z : ι → ℝ), f (y s b z) ∂piG ι| ≤ ↑s.card * δ
    simpa [y] using this .univ
  intro s
  --> s : Finset ι
  induction s using Finset.induction with
  --> ⊢ |∫ (z : ι → ℝ), f z ∂piG ι - 𝔼 b, ∫ (z : ι → ℝ), f (y ∅ b z) ∂piG ι| ≤ ↑∅.card * δ
  | empty => simp [y]
  | insert i s hi ih =>
    --> i : ι;  hi : i ∉ s
    --> ih : |∫ (z : ι → ℝ), f z ∂piG ι - 𝔼 b, ∫ (z : ι → ℝ), f (y s b z) ∂piG ι| ≤ ↑s.card * δ
    --> ⊢ |∫ (z : ι → ℝ), f z ∂piG ι - 𝔼 b, ∫ (z : ι → ℝ), f (y (insert i s) b z) ∂piG ι| ≤ ↑(insert i s).card * δ
    rw [Finset.card_insert_of_notMem hi, Nat.cast_succ, add_one_mul]
    --> ⊢ |∫ (z : ι → ℝ), f z ∂piG ι - 𝔼 b, ∫ (z : ι → ℝ), f (y (insert i s) b z) ∂piG ι| ≤ ↑s.card * δ + δ
    refine (abs_sub_le _ _ _).trans (add_le_add ih ?_)
    --> ⊢ |𝔼 b, ∫ (z : ι → ℝ), f (y s b z) ∂piG ι - 𝔼 b, ∫ (z : ι → ℝ), f (y (insert i s) b z) ∂piG ι| ≤ δ
    have flip (g : (ι → Bool) → ℝ) : 𝔼 b, g b = 𝔼 b, (g b + g (update b i (!b i))) / 2 := by
      rw [← Finset.expect_div, Finset.expect_add_distrib, Fintype.expect_bijective
        (fun b => update b i (!b i)) (Involutive.bijective fun b => by simp) _ g fun _ => rfl]
      --> ⊢ 𝔼 b, g b = (𝔼 i, g i + 𝔼 i, g i) / 2
      ring
    rw [flip fun b => ∫ z, f (y (insert i s) b z) ∂piG ι, ← Finset.expect_sub_distrib]
    --> ⊢ |𝔼 i_1, (∫ (z : ι → ℝ), f (y s i_1 z) ∂piG ι - (∫ (z : ι → ℝ), f (y (insert i s) i_1 z) ∂piG ι + ∫ (z : ι → ℝ), f (y (insert i s) (update i_1 i !i_1 i) z) ∂piG ι) / 2)| ≤ δ
    refine (Finset.abs_expect_le _ _).trans (Finset.expect_le Finset.univ_nonempty fun b _ => ?_)
    --> b : ι → Bool;  x✝ : b ∈ Finset.univ
    --> ⊢ |∫ (z : ι → ℝ), f (y s b z) ∂piG ι - (∫ (z : ι → ℝ), f (y (insert i s) b z) ∂piG ι + ∫ (z : ι → ℝ), f (y (insert i s) (update b i !b i) z) ∂piG ι) / 2| ≤ δ
    have ly : LG (y s b) := by unfold y; /-> ⊢ LG fun z i => if i ∈ s then Problem.sign (b i) else z i -/ fun_prop
    have e0 (z t) : y s b (update z i t) = update (y s b z) i t := by ext j; /-> j : ι  ⊢ y s b (update z i t) j = update (y s b z) i t j -/ grind
    have e1 (z) : y (insert i s) b z = update (y s b z) i (Problem.sign (b i)) := by ext j; /-> j : ι  ⊢ y (insert i s) b z j = update (y s b z) i (Problem.sign (b i)) j -/ grind
    have e2 (z c) : y (insert i s) (update b i c) z = update (y s b z) i (Problem.sign c) := by
      ext j; /-> j : ι  ⊢ y (insert i s) (update b i c) z j = update (y s b z) i (Problem.sign c) j -/ grind
    rw [piG_update i]
    --> ⊢ |∫ (z : ι → ℝ), ∫ (t : ℝ), f (y s b (update z i t)) ∂stdG ∂piG ι - …| ≤ δ
    simp only [e0, e1, e2]
    --> ⊢ |∫ (z : ι → ℝ), ∫ (t : ℝ), f (update (y s b z) i t) ∂stdG ∂piG ι - (∫ (z : ι → ℝ), f (update (y s b z) i (Problem.sign (b i))) ∂piG ι + ∫ (z : ι → ℝ), f (update (y s b z) i (Problem.sign !b i)) ∂piG ι) / 2| ≤ δ
    generalize y s b = Y at ly
    --> Y : (ι → ℝ) → ι → ℝ;  ly : LG Y
    --> ⊢ |∫ (z : ι → ℝ), ∫ (t : ℝ), f (update (Y z) i t) ∂stdG ∂piG ι - (∫ (z : ι → ℝ), f (update (Y z) i (Problem.sign (b i))) ∂piG ι + ∫ (z : ι → ℝ), f (update (Y z) i (Problem.sign !b i)) ∂piG ι) / 2| ≤ δ
    rw [← eg_integral_add, ← integral_div, ← eg_integral_sub]
    --> ⊢ |∫ (z : ι → ℝ), … - (… + …) / 2 ∂piG ι| ≤ δ
    refine (norm_integral_le_of_norm_le_const (G := ℝ) (C := δ) (.of_forall fun z => ?_)).trans (by simp)
    --> z : ι → ℝ
    --> ⊢ ‖∫ (t : ℝ), f (update (Y z) i t) ∂stdG - (f (update (Y z) i (Problem.sign (b i))) + f (update (Y z) i (Problem.sign !b i))) / 2‖ ≤ δ
    cases b i
    --> ⊢ ‖… - (f (update (Y z) i (Problem.sign false)) + f (update (Y z) i (Problem.sign !false))) / 2‖ ≤ δ
    · rw [add_comm]; /-> ⊢ ‖… - (… + f (update (Y z) i (Problem.sign false))) / 2‖ ≤ δ -/ exact h _ _
    --> ⊢ ‖… - (f (update (Y z) i (Problem.sign true)) + f (update (Y z) i (Problem.sign !true))) / 2‖ ≤ δ
    · exact h _ _

lemma iSup_swap (a : κ → ℝ) (s : κ → ι → ℝ) (hs : ∀ c i, |s c i| = 1) {l β : ℝ} (hl : 0 ≤ l)
    (hβ : 0 < β) {e : (ι → ℝ) → κ → ℝ} (he : ∀ z c, e z c = a c + l * ∑ i, s c i * z i) :
    |∫ z, ⨆ c, e z c ∂piG ι - 𝔼 b : ι → Bool, ⨆ c, e (fun i => Problem.sign (b i)) c| ≤
      (log (Fintype.card κ) + Fintype.card ι * (swapC * (β * l) ^ 3)) / β := by
  have eg : EG fun z => lse fun c => β * e z c := LG.eg (by simp only [lse, he]; /-> ⊢ LG fun z => log (∑ x, rexp (β * (a x + l * ∑ i, s x i * z i))) -/ fun_prop)
  have eg' : EG fun z => ⨆ c, β * e z c := by simp only [he]; /-> ⊢ EG fun z => ⨆ c, β * (a c + l * ∑ i, s c i * z i) -/ fun_prop
  have h := lindeberg eg fun z i => lse_swap (fun c => β * e (update z i 0) c) (s · i) (hs · i)
    (mul_nonneg hβ.le hl) (g := fun t => lse fun c => β * e (update z i t) c) fun t => by
      --> z : ι → ℝ;  i : ι;  t : ℝ
      --> ⊢ (lse fun c => β * e (update z i t) c) = lse fun c => β * e (update z i 0) c + s c i * (β * l * t)
      have : update z i t = update z i 0 + Pi.single i t := by ext j; /-> j : ι  ⊢ update z i t j = (update z i 0 + Pi.single i t) j -/ by_cases h : j = i <;> simp [h]
      congr with c
      --> c : κ  ⊢ β * e (update z i t) c = β * e (update z i 0) c + s c i * (β * l * t)
      simp [he, this, mul_add, Finset.sum_add_distrib, Pi.single_apply]
      --> ⊢ β * a c + (β * (l * ∑ x, s c x * update z i 0 x) + β * (l * (s c i * t))) = β * a c + β * (l * ∑ x, s c x * update z i 0 x) + s c i * (β * l * t)
      ring
  --> h : |∫ (z : ι → ℝ), lse fun c => β * e z c ∂piG ι - 𝔼 b, lse fun c => β * e (fun i => Problem.sign (b i)) c| ≤ ↑(Fintype.card ι) * (swapC * (β * l) ^ 3)
  have h1 := integral_mono (μ := piG ι) eg'.integrable eg.integrable fun z => iSup_le_lse _
  --> h1 : ∫ (x : ι → ℝ), ⨆ c, β * e x c ∂piG ι ≤ ∫ (x : ι → ℝ), lse fun c => β * e x c ∂piG ι
  have h2 := integral_mono (μ := piG ι) eg.integrable ((integrable_const _).fun_add eg'.integrable)
    fun z => lse_le_iSup _
  --> h2 : ∫ (x : ι → ℝ), lse fun c => β * e x c ∂piG ι ≤ ∫ (x : ι → ℝ), log ↑(Fintype.card κ) + ⨆ c, β * e x c ∂piG ι
  have h3 := Finset.expect_le_expect (s := .univ) fun (b : ι → Bool) _ =>
    iSup_le_lse fun c => β * e (fun i => Problem.sign (b i)) c
  --> h3 : 𝔼 i, ⨆ c, β * e (fun i_1 => Problem.sign (i i_1)) c ≤ 𝔼 i, lse fun c => β * e (fun i_1 => Problem.sign (i i_1)) c
  have h4 := Finset.expect_le_expect (s := .univ) fun (b : ι → Bool) _ =>
    lse_le_iSup fun c => β * e (fun i => Problem.sign (b i)) c
  --> h4 : (𝔼 i, lse fun c => β * e (fun i_1 => Problem.sign (i i_1)) c) ≤ 𝔼 i, (log ↑(Fintype.card κ) + ⨆ c, β * e (fun i_1 => Problem.sign (i i_1)) c)
  rw [integral_add (integrable_const _) eg'.integrable] at h2
  --> h2 : … ≤ ∫ (a : ι → ℝ), log ↑(Fintype.card κ) ∂piG ι + ∫ (a : ι → ℝ), ⨆ c, β * e a c ∂piG ι
  simp only [← mul_iSup_of_nonneg hβ.le, integral_const_mul, Finset.expect_add_distrib,
    ← Finset.mul_expect, Fintype.expect_const, integral_const, probReal_univ, one_smul] at h1 h2 h3 h4
  --> h1 : β * ∫ (a : ι → ℝ), ⨆ i, e a i ∂piG ι ≤ ∫ (x : ι → ℝ), lse fun c => β * e x c ∂piG ι
  --> h2 : ∫ (x : ι → ℝ), lse fun c => β * e x c ∂piG ι ≤ log ↑(Fintype.card κ) + β * ∫ (a : ι → ℝ), ⨆ i, e a i ∂piG ι
  --> h3 : β * 𝔼 i, ⨆ i_1, e (fun i_2 => Problem.sign (i i_2)) i_1 ≤ …
  --> h4 : … ≤ log ↑(Fintype.card κ) + β * 𝔼 i, ⨆ i_1, e (fun i_2 => Problem.sign (i i_2)) i_1
  rw [abs_sub_le_iff] at h ⊢
  --> h : (… - …) ≤ … ∧ (𝔼 b, lse fun c => β * e (fun i => Problem.sign (b i)) c) - ∫ (z : ι → ℝ), lse fun c => β * e z c ∂piG ι ≤ ↑(Fintype.card ι) * (swapC * (β * l) ^ 3)
  --> ⊢ … ≤ … ∧ (𝔼 b, ⨆ c, e (fun i => Problem.sign (b i)) c) - ∫ (z : ι → ℝ), ⨆ c, e z c ∂piG ι ≤ (log ↑(Fintype.card κ) + ↑(Fintype.card ι) * (swapC * (β * l) ^ 3)) / β
  constructor <;> rw [le_div_iff₀ hβ] <;> linarith [h.1, h.2]

end SG.Univ

end

end

section -- SG.Univ.Main


/-! Universality: the bounds for Gaussian couplings hold for random signs. -/

noncomputable section

open MeasureTheory ProbabilityTheory Filter Topology Real
open scoped BigOperators

namespace SG.Univ

variable {n : ℕ}

lemma abs_sign (b : Bool) : |Problem.sign b| = 1 := by cases b <;> simp [Problem.sign]

/-- The field term of the gain. -/
def fld (c : Cfg n) : ℝ := ((∑ i, Problem.sign (c.1 i)) + ∑ j, Problem.sign (c.2 j)) / 4

/-- The sign with which a coupling enters the gain. -/
def coef (c : Cfg n) (p : Fin n × Fin (2 * n)) : ℝ := Problem.sign (c.1 p.1) * Problem.sign (c.2 p.2)

lemma abs_coef (c : Cfg n) (p) : |coef c p| = 1 := by simp [coef, abs_sign]

lemma gainR_eq (J) (c : Cfg n) : gainR J c = fld c + (√n)⁻¹ * ∑ p, coef c p * J p := by
  rw [gainR, add_comm, Fintype.sum_prod_type, inv_mul_eq_div]
  --> ⊢ (∑ i, Problem.sign (c.1 i) + ∑ j, Problem.sign (c.2 j)) / 4 + (∑ i, ∑ j, J (i, j) * Problem.sign (c.1 i) * Problem.sign (c.2 j)) / √↑n = fld c + (∑ x, ∑ y, coef c (x, y) * J (x, y)) / √↑n
  simp only [coef, fld, mul_rotate (J _)]

lemma meanBest_eq (n : ℕ) : Problem.meanBest n =
    𝔼 b : Fin n × Fin (2 * n) → Bool, ⨆ c, gainR (fun p => Problem.sign (b p)) c :=
  Fintype.expect_equiv (Equiv.curry ..).symm _ _ fun J => by
    --> ⊢ ⨆ σ, ⨆ τ, Problem.gain J σ τ = ⨆ c, gainR (fun p => Problem.sign ((Equiv.curry (Fin n) (Fin (2 * n)) Bool).symm J p)) c
    rw [ciSup_prod (Finite.bddAbove_range _)]; /-> ⊢ ⨆ σ, ⨆ τ, Problem.gain J σ τ = ⨆ b, ⨆ c, gainR … (b, c) -/ rfl

lemma log_card_le (n : ℕ) : log (Fintype.card (Cfg n)) ≤ 3 * n := by
  simp [log_mul]
  --> ⊢ ↑n * log 2 + 2 * ↑n * log 2 ≤ 3 * ↑n
  nlinarith [log_two_lt_d9, n.cast_nonneg (α := ℝ)]

lemma close {ε : ℝ} (hε : 0 < ε) :
    ∀ᶠ n : ℕ in atTop, |gaussBest n / n - Problem.meanBest n / n| ≤ ε := by
  obtain ⟨β, hβ, rfl⟩ : ∃ β : ℝ, 0 < β ∧ ε = 4 / β := ⟨4 / ε, by positivity, by field_simp⟩
  --> ⊢ ∀ᶠ (n : ℕ) in atTop, |gaussBest n / ↑n - Problem.meanBest n / ↑n| ≤ 4 / β
  have t := ((tendsto_sqrt_atTop.comp tendsto_natCast_atTop_atTop).const_div_atTop
    (2 * swapC * β ^ 3)).eventually_le_const one_pos
  --> t : ∀ᶠ (a : ℕ) in atTop, 2 * swapC * β ^ 3 / ((fun x => √x) ∘ Nat.cast) a ≤ 1
  filter_upwards [t, eventually_gt_atTop 0] with n h hn
  --> n : ℕ;  h : 2 * swapC * β ^ 3 / ((fun x => √x) ∘ Nat.cast) n ≤ 1;  hn : 0 < n
  have hs : 0 < √n := by positivity
  rw [← sub_div, abs_div, Nat.abs_cast, div_le_iff₀ (by positivity), meanBest_eq, div_mul_eq_mul_div]
  --> ⊢ |gaussBest n - 𝔼 b, ⨆ c, gainR (fun p => Problem.sign (b p)) c| ≤ 4 * ↑n / β
  refine (iSup_swap fld coef abs_coef (by positivity) hβ gainR_eq).trans ?_
  --> ⊢ (log ↑(Fintype.card (Cfg n)) + ↑(Fintype.card (Fin n × Fin (2 * n))) * (swapC * (β * (√↑n)⁻¹) ^ 3)) / β ≤ 4 * ↑n / β
  gcongr
  --> ⊢ log ↑(Fintype.card (Cfg n)) + ↑(Fintype.card (Fin n × Fin (2 * n))) * (swapC * (β * (√↑n)⁻¹) ^ 3) ≤ 4 * ↑n
  have : Fintype.card (Fin n × Fin (2 * n)) * (swapC * (β * (√n)⁻¹) ^ 3) =
      2 * swapC * β ^ 3 / √n * n := by
    simp; field_simp; simp; /-> ⊢ ↑n * swapC = swapC * ↑n -/ ring
  rw [this]
  --> ⊢ log ↑(Fintype.card (Cfg n)) + 2 * swapC * β ^ 3 / √↑n * ↑n ≤ 4 * ↑n
  linarith [log_card_le n, mul_le_of_le_one_left n.cast_nonneg (show _ / √n ≤ 1 from h)]

lemma gaussBest_nonneg (n : ℕ) : 0 ≤ gaussBest n := by
  refine le_trans ?_ (eg_integral_mono (fun J => Finite.le_ciSup (gainR J) (fun _ => true, fun _ => true))
    (by simp only [gainR_eq]; fun_prop) (by simp only [gainR_eq]; /-> ⊢ EG fun J => ⨆ c, fld c + (√↑n)⁻¹ * ∑ p, coef c p * J p -/ fun_prop))
  --> ⊢ 0 ≤ ∫ (z : Fin n × Fin (2 * n) → ℝ), gainR z (fun x => true, fun x => true) ∂piG (Fin n × Fin (2 * n))
  simp only [gainR_eq]
  --> ⊢ 0 ≤ ∫ (z : Fin n × Fin (2 * n) → ℝ), fld (fun x => true, fun x => true) + (√↑n)⁻¹ * ∑ p, coef (fun x => true, fun x => true) p * z p ∂piG (Fin n × Fin (2 * n))
  rw [eg_integral_add, integral_const_mul, eg_integral_sum]
  --> ⊢ 0 ≤ ∫ (z : Fin n × Fin (2 * n) → ℝ), fld (fun x => true, fun x => true) ∂piG (Fin n × Fin (2 * n)) + (√↑n)⁻¹ * ∑ i, ∫ (z : Fin n × Fin (2 * n) → ℝ), coef (fun x => true, fun x => true) i * z i ∂piG (Fin n × Fin (2 * n))
  simp [integral_const_mul, piG_id, fld, Problem.sign]
  --> ⊢ 0 ≤ (↑n + 2 * ↑n) / 4
  positivity

lemma gaussBest_le (n : ℕ) : gaussBest n ≤ 5 * n := by
  have lg (c : Cfg n) : LG fun J => gainR J c := by simp only [gainR_eq]; /-> ⊢ LG fun J => fld c + (√↑n)⁻¹ * ∑ p, coef c p * J p -/ fun_prop
  have h (c : Cfg n) : ∫ J, exp (gainR J c) ∂piG _ ≤ exp (2 * n) := by
    have h (m : ℕ) (s : Fin m → Bool) : ∑ i, Problem.sign (s i) ≤ m :=
      (Finset.sum_le_sum fun i _ => le_of_abs_le (abs_sign _).le).trans (by simp)
    simp only [gainR_eq, exp_add, integral_const_mul, Finset.mul_sum, ← mul_assoc]
    --> ⊢ rexp (fld c) * ∫ (a : Fin n × Fin (2 * n) → ℝ), rexp (∑ x, (√↑n)⁻¹ * coef c x * a x) ∂piG (Fin n × Fin (2 * n)) ≤ rexp (2 * ↑n)
    rw [piG_exp, ← exp_add]
    --> ⊢ rexp (fld c + (∑ i, ((√↑n)⁻¹ * coef c i) ^ 2) / 2) ≤ rexp (2 * ↑n)
    simp [mul_pow, ← sq_abs (coef _ _), abs_coef, -sq_abs, fld]
    --> ⊢ (∑ i, Problem.sign (c.1 i) + ∑ j, Problem.sign (c.2 j)) / 4 + ↑n * (2 * ↑n) * (↑n)⁻¹ / 2 ≤ 2 * ↑n
    linarith [h _ c.1, (h _ c.2).trans_eq (by simp : _ = 2 * (n : ℝ)), mul_self_mul_inv (n : ℝ)]
  --> h : ∀ (c : Cfg n), ∫ (J : Fin n × Fin (2 * n) → ℝ), rexp (gainR J c) ∂piG (Fin n × Fin (2 * n)) ≤ rexp (2 * ↑n)
  rw [← exp_le_exp]
  --> ⊢ rexp (gaussBest n) ≤ rexp (5 * ↑n)
  calc _ ≤ _ := eg_exp_integral_le (LG.iSup lg)
    _ ≤ ∫ J, ∑ c : Cfg n, exp (gainR J c) ∂piG _ :=
      eg_integral_mono (fun J => (le_log_iff_exp_le (by positivity)).1 (iSup_le_lse _))
        (LG.iSup lg).exp (.sum _ fun c => (lg c).exp)
    _ ≤ ∑ c : Cfg n, exp (2 * n) := by
      rw [eg_integral_sum fun c => (lg c).exp]; /-> ⊢ ∑ i, ∫ (z : Fin n × Fin (2 * n) → ℝ), rexp (gainR z i) ∂piG (Fin n × Fin (2 * n)) ≤ ∑ c, rexp (2 * ↑n) -/ exact Finset.sum_le_sum fun c _ => h c
    _ ≤ exp (3 * n) * exp (2 * n) := by
      rw [Finset.sum_const, nsmul_eq_mul]; gcongr; /-> ⊢ ↑Finset.univ.card ≤ rexp (3 * ↑n) -/ exact le_exp_of_log_le (log_card_le n)
    _ = _ := by rw [← exp_add]; congr 1; /-> ⊢ 3 * ↑n + 2 * ↑n = 5 * ↑n -/ ring

theorem upper : StmtUnivUpper := fun b h => le_of_forall_pos_le_add fun ε hε => by
  --> ⊢ value ≤ b + ε
  refine limsup_le_of_le (isCoboundedUnder_le_of_eventually_le (x := -1) _ ?_) ?_
  --> ⊢ ∀ᶠ (i : ℕ) in atTop, -1 ≤ Problem.meanBest i / ↑i
  · filter_upwards [close one_pos] with n hn
    --> n : ℕ;  hn : |gaussBest n / ↑n - Problem.meanBest n / ↑n| ≤ 1  ⊢ -1 ≤ Problem.meanBest n / ↑n
    linarith [(abs_le.1 hn).2, div_nonneg (gaussBest_nonneg n) n.cast_nonneg]
  --> ⊢ ∀ᶠ (n : ℕ) in atTop, Problem.meanBest n / ↑n ≤ b + ε
  · filter_upwards [close (half_pos hε), h _ (half_pos hε)] with n hn h
    --> n : ℕ;  hn : |gaussBest n / ↑n - Problem.meanBest n / ↑n| ≤ ε / 2;  h : gaussBest n / ↑n ≤ b + ε / 2
    linarith [(abs_le.1 hn).1]

theorem lower : StmtUnivLower := fun b h => le_of_forall_sub_le fun ε hε => by
  --> ⊢ b - ε ≤ value
  refine le_limsup_of_frequently_le (Eventually.frequently ?_)
    (isBoundedUnder_of_eventually_le (a := 6) ?_)
  --> ⊢ ∀ᶠ (x : ℕ) in atTop, b - ε ≤ Problem.meanBest x / ↑x
  · filter_upwards [close (half_pos hε), h _ (half_pos hε)] with n hn h
    --> n : ℕ;  hn : |gaussBest n / ↑n - Problem.meanBest n / ↑n| ≤ ε / 2;  h : b - ε / 2 ≤ gaussBest n / ↑n
    --> ⊢ b - ε ≤ Problem.meanBest n / ↑n
    linarith [(abs_le.1 hn).2]
  --> ⊢ ∀ᶠ (x : ℕ) in atTop, Problem.meanBest x / ↑x ≤ 6
  · filter_upwards [close one_pos] with n hn
    --> n : ℕ;  hn : |gaussBest n / ↑n - Problem.meanBest n / ↑n| ≤ 1  ⊢ Problem.meanBest n / ↑n ≤ 6
    linarith [(abs_le.1 hn).1, div_le_of_le_mul₀ n.cast_nonneg (by simp) (gaussBest_le n)]

end SG.Univ

end

end

section -- SG.LND.Rot


/-! Replacing one component of a Gaussian matrix by a fresh Gaussian vector does not change its law. -/

noncomputable section

open MeasureTheory ProbabilityTheory Filter

namespace SG.LND

variable {ι κ : Type*} [Fintype ι] [Fintype κ]

/-- The part of `x` orthogonal to `v`. -/
def rej (v x : ι → ℝ) : ι → ℝ := x - ((v ⬝ᵥ x) / (v ⬝ᵥ v)) • v

/-- The component of `x` along `v`. -/
def along (v x : ι → ℝ) : ℝ := (v ⬝ᵥ x) / √(v ⬝ᵥ v)

/-- `x` with its component along `v` replaced by `t`. -/
def put (v : ι → ℝ) (t : ℝ) (x : ι → ℝ) : ι → ℝ := rej v x + (t / √(v ⬝ᵥ v)) • v

lemma dot_rej (w v x : ι → ℝ) : w ⬝ᵥ rej v x = w ⬝ᵥ x - (v ⬝ᵥ x) / (v ⬝ᵥ v) * (w ⬝ᵥ v) := by
  simp [rej]

lemma dot_put (w v x : ι → ℝ) (t : ℝ) : w ⬝ᵥ put v t x = along v w * t + rej v w ⬝ᵥ x := by
  rw [dotProduct_comm (rej v w)]
  --> ⊢ w ⬝ᵥ put v t x = along v w * t + x ⬝ᵥ rej v w
  simp only [put, along, dotProduct_add, dot_rej, dotProduct_smul, smul_eq_mul]
  --> ⊢ w ⬝ᵥ x - v ⬝ᵥ x / v ⬝ᵥ v * w ⬝ᵥ v + t / √(v ⬝ᵥ v) * w ⬝ᵥ v = v ⬝ᵥ w / √(v ⬝ᵥ v) * t + (x ⬝ᵥ w - v ⬝ᵥ w / v ⬝ᵥ v * x ⬝ᵥ v)
  rw [dotProduct_comm x w, dotProduct_comm x v, dotProduct_comm w v]
  --> ⊢ w ⬝ᵥ x - v ⬝ᵥ x / v ⬝ᵥ v * v ⬝ᵥ w + t / √(v ⬝ᵥ v) * v ⬝ᵥ w = v ⬝ᵥ w / √(v ⬝ᵥ v) * t + (w ⬝ᵥ x - v ⬝ᵥ w / v ⬝ᵥ v * v ⬝ᵥ x)
  ring

lemma dot_self_nonneg (v : ι → ℝ) : 0 ≤ v ⬝ᵥ v :=
  Finset.sum_nonneg fun _ _ => mul_self_nonneg _

lemma put_along (v w : ι → ℝ) : put v (along v w) (rej v w) = w := by
  have h : rej v (rej v w) = rej v w := by
    rw [rej, dot_rej]
    --> ⊢ rej v w - ((v ⬝ᵥ w - v ⬝ᵥ w / v ⬝ᵥ v * v ⬝ᵥ v) / v ⬝ᵥ v) • v = rej v w
    by_cases h : v ⬝ᵥ v = 0
    --> h : v ⬝ᵥ v = 0
    · rw [h]; /-> ⊢ rej v w - ((v ⬝ᵥ w - v ⬝ᵥ w / 0 * 0) / 0) • v = rej v w -/ simp
    --> h : ¬v ⬝ᵥ v = 0
    · rw [div_mul_cancel₀ _ h]; /-> ⊢ rej v w - ((v ⬝ᵥ w - v ⬝ᵥ w) / v ⬝ᵥ v) • v = rej v w -/ simp
  rw [put, h, along, div_div, Real.mul_self_sqrt (dot_self_nonneg v), rej, sub_add_cancel]

lemma integral_cexp_dot (w : ι → ℝ) :
    ∫ x, Complex.exp ((w ⬝ᵥ x : ℝ) * Complex.I) ∂piG ι = Complex.exp (-(w ⬝ᵥ w : ℝ) / 2) := by
  simp only [dotProduct, Complex.ofReal_sum, Finset.sum_mul, Complex.exp_sum,
    ← Finset.sum_neg_distrib, Finset.sum_div]
  --> ⊢ ∫ (x : ι → ℝ), ∏ x_1, Complex.exp (↑(w x_1 * x x_1) * Complex.I) ∂piG ι = ∏ x, Complex.exp (-↑(w x * w x) / 2)
  rw [integral_fintype_prod_eq_prod fun i (t : ℝ) => Complex.exp ((w i * t : ℝ) * Complex.I)]
  --> ⊢ ∏ i, ∫ (x : ℝ), Complex.exp (↑(w i * x) * Complex.I) ∂stdG = ∏ x, Complex.exp (-↑(w x * w x) / 2)
  refine Finset.prod_congr rfl fun i _ => ?_
  --> i : ι;  x✝ : i ∈ Finset.univ
  --> ⊢ ∫ (x : ℝ), Complex.exp (↑(w i * x) * Complex.I) ∂stdG = Complex.exp (-↑(w i * w i) / 2)
  push_cast
  --> ⊢ ∫ (x : ℝ), Complex.exp (↑(w i) * ↑x * Complex.I) ∂stdG = Complex.exp (-(↑(w i) * ↑(w i)) / 2)
  rw [← charFun_apply_real, charFun_gaussianReal]
  --> ⊢ Complex.exp (↑(w i) * ↑0 * Complex.I - ↑↑1 * ↑(w i) ^ 2 / 2) = Complex.exp (-(↑(w i) * ↑(w i)) / 2)
  congr 1
  --> ⊢ ↑(w i) * ↑0 * Complex.I - ↑↑1 * ↑(w i) ^ 2 / 2 = -(↑(w i) * ↑(w i)) / 2
  push_cast
  --> ⊢ ↑(w i) * 0 * Complex.I - 1 * ↑(w i) ^ 2 / 2 = -(↑(w i) * ↑(w i)) / 2
  ring

/-- A linear map whose transpose is an isometry preserves the standard Gaussian law. -/
lemma mp_of_adjoint {T : (κ → ℝ) × (ι → ℝ) → ι → ℝ} (hT : Measurable T)
    (h : ∀ w, ∃ y, T y = w ∧ ∀ x, w ⬝ᵥ T x = y.1 ⬝ᵥ x.1 + y.2 ⬝ᵥ x.2) :
    MeasurePreserving T ((piG κ).prod (piG ι)) (piG ι) := by
  classical
  refine ⟨hT, Measure.ext_of_charFunDual (funext fun L => ?_)⟩
  --> L : StrongDual ℝ (ι → ℝ)
  --> ⊢ charFunDual (Measure.map T ((piG κ).prod (piG ι))) L = charFunDual (piG ι) L
  obtain ⟨w, hw⟩ : ∃ w : ι → ℝ, ∀ x, L x = w ⬝ᵥ x :=
    ⟨fun i => L fun j => if i = j then 1 else 0, fun x => by
      --> x : ι → ℝ  ⊢ L x = (fun i => L fun j => if i = j then 1 else 0) ⬝ᵥ x
      rw [dotProduct_comm]; /-> ⊢ L x = x ⬝ᵥ fun i => L fun j => if i = j then 1 else 0 -/ exact L.toLinearMap.pi_apply_eq_sum_univ x⟩
  obtain ⟨y, hy, h⟩ := h w
  --> y : (κ → ℝ) × (ι → ℝ);  hy : T y = w
  --> h : ∀ (x : (κ → ℝ) × (ι → ℝ)), w ⬝ᵥ T x = y.1 ⬝ᵥ x.1 + y.2 ⬝ᵥ x.2
  rw [charFunDual_apply, charFunDual_apply, integral_map hT.aemeasurable (by fun_prop)]
  --> ⊢ ∫ (x : (κ → ℝ) × (ι → ℝ)), Complex.exp (↑(L (T x)) * Complex.I) ∂(piG κ).prod (piG ι) = ∫ (v : ι → ℝ), Complex.exp (↑(L v) * Complex.I) ∂piG ι
  simp only [hw, h, Complex.ofReal_add, add_mul, Complex.exp_add]
  --> ⊢ ∫ (x : (κ → ℝ) × (ι → ℝ)), Complex.exp (↑(y.1 ⬝ᵥ x.1) * Complex.I) * Complex.exp (↑(y.2 ⬝ᵥ x.2) * Complex.I) ∂(piG κ).prod (piG ι) = ∫ (v : ι → ℝ), Complex.exp (↑(w ⬝ᵥ v) * Complex.I) ∂piG ι
  rw [integral_prod_mul (fun x => Complex.exp ((y.1 ⬝ᵥ x : ℝ) * Complex.I))
    (fun x => Complex.exp ((y.2 ⬝ᵥ x : ℝ) * Complex.I))]
  --> ⊢ (∫ (x : κ → ℝ), Complex.exp (↑(y.1 ⬝ᵥ x) * Complex.I) ∂piG κ) * ∫ (y_1 : ι → ℝ), Complex.exp (↑(y.2 ⬝ᵥ y_1) * Complex.I) ∂piG ι = …
  simp only [integral_cexp_dot, ← Complex.exp_add]
  --> ⊢ Complex.exp (-↑(y.1 ⬝ᵥ y.1) / 2 + -↑(y.2 ⬝ᵥ y.2) / 2) = Complex.exp (-↑(w ⬝ᵥ w) / 2)
  have := h y
  --> this : w ⬝ᵥ T y = y.1 ⬝ᵥ y.1 + y.2 ⬝ᵥ y.2
  rw [hy] at this
  --> this : w ⬝ᵥ w = y.1 ⬝ᵥ y.1 + y.2 ⬝ᵥ y.2
  rw [this]
  --> ⊢ Complex.exp (-↑(y.1 ⬝ᵥ y.1) / 2 + -↑(y.2 ⬝ᵥ y.2) / 2) = Complex.exp (-↑(y.1 ⬝ᵥ y.1 + y.2 ⬝ᵥ y.2) / 2)
  congr 1
  --> ⊢ -↑(y.1 ⬝ᵥ y.1) / 2 + -↑(y.2 ⬝ᵥ y.2) / 2 = -↑(y.1 ⬝ᵥ y.1 + y.2 ⬝ᵥ y.2) / 2
  push_cast
  --> ⊢ -↑(y.1 ⬝ᵥ y.1) / 2 + -↑(y.2 ⬝ᵥ y.2) / 2 = -(↑(y.1 ⬝ᵥ y.1) + ↑(y.2 ⬝ᵥ y.2)) / 2
  ring

/-- A right query: the matrix `J` changed so that it maps `v/|v|` to `g`. -/
def qR (v : κ → ℝ) (g : ι → ℝ) (J : ι × κ → ℝ) : ι × κ → ℝ :=
  fun p => put v (g p.1) (fun k => J (p.1, k)) p.2

/-- A left query. -/
def qL (u : ι → ℝ) (g : κ → ℝ) (J : ι × κ → ℝ) : ι × κ → ℝ :=
  fun p => put u (g p.2) (fun i => J (i, p.2)) p.1

section
variable {Ω : Type*} [MeasurableSpace Ω] {u : Ω → ι → ℝ} {v : Ω → κ → ℝ} {J : Ω → ι × κ → ℝ}

@[fun_prop]
lemma measurable_qR (hv : Measurable v) (hu : Measurable u) (hJ : Measurable J) :
    Measurable fun ω => qR (v ω) (u ω) (J ω) := by
  refine measurable_pi_lambda _ fun p => ?_
  --> p : ι × κ  ⊢ Measurable fun c => qR (v c) (u c) (J c) p
  simp only [qR, put, rej, dotProduct, Pi.add_apply, Pi.sub_apply, Pi.smul_apply]
  --> ⊢ Measurable fun c => J c (p.1, p.2) - ((∑ x, v c x * J c (p.1, x)) / ∑ i, v c i * v c i) • v c p.2 + (u c p.1 / √(∑ i, v c i * v c i)) • v c p.2
  fun_prop

@[fun_prop]
lemma measurable_qL (hu : Measurable u) (hv : Measurable v) (hJ : Measurable J) :
    Measurable fun ω => qL (u ω) (v ω) (J ω) := by
  refine measurable_pi_lambda _ fun p => ?_
  --> p : ι × κ  ⊢ Measurable fun c => qL (u c) (v c) (J c) p
  simp only [qL, put, rej, dotProduct, Pi.add_apply, Pi.sub_apply, Pi.smul_apply]
  --> ⊢ Measurable fun c => J c (p.1, p.2) - ((∑ x, u c x * J c (x, p.2)) / ∑ i, u c i * u c i) • u c p.1 + (v c p.2 / √(∑ i, u c i * u c i)) • u c p.1
  fun_prop

end

lemma mp_qR (v : κ → ℝ) :
    MeasurePreserving (fun x => qR v x.1 x.2) ((piG ι).prod (piG (ι × κ))) (piG (ι × κ)) := by
  refine mp_of_adjoint (by fun_prop) fun w =>
    ⟨(fun i => along v fun k => w (i, k), fun p => rej v (fun k => w (p.1, k)) p.2), ?_, fun x => ?_⟩
  --> w : ι × κ → ℝ
  --> ⊢ qR v (fun i => along v fun k => w (i, k), fun p => rej v (fun k => w (p.1, k)) p.2).1 (fun i => along v fun k => w (i, k), fun p => rej v (fun k => w (p.1, k)) p.2).2 = w
  · exact funext fun p => congrFun (put_along v fun k => w (p.1, k)) p.2
  --> w : ι × κ → ℝ;  x : (ι → ℝ) × (ι × κ → ℝ)
  --> ⊢ w ⬝ᵥ qR v x.1 x.2 = (fun i => along v fun k => w (i, k), fun p => rej v (fun k => w (p.1, k)) p.2).1 ⬝ᵥ x.1 + (fun i => along v fun k => w (i, k), fun p => rej v (fun k => w (p.1, k)) p.2).2 ⬝ᵥ x.2
  · simp only [dotProduct, Fintype.sum_prod_type, ← Finset.sum_add_distrib]
    --> ⊢ ∑ x_1, ∑ y, w (x_1, y) * qR v x.1 x.2 (x_1, y) = ∑ x_1, ((along v fun k => w (x_1, k)) * x.1 x_1 + ∑ x_2, rej v (fun k => w (x_1, k)) x_2 * x.2 (x_1, x_2))
    exact Finset.sum_congr rfl fun i _ => dot_put (fun k => w (i, k)) v (fun k => x.2 (i, k)) (x.1 i)

lemma mp_qL (u : ι → ℝ) :
    MeasurePreserving (fun x => qL u x.1 x.2) ((piG κ).prod (piG (ι × κ))) (piG (ι × κ)) := by
  refine mp_of_adjoint (by fun_prop) fun w =>
    ⟨(fun k => along u fun i => w (i, k), fun p => rej u (fun i => w (i, p.2)) p.1), ?_, fun x => ?_⟩
  --> w : ι × κ → ℝ
  --> ⊢ qL u (fun k => along u fun i => w (i, k), fun p => rej u (fun i => w (i, p.2)) p.1).1 (fun k => along u fun i => w (i, k), fun p => rej u (fun i => w (i, p.2)) p.1).2 = w
  · exact funext fun p => congrFun (put_along u fun i => w (i, p.2)) p.1
  --> w : ι × κ → ℝ;  x : (κ → ℝ) × (ι × κ → ℝ)
  --> ⊢ w ⬝ᵥ qL u x.1 x.2 = (fun k => along u fun i => w (i, k), fun p => rej u (fun i => w (i, p.2)) p.1).1 ⬝ᵥ x.1 + (fun k => along u fun i => w (i, k), fun p => rej u (fun i => w (i, p.2)) p.1).2 ⬝ᵥ x.2
  · simp only [dotProduct, Fintype.sum_prod_type_right, ← Finset.sum_add_distrib]
    --> ⊢ ∑ y, ∑ x_1, w (x_1, y) * qL u x.1 x.2 (x_1, y) = ∑ x_1, ((along u fun i => w (i, x_1)) * x.1 x_1 + ∑ x_2, rej u (fun i => w (i, x_1)) x_2 * x.2 (x_2, x_1))
    exact Finset.sum_congr rfl fun k _ => dot_put (fun i => w (i, k)) u (fun i => x.2 (i, k)) (x.1 k)

/-- The bilinear form of `J`. -/
def bil (J : ι × κ → ℝ) (a : ι → ℝ) (b : κ → ℝ) : ℝ := ∑ i, ∑ j, J (i, j) * a i * b j

lemma bil_row (J : ι × κ → ℝ) (a : ι → ℝ) (b : κ → ℝ) :
    bil J a b = ∑ i, (b ⬝ᵥ fun k => J (i, k)) * a i := by
  simp only [bil, dotProduct, Finset.sum_mul]
  --> ⊢ ∑ i, ∑ j, J (i, j) * a i * b j = ∑ x, ∑ i, b i * J (x, i) * a x
  congr! 2; /-> x✝¹ : ι;  a✝¹ : x✝¹ ∈ Finset.univ;  x✝ : κ;  a✝ : x✝ ∈ Finset.univ  ⊢ J (x✝¹, x✝) * a x✝¹ * b x✝ = b x✝ * J (x✝¹, x✝) * a x✝¹ -/ ring

lemma bil_col (J : ι × κ → ℝ) (a : ι → ℝ) (b : κ → ℝ) :
    bil J a b = ∑ k, (a ⬝ᵥ fun i => J (i, k)) * b k := by
  rw [bil, Finset.sum_comm]
  --> ⊢ ∑ y, ∑ x, J (x, y) * a x * b y = ∑ k, (a ⬝ᵥ fun i => J (i, k)) * b k
  simp only [dotProduct, Finset.sum_mul]
  --> ⊢ ∑ y, ∑ x, J (x, y) * a x * b y = ∑ x, ∑ i, a i * J (i, x) * b x
  congr! 2; /-> x✝¹ : κ;  a✝¹ : x✝¹ ∈ Finset.univ;  x✝ : ι;  a✝ : x✝ ∈ Finset.univ  ⊢ J (x✝, x✝¹) * a x✝ * b x✝¹ = a x✝ * J (x✝, x✝¹) * b x✝¹ -/ ring

lemma bil_qR (v b : κ → ℝ) (g a : ι → ℝ) (J : ι × κ → ℝ) :
    bil (qR v g J) a b = along v b * (g ⬝ᵥ a) + bil J a (rej v b) := by
  rw [bil_row, bil_row, dotProduct, Finset.mul_sum, ← Finset.sum_add_distrib]
  --> ⊢ ∑ i, (b ⬝ᵥ fun k => qR v g J (i, k)) * a i = ∑ x, (along v b * (g x * a x) + (rej v b ⬝ᵥ fun k => J (x, k)) * a x)
  refine Finset.sum_congr rfl fun i _ => ?_
  --> i : ι;  x✝ : i ∈ Finset.univ
  --> ⊢ (b ⬝ᵥ fun k => qR v g J (i, k)) * a i = along v b * (g i * a i) + (rej v b ⬝ᵥ fun k => J (i, k)) * a i
  simp only [qR, dot_put]
  --> ⊢ (along v b * g i + rej v b ⬝ᵥ fun k => J (i, k)) * a i = …
  ring

lemma bil_qL (g b : κ → ℝ) (u a : ι → ℝ) (J : ι × κ → ℝ) :
    bil (qL u g J) a b = along u a * (g ⬝ᵥ b) + bil J (rej u a) b := by
  rw [bil_col, bil_col, dotProduct, Finset.mul_sum, ← Finset.sum_add_distrib]
  --> ⊢ ∑ k, (a ⬝ᵥ fun i => qL u g J (i, k)) * b k = ∑ x, (along u a * (g x * b x) + (rej u a ⬝ᵥ fun i => J (i, x)) * b x)
  refine Finset.sum_congr rfl fun i _ => ?_
  --> i : κ;  x✝ : i ∈ Finset.univ
  --> ⊢ (a ⬝ᵥ fun i_1 => qL u g J (i_1, i)) * b i = along u a * (g i * b i) + (rej u a ⬝ᵥ fun i_1 => J (i_1, i)) * b i
  simp only [qL, dot_put]
  --> ⊢ (along u a * g i + rej u a ⬝ᵥ fun i_1 => J (i_1, i)) * b i = …
  ring

/-- What is left of `a` after removing its components along `U 0, …, U (k-1)` in turn. -/
def rest (U : ℕ → ι → ℝ) (a : ι → ℝ) : ℕ → ι → ℝ
  | 0 => a
  | k + 1 => rej (U k) (rest U a k)

/-- The matrix that answers the first `k` pairs of queries `V j`, `U j` by `G j`, `H j`. -/
def plant (U G : ℕ → ι → ℝ) (V H : ℕ → κ → ℝ) : ℕ → (ι × κ → ℝ) → ι × κ → ℝ
  | 0, J => J
  | k + 1, J => plant U G V H k (qR (V k) (G k) (qL (U k) (H k) J))

/-- The part of the bilinear form that the first `k` pairs of queries reveal. -/
def seen (U G : ℕ → ι → ℝ) (V H : ℕ → κ → ℝ) (a : ι → ℝ) (b : κ → ℝ) (k : ℕ) : ℝ :=
  ∑ j ∈ Finset.range k, (along (V j) (rest V b j) * (G j ⬝ᵥ rest U a j) +
    along (U j) (rest U a j) * (H j ⬝ᵥ rest V b (j + 1)))

lemma bil_plant (U G : ℕ → ι → ℝ) (V H : ℕ → κ → ℝ) (a : ι → ℝ) (b : κ → ℝ) (k : ℕ)
    (J : ι × κ → ℝ) :
    bil (plant U G V H k J) a b = seen U G V H a b k + bil J (rest U a k) (rest V b k) := by
  induction k generalizing J with
  --> ⊢ bil (plant U G V H 0 J) a b = seen U G V H a b 0 + bil J (rest U a 0) (rest V b 0)
  | zero => simp [plant, seen, rest]
  | succ k ih =>
    --> ih : ∀ (J : ι × κ → ℝ), bil (plant U G V H k J) a b = seen U G V H a b k + bil J (rest U a k) (rest V b k)
    --> ⊢ bil (plant U G V H (k + 1) J) a b = seen U G V H a b (k + 1) + bil J (rest U a (k + 1)) (rest V b (k + 1))
    rw [plant, ih, bil_qR, bil_qL, seen, seen, Finset.sum_range_succ]
    simp only [rest]
    ring

lemma plant_congr {U G U' G' : ℕ → ι → ℝ} {V H V' H' : ℕ → κ → ℝ} {k : ℕ}
    (hU : ∀ j < k, U j = U' j) (hG : ∀ j < k, G j = G' j) (hV : ∀ j < k, V j = V' j)
    (hH : ∀ j < k, H j = H' j) : plant U G V H k = plant U' G' V' H' k := by
  induction k with
  --> hU : ∀ j < 0, U j = U' j;  hG : ∀ j < 0, G j = G' j;  hV : ∀ j < 0, V j = V' j
  --> hH : ∀ j < 0, H j = H' j  ⊢ plant U G V H 0 = plant U' G' V' H' 0
  | zero => rfl
  | succ k ih =>
    --> ih : (∀ j < k, U j = U' j) → (∀ j < k, G j = G' j) → (∀ j < k, V j = V' j) → (∀ j < k, H j = H' j) → plant U G V H k = plant U' G' V' H' k
    --> hU : ∀ j < k + 1, U j = U' j;  hG : ∀ j < k + 1, G j = G' j;  hV : ∀ j < k + 1, V j = V' j
    --> hH : ∀ j < k + 1, H j = H' j  ⊢ plant U G V H (k + 1) = plant U' G' V' H' (k + 1)
    simp only [Nat.forall_lt_succ_right] at hU hG hV hH
    --> hU : (∀ m < k, U m = U' m) ∧ U k = U' k;  hG : (∀ m < k, G m = G' m) ∧ G k = G' k
    --> hV : (∀ m < k, V m = V' m) ∧ V k = V' k;  hH : (∀ m < k, H m = H' m) ∧ H k = H' k
    funext J
    --> J : ι × κ → ℝ  ⊢ plant U G V H (k + 1) J = plant U' G' V' H' (k + 1) J
    rw [plant, plant, ih hU.1 hG.1 hV.1 hH.1, hU.2, hG.2, hV.2, hH.2]

end SG.LND

end

end

section -- SG.LND.Row


/-! One row: an infinite family of Gaussians, and the Markov chain that it drives. -/

noncomputable section

open MeasureTheory ProbabilityTheory Filter Function

namespace SG.LND

section
variable {I K : Type*}

/-- Independent standard Gaussians with any index type. -/
abbrev infG (I : Type*) : Measure (I → ℝ) := Measure.infinitePi fun _ => stdG

/-- The first family, with the coordinates in `s` taken from the second. -/
def mix (s : I → Prop) [DecidablePred s] (x : (I → ℝ) × (I → ℝ)) : I → ℝ :=
  fun i => if s i then x.2 i else x.1 i

lemma mp_mix (s : I → Prop) [DecidablePred s] :
    MeasurePreserving (mix s) ((infG I).prod (infG I)) (infG I) := by
  have hm : Measurable (mix s) := measurable_pi_lambda _ fun i => by
    --> i : I  ⊢ Measurable fun c => mix s c i
    by_cases h : s i <;> simp only [mix, h, if_true, if_false] <;> fun_prop
  refine ⟨hm, Measure.eq_infinitePi _ fun t A hA => ?_⟩
  --> t : Finset I;  A : I → Set ℝ;  hA : ∀ (i : I), MeasurableSet (A i)
  --> ⊢ (Measure.map (mix s) ((infG I).prod (infG I))) ((↑t).pi A) = ∏ i ∈ t, stdG (A i)
  have : mix s ⁻¹' Set.pi t A =
      Set.pi (t.filter fun i => ¬ s i : Finset I) A ×ˢ Set.pi (t.filter s : Finset I) A := by
    ext x
    --> x : (I → ℝ) × (I → ℝ)
    --> ⊢ x ∈ mix s ⁻¹' (↑t).pi A ↔ x ∈ (↑({i ∈ t | ¬s i})).pi A ×ˢ (↑(Finset.filter s t)).pi A
    simp only [Set.mem_preimage, Set.mem_pi, Set.mem_prod, Finset.mem_coe, Finset.mem_filter, mix]
    --> ⊢ (∀ i ∈ t, (if s i then x.2 i else x.1 i) ∈ A i) ↔ (∀ (i : I), i ∈ t ∧ ¬s i → x.1 i ∈ A i) ∧ ∀ (i : I), i ∈ t ∧ s i → x.2 i ∈ A i
    grind
  rw [Measure.map_apply hm (.pi t.countable_toSet fun _ _ => hA _), this, Measure.prod_prod,
    Measure.infinitePi_pi _ fun _ _ => hA _, Measure.infinitePi_pi _ fun _ _ => hA _,
    Finset.prod_filter_not_mul_prod_filter]

lemma mp_reindex {e : K → I} (he : Injective e) :
    MeasurePreserving (fun ω k => ω (e k)) (infG I) (infG K) :=
  ⟨by fun_prop, Measure.map_infinitePi_infinitePi_of_inj he⟩

lemma memLp_coord (k : I) : MemLp (fun z => z k) 2 (infG I) :=
  (memLp_id_gaussianReal 2).comp_measurePreserving
    (measurePreserving_eval_infinitePi (fun _ : I => stdG) k)

variable [DecidableEq I]

lemma integral_resample (k : I) {f : (I → ℝ) → ℝ} (hf : Integrable f (infG I)) :
    ∫ z, f z ∂infG I = ∫ z, ∫ t, f (update z k t) ∂stdG ∂infG I := by
  have h1 := (MeasurePreserving.id (infG I)).prod
    (measurePreserving_eval_infinitePi (fun _ : I => stdG) k)
  --> h1 : MeasurePreserving (Prod.map id (eval k)) ((infG I).prod (Measure.infinitePi fun x => stdG)) ((infG I).prod stdG)
  have h : MeasurePreserving (fun x => update x.1 k x.2) ((infG I).prod stdG) (infG I) := by
    refine ⟨measurable_update', Eq.trans ?_ (mp_mix (· = k)).map_eq⟩
    --> ⊢ Measure.map (fun x => update x.1 k x.2) ((infG I).prod stdG) = Measure.map (mix fun x => x = k) ((infG I).prod (infG I))
    rw [← h1.map_eq, Measure.map_map measurable_update' h1.measurable]
    --> ⊢ Measure.map ((fun p => update p.1 k p.2) ∘ Prod.map id (eval k)) ((infG I).prod (Measure.infinitePi fun x => stdG)) = …
    congr 1
    --> ⊢ (fun p => update p.1 k p.2) ∘ Prod.map id (eval k) = mix fun x => x = k
    ext x i
    --> x : (I → ℝ) × (I → ℝ);  i : I
    --> ⊢ ((fun p => update p.1 k p.2) ∘ Prod.map id (eval k)) x i = mix (fun x => x = k) x i
    simp [mix, update_apply]
    --> ⊢ (if i = k then x.2 k else x.1 i) = if i = k then x.2 i else x.1 i
    grind
  refine Eq.trans ?_ (integral_prod _ (h.integrable_comp_of_integrable hf))
  --> ⊢ ∫ (z : I → ℝ), f z ∂infG I = ∫ (z : (I → ℝ) × ℝ), (f ∘ fun x => update x.1 k x.2) z ∂(infG I).prod stdG
  exact (h.hasLaw.integral_comp hf.1).symm

/-- `f` does not depend on the coordinate `k`. -/
def Free (k : I) (f : (I → ℝ) → ℝ) : Prop := ∀ z t, f (update z k t) = f z

lemma Free.integral_mul {k : I} {f : (I → ℝ) → ℝ} (h : Free k f) : ∫ z, z k * f z ∂infG I = 0 := by
  by_cases hf : Integrable (fun z => z k * f z) (infG I)
  --> hf : Integrable (fun z => z k * f z) (infG I)
  · rw [integral_resample k hf]
    --> ⊢ ∫ (z : I → ℝ), ∫ (t : ℝ), update z k t k * f (update z k t) ∂stdG ∂infG I = 0
    simp [h _ _, integral_mul_const]
  --> hf : ¬Integrable (fun z => z k * f z) (infG I)
  · exact integral_undef hf

end

/-- Bounded and measurable. -/
def BM (g : ℝ → ℝ) : Prop := Measurable g ∧ ∃ C, ∀ x, |g x| ≤ C

lemma BM.weighted {g w : ℝ → ℝ} (hg : BM g) {f : ℝ → ℝ → ℝ} (hf : Measurable (uncurry f))
    (hw : Measurable w) (hi : Integrable w stdG) : BM fun x => ∫ z, w z * g (f x z) ∂stdG := by
  obtain ⟨hg, C, hC⟩ := hg
  --> hg : Measurable g;  C : ℝ;  hC : ∀ (x : ℝ), |g x| ≤ C
  refine ⟨((hw.comp measurable_snd).mul (hg.comp hf)).stronglyMeasurable.integral_prod_right'.measurable,
    ∫ z, |w z| * C ∂stdG, fun x => ?_⟩
  --> x : ℝ  ⊢ |(fun x => ∫ (z : ℝ), w z * g (f x z) ∂stdG) x| ≤ ∫ (z : ℝ), |w z| * C ∂stdG
  refine norm_integral_le_of_norm_le (f := fun z => w z * g (f x z)) (hi.abs.mul_const C)
    (.of_forall fun z => ?_)
  --> z : ℝ  ⊢ ‖w z * g (f x z)‖ ≤ |w z| * C
  rw [Real.norm_eq_abs, abs_mul]
  --> ⊢ |w z| * |g (f x z)| ≤ |w z| * C
  exact mul_le_mul_of_nonneg_left (hC _) (abs_nonneg _)

lemma BM.step {g : ℝ → ℝ} (hg : BM g) {f : ℝ → ℝ → ℝ} (hf : Measurable (uncurry f)) :
    BM fun x => ∫ z, g (f x z) ∂stdG := by
  simpa using hg.weighted hf measurable_const (integrable_const 1)

lemma BM.sq {g : ℝ → ℝ} (hg : BM g) : BM fun x => g x ^ 2 := by
  obtain ⟨hg, C, hC⟩ := hg
  --> hg : Measurable g;  C : ℝ;  hC : ∀ (x : ℝ), |g x| ≤ C
  exact ⟨by fun_prop, C ^ 2, fun x => by rw [abs_pow]; gcongr; /-> x : ℝ  ⊢ |g x| ≤ C -/ exact hC x⟩

/-- A row. The coordinates `(k, true)` drive the chain, and `(k, false)` are spare. -/
abbrev Row := ℕ × Bool → ℝ

variable {F : ℕ → ℝ → ℝ → ℝ}

/-- The chain. -/
def pos (F : ℕ → ℝ → ℝ → ℝ) : ℕ → Row → ℝ
  | 0, _ => 1 / 4
  | k + 1, z => F k (pos F k z) (z (k, true))

lemma pos_free {j : ℕ} {k : ℕ × Bool} (h : j ≤ k.1 ∨ k.2 = false) (z : Row) (t : ℝ) :
    pos F j (update z k t) = pos F j z := by
  induction j with
  --> h : 0 ≤ k.1 ∨ k.2 = false  ⊢ pos F 0 (update z k t) = pos F 0 z
  | zero => rfl
  --> ih : j ≤ k.1 ∨ k.2 = false → pos F j (update z k t) = pos F j z;  h : j + 1 ≤ k.1 ∨ k.2 = false
  --> ⊢ pos F (j + 1) (update z k t) = pos F (j + 1) z
  | succ j ih => rw [pos, pos, ih (by grind), update_of_ne (by grind)]

lemma pos_update (k : ℕ) (z : Row) (t : ℝ) :
    pos F (k + 1) (update z (k, true) t) = F k (pos F k z) t := by
  rw [pos, pos_free (by simp), update_self]

lemma chain_self (k : ℕ) (g : ℝ → ℝ) : chain F k k g = g := by simp [chain]

lemma chain_succ {j k : ℕ} (h : j ≤ k) (g : ℝ → ℝ) :
    chain F j (k + 1) g = chain F j k fun x => ∫ z, g (F k x z) ∂stdG := by
  simp [chain, Nat.succ_sub h, List.range'_concat, h]

variable (hF : ∀ k, Measurable (uncurry (F k)))
include hF

lemma measurable_pos (k : ℕ) : Measurable (pos F k) := by
  induction k with
  --> ⊢ Measurable (pos F 0)
  | zero => exact measurable_const
  --> ih : Measurable (pos F k)  ⊢ Measurable (pos F (k + 1))
  | succ k ih => exact (hF k).comp (ih.prodMk (measurable_pi_apply _))

lemma BM.chain {g : ℝ → ℝ} (hg : BM g) (j k : ℕ) : BM (SG.chain F j k g) := by
  unfold SG.chain
  --> ⊢ BM (List.foldr (fun i f x => ∫ (z : ℝ), f (F i x z) ∂stdG) g (List.range' j (k - j)))
  induction List.range' j (k - j) with
  --> ⊢ BM (List.foldr (fun i f x => ∫ (z : ℝ), f (F i x z) ∂stdG) g [])
  | nil => exact hg
  --> i : ℕ;  L : List ℕ;  ih : BM (List.foldr (fun i f x => ∫ (z : ℝ), f (F i x z) ∂stdG) g L)
  --> ⊢ BM (List.foldr (fun i f x => ∫ (z : ℝ), f (F i x z) ∂stdG) g (i :: L))
  | cons i L ih => exact ih.step (hF i)

lemma BM.memLp {g : ℝ → ℝ} (hg : BM g) (k : ℕ) : MemLp (fun z => g (pos F k z)) 2 (infG _) :=
  .of_bound (hg.1.comp (measurable_pos hF k)).aestronglyMeasurable _
    (.of_forall fun _ => hg.2.choose_spec _)

lemma markov {j k : ℕ} (hjk : j ≤ k) {g : ℝ → ℝ} (hg : BM g) {h : Row → ℝ}
    (hh : MemLp h 2 (infG _)) (hfree : ∀ i, j ≤ i → Free (i, true) h) :
    ∫ z, h z * g (pos F k z) ∂infG _ = ∫ z, h z * chain F j k g (pos F j z) ∂infG _ := by
  induction k, hjk using Nat.le_induction generalizing g with
  --> ⊢ ∫ (z : ℕ × Bool → ℝ), h z * g (pos F j z) ∂infG (ℕ × Bool) = ∫ (z : ℕ × Bool → ℝ), h z * chain F j j g (pos F j z) ∂infG (ℕ × Bool)
  | base => rw [chain_self]
  | succ k hjk ih =>
    --> ih : ∀ {g : ℝ → ℝ}, BM g → ∫ (z : ℕ × Bool → ℝ), h z * g (pos F k z) ∂infG (ℕ × Bool) = ∫ (z : ℕ × Bool → ℝ), h z * chain F j k g (pos F j z) ∂infG (ℕ × Bool)
    --> ⊢ ∫ (z : ℕ × Bool → ℝ), h z * g (pos F (k + 1) z) ∂infG (ℕ × Bool) = ∫ (z : ℕ × Bool → ℝ), h z * chain F j (k + 1) g (pos F j z) ∂infG (ℕ × Bool)
    rw [chain_succ hjk, ← ih (hg.step (hF k))]
    --> ⊢ … = ∫ (z : ℕ × Bool → ℝ), h z * ∫ (z_1 : ℝ), g (F k (pos F k z) z_1) ∂stdG ∂infG (ℕ × Bool)
    refine (integral_resample (k, true) (hh.integrable_mul (hg.memLp hF _))).trans ?_
    --> ⊢ ∫ (z : ℕ × Bool → ℝ), ∫ (t : ℝ), (h * fun z => g (pos F (k + 1) z)) (update z (k, true) t) ∂stdG ∂infG (ℕ × Bool) = …
    simp only [Pi.mul_apply, hfree k hjk _ _, pos_update, integral_const_mul]

lemma integral_pos_eq (k : ℕ) {g : ℝ → ℝ} (hg : BM g) :
    ∫ z, g (pos F k z) ∂infG _ = chain F 0 k g (1 / 4) := by
  simpa [pos] using markov hF k.zero_le hg (memLp_const 1) fun _ _ _ _ => rfl

variable {u : ℝ → ℝ} (hu : BM u)
include hu

lemma integral_ov {j k N : ℕ} (hj : j ≤ k) (hk : k ≤ N) :
    ∫ z, chain F j N u (pos F j z) * chain F k N u (pos F k z) ∂infG _ = chainOv F u N j := by
  have key (k) (hj : j ≤ k) (hk : k ≤ N) := markov hF hk hu ((hu.chain hF j N).memLp hF j)
    fun i hi z t => congrArg _ (pos_free (.inl (hj.trans hi)) z t)
  --> key : ∀ (k : ℕ), j ≤ k → k ≤ N → ∫ (z : ℕ × Bool → ℝ), chain F j N u (pos F j z) * u (pos F N z) ∂infG (ℕ × Bool) = ∫ (z : ℕ × Bool → ℝ), chain F j N u (pos F j z) * chain F k N u (pos F k z) ∂infG (ℕ × Bool)
  rw [← key k hj hk, key j le_rfl (hj.trans hk), chainOv, ← integral_pos_eq hF j (hu.chain hF j N).sq]
  --> ⊢ ∫ (z : ℕ × Bool → ℝ), chain F j N u (pos F j z) * chain F j N u (pos F j z) ∂infG (ℕ × Bool) = ∫ (z : ℕ × Bool → ℝ), chain F j N u (pos F j z) ^ 2 ∂infG (ℕ × Bool)
  simp only [sq]

lemma integral_corr {k N : ℕ} (hk : k < N) :
    ∫ z, z (k, true) * u (pos F N z) ∂infG _ = chainCorr F u N k := by
  have hb := hu.chain hF (k + 1) N
  --> hb : BM (chain F (k + 1) N u)
  rw [markov hF (j := k + 1) hk hu (memLp_coord _) fun i hi z t => update_of_ne (by grind) _ _]
  --> ⊢ ∫ (z : ℕ × Bool → ℝ), z (k, true) * chain F (k + 1) N u (pos F (k + 1) z) ∂infG (ℕ × Bool) = chainCorr F u N k
  refine (integral_resample (k, true) ((memLp_coord _).integrable_mul (hb.memLp hF _))).trans ?_
  --> ⊢ ∫ (z : ℕ × Bool → ℝ), ∫ (t : ℝ), ((fun z => z (k, true)) * fun z => …) (update z (k, true) t) ∂stdG ∂infG (ℕ × Bool) = chainCorr F u N k
  simp only [Pi.mul_apply, update_self, pos_update]
  --> ⊢ ∫ (z : ℕ × Bool → ℝ), ∫ (t : ℝ), t * chain F (k + 1) N u (F k (pos F k z) t) ∂stdG ∂infG (ℕ × Bool) = chainCorr F u N k
  exact integral_pos_eq hF k (hb.weighted (hF k) measurable_id IsGaussian.integrable_id)

end SG.LND

end

end

section -- SG.LND.Ortho


/-! Orthonormal predictable directions with prescribed correlations with the spin. -/

noncomputable section

open MeasureTheory ProbabilityTheory Filter Function

namespace SG.LND

/-- Measurable square-integrable functions of a row. -/
def Sq : Submodule ℝ (Row → ℝ) where
  carrier := {f | Measurable f ∧ MemLp f 2 (infG _)}
  zero_mem' := ⟨measurable_const, .zero⟩
  add_mem' hf hg := ⟨hf.1.add hg.1, hf.2.add hg.2⟩
  smul_mem' c _ hf := ⟨hf.1.const_smul c, hf.2.const_smul c⟩

lemma integrable_sq (f g : Sq) : Integrable (fun z => f.1 z * g.1 z) (infG _) :=
  f.2.2.integrable_mul g.2.2

/-- Their inner product. -/
def ip : Sq →ₗ[ℝ] Sq →ₗ[ℝ] ℝ := LinearMap.mk₂ ℝ (fun f g => ∫ z, f.1 z * g.1 z ∂infG _)
  (fun f g h => by simp [add_mul, integral_add, integrable_sq])
  (fun c f g => by simp [mul_assoc, integral_const_mul])
  (fun f g h => by simp [mul_add, integral_add, integrable_sq])
  (fun c f g => by simp [mul_left_comm _ c, integral_const_mul])

lemma ip_apply (f g : Sq) : ip f g = ∫ z, f.1 z * g.1 z ∂infG _ := rfl

lemma ip_comm (f g : Sq) : ip f g = ip g f := by simp only [ip_apply, mul_comm]

/-- A coordinate. -/
def co (k : ℕ × Bool) : Sq := ⟨fun z => z k, measurable_pi_apply k, memLp_coord k⟩

lemma Free.ip_left {k : ℕ × Bool} {f : Sq} (h : Free k f.1) : ip (co k) f = 0 := h.integral_mul

lemma Free.ip_right {k : ℕ × Bool} {f : Sq} (h : Free k f.1) : ip f (co k) = 0 := by
  rw [ip_comm, h.ip_left]

lemma ip_co (k : ℕ × Bool) : ip (co k) (co k) = 1 := by
  have h := variance_fun_id_gaussianReal (μ := 0) (v := 1)
  --> h : Var[fun x => x; gaussianReal 0 1] = ↑1
  rw [variance_eq_integral measurable_id'.aemeasurable] at h
  --> h : ∫ (ω : ℝ), (ω - ∫ (x : ℝ), x ∂gaussianReal 0 1) ^ 2 ∂gaussianReal 0 1 = ↑1
  refine ((measurePreserving_eval_infinitePi (fun _ => stdG) k).hasLaw.integral_comp
    (f := fun t => t * t) (by fun_prop)).trans ?_
  --> ⊢ ∫ (x : ℝ), x * x ∂stdG = 1
  simpa [sq] using h

/-- Orthonormal predictable query directions. -/
structure Dirs (N : ℕ) (U : ℕ → Sq) : Prop where
  free : ∀ j k, j ≤ k → Free (k, true) (U j).1
  unit : ∀ j < N, ip (U j) (U j) = 1
  ortho : ∀ k < N, ∀ j < k, ip (U k) (U j) = 0

lemma exists_dirs {N : ℕ} {M : ℕ → Sq} {p α : ℕ → ℝ}
    (fM : ∀ j k, j ≤ k.1 ∨ k.2 = false → Free k (M j).1)
    (hM : ∀ j k, j ≤ k → k ≤ N → ip (M j) (M k) = p j)
    (hα : ∀ k < N, ∑ i ∈ Finset.range (k + 1), α i ^ 2 < p k) :
    ∃ U, Dirs N U ∧ ∀ j < N, ip (U j) (M N) = α j := by
  obtain ⟨A, A0, As, hA⟩ : ∃ A : ℕ → ℝ, A 0 = 0 ∧ (∀ j, A (j + 1) = A j + α j ^ 2) ∧
      ∀ k < N, A (k + 1) < p k :=
    ⟨fun k => ∑ i ∈ Finset.range k, α i ^ 2, rfl, Finset.sum_range_succ _, hα⟩
  have hcs (j) : ∃ c s : ℝ, j < N → c * (p j - A j) = α j ∧ c * α j + s * s = 1 := by
    refine ⟨α j / (p j - A j), √(1 - α j / (p j - A j) * α j), fun hj => ?_⟩
    --> hj : j < N
    --> ⊢ α j / (p j - A j) * (p j - A j) = α j ∧ α j / (p j - A j) * α j + √(1 - α j / (p j - A j) * α j) * √(1 - α j / (p j - A j) * α j) = 1
    have h1 : α j ^ 2 < p j - A j := by linarith [hA j hj, As j]
    have h2 := (sq_nonneg _).trans_lt h1
    --> h2 : 0 < p j - A j
    rw [div_mul_cancel₀ _ h2.ne', Real.mul_self_sqrt]
    --> ⊢ α j = α j ∧ α j / (p j - A j) * α j + (1 - α j / (p j - A j) * α j) = 1
    · simp
    --> ⊢ 0 ≤ 1 - α j / (p j - A j) * α j
    · rw [sub_nonneg, div_mul_eq_mul_div, div_le_one h2]; /-> ⊢ α j * α j ≤ p j - A j -/ linarith
  choose c s hcs using hcs
  --> c s : ℕ → ℝ;  hcs : ∀ j < N, c j * (p j - A j) = α j ∧ c j * α j + s j * s j = 1
  obtain ⟨S, U, S0, hU, Ss⟩ : ∃ S U : ℕ → Sq, S 0 = 0 ∧
      (∀ j, U j = c j • (M j - S j) + s j • co (j, false)) ∧ ∀ j, S (j + 1) = S j + α j • U j :=
    ⟨Nat.rec 0 fun j S => S + α j • (c j • (M j - S) + s j • co (j, false)), _, rfl,
      fun _ => rfl, fun _ => rfl⟩
  have fU' (j k) (h : j ≤ k.1) (h' : (j, false) ≠ k) (hS : Free k (S j).1) : Free k (U j).1 :=
    fun z t => by simp [hU, co, hS z t, fM j k (.inl h) z t, h']
  have fS (j k) (h : j ≤ k.1) : Free k (S j).1 := by
    induction j with
    --> h : 0 ≤ k.1  ⊢ Free k ↑(S 0)
    | zero => rw [S0]; /-> ⊢ Free k ↑0 -/ exact fun _ _ => rfl
    | succ j ih =>
      --> ih : j ≤ k.1 → Free k ↑(S j);  h : j + 1 ≤ k.1  ⊢ Free k ↑(S (j + 1))
      intro z t
      --> z : ℕ × Bool → ℝ;  t : ℝ  ⊢ ↑(S (j + 1)) (update z k t) = ↑(S (j + 1)) z
      have ih := ih (by omega)
      --> ih : Free k ↑(S j)
      simp [Ss, ih z t, fU' j k (by omega) (by grind) ih z t]
  have fU (j k h h') := fU' j k h h' (fS j k h)
  --> fU : ∀ (j : ℕ) (k : ℕ × Bool), j ≤ k.1 → (j, false) ≠ k → Free k ↑(U j)
  have Ul (j f) : ip (U j) f = c j * (ip (M j) f - ip (S j) f) + s j * ip (co (j, false)) f := by
    simp [hU]
  have Ur (j f) : ip f (U j) = c j * (ip f (M j) - ip f (S j)) + s j * ip f (co (j, false)) := by
    simp [hU]
  have eM (j k) := fM j (k, false) (.inr rfl)
  --> eM : ∀ (j k : ℕ), Free (k, false) ↑(M j)
  have step (j) (hj : j < N)
      (h : (∀ k, j ≤ k → k ≤ N → ip (S j) (M k) = A j) ∧ ip (S j) (S j) = A j) :
      (∀ k, j ≤ k → k ≤ N → ip (U j) (M k) = α j) ∧ ip (U j) (S j) = 0 ∧ ip (U j) (U j) = 1 := by
    have eS := fS j (j, false) le_rfl
    --> eS : Free (j, false) ↑(S j)
    have h1 (k) (a : j ≤ k) (b : k ≤ N) : ip (U j) (M k) = α j := by
      rw [Ul, hM j k a b, h.1 k a b, (eM _ _).ip_left, (hcs j hj).1]; /-> ⊢ α j + s j * 0 = α j -/ ring
    have h2 : ip (U j) (S j) = 0 := by
      rw [Ul, ip_comm (M j), h.1 j le_rfl hj.le, h.2, eS.ip_left]; /-> ⊢ c j * (A j - A j) + s j * 0 = 0 -/ ring
    refine ⟨h1, h2, ?_⟩
    --> ⊢ (ip (U j)) (U j) = 1
    rw [Ur, h1 j le_rfl hj.le, h2, Ul, (eM _ _).ip_right, eS.ip_right, ip_co]
    --> ⊢ c j * (α j - 0) + s j * (c j * (0 - 0) + s j * 1) = 1
    linarith [(hcs j hj).2]
  have inv (j) (hj : j < N) :
      (∀ k, j ≤ k → k ≤ N → ip (S j) (M k) = A j) ∧ ip (S j) (S j) = A j := by
    induction j with
    --> hj : 0 < N  ⊢ (∀ (k : ℕ), 0 ≤ k → k ≤ N → (ip (S 0)) (M k) = A 0) ∧ (ip (S 0)) (S 0) = A 0
    | zero => simp [S0, A0]
    | succ j ih =>
      --> ih : j < N → (∀ (k : ℕ), j ≤ k → k ≤ N → (ip (S j)) (M k) = A j) ∧ (ip (S j)) (S j) = A j
      --> hj : j + 1 < N
      --> ⊢ (∀ (k : ℕ), j + 1 ≤ k → k ≤ N → (ip (S (j + 1))) (M k) = A (j + 1)) ∧ (ip (S (j + 1))) (S (j + 1)) = A (j + 1)
      have ih := ih (by omega)
      --> ih : (∀ (k : ℕ), j ≤ k → k ≤ N → (ip (S j)) (M k) = A j) ∧ (ip (S j)) (S j) = A j
      obtain ⟨h1, h2, h3⟩ := step j (by omega) ih
      --> h1 : ∀ (k : ℕ), j ≤ k → k ≤ N → (ip (U j)) (M k) = α j;  h2 : (ip (U j)) (S j) = 0
      --> h3 : (ip (U j)) (U j) = 1
      refine ⟨fun k a b => ?_, ?_⟩
      --> k : ℕ;  a : j + 1 ≤ k;  b : k ≤ N  ⊢ (ip (S (j + 1))) (M k) = A (j + 1)
      · simp [Ss, As, ih.1 k (by omega) b, h1 k (by omega) b, sq]
      --> ⊢ (ip (S (j + 1))) (S (j + 1)) = A (j + 1)
      · simp [Ss, As, ih.2, h2, h3, ip_comm (S j) (U j), sq]
  have main (j hj) := step j hj (inv j hj)
  --> main : ∀ j < N, (∀ (k : ℕ), j ≤ k → k ≤ N → (ip (U j)) (M k) = α j) ∧ (ip (U j)) (S j) = 0 ∧ (ip (U j)) (U j) = 1
  have UU (j k) (h : j < k) (hk : k < N) (hS : ip (U j) (S k) = α j) : ip (U j) (U k) = 0 := by
    rw [Ur, hS, (main j (by omega)).1 k h.le hk.le, (fU j (k, false) h.le (by grind)).ip_right]; /-> ⊢ c k * (α j - α j) + s k * 0 = 0 -/ ring
  have US (j k) (h : j < k) (hk : k < N) : ip (U j) (S k) = α j := by
    induction k, h using Nat.le_induction with
    --> hk : j.succ < N  ⊢ (ip (U j)) (S j.succ) = α j
    | base => simp [Ss, (main j (by omega)).2]
    --> h : j.succ ≤ k;  ih : k < N → (ip (U j)) (S k) = α j;  hk : k + 1 < N  ⊢ (ip (U j)) (S (k + 1)) = α j
    | succ k h ih => simp [Ss, ih (by omega), UU j k h (by omega) (ih (by omega))]
  exact ⟨U, ⟨fun j k h => fU j _ h (by simp), fun j hj => (main j hj).2.2,
    fun k hk j h => (ip_comm _ _).trans (UU j k h hk (US j k h hk))⟩,
    fun j hj => (main j hj).1 N hj.le le_rfl⟩

/-- Everything that is needed about one species. -/
lemma exists_species {N : ℕ} {F : ℕ → ℝ → ℝ → ℝ} {u : ℝ → ℝ} {α : ℕ → ℝ}
    (hF : ∀ k, Measurable (uncurry (F k))) (hu : Measurable u) (hu1 : ∀ x, |u x| ≤ 1)
    (hα : ∀ k < N, ∑ i ∈ Finset.range (k + 1), α i ^ 2 < chainOv F u N k) :
    ∃ (σ : Sq) (U : ℕ → Sq), Dirs N U ∧ (∀ z, |σ.1 z| ≤ 1) ∧ ∫ z, σ.1 z ∂infG _ = chain F 0 N u (1 / 4) ∧
      ∀ j < N, ip (U j) σ = α j ∧ ip (co (j, true)) σ = chainCorr F u N j := by
  have hb : BM u := ⟨hu, 1, hu1⟩
  let M (j : ℕ) : Sq := ⟨fun z => chain F j N u (pos F j z),
    (hb.chain hF j N).1.comp (measurable_pos hF j), (hb.chain hF j N).memLp hF j⟩
  have hN : (M N).1 = fun z => u (pos F N z) := by simp only [M, chain_self]
  obtain ⟨U, hU, h⟩ := exists_dirs (M := M)
    (fun j k h z t => congrArg (chain F j N u) (pos_free h z t)) (fun j k => integral_ov hF hb) hα
  --> U : ℕ → ↥Sq;  hU : Dirs N U;  h : ∀ j < N, (ip (U j)) (M N) = α j
  refine ⟨M N, U, hU, ?_, ?_, fun j hj => ⟨h j hj, ?_⟩⟩ <;> simp only [ip_apply, hN]
  --> ⊢ ∀ (z : Row), |u (pos F N z)| ≤ 1
  exacts [fun z => hu1 _, integral_pos_eq hF N hb, integral_corr hF hb hj]

end SG.LND

end

end

section -- SG.LND.Conv



/-! Independent rows: the law of large numbers, and the law of the planted matrix. -/

noncomputable section

open MeasureTheory ProbabilityTheory Filter Function Topology ENNReal

namespace SG.LND

/-- All rows of both species. -/
abbrev Rows := (Bool × ℕ) × (ℕ × Bool) → ℝ

/-- The values of `f` on the first `n` rows of species `s`. -/
def col (s : Bool) (n : ℕ) (ω : Rows) (f : Sq) : Fin n → ℝ := fun i => f.1 fun k => ω ((s, i), k)

@[fun_prop]
lemma measurable_col (s : Bool) (n : ℕ) (f : Sq) : Measurable fun ω => col s n ω f :=
  measurable_pi_lambda _ fun _ => f.2.1.comp (by fun_prop)

lemma lln (s : Bool) {f : Row → ℝ} (hm : Measurable f) (hi : Integrable f (infG _)) :
    ∀ᵐ ω : Rows ∂infG _, Tendsto (fun n : ℕ => (∑ i : Fin n, f fun k => ω ((s, i), k)) / n) atTop
      (𝓝 (∫ z, f z ∂infG _)) := by
  have mp (i : ℕ) : MeasurePreserving (fun (ω : Rows) k => ω ((s, i), k)) (infG _) (infG _) :=
    mp_reindex (Prod.mk_right_injective _)
  --> mp : ∀ (i : ℕ), MeasurePreserving (fun ω k => ω ((s, i), k)) (infG ((Bool × ℕ) × ℕ × Bool)) (infG (ℕ × Bool))
  have ind : iIndepFun (fun p (ω : Rows) k => ω (p, k)) (infG _) := by
    … (left out)
    --> ⊢ … = Measure.infinitePi fun i => infG (ℕ × Bool)
    exact Measure.infinitePi_map_curry fun _ _ => stdG
  --> ind : iIndepFun (fun p ω k => ω (p, k)) (infG ((Bool × ℕ) × ℕ × Bool))
  filter_upwards [strong_law_ae_real (fun i (ω : Rows) => f fun k => ω ((s, i), k))
    ((mp 0).integrable_comp_of_integrable hi)
    (fun i j h => (ind.indepFun ((Prod.mk_right_injective s).ne h)).comp hm hm)
    fun i => ((mp i).hasLaw.identDistrib (mp 0).hasLaw).comp hm] with ω h
  --> ω : Rows
  --> h : Tendsto (fun n => (∑ i ∈ Finset.range n, f fun k => ω ((s, i), k)) / ↑n) atTop (𝓝 (∫ (x : Rows), f fun k => x ((s, 0), k) ∂infG ((Bool × ℕ) × ℕ × Bool)))
  rw [← (mp 0).hasLaw.integral_comp hi.1]
  --> ⊢ Tendsto … atTop (𝓝 (∫ (x : Rows), (f ∘ fun ω k => ω ((s, 0), k)) x ∂infG ((Bool × ℕ) × ℕ × Bool)))
  simpa [Finset.sum_range] using h

lemma lln_ip (s : Bool) (f g : Sq) :
    ∀ᵐ ω ∂infG _, Tendsto (fun n : ℕ => (col s n ω f ⬝ᵥ col s n ω g) / n) atTop (𝓝 (ip f g)) :=
  lln s (f.2.1.mul g.2.1) (integrable_sq f g)

variable {N k : ℕ} {U V : ℕ → Sq}

lemma lln_rest (hU : Dirs N U) (s : Bool) (σ f : Sq) (hk : k ≤ N) (hf : ∀ j < k, ip f (U j) = 0) :
    ∀ᵐ ω ∂infG _, Tendsto
      (fun n : ℕ => (col s n ω f ⬝ᵥ rest (fun j => col s n ω (U j)) (col s n ω σ) k) / n) atTop
      (𝓝 (ip f σ)) := by
  induction k generalizing f with
  --> hk : 0 ≤ N;  hf : ∀ j < 0, (ip f) (U j) = 0
  --> ⊢ ∀ᵐ (ω : Rows) ∂infG ((Bool × ℕ) × ℕ × Bool), Tendsto (fun n => col s n ω f ⬝ᵥ rest (fun j => col s n ω (U j)) (col s n ω σ) 0 / ↑n) atTop (𝓝 ((ip f) σ))
  | zero => exact lln_ip s f σ
  | succ k ih =>
    --> ih : ∀ (f : ↥Sq), k ≤ N → (∀ j < k, (ip f) (U j) = 0) → ∀ᵐ (ω : Rows) ∂infG ((Bool × ℕ) × ℕ × Bool), Tendsto (fun n => col s n ω f ⬝ᵥ rest (fun j => col s n ω (U j)) (col s n ω σ) k / ↑n) atTop (𝓝 ((ip f) σ))
    --> hk : k + 1 ≤ N;  hf : ∀ j < k + 1, (ip f) (U j) = 0
    --> ⊢ ∀ᵐ (ω : Rows) ∂infG ((Bool × ℕ) × ℕ × Bool), Tendsto (fun n => col s n ω f ⬝ᵥ rest (fun j => col s n ω (U j)) (col s n ω σ) (k + 1) / ↑n) atTop (𝓝 ((ip f) σ))
    filter_upwards [ih f (by omega) fun j _ => hf j (by omega), ih _ (by omega) (hU.ortho k hk),
      lln_ip s (U k) (U k), lln_ip s f (U k)] with ω h1 h2 h3 h4
    --> ω : Rows
    --> h1 : Tendsto (fun n => col s n ω f ⬝ᵥ rest (fun j => col s n ω (U j)) (col s n ω σ) k / ↑n) atTop (𝓝 ((ip f) σ))
    --> h2 : Tendsto (fun n => col s n ω (U k) ⬝ᵥ rest (fun j => col s n ω (U j)) (col s n ω σ) k / ↑n) atTop (𝓝 ((ip (U k)) σ))
    --> h3 : Tendsto (fun n => col s n ω (U k) ⬝ᵥ col s n ω (U k) / ↑n) atTop (𝓝 ((ip (U k)) (U k)))
    --> h4 : Tendsto (fun n => col s n ω f ⬝ᵥ col s n ω (U k) / ↑n) atTop (𝓝 ((ip f) (U k)))
    rw [hU.unit k hk] at h3
    --> h3 : Tendsto (fun n => col s n ω (U k) ⬝ᵥ col s n ω (U k) / ↑n) atTop (𝓝 1)
    have h := h1.sub ((h2.div h3 one_ne_zero).mul h4)
    --> h : Tendsto (fun x => col s x ω f ⬝ᵥ rest (fun j => col s x ω (U j)) (col s x ω σ) k / ↑x - ((fun n => col s n ω (U k) ⬝ᵥ rest (fun j => col s n ω (U j)) (col s n ω σ) k / ↑n) / fun n => col s n ω (U k) ⬝ᵥ col s n ω (U k) / ↑n) x * (col s x ω f ⬝ᵥ col s x ω (U k) / ↑x)) atTop (𝓝 ((ip f) σ - (ip (U k)) σ / 1 * (ip f) (U k)))
    rw [hf k (by omega), mul_zero, sub_zero] at h
    --> h : Tendsto … atTop (𝓝 ((ip f) σ))
    refine h.congr' ((eventually_ne_atTop 0).mono fun n hn => ?_)
    --> n : ℕ;  hn : n ≠ 0
    --> ⊢ col s n ω f ⬝ᵥ rest (fun j => col s n ω (U j)) (col s n ω σ) k / ↑n - ((fun n => col s n ω (U k) ⬝ᵥ rest (fun j => col s n ω (U j)) (col s n ω σ) k / ↑n) / fun n => col s n ω (U k) ⬝ᵥ col s n ω (U k) / ↑n) n * (col s n ω f ⬝ᵥ col s n ω (U k) / ↑n) = … n
    simp only [rest, dot_rej, Pi.div_apply]
    --> ⊢ … - … / (col s n ω (U k) ⬝ᵥ col s n ω (U k) / ↑n) * … = (col s n ω f ⬝ᵥ rest (fun j => col s n ω (U j)) (col s n ω σ) k - col s n ω (U k) ⬝ᵥ rest (fun j => col s n ω (U j)) (col s n ω σ) k / col s n ω (U k) ⬝ᵥ col s n ω (U k) * col s n ω f ⬝ᵥ col s n ω (U k)) / ↑n
    rw [div_div_div_cancel_right₀ (by simpa)]
    --> ⊢ … - … * (col s n ω f ⬝ᵥ col s n ω (U k) / ↑n) = (col s n ω f ⬝ᵥ rest (fun j => col s n ω (U j)) (col s n ω σ) k - col s n ω (U k) ⬝ᵥ rest (fun j => col s n ω (U j)) (col s n ω σ) k / col s n ω (U k) ⬝ᵥ col s n ω (U k) * col s n ω f ⬝ᵥ col s n ω (U k)) / ↑n
    ring

lemma lln_along (hU : Dirs N U) (s : Bool) (σ : Sq) (hk : k < N) :
    ∀ᵐ ω ∂infG _, Tendsto
      (fun n : ℕ => along (col s n ω (U k)) (rest (fun j => col s n ω (U j)) (col s n ω σ) k) / √n)
      atTop (𝓝 (ip (U k) σ)) := by
  filter_upwards [lln_rest hU s σ _ hk.le (hU.ortho k hk), lln_ip s (U k) (U k)] with ω h1 h2
  --> ω : Rows
  --> h1 : Tendsto (fun n => col s n ω (U k) ⬝ᵥ rest (fun j => col s n ω (U j)) (col s n ω σ) k / ↑n) atTop (𝓝 ((ip (U k)) σ))
  --> h2 : Tendsto (fun n => col s n ω (U k) ⬝ᵥ col s n ω (U k) / ↑n) atTop (𝓝 ((ip (U k)) (U k)))
  rw [hU.unit k hk] at h2
  --> h2 : Tendsto (fun n => col s n ω (U k) ⬝ᵥ col s n ω (U k) / ↑n) atTop (𝓝 1)
  have h := h1.div h2.sqrt (by simp)
  --> h : Tendsto ((fun n => col s n ω (U k) ⬝ᵥ rest (fun j => col s n ω (U j)) (col s n ω σ) k / ↑n) / fun x => √(col s x ω (U k) ⬝ᵥ col s x ω (U k) / ↑x)) atTop (𝓝 ((ip (U k)) σ / √1))
  rw [Real.sqrt_one, div_one] at h
  --> h : Tendsto … atTop (𝓝 ((ip (U k)) σ))
  refine h.congr fun n => ?_
  --> n : ℕ
  --> ⊢ ((fun n => col s n ω (U k) ⬝ᵥ rest (fun j => col s n ω (U j)) (col s n ω σ) k / ↑n) / fun x => √(col s x ω (U k) ⬝ᵥ col s x ω (U k) / ↑x)) n = …
  rw [Pi.div_apply, along, Real.sqrt_div (dot_self_nonneg _), div_div, ← mul_div_assoc,
    mul_div_right_comm, Real.div_sqrt]
  --> ⊢ … / (√↑n * √(col s n ω (U k) ⬝ᵥ col s n ω (U k))) = col s n ω (U k) ⬝ᵥ rest (fun j => col s n ω (U j)) (col s n ω σ) k / √(col s n ω (U k) ⬝ᵥ col s n ω (U k)) / √↑n
  ring

/-- The relaxed gain of the configuration `(σ, τ)` that the queries reveal. -/
def total (N : ℕ) (U V : ℕ → Sq) (σ τ : Sq) (n : ℕ) (ω : Rows) : ℝ :=
  seen (fun j => col true n ω (U j)) (fun j => col true n ω (co (j, true)))
    (fun j => col false (2 * n) ω (V j)) (fun j => col false (2 * n) ω (co (j, true)))
    (col true n ω σ) (col false (2 * n) ω τ) N / √n +
    (∑ i, col true n ω σ i + ∑ i, col false (2 * n) ω τ i) / 4

lemma lln_total (hU : Dirs N U) (hV : Dirs N V) (σ τ : Sq) :
    ∀ᵐ ω ∂infG _, Tendsto (fun n : ℕ => total N U V σ τ n ω / n) atTop
      (𝓝 (∑ j ∈ Finset.range N, (√2 * ip (V j) τ * ip (co (j, true)) σ +
        2 * ip (U j) σ * ip (co (j, true)) τ) + (∫ z, σ.1 z ∂infG _ + 2 * ∫ z, τ.1 z ∂infG _) / 4)) := by
  have two : Tendsto (fun n : ℕ => 2 * n) atTop atTop :=
    tendsto_atTop_mono (fun n => by simp; omega) tendsto_id
  have key (j) (h : j ∈ Finset.range N) := let h := Finset.mem_range.1 h
    ((lln_along hV false τ h).and
      (lln_rest hU true σ (co (j, true)) h.le fun i hi => (hU.free i j hi.le).ip_left)).and
    ((lln_along hU true σ h).and
      (lln_rest hV false τ (co (j, true)) h fun i hi => (hV.free i j (by omega)).ip_left))
  filter_upwards [(eventually_all_finset _).2 key, lln true σ.2.1 (σ.2.2.integrable one_le_two),
    lln false τ.2.1 (τ.2.2.integrable one_le_two)] with ω h h1 h2
  --> ω : Rows
  --> h1 : Tendsto (fun n => (∑ i, ↑σ fun k => ω ((true, ↑i), k)) / ↑n) atTop (𝓝 (∫ (z : ℕ × Bool → ℝ), ↑σ z ∂infG (ℕ × Bool)))
  --> h2 : Tendsto (fun n => (∑ i, ↑τ fun k => ω ((false, ↑i), k)) / ↑n) atTop (𝓝 (∫ (z : ℕ × Bool → ℝ), ↑τ z ∂infG (ℕ × Bool)))
  refine ((tendsto_finsetSum _ fun j hj => ((((h j hj).1.1.comp two).const_mul √2).mul (h j hj).1.2).add
    (((h j hj).2.1.const_mul 2).mul ((h j hj).2.2.comp two))).add
    ((h1.add ((h2.comp two).const_mul 2)).div_const 4)).congr fun n => ?_
  --> n : ℕ  ⊢ (long)
  rw [total, add_div (_ / √n), seen, Finset.sum_div (Finset.range N), Finset.sum_div (Finset.range N)]
  simp only [comp_apply, Nat.cast_mul, Nat.cast_ofNat, Real.sqrt_mul zero_le_two]
  refine congrArg₂ _ (Finset.sum_congr rfl fun j _ => ?_) ?_
  --> j : ℕ;  x✝ : j ∈ Finset.range N  ⊢ (long)
  · field_simp
  --> ⊢ ((∑ i, ↑σ fun k => ω ((true, ↑i), k)) / ↑n + 2 * ((∑ i, ↑τ fun k => ω ((false, ↑i), k)) / (2 * ↑n))) / 4 = (∑ i, col true n ω σ i + ∑ i, col false (2 * n) ω τ i) / 4 / ↑n
  · simp only [col]; /-> ⊢ … = ((∑ i, ↑σ fun k => ω ((true, ↑i), k)) + ∑ i, ↑τ fun k => ω ((false, ↑i), k)) / 4 / ↑n -/ ring

lemma lintegral_query {Ω Γ M : Type*} [MeasurableSpace Ω] [MeasurableSpace Γ] [MeasurableSpace M]
    {P : Measure Ω} {γ : Measure Γ} {μ : Measure M} [SFinite P] [SFinite μ]
    {r : Ω × Ω → Ω} {g : Ω → Γ} (T : Ω → Γ → M → M) (f : Ω → M → ℝ≥0∞)
    (hr : MeasurePreserving r (P.prod P) P) (hg : MeasurePreserving g P γ)
    (hT : ∀ ω, MeasurePreserving (fun x => T ω x.1 x.2) (γ.prod μ) μ)
    (mT : Measurable fun x : Ω × M => T x.1 (g x.1) x.2) (mf : Measurable fun x : Ω × M => f x.1 x.2)
    (h : ∀ x J, f (r x) (T (r x) (g (r x)) J) = f x.1 (T x.1 (g x.2) J)) :
    ∫⁻ ω, ∫⁻ J, f ω (T ω (g ω) J) ∂μ ∂P = ∫⁻ ω, ∫⁻ J, f ω J ∂μ ∂P := by
  have m : Measurable fun ω => ∫⁻ J, f ω (T ω (g ω) J) ∂μ :=
    (mf.comp (measurable_fst.prodMk mT)).lintegral_prod_right'
  rw [← hr.lintegral_comp m]
  --> ⊢ ∫⁻ (a : Ω × Ω), ∫⁻ (J : M), f (r a) (T (r a) (g (r a)) J) ∂μ ∂P.prod P = ∫⁻ (ω : Ω), ∫⁻ (J : M), f ω J ∂μ ∂P
  refine (lintegral_prod _ (m.comp hr.1).aemeasurable).trans (lintegral_congr fun ω => ?_)
  --> ω : Ω
  --> ⊢ ∫⁻ (y : Ω), ((fun ω => ∫⁻ (J : M), f ω (T ω (g ω) J) ∂μ) ∘ r) (ω, y) ∂P = ∫⁻ (J : M), f ω J ∂μ
  have mp := (hT ω).comp (hg.prod (.id μ))
  --> mp : MeasurePreserving ((fun x => T ω x.1 x.2) ∘ Prod.map g id) (P.prod μ) μ
  have m : Measurable (f ω) := mf.comp measurable_prodMk_left
  simp only [comp_apply, h]
  --> ⊢ ∫⁻ (y : Ω), ∫⁻ (J : M), f ω (T ω (g y) J) ∂μ ∂P = ∫⁻ (J : M), f ω J ∂μ
  exact (lintegral_prod _ (m.comp mp.1).aemeasurable).symm.trans (mp.lintegral_comp m)

/-- The coordinate `(k, true)` of all rows of species `s`. -/
abbrev sel (s : Bool) (k : ℕ) (p : (Bool × ℕ) × (ℕ × Bool)) : Prop := p.1.1 = s ∧ p.2 = (k, true)

lemma col_mix {s s' : Bool} {n : ℕ} {x : Rows × Rows} {f : Sq} (h : s' = s → Free (k, true) f.1) :
    col s' n (mix (sel s k) x) f = col s' n x.1 f := by
  ext i
  --> i : Fin n  ⊢ col s' n (mix (sel s k) x) f i = col s' n x.1 f i
  by_cases hs : s' = s
  --> hs : s' = s
  · refine (congrArg f.1 (funext fun l => ?_)).trans (h hs _ (x.2 ((s, i), k, true)))
    --> l : ℕ × Bool
    --> ⊢ mix (sel s k) x ((s', ↑i), l) = update (fun k => x.1 ((s', ↑i), k)) (k, true) (x.2 ((s, ↑i), k, true)) l
    by_cases hl : l = (k, true) <;> simp [mix, sel, hs, hl]
  --> hs : ¬s' = s
  · simp [col, mix, sel, hs]

lemma col_mix_co {s s' : Bool} {n j : ℕ} {x : Rows × Rows} :
    col s' n (mix (sel s k) x) (co (j, true)) =
      col s' n (if s' = s ∧ j = k then x.2 else x.1) (co (j, true)) := by
  ext i
  --> i : Fin n
  --> ⊢ col s' n (mix (sel s k) x) (co (j, true)) i = col s' n (if s' = s ∧ j = k then x.2 else x.1) (co (j, true)) i
  simp [col, co, mix, sel, ite_apply]

lemma mp_col (s : Bool) (n k : ℕ) :
    MeasurePreserving (fun ω => col s n ω (co (k, true))) (infG _) (piG (Fin n)) := by
  rw [piG, ← Measure.infinitePi_eq_pi]
  --> ⊢ MeasurePreserving (fun ω => col s n ω (co (k, true))) (infG ((Bool × ℕ) × ℕ × Bool)) (Measure.infinitePi fun x => stdG)
  exact mp_reindex fun i j h => by simpa [Fin.ext_iff] using h

/-- The planted matrix. -/
def planted (U V : ℕ → Sq) {n m : ℕ} (k : ℕ) (ω : Rows) (J : Fin n × Fin m → ℝ) : Fin n × Fin m → ℝ :=
  plant (fun j => col true n ω (U j)) (fun j => col true n ω (co (j, true)))
    (fun j => col false m ω (V j)) (fun j => col false m ω (co (j, true))) k J

lemma measurable_planted (U V : ℕ → Sq) (n m k : ℕ) :
    Measurable fun x : Rows × (Fin n × Fin m → ℝ) => planted U V k x.1 x.2 := by
  induction k with
  --> ⊢ Measurable fun x => planted U V 0 x.1 x.2
  | zero => exact measurable_snd
  | succ k ih =>
    --> ih : Measurable fun x => planted U V k x.1 x.2  ⊢ Measurable fun x => planted U V (k + 1) x.1 x.2
    have m (s l f) : Measurable fun x : Rows × (Fin n × Fin m → ℝ) => col s l x.1 f := by fun_prop
    exact ih.comp (measurable_fst.prodMk
      (measurable_qR (m ..) (m ..) (measurable_qL (m ..) (m ..) measurable_snd)))

lemma lintegral_planted (hU : Dirs N U) (hV : Dirs N V) {n m : ℕ} {f : (Fin n × Fin m → ℝ) → ℝ≥0∞}
    (hf : Measurable f) (k : ℕ) :
    ∫⁻ ω, ∫⁻ J, f (planted U V k ω J) ∂piG _ ∂infG _ = ∫⁻ J, f J ∂piG _ := by
  induction k with
  --> ⊢ ∫⁻ (ω : (Bool × ℕ) × ℕ × Bool → ℝ), ∫⁻ (J : Fin n × Fin m → ℝ), f (planted U V 0 ω J) ∂piG (Fin n × Fin m) ∂infG ((Bool × ℕ) × ℕ × Bool) = …
  | zero => simp [planted, plant]
  | succ k ih =>
    --> ih : ∫⁻ (ω : (Bool × ℕ) × ℕ × Bool → ℝ), ∫⁻ (J : Fin n × Fin m → ℝ), f (planted U V k ω J) ∂piG (Fin n × Fin m) ∂infG ((Bool × ℕ) × ℕ × Bool) = ∫⁻ (J : Fin n × Fin m → ℝ), f J ∂piG (Fin n × Fin m)
    --> ⊢ ∫⁻ (ω : (Bool × ℕ) × ℕ × Bool → ℝ), ∫⁻ (J : Fin n × Fin m → ℝ), f (planted U V (k + 1) ω J) ∂piG (Fin n × Fin m) ∂infG ((Bool × ℕ) × ℕ × Bool) = …
    have e (s x) : @planted U V n m k (mix (sel s k) x) = planted U V k x.1 :=
      plant_congr (fun j h => col_mix fun _ => hU.free j k h.le) (fun j h => by simp [col_mix_co, h.ne])
        (fun j h => col_mix fun _ => hV.free j k h.le) (fun j h => by simp [col_mix_co, h.ne])
    have mf := hf.comp (measurable_planted U V n m k)
    --> mf : Measurable (f ∘ fun x => planted U V k x.1 x.2)
    have mR : Measurable fun x : Rows × (Fin n × Fin m → ℝ) =>
      qR (col false m x.1 (V k)) (col true n x.1 (co (k, true))) x.2 := by fun_prop
    rw [← ih, ← lintegral_query (fun ω => qR (col false m ω (V k))) (fun ω J => f (planted U V k ω J))
      (mp_mix (sel true k)) (mp_col true n k) (fun _ => mp_qR _) mR mf
      fun x J => by simp [e, col_mix_co, col_mix]]
    --> ⊢ … = ∫⁻ (ω : Rows), ∫⁻ (J : Fin n × Fin m → ℝ), f (planted U V k ω (qR (col false m ω (V k)) (col true n ω (co (k, true))) J)) ∂piG (Fin n × Fin m) ∂infG ((Bool × ℕ) × ℕ × Bool)
    exact lintegral_query (fun ω => qL (col true n ω (U k)))
      (fun ω J => f (planted U V k ω (qR (col false m ω (V k)) (col true n ω (co (k, true))) J)))
      (mp_mix (sel false k)) (mp_col false m k) (fun _ => mp_qL _) (by fun_prop)
      (mf.comp (measurable_fst.prodMk mR)) fun x J => by simp [e, col_mix_co, col_mix, hV.free]

end SG.LND

end

end

section -- SG.LND.Main


/-! The lower bound from an adaptive query algorithm. -/

noncomputable section

open MeasureTheory ProbabilityTheory Filter Function Topology

namespace SG.LND

lemma exists_signs {ι : Type*} [Fintype ι] (w : ι → ℝ) (c : ℝ) {a : ι → ℝ} (ha : ∀ i, |a i| ≤ 1) :
    ∃ s : ι → Bool, (∑ i, w i * a i) / c + (∑ i, a i) / 4 ≤
      (∑ i, w i * Problem.sign (s i)) / c + (∑ i, Problem.sign (s i)) / 4 := by
  refine ⟨fun i => 0 ≤ w i / c + 1 / 4, ?_⟩
  --> ⊢ … ≤ (∑ i, w i * Problem.sign ((fun i => decide (0 ≤ w i / c + 1 / 4)) i)) / c + (∑ i, Problem.sign ((fun i => decide (0 ≤ w i / c + 1 / 4)) i)) / 4
  simp only [Finset.sum_div, ← Finset.sum_add_distrib, mul_div_right_comm]
  --> ⊢ ∑ x, (w x / c * a x + a x / 4) ≤ ∑ x, (w x / c * Problem.sign (decide (0 ≤ w x / c + 1 / 4)) + Problem.sign (decide (0 ≤ w x / c + 1 / 4)) / 4)
  refine Finset.sum_le_sum fun i _ => ?_
  --> i : ι;  x✝ : i ∈ Finset.univ
  --> ⊢ w i / c * a i + a i / 4 ≤ w i / c * Problem.sign (decide (0 ≤ w i / c + 1 / 4)) + Problem.sign (decide (0 ≤ w i / c + 1 / 4)) / 4
  have := abs_le.1 (ha i)
  --> this : -1 ≤ a i ∧ a i ≤ 1
  simp only [Problem.sign, decide_eq_true_eq]
  --> ⊢ w i / c * a i + a i / 4 ≤ (w i / c * if 0 ≤ w i / c + 1 / 4 then 1 else -1) + (if 0 ≤ w i / c + 1 / 4 then 1 else -1) / 4
  split_ifs <;> nlinarith

variable {n : ℕ}

lemma relaxed_le (J : Fin n × Fin (2 * n) → ℝ) {a : Fin n → ℝ} {b : Fin (2 * n) → ℝ}
    (ha : ∀ i, |a i| ≤ 1) (hb : ∀ i, |b i| ≤ 1) :
    bil J a b / √n + (∑ i, a i + ∑ i, b i) / 4 ≤ ⨆ c, gainR J c := by
  obtain ⟨s, hs⟩ := exists_signs (fun i => b ⬝ᵥ fun k => J (i, k)) √n ha
  --> s : Fin n → Bool
  --> hs : (∑ i, (b ⬝ᵥ fun k => J (i, k)) * a i) / √↑n + (∑ i, a i) / 4 ≤ (∑ i, (b ⬝ᵥ fun k => J (i, k)) * Problem.sign (s i)) / √↑n + (∑ i, Problem.sign (s i)) / 4
  obtain ⟨t, ht⟩ := exists_signs (fun k => (fun i => Problem.sign (s i)) ⬝ᵥ fun i => J (i, k)) √n hb
  --> t : Fin (2 * n) → Bool
  --> ht : (∑ i, ((fun i => Problem.sign (s i)) ⬝ᵥ fun i_1 => J (i_1, i)) * b i) / √↑n + (∑ i, b i) / 4 ≤ (∑ i, ((fun i => Problem.sign (s i)) ⬝ᵥ fun i_1 => J (i_1, i)) * Problem.sign (t i)) / √↑n + (∑ i, Problem.sign (t i)) / 4
  rw [← bil_row, ← bil_row] at hs
  --> hs : bil J a b / √↑n + (∑ i, a i) / 4 ≤ bil J (fun i => Problem.sign (s i)) b / √↑n + (∑ i, Problem.sign (s i)) / 4
  rw [← bil_col, ← bil_col] at ht
  --> ht : bil J (fun i => Problem.sign (s i)) b / √↑n + (∑ i, b i) / 4 ≤ (bil J (fun i => Problem.sign (s i)) fun i => Problem.sign (t i)) / √↑n + (∑ i, Problem.sign (t i)) / 4
  refine le_ciSup_of_le (Finite.bddAbove_range _) (s, t) ?_
  --> ⊢ bil J a b / √↑n + (∑ i, a i + ∑ i, b i) / 4 ≤ gainR J (s, t)
  simp only [bil, gainR] at *
  --> hs : (∑ i, ∑ j, J (i, j) * a i * b j) / √↑n + (∑ i, a i) / 4 ≤ (∑ x, ∑ x_1, J (x, x_1) * Problem.sign (s x) * b x_1) / √↑n + (∑ i, Problem.sign (s i)) / 4
  --> ht : (∑ x, ∑ x_1, J (x, x_1) * Problem.sign (s x) * b x_1) / √↑n + (∑ i, b i) / 4 ≤ (∑ x, ∑ x_1, J (x, x_1) * Problem.sign (s x) * Problem.sign (t x_1)) / √↑n + (∑ i, Problem.sign (t i)) / 4
  --> ⊢ (∑ i, ∑ j, J (i, j) * a i * b j) / √↑n + (∑ i, a i + ∑ i, b i) / 4 ≤ (∑ x, ∑ x_1, J (x, x_1) * Problem.sign (s x) * Problem.sign (t x_1)) / √↑n + (∑ x, Problem.sign (s x) + ∑ x, Problem.sign (t x)) / 4
  linarith

lemma integrable_entry {ι : Type*} [Fintype ι] (p : ι) (a b : ℝ) :
    Integrable (fun J => J p * a * b) (piG ι) :=
  ((integrable_eval (μ := fun _ => stdG) IsGaussian.integrable_id).mul_const a).mul_const b

lemma integrable_bil {ι κ : Type*} [Fintype ι] [Fintype κ] (a : ι → ℝ) (b : κ → ℝ) :
    Integrable (fun J => bil J a b) (piG _) :=
  integrable_finsetSum _ fun _ _ => integrable_finsetSum _ fun _ _ => integrable_entry ..

lemma integral_bil {ι κ : Type*} [Fintype ι] [Fintype κ] (a : ι → ℝ) (b : κ → ℝ) :
    ∫ J, bil J a b ∂piG _ = 0 := by
  simp only [bil, ← Fintype.sum_prod_type']
  --> ⊢ ∫ (J : ι × κ → ℝ), ∑ x, J (x.1, x.2) * a x.1 * b x.2 ∂piG (ι × κ) = 0
  rw [integral_finsetSum _ fun _ _ => integrable_entry ..]
  --> ⊢ ∑ i, ∫ (a_1 : ι × κ → ℝ), a_1 (i.1, i.2) * a i.1 * b i.2 ∂piG (ι × κ) = 0
  simp [integral_mul_const, integral_eval]

lemma measurable_best : Measurable fun J => ⨆ c : Cfg n, gainR J c :=
  .iSup fun c => by unfold gainR; /-> ⊢ Measurable fun J => (∑ i, ∑ j, J (i, j) * Problem.sign (c.1 i) * Problem.sign (c.2 j)) / √↑n + (∑ i, Problem.sign (c.1 i) + ∑ j, Problem.sign (c.2 j)) / 4 -/ fun_prop

lemma integrable_best : Integrable (fun J => ⨆ c : Cfg n, gainR J c) (piG _) := by
  have h (c : Cfg n) : Integrable (fun J => gainR J c) (piG _) :=
    ((integrable_bil _ _).div_const _).add (integrable_const _)
  --> h : ∀ (c : Cfg n), Integrable (fun J => gainR J c) (piG (Fin n × Fin (2 * n)))
  refine (integrable_finsetSum .univ fun c _ => (h c).abs).mono'
    measurable_best.aestronglyMeasurable (.of_forall fun J => ?_)
  --> J : Fin n × Fin (2 * n) → ℝ  ⊢ ‖⨆ c, gainR J c‖ ≤ ∑ i, |gainR J i|
  obtain ⟨c, hc⟩ := exists_eq_ciSup_of_finite (f := gainR J)
  --> c : Cfg n;  hc : gainR J c = ⨆ i, gainR J i
  rw [← hc]
  --> ⊢ ‖gainR J c‖ ≤ ∑ i, |gainR J i|
  exact Finset.single_le_sum (fun c _ => abs_nonneg (gainR J c)) (Finset.mem_univ c)

lemma glower_of_tendsto {N : ℕ} {U V : ℕ → Sq} {σ τ : Sq} {L : ℝ} (hU : Dirs N U) (hV : Dirs N V)
    (hσ : ∀ z, |σ.1 z| ≤ 1) (hτ : ∀ z, |τ.1 z| ≤ 1)
    (h : ∀ᵐ ω ∂infG _, Tendsto (fun n : ℕ => total N U V σ τ n ω / n) atTop (𝓝 L)) : GLower L := by
  have pos (n : ℕ) (J) : 0 ≤ (⨆ c : Cfg n, gainR J c) / n :=
    div_nonneg (by simpa [bil] using @relaxed_le n J 0 0) n.cast_nonneg
  have m (n : ℕ) := ((@measurable_best n).div_const (n : ℝ)).ennreal_ofReal
  --> m : ∀ (n : ℕ), Measurable fun x => ENNReal.ofReal ((⨆ c, gainR x c) / ↑n)
  let f (n : ℕ) (ω : Rows) :=
    ∫⁻ J, ENNReal.ofReal ((⨆ c : Cfg n, gainR (planted U V N ω J) c) / n) ∂piG _
  have h1 (n : ℕ) : ∫⁻ ω, f n ω ∂infG _ = ENNReal.ofReal (gaussBest n / n) := by
    rw [gaussBest, ← integral_div,
      ofReal_integral_eq_lintegral_ofReal (integrable_best.div_const _) (.of_forall (pos n))]
    --> ⊢ … = ∫⁻ (x : Fin n × Fin (2 * n) → ℝ), ENNReal.ofReal ((⨆ c, gainR x c) / ↑n) ∂piG (Fin n × Fin (2 * n))
    exact lintegral_planted hU hV (m n) N
  --> h1 : ∀ (n : ℕ), ∫⁻ (ω : (Bool × ℕ) × ℕ × Bool → ℝ), f n ω ∂infG ((Bool × ℕ) × ℕ × Bool) = ENNReal.ofReal (gaussBest n / ↑n)
  have jensen (n : ℕ) (a : Fin n → ℝ) (b : Fin (2 * n) → ℝ) (c : ℝ) :
      ENNReal.ofReal (c / n) ≤ ∫⁻ J, ENNReal.ofReal ((c + bil J a b / √n) / n) ∂piG _ := by
    have i := (integrable_bil a b).div_const √n
    --> i : Integrable (fun x => bil x a b / √↑n) (piG (Fin n × Fin (2 * n)))
    have := integral_eq_lintegral_pos_part_sub_lintegral_neg_part
      (((integrable_const c).fun_add i).div_const (n : ℝ))
    --> this : ∫ (a_1 : Fin n × Fin (2 * n) → ℝ), (c + bil a_1 a b / √↑n) / ↑n ∂piG (Fin n × Fin (2 * n)) = (∫⁻ (a_1 : Fin n × Fin (2 * n) → ℝ), ENNReal.ofReal ((c + bil a_1 a b / √↑n) / ↑n) ∂piG (Fin n × Fin (2 * n))).toReal - (∫⁻ (a_1 : Fin n × Fin (2 * n) → ℝ), ENNReal.ofReal (-((c + bil a_1 a b / √↑n) / ↑n)) ∂piG (Fin n × Fin (2 * n))).toReal
    rw [integral_div, integral_add (integrable_const c) i, integral_div, integral_bil] at this
    --> this : (∫ (a : Fin n × Fin (2 * n) → ℝ), c ∂piG (Fin n × Fin (2 * n)) + 0 / √↑n) / ↑n = …
    exact ENNReal.ofReal_le_of_le_toReal (by simpa using this.trans_le (sub_le_self _ (by simp)))
  --> jensen : ∀ (n : ℕ) (a : Fin n → ℝ) (b : Fin (2 * n) → ℝ) (c : ℝ), ENNReal.ofReal (c / ↑n) ≤ ∫⁻ (J : Fin n × Fin (2 * n) → ℝ), ENNReal.ofReal ((c + bil J a b / √↑n) / ↑n) ∂piG (Fin n × Fin (2 * n))
  have h2 (n : ℕ) (ω) : ENNReal.ofReal (total N U V σ τ n ω / n) ≤ f n ω := by
    refine (jensen n (rest (fun j => col true n ω (U j)) (col true n ω σ) N)
      (rest (fun j => col false _ ω (V j)) (col false _ ω τ) N) _).trans (lintegral_mono fun J => ?_)
    --> J : Fin n × Fin (2 * n) → ℝ
    --> ⊢ ENNReal.ofReal ((total N U V σ τ n ω + bil J (rest (fun j => col true n ω (U j)) (col true n ω σ) N) (rest (fun j => col false (2 * n) ω (V j)) (col false (2 * n) ω τ) N) / √↑n) / ↑n) ≤ ENNReal.ofReal ((⨆ c, gainR (planted U V N ω J) c) / ↑n)
    refine ENNReal.ofReal_le_ofReal (div_le_div_of_nonneg_right (Eq.trans_le ?_ (relaxed_le _
      (a := col true n ω σ) (b := col false _ ω τ) (fun _ => hσ _) fun _ => hτ _)) n.cast_nonneg)
    --> ⊢ total N U V σ τ n ω + … = bil (planted U V N ω J) (col true n ω σ) (col false (2 * n) ω τ) / √↑n + (∑ i, col true n ω σ i + ∑ i, col false (2 * n) ω τ i) / 4
    rw [planted, bil_plant, total]
    ring
  have h3 : ENNReal.ofReal L ≤ liminf (fun n : ℕ => ∫⁻ ω, f n ω ∂infG _) atTop := by
    refine le_trans ?_ (lintegral_liminf_le (f := f) fun n =>
      ((m n).comp (measurable_planted U V _ _ N)).lintegral_prod_right')
    --> ⊢ ENNReal.ofReal L ≤ ∫⁻ (a : Rows), liminf (fun i => f i a) atTop ∂infG ((Bool × ℕ) × ℕ × Bool)
    refine le_trans (by simp) (lintegral_mono_ae (f := fun _ => ENNReal.ofReal L) (h.mono fun ω h => ?_))
    --> ω : Rows;  h : Tendsto (fun n => total N U V σ τ n ω / ↑n) atTop (𝓝 L)
    --> ⊢ ENNReal.ofReal L ≤ liminf (fun i => f i ω) atTop
    rw [← (ENNReal.tendsto_ofReal h).liminf_eq]
    --> ⊢ liminf (fun a => ENNReal.ofReal (total N U V σ τ a ω / ↑a)) atTop ≤ liminf (fun i => f i ω) atTop
    exact liminf_le_liminf (.of_forall fun n => h2 n ω)
  --> h3 : ENNReal.ofReal L ≤ liminf (fun n => ∫⁻ (ω : (Bool × ℕ) × ℕ × Bool → ℝ), f n ω ∂infG ((Bool × ℕ) × ℕ × Bool)) atTop
  intro ε hε
  --> ε : ℝ;  hε : ε > 0  ⊢ ∀ᶠ (n : ℕ) in atTop, L - ε ≤ gaussBest n / ↑n
  rcases le_or_gt L 0 with hL | hL
  --> hL : L ≤ 0
  · refine .of_forall fun n => le_trans (by linarith : L - ε ≤ 0) ?_
    --> n : ℕ  ⊢ 0 ≤ gaussBest n / ↑n
    rw [gaussBest, ← integral_div]
    --> ⊢ 0 ≤ ∫ (a : Fin n × Fin (2 * n) → ℝ), (⨆ c, gainR a c) / ↑n ∂piG (Fin n × Fin (2 * n))
    exact integral_nonneg (pos n)
  --> hL : 0 < L
  · filter_upwards [eventually_lt_of_lt_liminf
      (((ENNReal.ofReal_lt_ofReal_iff hL).2 (sub_lt_self L hε)).trans_le h3)] with n hn
    --> n : ℕ
    --> hn : ENNReal.ofReal (L - ε) < ∫⁻ (ω : (Bool × ℕ) × ℕ × Bool → ℝ), f n ω ∂infG ((Bool × ℕ) × ℕ × Bool)
    exact (ENNReal.ofReal_lt_ofReal_iff'.1 (h1 n ▸ hn)).1.le

theorem result : StmtLND := by
  intro N F1 F2 u1 u2 a1 a2 hF1 hF2 hu1 hu2 hb1 hb2 h1 h2
  --> N : ℕ;  F1 F2 : ℕ → ℝ → ℝ → ℝ;  u1 u2 : ℝ → ℝ;  a1 a2 : ℕ → ℝ
  --> hF1 : ∀ (k : ℕ), Continuous fun p => F1 k p.1 p.2;  hF2 : ∀ (k : ℕ), Continuous fun p => F2 k p.1 p.2
  --> hu1 : Continuous u1;  hu2 : Continuous u2;  hb1 : ∀ (x : ℝ), |u1 x| ≤ 1;  hb2 : ∀ (x : ℝ), |u2 x| ≤ 1
  --> h1 : ∀ k < N, ∑ i ∈ Finset.range (k + 1), a2 i ^ 2 < chainOv F1 u1 N k
  --> h2 : ∀ k < N, ∑ i ∈ Finset.range (k + 1), a1 i ^ 2 < 2 * chainOv F2 u2 N k
  --> ⊢ GLower (chainGain F1 u1 a1 N + 2 * chainGain F2 u2 a2 N)
  obtain ⟨σ, U, hU, hσ, eσ, cσ⟩ := exists_species (fun k => (hF1 k).measurable) hu1.measurable hb1 h1
  --> σ : ↥Sq;  U : ℕ → ↥Sq;  hU : Dirs N U;  hσ : ∀ (z : Row), |↑σ z| ≤ 1
  --> eσ : ∫ (z : ℕ × Bool → ℝ), ↑σ z ∂infG (ℕ × Bool) = chain F1 0 N u1 (1 / 4)
  --> cσ : ∀ j < N, (ip (U j)) σ = a2 j ∧ (ip (co (j, true))) σ = chainCorr F1 u1 N j
  obtain ⟨τ, V, hV, hτ, eτ, cτ⟩ := exists_species (N := N) (F := F2) (α := fun k => a1 k / √2)
    (fun k => (hF2 k).measurable) hu2.measurable hb2 fun k hk => by
      --> k : ℕ;  hk : k < N  ⊢ ∑ i ∈ Finset.range (k + 1), (a1 i / √2) ^ 2 < chainOv F2 u2 N k
      simp only [div_pow, Real.sq_sqrt zero_le_two, ← Finset.sum_div]
      --> ⊢ (∑ i ∈ Finset.range (k + 1), a1 i ^ 2) / 2 < chainOv F2 u2 N k
      linarith [h2 k hk]
  --> τ : ↥Sq;  V : ℕ → ↥Sq;  hV : Dirs N V;  hτ : ∀ (z : Row), |↑τ z| ≤ 1
  --> eτ : ∫ (z : ℕ × Bool → ℝ), ↑τ z ∂infG (ℕ × Bool) = chain F2 0 N u2 (1 / 4)
  --> cτ : ∀ j < N, (ip (V j)) τ = a1 j / √2 ∧ (ip (co (j, true))) τ = chainCorr F2 u2 N j
  convert glower_of_tendsto hU hV hσ hτ (lln_total hU hV σ τ) using 1
  --> ⊢ chainGain F1 u1 a1 N + 2 * chainGain F2 u2 a2 N = ∑ j ∈ Finset.range N, (√2 * (ip (V j)) τ * (ip (co (j, true))) σ + 2 * (ip (U j)) σ * (ip (co (j, true))) τ) + (∫ (z : ℕ × Bool → ℝ), ↑σ z ∂infG (ℕ × Bool) + 2 * ∫ (z : ℕ × Bool → ℝ), ↑τ z ∂infG (ℕ × Bool)) / 4
  rw [Finset.sum_congr rfl
    (g := fun k => a1 k * chainCorr F1 u1 N k + 2 * (a2 k * chainCorr F2 u2 N k)) fun k hk => by
      --> k : ℕ;  hk : k ∈ Finset.range N
      --> ⊢ √2 * (ip (V k)) τ * (ip (co (k, true))) σ + 2 * (ip (U k)) σ * (ip (co (k, true))) τ = a1 k * chainCorr F1 u1 N k + 2 * (a2 k * chainCorr F2 u2 N k)
      simp only [cσ k (Finset.mem_range.1 hk), cτ k (Finset.mem_range.1 hk)]
      --> ⊢ √2 * (a1 k / √2) * chainCorr F1 u1 N k + 2 * a2 k * chainCorr F2 u2 N k = …
      field_simp,
    eσ, eτ, Finset.sum_add_distrib, ← Finset.mul_sum, chainGain, chainGain]
  --> ⊢ chain F1 0 N u1 (1 / 4) / 4 + ∑ k ∈ Finset.range N, a1 k * chainCorr F1 u1 N k + 2 * (chain F2 0 N u2 (1 / 4) / 4 + ∑ k ∈ Finset.range N, a2 k * chainCorr F2 u2 N k) = ∑ x ∈ Finset.range N, a1 x * chainCorr F1 u1 N x + 2 * ∑ i ∈ Finset.range N, a2 i * chainCorr F2 u2 N i + (chain F1 0 N u1 (1 / 4) + 2 * chain F2 0 N u2 (1 / 4)) / 4
  ring

end SG.LND

end

end

section -- SG.L1.Ent


/-! The binary entropy of a spin in the field `y` is at most a multiple of its variance, up to `10⁻²¹`. -/

namespace SG.L1

open Real

theorem ent_le (y : ℝ) : log (2 * cosh y) - y * tanh y ≤ 13 * (1 - tanh y ^ 2) + 1 / 10 ^ 21 := by
  wlog hy : 0 ≤ y
  --> this : ∀ (y : ℝ), 0 ≤ y → log (2 * cosh y) - y * tanh y ≤ 13 * (1 - tanh y ^ 2) + 1 / 10 ^ 21
  --> hy : ¬0 ≤ y
  · simpa using this (-y) (by linarith)
  --> hy : 0 ≤ y
  set t := exp (-(2 * y)) with ht
  have t0 : 0 < t := exp_pos _
  have t1 : t ≤ 1 := exp_le_one_iff.2 (by linarith)
  have he : exp (-y) = exp y * t := by rw [ht, ← exp_add]; /-> ⊢ rexp (-y) = rexp (y + -(2 * y)) -/ ring_nf
  have h1 : log (2 * cosh y) ≤ y + t := by
    rw [log_le_iff_le_exp (by positivity), cosh_eq, he, exp_add]
    --> ⊢ 2 * ((rexp y + rexp y * t) / 2) ≤ rexp y * rexp t
    nlinarith [add_one_le_exp t, exp_pos y]
  have h2 : tanh y = (1 - t) / (1 + t) := by
    rw [tanh_eq_sinh_div_cosh, sinh_eq, cosh_eq, he]; /-> ⊢ (rexp y - rexp y * t) / 2 / ((rexp y + rexp y * t) / 2) = (1 - t) / (1 + t) -/ field_simp
  have h3 : 1 - 2 * t ≤ tanh y := by rw [h2, le_div_iff₀ (by positivity)]; /-> ⊢ (1 - 2 * t) * (1 + t) ≤ 1 - t -/ nlinarith
  have h4 : 1 - tanh y ^ 2 = 4 * t / (1 + t) ^ 2 := by rw [h2]; field_simp; /-> ⊢ (1 + t) ^ 2 - (1 - t) ^ 2 = t * 4 -/ ring
  have h5 (n : ℕ) : log (2 * cosh y) - y * tanh y ≤ n * t + 0.37 ^ n := by
    have a : exp (2 * y - n) * t = exp (-1) ^ n := by rw [ht, ← exp_add, ← exp_nat_mul]; /-> ⊢ rexp (2 * y - ↑n + -(2 * y)) = rexp (↑n * -1) -/ ring_nf
    have b : exp (-1) ^ n ≤ 0.37 ^ n := by gcongr; /-> ⊢ rexp (-1) ≤ 0.37 -/ linarith [exp_neg_one_lt_d9]
    nlinarith [add_one_le_exp (2 * y - n)]
  rw [h4]
  --> ⊢ log (2 * cosh y) - y * tanh y ≤ 13 * (4 * t / (1 + t) ^ 2) + 1 / 10 ^ 21
  rcases le_total t (1 / 100) with h | h
  --> h : t ≤ 1 / 100
  · have : 4 * t / (1 + 1 / 100) ^ 2 ≤ 4 * t / (1 + t) ^ 2 := by gcongr
    have h6 := h5 50
    --> h6 : log (2 * cosh y) - y * tanh y ≤ ↑50 * t + 0.37 ^ 50
    norm_num at this h6 ⊢
    linarith
  --> h : 1 / 100 ≤ t
  · have : 4 * t / (1 + 1) ^ 2 ≤ 4 * t / (1 + t) ^ 2 := by gcongr
    have h6 := h5 6
    --> h6 : log (2 * cosh y) - y * tanh y ≤ ↑6 * t + 0.37 ^ 6
    norm_num at this h6 ⊢
    --> this : t ≤ 4 * t / (1 + t) ^ 2
    --> h6 : log (2 * cosh y) ≤ 6 * t + 2565726409 / 1000000000000 + y * tanh y
    --> ⊢ log (2 * cosh y) ≤ 13 * (4 * t / (1 + t) ^ 2) + 1 / 1000000000000000000000 + y * tanh y
    linarith

theorem lcosh_sub_le {β : ℝ} (hβ : 0 < β) (x : ℝ) :
    lcosh β x - x * tanh (β * x) ≤ (13 * (1 - tanh (β * x) ^ 2) + 1 / 10 ^ 21) / β := by
  refine le_trans (le_of_eq ?_) (div_le_div_of_nonneg_right (ent_le (β * x)) hβ.le)
  --> ⊢ lcosh β x - x * tanh (β * x) = (log (2 * cosh (β * x)) - β * x * tanh (β * x)) / β
  unfold lcosh
  --> ⊢ log (2 * cosh (β * x)) / β - x * tanh (β * x) = (log (2 * cosh (β * x)) - β * x * tanh (β * x)) / β
  field_simp

end SG.L1

end

section -- SG.One


/-! The one-spin library.  Regularity hypotheses come last, and are filled in by `fun_prop` when omitted (also in `rw`). -/

noncomputable section

open MeasureTheory ProbabilityTheory

namespace SG

section smooth
variable {f g φ : ℝ → ℝ} {β : ℝ}

/-! ### `BS` and `SP` -/
theorem SP.hasDerivAt (hf : SP f) (x : ℝ) : HasDerivAt f (deriv f x) x := hf.diffAt.hasDerivAt
theorem BS.hasDerivAt (hf : BS f) (x : ℝ) : HasDerivAt f (deriv f x) x := hf.diffAt.hasDerivAt
theorem Pot.hasDerivAt (hφ : Pot β φ) (x : ℝ) : HasDerivAt φ (deriv φ x) x := hφ.diffAt.hasDerivAt
theorem BS.bs (hf : BS f) : BS (deriv f) := hf.sp.bs
theorem Pot.bs (hφ : Pot β φ) : BS (deriv φ) := hφ.sp.bs
attribute [fun_prop] SP.bs
@[fun_prop] theorem SP.sp_deriv (hf : SP f) : SP (deriv f) := hf.bs.sp
@[fun_prop] theorem SP.bc_deriv (hf : SP f) : BC (deriv f) := hf.bs.bc
@[fun_prop] theorem SP.lg_deriv (hf : SP f) : LG (deriv f) := hf.bs.lg
@[fun_prop] theorem SP.eg_deriv (hf : SP f) : EG (deriv f) := hf.bs.eg
@[fun_prop] theorem SP.cont_deriv (hf : SP f) : Continuous (deriv f) := hf.bs.cont
@[fun_prop] theorem SP.diff_deriv (hf : SP f) : Differentiable ℝ (deriv f) := hf.bs.diff
@[fun_prop] theorem SP.diffAt_deriv (hf : SP f) {x : ℝ} : DifferentiableAt ℝ (deriv f) x := hf.bs.diffAt
/-- The derivatives of order `< n` are differentiable and bounded. -/
def BSn : ℕ → (ℝ → ℝ) → Prop
  | 0, _ => True
  | n + 1, f => BC f ∧ ∃ f' : ℝ → ℝ, (∀ x, HasDerivAt f (f' x) x) ∧ BSn n f'
theorem BS.bsn (hf : BS f) (n : ℕ) : BSn n f := by
  induction n generalizing f with
  --> ⊢ BSn 0 f
  | zero => trivial
  --> ih : ∀ {f : ℝ → ℝ}, BS f → BSn n f  ⊢ BSn (n + 1) f
  | succ n ih => exact ⟨hf.bc, _, hf.hasDerivAt, ih hf.bs⟩
theorem bs_of_bsn (h : ∀ n, BSn n f) : BS f := by
  refine ⟨fun n => ?_⟩
  --> n : ℕ  ⊢ Differentiable ℝ (deriv^[n] f) ∧ BC (deriv^[n] f)
  replace h := h (n + 1)
  --> h : BSn (n + 1) f
  induction n generalizing f <;> obtain ⟨hb, f', hd, h⟩ := h
  --> hb : BC f;  f' : ℝ → ℝ;  hd : ∀ (x : ℝ), HasDerivAt f (f' x) x;  h : BSn 0 f'
  --> ⊢ Differentiable ℝ (deriv^[0] f) ∧ BC (deriv^[0] f)
  case zero => exact ⟨fun x => (hd x).differentiableAt, hb⟩
  --> a✝ : ∀ {f : ℝ → ℝ}, BSn (n✝ + 1) f → Differentiable ℝ (deriv^[n✝] f) ∧ BC (deriv^[n✝] f);  hb : BC f
  --> f' : ℝ → ℝ;  hd : ∀ (x : ℝ), HasDerivAt f (f' x) x;  h : BSn (n✝ + 1) f'
  --> ⊢ Differentiable ℝ (deriv^[n✝ + 1] f) ∧ BC (deriv^[n✝ + 1] f)
  case succ n ih => exact ih (deriv_eq hd ▸ h)
theorem BSn.mono {n : ℕ} (h : BSn (n + 1) f) : BSn n f := by
  induction n generalizing f with
  --> h : BSn (0 + 1) f  ⊢ BSn 0 f
  | zero => trivial
  --> ih : ∀ {f : ℝ → ℝ}, BSn (n + 1) f → BSn n f;  h : BSn (n + 1 + 1) f  ⊢ BSn (n + 1) f
  | succ n ih => exact ⟨h.1, h.2.imp fun _ h => ⟨h.1, ih h.2⟩⟩
theorem BSn.const {n : ℕ} (c : ℝ) : BSn n fun _ => c := by
  induction n generalizing c with
  --> ⊢ BSn 0 fun x => c
  | zero => trivial
  --> ih : ∀ (c : ℝ), BSn n fun x => c  ⊢ BSn (n + 1) fun x => c
  | succ n ih => exact ⟨.const c, _, fun x => hasDerivAt_const x c, ih 0⟩
theorem BSn.add {n : ℕ} (hf : BSn n f) (hg : BSn n g) : BSn n fun x => f x + g x := by
  induction n generalizing f g with
  --> hf : BSn 0 f;  hg : BSn 0 g  ⊢ BSn 0 fun x => f x + g x
  | zero => trivial
  | succ n ih =>
    --> ih : ∀ {f g : ℝ → ℝ}, BSn n f → BSn n g → BSn n fun x => f x + g x;  hf : BSn (n + 1) f
    --> hg : BSn (n + 1) g  ⊢ BSn (n + 1) fun x => f x + g x
    obtain ⟨⟨a, _, b, c⟩, a', _, b', c'⟩ := And.intro hf hg
    --> a : BC f;  b : ∀ (x : ℝ), HasDerivAt f (w✝¹ x) x;  c : BSn n w✝¹;  a' : BC g
    --> b' : ∀ (x : ℝ), HasDerivAt g (w✝ x) x;  c' : BSn n w✝
    exact ⟨a.add a', _, fun x => (b x).add (b' x), ih c c'⟩
theorem BSn.mul {n : ℕ} (hf : BSn n f) (hg : BSn n g) : BSn n fun x => f x * g x := by
  induction n generalizing f g with
  --> hf : BSn 0 f;  hg : BSn 0 g  ⊢ BSn 0 fun x => f x * g x
  | zero => trivial
  | succ n ih =>
    --> ih : ∀ {f g : ℝ → ℝ}, BSn n f → BSn n g → BSn n fun x => f x * g x;  hf : BSn (n + 1) f
    --> hg : BSn (n + 1) g  ⊢ BSn (n + 1) fun x => f x * g x
    obtain ⟨⟨a, _, b, c⟩, a', _, b', c'⟩ := And.intro hf hg
    --> a : BC f;  b : ∀ (x : ℝ), HasDerivAt f (w✝¹ x) x;  c : BSn n w✝¹;  a' : BC g
    --> b' : ∀ (x : ℝ), HasDerivAt g (w✝ x) x;  c' : BSn n w✝
    exact ⟨a.mul a', _, fun x => (b x).mul (b' x), (ih c hg.mono).add (ih hf.mono c')⟩
theorem BSn.sub {n : ℕ} (hf : BSn n f) (hg : BSn n g) : BSn n fun x => f x - g x := by
  simpa [sub_eq_add_neg] using hf.add (hg.mul (.const (-1)))
@[fun_prop] theorem BS.const (c : ℝ) : BS fun _ => c := bs_of_bsn fun _ => .const c
@[fun_prop] theorem BS.add (hf : BS f) (hg : BS g) : BS fun x => f x + g x := bs_of_bsn fun n => (hf.bsn n).add (hg.bsn n)
@[fun_prop] theorem BS.mul (hf : BS f) (hg : BS g) : BS fun x => f x * g x := bs_of_bsn fun n => (hf.bsn n).mul (hg.bsn n)
@[fun_prop] theorem BS.neg (hf : BS f) : BS fun x => -f x := by simpa using hf.mul (.const (-1))
@[fun_prop] theorem BS.sub (hf : BS f) (hg : BS g) : BS fun x => f x - g x := hf.add hg.neg
@[fun_prop] theorem BS.div_const (hf : BS f) (c : ℝ) : BS fun x => f x / c := hf.mul (.const c⁻¹)
@[fun_prop] theorem BS.pow (hf : BS f) (n : ℕ) : BS fun x => f x ^ n := by
  induction n <;> simp only [pow_zero, pow_succ] <;> fun_prop
@[fun_prop] theorem BS.sum {ι : Type*} {f : ι → ℝ → ℝ} (s : Finset ι) (h : ∀ i, BS (f i)) : BS fun x => ∑ i ∈ s, f i x := by
  induction s using Finset.cons_induction <;> simp only [Finset.sum_empty, Finset.sum_cons] <;> fun_prop
@[fun_prop] theorem BS.comp (hf : BS f) (hg : SP g) : BS fun x => f (g x) := bs_of_bsn fun n => by
  --> ⊢ BSn n fun x => f (g x)
  induction n generalizing f with
  --> ⊢ BSn 0 fun x => f (g x)
  | zero => trivial
  --> ih : ∀ {f : ℝ → ℝ}, BS f → BSn n fun x => f (g x)  ⊢ BSn (n + 1) fun x => f (g x)
  | succ n ih => exact ⟨hf.bc.comp hg.cont, _, fun x => (hf.hasDerivAt _).comp x (hg.hasDerivAt x), (ih hf.bs).mul (hg.bs.bsn n)⟩
theorem sp_of_hasDerivAt (hd : ∀ x, HasDerivAt f (g x) x) (hg : BS g := by fun_prop) : SP f :=
  ⟨fun x => (hd x).differentiableAt, deriv_eq hd ▸ hg⟩
@[fun_prop] theorem SP.const (c : ℝ) : SP fun _ => c := (BS.const c).sp
@[fun_prop] theorem SP.id : SP fun x => x := sp_of_hasDerivAt hasDerivAt_id'
@[fun_prop] theorem SP.add (hf : SP f) (hg : SP g) : SP fun x => f x + g x :=
  sp_of_hasDerivAt fun x => (hf.hasDerivAt x).add (hg.hasDerivAt x)
@[fun_prop] theorem SP.neg (hf : SP f) : SP fun x => -f x := sp_of_hasDerivAt fun x => (hf.hasDerivAt x).neg
@[fun_prop] theorem SP.sub (hf : SP f) (hg : SP g) : SP fun x => f x - g x := hf.add hg.neg
@[fun_prop] theorem SP.const_mul (hf : SP f) (c : ℝ) : SP fun x => c * f x := sp_of_hasDerivAt fun x => (hf.hasDerivAt x).const_mul c
@[fun_prop] theorem SP.mul_const (hf : SP f) (c : ℝ) : SP fun x => f x * c := sp_of_hasDerivAt fun x => (hf.hasDerivAt x).mul_const c
@[fun_prop] theorem SP.div_const (hf : SP f) (c : ℝ) : SP fun x => f x / c := hf.mul_const c⁻¹
@[fun_prop] theorem SP.comp (hf : SP f) (hg : SP g) : SP fun x => f (g x) :=
  sp_of_hasDerivAt fun x => (hf.hasDerivAt _).comp x (hg.hasDerivAt x)
@[fun_prop] theorem BS.sp_mul (hf : BS f) (hg : BS g) : SP fun x => f x * g x := (hf.mul hg).sp
@[fun_prop] theorem BS.sp_pow (hf : BS f) (n : ℕ) : SP fun x => f x ^ n := (hf.pow n).sp
theorem hasDerivAt_tanh (x : ℝ) : HasDerivAt Real.tanh (1 - Real.tanh x ^ 2) x := by
  rw [funext Real.tanh_eq_sinh_div_cosh]
  --> ⊢ HasDerivAt (fun x => Real.sinh x / Real.cosh x) (1 - (fun x => Real.sinh x / Real.cosh x) x ^ 2) x
  exact ((Real.hasDerivAt_sinh x).div (Real.hasDerivAt_cosh x) (Real.cosh_pos x).ne').congr_deriv (by field_simp)
theorem tanh_mono : Monotone Real.tanh :=
  monotone_of_hasDerivAt_nonneg hasDerivAt_tanh fun x => sub_nonneg.2 (Real.tanh_sq_lt_one x).le
@[fun_prop] theorem bs_tanh : BS Real.tanh := bs_of_bsn fun n => by
  --> ⊢ BSn n Real.tanh
  induction n with
  --> ⊢ BSn 0 Real.tanh
  | zero => trivial
  | succ n ih =>
    --> ih : BSn n Real.tanh  ⊢ BSn (n + 1) Real.tanh
    exact ⟨bc_of_bound (continuous_iff_continuousAt.2 fun x => (hasDerivAt_tanh x).continuousAt) 1
      fun x => (Real.abs_tanh_lt_one x).le, _, hasDerivAt_tanh, by simpa only [sq] using (BSn.const 1).sub (ih.mul ih)⟩
theorem lip_of_deriv {K : ℝ} (h : ∀ x, |deriv f x| ≤ K) (x y : ℝ) (hf : Differentiable ℝ f := by fun_prop) :
    |f x - f y| ≤ K * |x - y| :=
  convex_univ.norm_image_sub_le_of_norm_deriv_le (fun x _ => hf x) (fun x _ => h x) trivial trivial

/-- Even, and increasing on the positive half-line. -/
def EI (g : ℝ → ℝ) : Prop := ∀ x y, |x| ≤ |y| → g x ≤ g y
theorem EI.even (h : EI g) (x : ℝ) : g (-x) = g x := (h _ _ (abs_neg x).le).antisymm (h _ _ (abs_neg x).ge)
theorem apply_abs_of_even (he : ∀ x, g (-x) = g x) (x : ℝ) : g |x| = g x := abs_by_cases (g · = g x) rfl (he x)
theorem ei_of_monotoneOn (he : ∀ x, g (-x) = g x) (h : MonotoneOn g (Set.Ici 0)) : EI g := fun x y hxy => by
  --> ⊢ g x ≤ g y
  simpa only [apply_abs_of_even he] using h (abs_nonneg x) (abs_nonneg y) hxy
theorem ei_of_deriv {g' : ℝ → ℝ} (he : ∀ x, g (-x) = g x) (hd : ∀ x, HasDerivAt g (g' x) x) (h : ∀ x, 0 ≤ x → 0 ≤ g' x) :
    EI g :=
  ei_of_monotoneOn he <| monotoneOn_of_hasDerivWithinAt_nonneg (convex_Ici 0) (HasDerivAt.continuousOn fun x _ => hd x)
    (fun x _ => (hd x).hasDerivWithinAt) fun x hx => h x (interior_subset hx)
theorem deriv_of_even (he : ∀ x, g (-x) = g x) (x : ℝ) : deriv g (-x) = -deriv g x := by
  simpa [he] using deriv_comp_neg g (-x)
theorem deriv_of_odd (ho : ∀ x, g (-x) = -g x) (x : ℝ) : deriv g (-x) = deriv g x := by
  simpa [ho] using deriv_comp_neg g (-x)

/-! ### `Pot` (fields: `β_pos sp even abs_d_le dd_nonneg dd_le`) -/
theorem Pot.d_odd (hφ : Pot β φ) (x : ℝ) : deriv φ (-x) = -deriv φ x := deriv_of_even hφ.even x
theorem Pot.d_zero (hφ : Pot β φ) : deriv φ 0 = 0 := by
  have := hφ.d_odd 0
  --> this : deriv φ (-0) = -deriv φ 0
  rw [neg_zero] at this; /-> this : deriv φ 0 = -deriv φ 0 -/ linarith
theorem Pot.d_mono (hφ : Pot β φ) : Monotone (deriv φ) := monotone_of_deriv_nonneg hφ.bs.diff hφ.dd_nonneg
theorem Pot.d_nonneg (hφ : Pot β φ) {x : ℝ} (hx : 0 ≤ x) : 0 ≤ deriv φ x := hφ.d_zero.ge.trans (hφ.d_mono hx)
theorem Pot.d_sq_le (hφ : Pot β φ) (x : ℝ) : deriv φ x ^ 2 ≤ 1 := by simpa using hφ.abs_d_le x
theorem Pot.dd_le_β (hφ : Pot β φ) (x : ℝ) : deriv (deriv φ) x ≤ β := by
  nlinarith [hφ.dd_le x, hφ.β_pos, sq_nonneg (deriv φ x)]
theorem Pot.lip (hφ : Pot β φ) (x y : ℝ) : |φ x - φ y| ≤ |x - y| := by simpa using lip_of_deriv hφ.abs_d_le x y
theorem Pot.d_lip (hφ : Pot β φ) (x y : ℝ) : |deriv φ x - deriv φ y| ≤ β * |x - y| :=
  lip_of_deriv (fun x => (abs_of_nonneg (hφ.dd_nonneg x)).trans_le (hφ.dd_le_β x)) x y
theorem Pot.tangent_le (hφ : Pot β φ) (x y : ℝ) : φ x + deriv φ x * (y - x) ≤ φ y := by
  have hc := hφ.d_mono.convexOn_univ_of_deriv hφ.diff
  --> hc : ConvexOn ℝ Set.univ φ
  rcases lt_trichotomy x y with h | rfl | h
  --> h : x < y
  · have := hc.deriv_le_slope trivial trivial h hφ.diffAt
    --> this : deriv φ x ≤ slope φ x y
    rw [slope_def_field, le_div_iff₀ (sub_pos.2 h)] at this; /-> this : deriv φ x * (y - x) ≤ φ y - φ x -/ linarith
  --> ⊢ φ x + deriv φ x * (x - x) ≤ φ x
  · simp
  --> h : y < x
  · have := hc.slope_le_deriv trivial trivial h hφ.diffAt
    --> this : slope φ y x ≤ deriv φ x
    rw [slope_def_field, div_le_iff₀ (sub_pos.2 h)] at this; /-> this : φ x - φ y ≤ deriv φ x * (x - y) -/ linarith
theorem Pot.ei (hφ : Pot β φ) : EI φ := ei_of_deriv hφ.even hφ.hasDerivAt fun _ => hφ.d_nonneg
theorem Pot.ei_d_sq (hφ : Pot β φ) : EI fun x => deriv φ x ^ 2 :=
  ei_of_monotoneOn (by simp [hφ.d_odd]) fun _ hx _ _ h => pow_le_pow_left₀ (hφ.d_nonneg hx) (hφ.d_mono h) 2
theorem Pot.mono (hφ : Pot β φ) {β' : ℝ} (h : β ≤ β') : Pot β' φ :=
  { hφ with β_pos := hφ.β_pos.trans_le h, dd_le := fun x => by nlinarith [hφ.dd_le x, hφ.d_sq_le x] }
theorem Pot.add_const (hφ : Pot β φ) (c : ℝ) : Pot β fun x => φ x + c := by
  refine ⟨hφ.β_pos, by fun_prop, ?_, ?_, ?_, ?_⟩ <;> simp [hφ.even, hφ.abs_d_le, hφ.dd_nonneg, hφ.dd_le]
theorem Pot.dom_sq (hφ : Pot β φ) (x : ℝ) : |deriv (fun y => deriv φ y ^ 2) x| ≤ 2 * deriv (deriv φ) x := by
  rw [((hφ.bs.hasDerivAt x).fun_pow 2).deriv]
  --> ⊢ |↑2 * deriv φ x ^ (2 - 1) * deriv (deriv φ) x| ≤ 2 * deriv (deriv φ) x
  norm_num [abs_of_nonneg (hφ.dd_nonneg x)]
  --> ⊢ 2 * |deriv φ x| * deriv (deriv φ) x ≤ 2 * deriv (deriv φ) x
  nlinarith [hφ.dd_nonneg x, hφ.abs_d_le x]
end smooth

/-! ### Markov operators: `heat v`, `tilt m v φ`, `(TrL φ · L)`, `Tr β m q N j k` -/

structure Markov (T : (ℝ → ℝ) → ℝ → ℝ) : Prop where
  eg : ∀ {g : ℝ → ℝ}, EG g → EG (T g)
  const : ∀ {c x : ℝ}, T (fun _ => c) x = c
  const_mul : ∀ {c : ℝ} {g : ℝ → ℝ} {x : ℝ}, T (fun y => c * g y) x = c * T g x
  add' : ∀ {f g : ℝ → ℝ} {x : ℝ}, EG f → EG g → T (fun y => f y + g y) x = T f x + T g x
  pos' : ∀ {g : ℝ → ℝ} {x : ℝ}, (∀ y, 0 < g y) → EG g → 0 < T g x
  nonneg : ∀ {g : ℝ → ℝ} {x : ℝ}, (∀ y, 0 ≤ g y) → 0 ≤ T g x

namespace Markov
variable {T S : (ℝ → ℝ) → ℝ → ℝ} {f g W : ℝ → ℝ} {c x : ℝ} (hT : Markov T)
include hT
theorem add (hf : EG f := by fun_prop) (hg : EG g := by fun_prop) : T (fun y => f y + g y) x = T f x + T g x := hT.add' hf hg
theorem mul_const : T (fun y => g y * c) x = T g x * c := by simp only [mul_comm _ c, hT.const_mul]
theorem div_const : T (fun y => g y / c) x = T g x / c := hT.mul_const
theorem neg : T (fun y => -g y) x = -T g x := by simpa using hT.const_mul (c := -1)
theorem sub (hf : EG f := by fun_prop) (hg : EG g := by fun_prop) : T (fun y => f y - g y) x = T f x - T g x := by
  simp only [sub_eq_add_neg, hT.add hf hg.neg, hT.neg]
theorem sum {ι : Type*} {s : Finset ι} {f : ι → ℝ → ℝ} (hf : ∀ i, EG (f i) := by fun_prop) :
    T (fun y => ∑ i ∈ s, f i y) x = ∑ i ∈ s, T (f i) x := by
  induction s using Finset.cons_induction with
  --> ⊢ T (fun y => ∑ i ∈ ∅, f i y) x = ∑ i ∈ ∅, T (f i) x
  | empty => exact hT.const
  --> i : ι;  h✝ : i ∉ s;  ih : T (fun y => ∑ i ∈ s, f i y) x = ∑ i ∈ s, T (f i) x
  --> ⊢ T (fun y => ∑ i ∈ Finset.cons i s h✝, f i y) x = ∑ i ∈ Finset.cons i s h✝, T (f i) x
  | cons i s _ ih => simp only [Finset.sum_cons]; /-> ⊢ T (fun y => f i y + ∑ i ∈ s, f i y) x = T (f i) x + ∑ i ∈ s, T (f i) x -/ rw [hT.add, ih]
theorem pos (h : ∀ y, 0 < g y) (hg : EG g := by fun_prop) : 0 < T g x := hT.pos' h hg
theorem mono (h : ∀ y, f y ≤ g y) (hf : EG f := by fun_prop) (hg : EG g := by fun_prop) : T f x ≤ T g x := by
  rw [← sub_nonneg, ← hT.sub]; /-> ⊢ 0 ≤ T (fun y => g y - f y) x -/ exact hT.nonneg fun y => sub_nonneg.2 (h y)
theorem le_const (h : ∀ y, g y ≤ c) (hg : EG g := by fun_prop) : T g x ≤ c := (hT.mono h).trans_eq hT.const
theorem const_le (h : ∀ y, c ≤ g y) (hg : EG g := by fun_prop) : c ≤ T g x := hT.const.ge.trans (hT.mono h)
theorem abs_mono (h : ∀ y, |f y| ≤ g y) (hf : EG f := by fun_prop) (hg : EG g := by fun_prop) : |T f x| ≤ T g x :=
  abs_le.2 ⟨hT.neg.ge.trans (hT.mono fun y => (abs_le.1 (h y)).1), hT.mono fun y => (abs_le.1 (h y)).2⟩
theorem abs_le_const (h : ∀ y, |g y| ≤ c) (hg : EG g := by fun_prop) : |T g x| ≤ c := (hT.abs_mono h).trans_eq hT.const
theorem abs_sub_le_const (h : ∀ y, |f y - g y| ≤ c) (hf : EG f := by fun_prop) (hg : EG g := by fun_prop) :
    |T f x - T g x| ≤ c := by rw [← hT.sub]; /-> ⊢ |T (fun y => f y - g y) x| ≤ c -/ exact hT.abs_le_const h
/-- Chebyshev's inequality with a weight. -/
theorem chebyshev_weight (h : ∀ y z, 0 ≤ (f y - f z) * (g y - g z)) (h0 : ∀ y, 0 ≤ W y)
    (hf : EG f := by fun_prop) (hg : EG g := by fun_prop) (hW : EG W := by fun_prop) :
    T (fun y => f y * W y) x * T (fun y => g y * W y) x ≤ T (fun y => f y * g y * W y) x * T W x := by
  have key (a b c d : ℝ) (h : ∀ y, 0 ≤ a * (f y * g y) - b * f y - c * g y + d) :
      0 ≤ T (fun y => a * (f y * g y * W y) - b * (f y * W y) - c * (g y * W y) + d * W y) x :=
    hT.nonneg fun y => by linarith [mul_nonneg (h y) (h0 y)]
  simp (disch := fun_prop) only [hT.add', hT.sub _ _, hT.const_mul] at key
  --> key : ∀ (a b c d : ℝ), … → 0 ≤ a * T (fun y => f y * g y * W y) x - b * T (fun y => f y * W y) x - c * T (fun y => g y * W y) x + d * T W x
  linarith [key (T W x) (T (fun y => g y * W y) x) (T (fun y => f y * W y) x) (T (fun y => f y * g y * W y) x)
    fun z => by linarith [key 1 (g z) (f z) (f z * g z) fun y => by linarith [h y z]]]
theorem chebyshev (h : ∀ y z, 0 ≤ (f y - f z) * (g y - g z)) (hf : EG f := by fun_prop) (hg : EG g := by fun_prop) :
    T f x * T g x ≤ T (fun y => f y * g y) x := by
  simpa [hT.const] using hT.chebyshev_weight (x := x) h fun _ => zero_le_one
theorem chebyshev_mono (h : Monotone f) (h' : Monotone g) (hf : EG f := by fun_prop) (hg : EG g := by fun_prop) :
    T f x * T g x ≤ T (fun y => f y * g y) x :=
  hT.chebyshev fun y z => by rcases le_total y z with e | e <;> nlinarith [h e, h' e]
theorem sq_le (hg : EG g := by fun_prop) : T g x ^ 2 ≤ T (fun y => g y ^ 2) x := by
  simp only [sq]; /-> ⊢ T g x * T g x ≤ T (fun y => g y * g y) x -/ exact hT.chebyshev fun _ _ => mul_self_nonneg _
theorem exp_le (hg : LG g := by fun_prop) : Real.exp (T g x) ≤ T (fun y => Real.exp (g y)) x := by
  have := hT.mono (x := x) fun y => Real.add_one_le_exp (g y - T g x)
  --> this : T (fun y => g y - T g x + 1) x ≤ T (fun y => Real.exp (g y - T g x)) x
  rw [hT.add, hT.sub] at this
  --> this : T g x - T (fun y => T g x) x + T (fun y => 1) x ≤ T (fun y => Real.exp (g y - T g x)) x
  simpa [hT.const, Real.exp_sub, hT.div_const, one_le_div, Real.exp_pos] using this
theorem comp (hS : Markov S) : Markov fun g => T (S g) :=
  { eg := fun h => hT.eg (hS.eg h)
    const := by intro c x; /-> c x : ℝ  ⊢ T (S fun x => c) x = c -/ rw [funext fun x => hS.const (c := c) (x := x), hT.const]
    const_mul := by intro c g x; /-> c : ℝ;  g : ℝ → ℝ;  x : ℝ  ⊢ T (S fun y => c * g y) x = c * T (S g) x -/ rw [funext fun x => hS.const_mul (c := c) (g := g) (x := x), hT.const_mul]
    add' := fun hf hg => by rw [show S _ = _ from funext fun x => hS.add (x := x) hf hg, hT.add (hS.eg hf) (hS.eg hg)]
    pos' := fun h hg => hT.pos (fun _ => hS.pos h) (hS.eg hg)
    nonneg := fun h => hT.nonneg fun _ => hS.nonneg h }
end Markov

theorem markov_id : Markov fun g => g := ⟨id, rfl, rfl, fun _ _ => rfl, fun h _ => h _, fun h => h _⟩

section step
variable {f g g' g'' φ ψ V X : ℝ → ℝ} {β m v w x t V' X' C : ℝ} {A : Type*} [TopologicalSpace A] {VA XA : A → ℝ}

/-! ### `heat` -/
theorem markov_heat (v : ℝ) : Markov (heat v) :=
  ⟨fun h => by unfold heat; fun_prop, by simp [heat], integral_const_mul _ _, fun _ _ => eg_integral_add,
    fun h _ => eg_integral_pos fun _ => h _, fun h => integral_nonneg fun _ => h _⟩
@[fun_prop] theorem eg_heat (hg : EG g) : EG (heat v g) := by unfold heat; /-> ⊢ EG fun x => ∫ (z : ℝ), g (x + √v * z) ∂stdG -/ fun_prop
@[fun_prop] theorem lg_heat (hg : LG g) : LG (heat v g) := by unfold heat; /-> ⊢ LG fun x => ∫ (z : ℝ), g (x + √v * z) ∂stdG -/ fun_prop
@[fun_prop] theorem bc_heat (hg : BC g) : BC (heat v g) := by unfold heat; /-> ⊢ BC fun x => ∫ (z : ℝ), g (x + √v * z) ∂stdG -/ fun_prop
theorem hasDerivAt_heat (hd : ∀ y, HasDerivAt g (g' y) y) (x : ℝ) (hg : EG g := by fun_prop) (hg' : EG g' := by fun_prop) :
    HasDerivAt (heat v g) (heat v g' x) x :=
  eg_hasDerivAt_integral fun s z => (hd _).comp_add_const s (√v * z)
@[fun_prop] theorem bs_heat (hg : BS g) : BS (heat v g) := bs_of_bsn fun n => by
  --> ⊢ BSn n (heat v g)
  induction n generalizing g with
  --> ⊢ BSn 0 (heat v g)
  | zero => trivial
  --> ih : ∀ {g : ℝ → ℝ}, BS g → BSn n (heat v g)  ⊢ BSn (n + 1) (heat v g)
  | succ n ih => exact ⟨bc_heat hg.bc, _, fun x => hasDerivAt_heat hg.hasDerivAt x, ih hg.bs⟩
@[fun_prop] theorem sp_heat (hg : SP g) : SP (heat v g) := sp_of_hasDerivAt fun x => hasDerivAt_heat hg.hasDerivAt x
@[fun_prop] theorem diff_heat (hg : SP g) : Differentiable ℝ (heat v g) := (sp_heat hg).diff
@[fun_prop] theorem diffAt_heat (hg : SP g) : DifferentiableAt ℝ (heat v g) x := diff_heat hg x
@[fun_prop] theorem cont_heat (hg : EG g) (hV : Continuous VA) (hX : Continuous XA) :
    Continuous fun a => heat (VA a) g (XA a) :=
  (eg_continuous_integral (μ := stdG) (F := fun (p : ℝ × ℝ) z => g (p.2 + √p.1 * z))).comp (hV.prodMk hX)
@[simp] theorem heat_zero : heat 0 g = g := by ext; /-> x✝ : ℝ  ⊢ heat 0 g x✝ = g x✝ -/ simp [heat]
theorem heat_eq_gaussianReal (hg : Continuous g := by fun_prop) : heat v g x = ∫ y, g y ∂gaussianReal x v.toNNReal := by
  have : gaussianReal x v.toNNReal = (stdG.map (√v * ·)).map (x + ·) := by
    rw [gaussianReal_map_const_mul, gaussianReal_map_const_add]
    --> ⊢ gaussianReal x v.toNNReal = gaussianReal (√v * 0 + x) (NNReal.mk (√v ^ 2) ⋯ * 1)
    congr 1
    --> ⊢ x = √v * 0 + x
    · simp
    --> ⊢ v.toNNReal = NNReal.mk (√v ^ 2) ⋯ * 1
    · ext; /-> ⊢ ↑v.toNNReal = ↑(NNReal.mk (√v ^ 2) ⋯ * 1) -/ simp [Real.sq_sqrt']
  rw [this, integral_map (by fun_prop) (by fun_prop), integral_map (by fun_prop) (by fun_prop), heat]
theorem heat_heat (hv : 0 ≤ v) (hw : 0 ≤ w) (hg : EG g := by fun_prop) : heat v (heat w g) = heat (v + w) g := by
  ext x
  --> x : ℝ  ⊢ heat v (heat w g) x = heat (v + w) g x
  have h := gaussianReal_conv_gaussianReal (m₁ := x) (m₂ := 0) (v₁ := v.toNNReal) (v₂ := w.toNNReal)
  --> h : gaussianReal x v.toNNReal ∗ gaussianReal 0 w.toNNReal = gaussianReal (x + 0) (v.toNNReal + w.toNNReal)
  rw [add_zero, ← Real.toNNReal_add hv hw] at h
  --> h : gaussianReal x v.toNNReal ∗ gaussianReal 0 w.toNNReal = gaussianReal x (v + w).toNNReal
  rw [heat_eq_gaussianReal, heat_eq_gaussianReal, ← h, integral_conv (h ▸ hg.integrable)]
  --> ⊢ ∫ (y : ℝ), heat w g y ∂gaussianReal x v.toNNReal = ∫ (x : ℝ), ∫ (y : ℝ), g (x + y) ∂gaussianReal 0 w.toNNReal ∂gaussianReal x v.toNNReal
  congr 1 with y
  --> y : ℝ  ⊢ heat w g y = ∫ (y_1 : ℝ), g (y + y_1) ∂gaussianReal 0 w.toNNReal
  rw [← heat_eq_gaussianReal]; /-> ⊢ heat w g y = heat w (fun y_1 => g (y + y_1)) 0 -/ simp [heat]
theorem heat_comp_add (g : ℝ → ℝ) (a : ℝ) : heat v (fun y => g (y + a)) x = heat v g (x + a) := by
  simp only [heat, add_right_comm]
theorem heat_comp_neg (g : ℝ → ℝ) : heat v (fun y => g (-y)) x = heat v g (-x) := by
  rw [heat, ← stdG_neg]; /-> ⊢ ∫ (z : ℝ), g (-(x + √v * -z)) ∂stdG = heat v g (-x) -/ simp [heat, add_comm]
theorem heat_even (h : ∀ y, g (-y) = g y) (x : ℝ) : heat v g (-x) = heat v g x := by simp only [← heat_comp_neg, h]
theorem heat_odd (h : ∀ y, g (-y) = -g y) (x : ℝ) : heat v g (-x) = -heat v g x := by
  simp only [← heat_comp_neg, h, (markov_heat v).neg]
/-- Cameron–Martin. -/
theorem heat_mul_exp (hv : 0 ≤ v) (g : ℝ → ℝ) (l : ℝ) :
    heat v (fun y => g y * Real.exp (l * y)) x = Real.exp (l * x + l ^ 2 * v / 2) * heat v g (x + l * v) := by
  simp only [heat, mul_add, Real.exp_add, ← mul_assoc l, mul_left_comm (g _), integral_const_mul, stdG_shift]
  --> ⊢ Real.exp (l * x) * (Real.exp ((l * √v) ^ 2 / 2) * ∫ (z : ℝ), g (x + (√v * z + √v * (l * √v))) ∂stdG) = Real.exp (l * x) * Real.exp (l ^ 2 * v / 2) * ∫ (z : ℝ), g (x + l * v + √v * z) ∂stdG
  ring_nf; /-> ⊢ Real.exp (l * x) * Real.exp (l ^ 2 * √v ^ 2 * (1 / 2)) * ∫ (z : ℝ), g (l * √v ^ 2 + x + √v * z) ∂stdG = Real.exp (l * x) * Real.exp (l ^ 2 * v * (1 / 2)) * ∫ (z : ℝ), g (l * v + x + √v * z) ∂stdG -/ simp only [Real.sq_sqrt hv]
theorem heat_exp (hv : 0 ≤ v) (l : ℝ) : heat v (fun y => Real.exp (l * y)) x = Real.exp (l * x + l ^ 2 * v / 2) := by
  simpa [(markov_heat v).const] using heat_mul_exp (x := x) hv (fun _ => 1) l
theorem heat_id : heat v (fun y => y) x = x := by rw [heat, eg_integral_add, integral_const_mul]; /-> ⊢ ∫ (z : ℝ), x ∂stdG + √v * ∫ (a : ℝ), a ∂stdG = x -/ simp
theorem heat_sub_sq (hv : 0 ≤ v) : heat v (fun y => (y - x) ^ 2) x = v := by
  simp [heat, mul_pow, hv, integral_const_mul, stdG_sq]
theorem heat_abs_sub : heat v (fun y => |y - x|) x ≤ Real.sqrt v := by
  simpa [heat, integral_const_mul, abs_of_nonneg] using mul_le_of_le_one_right (Real.sqrt_nonneg v) stdG_abs
theorem heat_stein (hv : 0 ≤ v) (hd : ∀ y, HasDerivAt g (g' y) y) (hg : EG g := by fun_prop) (hg' : EG g' := by fun_prop) :
    heat v (fun y => (y - x) * g y) x = v * heat v g' x := by
  have := stdG_stein fun z => (hd _).comp z ((hasDerivAt_const_mul √v).const_add x)
  --> this : ∫ (z : ℝ), z * (g ∘ fun x_1 => x + √v * x_1) z ∂stdG = ∫ (z : ℝ), g' (x + √v * z) * √v ∂stdG
  simp only [heat, add_sub_cancel_left, mul_assoc, integral_const_mul, integral_mul_const, Function.comp] at this ⊢
  --> this : ∫ (z : ℝ), z * g (x + √v * z) ∂stdG = (∫ (a : ℝ), g' (x + √v * a) ∂stdG) * √v
  --> ⊢ √v * ∫ (a : ℝ), a * g (x + √v * a) ∂stdG = v * ∫ (z : ℝ), g' (x + √v * z) ∂stdG
  rw [this, mul_comm _ √v, ← mul_assoc, Real.mul_self_sqrt hv]

/-- The density of `N(x, v)` at `y`. -/
def gpdf (x v y : ℝ) : ℝ := (Real.sqrt (2 * Real.pi * v))⁻¹ * Real.exp (-(y - x) ^ 2 / (2 * v))
theorem gpdf_eq (hv : 0 ≤ v) : gpdf x v = gaussianPDFReal x v.toNNReal := by
  ext; /-> ⊢ gpdf x v x✝ = gaussianPDFReal x v.toNNReal x✝ -/ simp only [gpdf, gaussianPDFReal, Real.coe_toNNReal v hv]
theorem heat_eq_gpdf (hv : 0 < v) (hg : Continuous g := by fun_prop) : heat v g x = ∫ y, gpdf x v y * g y := by
  rw [heat_eq_gaussianReal, gpdf_eq hv.le]; /-> ⊢ ∫ (y : ℝ), g y ∂gaussianReal x v.toNNReal = ∫ (y : ℝ), gaussianPDFReal x v.toNNReal y * g y -/ exact integral_gaussianReal_eq_integral_smul (by simpa)
theorem integrable_gpdf_mul (hv : 0 < v) (hg : EG g := by fun_prop) : Integrable fun y => gpdf x v y * g y := by
  have := hg.integrable (μ := gaussianReal x v.toNNReal)
  --> this : Integrable g (gaussianReal x v.toNNReal)
  rw [gaussianReal_of_var_ne_zero _ (by simpa), integrable_withDensity_iff (by fun_prop) (by simp [gaussianPDF])] at this
  --> this : Integrable (fun x_1 => g x_1 * (gaussianPDF x v.toNNReal x_1).toReal) ℙ
  simpa [gpdf_eq hv.le, mul_comm] using this

theorem deriv_heat (hg : SP g := by fun_prop) : deriv (heat v g) = heat v (deriv g) :=
  deriv_eq fun x => hasDerivAt_heat hg.hasDerivAt x
/-- The chain rule, from continuous partial derivatives. -/
theorem hasDerivAt_of_partials {f f1 f2 : ℝ → ℝ → ℝ} (h1 : ∀ a b, HasDerivAt (f · b) (f1 a b) a)
    (h2 : ∀ a b, HasDerivAt (f a) (f2 a b) b) (hV : HasDerivAt V V' t) (hX : HasDerivAt X X' t)
    (c1 : Continuous fun p : ℝ × ℝ => f1 p.1 p.2 := by fun_prop) (c2 : Continuous fun p : ℝ × ℝ => f2 p.1 p.2 := by fun_prop) :
    HasDerivAt (fun t => f (V t) (X t)) (V' * f1 (V t) (X t) + X' * f2 (V t) (X t)) t := by
  have c := (ContinuousLinearMap.toSpanSingletonCLE (𝕜 := ℝ) (E := ℝ)).continuous
  --> c : Continuous ⇑ContinuousLinearMap.toSpanSingletonCLE
  exact (hasStrictFDerivAt_uncurry_coprod (f := f) (f₁ := fun a b => .toSpanSingleton ℝ (f1 a b))
    (f₂ := fun a b => .toSpanSingleton ℝ (f2 a b)) (.of_forall fun p => h1 p.1 p.2) (.of_forall fun p => h2 p.1 p.2)
    (c.comp c1).continuousAt (c.comp c2).continuousAt).hasFDerivAt.comp_hasDerivAt t (hV.prodMk hX)
theorem hasDerivAt_heat_comp (hd : ∀ y, HasDerivAt g (g' y) y) (hd' : ∀ y, HasDerivAt g' (g'' y) y)
    (hV : HasDerivAt V V' t) (hX : HasDerivAt X X' t) (h0 : 0 < V t)
    (hg : EG g := by fun_prop) (hg' : EG g' := by fun_prop) (hg'' : EG g'' := by fun_prop) :
    HasDerivAt (fun t => heat (V t) g (X t)) (V' * (heat (V t) g'' (X t) / 2) + X' * heat (V t) g' (X t)) t := by
  refine (hasDerivAt_of_partials (f := fun s x => ∫ z, g (x + s * z) ∂stdG)
    (fun _ x => eg_hasDerivAt_integral fun s z => (hd (x + s * z)).comp s ((hasDerivAt_mul_const z).const_add x))
    (fun s _ => eg_hasDerivAt_integral fun x z => (hd (x + s * z)).comp_add_const) (hV.sqrt h0.ne') hX
    eg_continuous_integral eg_continuous_integral).congr_deriv (congrArg (· + _) ?_)
  --> ⊢ V' / (2 * √(V t)) * ∫ (z : ℝ), g' (X t + √(V t) * z) * z ∂stdG = V' * (heat (V t) g'' (X t) / 2)
  have := heat_stein (x := X t) h0.le hd'
  --> this : heat (V t) (fun y => (y - X t) * g' y) (X t) = V t * heat (V t) g'' (X t)
  simp only [heat, add_sub_cancel_left, mul_assoc, integral_const_mul, mul_comm (g' _)] at this ⊢
  --> this : √(V t) * ∫ (a : ℝ), a * g' (X t + √(V t) * a) ∂stdG = V t * ∫ (z : ℝ), g'' (X t + √(V t) * z) ∂stdG
  --> ⊢ V' / (2 * √(V t)) * ∫ (z : ℝ), z * g' (X t + √(V t) * z) ∂stdG = V' * ((∫ (z : ℝ), g'' (X t + √(V t) * z) ∂stdG) / 2)
  generalize ∫ z, z * g' _ ∂stdG = a, ∫ z, g'' _ ∂stdG = b at this ⊢
  --> a b : ℝ;  this : √(V t) * a = V t * b  ⊢ V' / (2 * √(V t)) * a = V' * (b / 2)
  obtain rfl : a = √(V t) * b := mul_left_cancel₀ (Real.sqrt_pos.2 h0).ne' (by rwa [← mul_assoc, Real.mul_self_sqrt h0.le])
  --> ⊢ V' / (2 * √(V t)) * (√(V t) * b) = V' * (b / 2)
  field_simp
theorem hasDerivAt_heat_var (hd : ∀ y, HasDerivAt g (g' y) y) (hd' : ∀ y, HasDerivAt g' (g'' y) y) (hv : 0 < v)
    (hg : EG g := by fun_prop) (hg' : EG g' := by fun_prop) (hg'' : EG g'' := by fun_prop) :
    HasDerivAt (fun v => heat v g x) (heat v g'' x / 2) v := by
  simpa using hasDerivAt_heat_comp hd hd' (hasDerivAt_id' v) (hasDerivAt_const v x) hv

/-! ### `lcosh` -/
theorem hasDerivAt_lcosh (β x : ℝ) : HasDerivAt (lcosh β) (Real.tanh (β * x)) x := by
  refine ((((hasDerivAt_const_mul β).cosh.const_mul 2).log (by positivity)).div_const β).congr_deriv ?_
  --> ⊢ 2 * (Real.sinh (β * x) * β) / (2 * Real.cosh (β * x)) / β = Real.tanh (β * x)
  obtain rfl | h := eq_or_ne β 0
  --> ⊢ 2 * (Real.sinh (0 * x) * 0) / (2 * Real.cosh (0 * x)) / 0 = Real.tanh (0 * x)
  · simp
  --> h : β ≠ 0
  rw [Real.tanh_eq_sinh_div_cosh]; /-> ⊢ 2 * (Real.sinh (β * x) * β) / (2 * Real.cosh (β * x)) / β = Real.sinh (β * x) / Real.cosh (β * x) -/ field_simp
@[fun_prop] theorem sp_lcosh : SP (lcosh β) := sp_of_hasDerivAt (hasDerivAt_lcosh β)
theorem lcosh_even (x : ℝ) : lcosh β (-x) = lcosh β x := by simp [lcosh]

theorem deriv_lcosh : deriv (lcosh β) = fun x => Real.tanh (β * x) := deriv_eq (hasDerivAt_lcosh β)
theorem deriv_deriv_lcosh : deriv (deriv (lcosh β)) = fun x => β * (1 - Real.tanh (β * x) ^ 2) := by
  rw [deriv_lcosh]; /-> ⊢ (deriv fun x => Real.tanh (β * x)) = fun x => β * (1 - Real.tanh (β * x) ^ 2) -/ exact deriv_eq fun x => (hasDerivAt_tanh _).scomp x (hasDerivAt_const_mul β)
theorem pot_lcosh (hβ : 0 < β) : Pot β (lcosh β) := by
  refine ⟨hβ, sp_lcosh, lcosh_even, ?_, ?_, ?_⟩ <;> (try rw [deriv_deriv_lcosh]) <;>
    simp [deriv_lcosh, hβ, (Real.abs_tanh_lt_one _).le]
theorem exp_lcosh (hβ : 0 < β) (x : ℝ) : Real.exp (β * lcosh β x) = Real.exp (β * x) + Real.exp (-β * x) := by
  rw [lcosh, mul_div_cancel₀ _ hβ.ne', Real.exp_log (by positivity), Real.cosh_eq]; /-> ⊢ 2 * ((Real.exp (β * x) + Real.exp (-(β * x))) / 2) = Real.exp (β * x) + Real.exp (-β * x) -/ ring_nf
theorem lcosh_eq (hβ : 0 < β) (x : ℝ) : lcosh β x = x + Real.log (1 + Real.exp (-(2 * β * x))) / β := by
  refine mul_left_cancel₀ hβ.ne' (Real.exp_injective ?_)
  --> ⊢ Real.exp (β * lcosh β x) = Real.exp (β * (x + Real.log (1 + Real.exp (-(2 * β * x))) / β))
  rw [exp_lcosh hβ, mul_add, mul_div_cancel₀ _ hβ.ne', Real.exp_add, Real.exp_log (by positivity), mul_add, ← Real.exp_add]
  --> ⊢ Real.exp (β * x) + Real.exp (-β * x) = Real.exp (β * x) * 1 + Real.exp (β * x + -(2 * β * x))
  ring_nf
theorem abs_le_lcosh (hβ : 0 < β) (x : ℝ) : |x| ≤ lcosh β x := by
  grw [← apply_abs_of_even lcosh_even, lcosh_eq hβ, ← Real.log_nonneg (by simp [Real.exp_nonneg])]; /-> ⊢ |x| ≤ |x| + 0 / β -/ simp
theorem lcosh_le (hβ : 0 < β) (x : ℝ) : lcosh β x ≤ |x| + Real.log 2 / β := by
  grw [← apply_abs_of_even lcosh_even, lcosh_eq hβ, Real.exp_le_one_iff.2 (by simp [hβ]), one_add_one_eq_two]
theorem lcosh_anti {β' : ℝ} (hβ : 0 < β) (h : β ≤ β') (x : ℝ) : lcosh β' x ≤ lcosh β x := by
  rw [← apply_abs_of_even lcosh_even, lcosh_eq (hβ.trans_le h), ← apply_abs_of_even lcosh_even, lcosh_eq hβ]
  --> ⊢ |x| + Real.log (1 + Real.exp (-(2 * β' * |x|))) / β' ≤ |x| + Real.log (1 + Real.exp (-(2 * β * |x|))) / β
  gcongr; /-> ⊢ 0 ≤ Real.log (1 + Real.exp (-(2 * β * |x|))) -/ exact Real.log_nonneg (by simp [Real.exp_nonneg])
theorem ch_eq_of_heat (hm : m ≠ 0) (h : heat v (fun y => Real.exp (m * φ y)) x = Real.exp (m * C)) : ch m v φ x = C := by
  simp [ch, h, hm]
theorem ch_lcosh (hβ : 0 < β) (hv : 0 ≤ v) : ch β v (lcosh β) = fun x => lcosh β x + β * v / 2 := by
  refine funext fun x => ch_eq_of_heat hβ.ne' ?_
  --> x : ℝ  ⊢ heat v (fun y => Real.exp (β * lcosh β y)) x = Real.exp (β * (lcosh β x + β * v / 2))
  simp only [mul_add, Real.exp_add, exp_lcosh hβ]
  --> ⊢ heat v (fun y => Real.exp (β * y) + Real.exp (-β * y)) x = (Real.exp (β * x) + Real.exp (-β * x)) * Real.exp (β * (β * v / 2))
  rw [(markov_heat v).add, heat_exp hv, heat_exp hv, Real.exp_add, Real.exp_add]; /-> ⊢ Real.exp (β * x) * Real.exp (β ^ 2 * v / 2) + Real.exp (-β * x) * Real.exp ((-β) ^ 2 * v / 2) = … -/ ring_nf

/-! ### `ch` and `tilt` -/
theorem heat_exp_pos (hφ : LG φ := by fun_prop) : 0 < heat v (fun y => Real.exp (m * φ y)) x :=
  (markov_heat v).pos fun _ => Real.exp_pos _
theorem exp_ch (hφ : LG φ := by fun_prop) : Real.exp (m * ch m v φ x) = heat v (fun y => Real.exp (m * φ y)) x := by
  obtain rfl | h := eq_or_ne m 0
  --> ⊢ Real.exp (0 * ch 0 v φ x) = heat v (fun y => Real.exp (0 * φ y)) x
  · simp [heat]
  --> h : m ≠ 0
  rw [ch, mul_div_cancel₀ _ h, Real.exp_log heat_exp_pos]
theorem lg_log_heat (hφ : LG φ := by fun_prop) : LG fun x => Real.log (heat v (fun y => Real.exp (φ y)) x) := by
  unfold heat; /-> ⊢ LG fun x => Real.log (∫ (z : ℝ), (fun y => Real.exp (φ y)) (x + √v * z) ∂stdG) -/ fun_prop
theorem markov_tilt (m v : ℝ) (φ : ℝ → ℝ) (hφ : LG φ := by fun_prop) : Markov (tilt m v φ) := by
  have h := markov_heat v
  --> h : Markov (heat v)
  refine ⟨fun _ => EG.div_of_log (by fun_prop) (fun _ => heat_exp_pos) lg_log_heat, ?_, ?_, fun _ _ => ?_,
    fun h0 _ => div_pos (h.pos fun y => mul_pos (h0 y) (Real.exp_pos _)) heat_exp_pos,
    fun h0 => div_nonneg (h.nonneg fun y => mul_nonneg (h0 y) (Real.exp_nonneg _)) (heat_exp_pos hφ).le⟩
  --> ⊢ ∀ {c x : ℝ}, tilt m v φ (fun x => c) x = c
  · simp [tilt, h.const_mul, (heat_exp_pos hφ).ne']
  --> ⊢ ∀ {c : ℝ} {g : ℝ → ℝ} {x : ℝ}, tilt m v φ (fun y => c * g y) x = c * tilt m v φ g x
  · simp [tilt, h.const_mul, mul_assoc, mul_div_assoc]
  --> x✝¹ : EG f✝;  x✝ : EG g✝
  --> ⊢ tilt m v φ (fun y => f✝ y + g✝ y) x✝² = tilt m v φ f✝ x✝² + tilt m v φ g✝ x✝²
  · simp only [tilt, add_mul]; /-> ⊢ heat v (fun y => f✝ y * Real.exp (m * φ y) + g✝ y * Real.exp (m * φ y)) x✝² / heat v (fun y => Real.exp (m * φ y)) x✝² = heat v (fun y => f✝ y * Real.exp (m * φ y)) x✝² / heat v (fun y => Real.exp (m * φ y)) x✝² + heat v (fun y => g✝ y * Real.exp (m * φ y)) x✝² / heat v (fun y => Real.exp (m * φ y)) x✝² -/ rw [h.add, add_div]
@[fun_prop] theorem lg_ch (hφ : LG φ) : LG (ch m v φ) := LG.div_const lg_log_heat m
@[fun_prop] theorem eg_ch (hφ : LG φ) : EG (ch m v φ) := (lg_ch hφ).eg
theorem ch_zero_m : ch 0 v φ = fun _ => 0 := by ext; /-> ⊢ ch 0 v φ x✝ = 0 -/ simp [ch]
theorem hasDerivAt_heat_mul_exp (hd : ∀ y, HasDerivAt g (g' y) y) (hg : EG g) (hg' : EG g') (hφ : SP φ) :
    HasDerivAt (heat v fun y => g y * Real.exp (m * φ y))
      (heat v (fun y => g' y * Real.exp (m * φ y)) x + m * heat v (fun y => deriv φ y * g y * Real.exp (m * φ y)) x) x := by
  refine (hasDerivAt_heat (fun y => (hd y).fun_mul ((hφ.hasDerivAt y).const_mul m).exp) x).congr_deriv ?_
  --> ⊢ heat v (fun y => g' y * Real.exp (m * φ y) + g y * (Real.exp (m * φ y) * (m * deriv φ y))) x = … + …
  rw [← (markov_heat v).const_mul, ← (markov_heat v).add]
  --> ⊢ … = heat v (fun y => g' y * Real.exp (m * φ y) + m * (deriv φ y * g y * Real.exp (m * φ y))) x
  congr 1 with y; /-> y : ℝ  ⊢ g' y * Real.exp (m * φ y) + g y * (Real.exp (m * φ y) * (m * deriv φ y)) = g' y * Real.exp (m * φ y) + m * (deriv φ y * g y * Real.exp (m * φ y)) -/ ring
theorem hasDerivAt_heat_exp (hφ : SP φ) :
    HasDerivAt (heat v fun y => Real.exp (m * φ y)) (m * heat v (fun y => deriv φ y * Real.exp (m * φ y)) x) x := by
  simpa [(markov_heat v).const] using
    hasDerivAt_heat_mul_exp (v := v) (m := m) (x := x) (hasDerivAt_const · 1) (.const _) (.const _) hφ
theorem hasDerivAt_ch (hm : m ≠ 0) (x : ℝ) (hφ : SP φ := by fun_prop) : HasDerivAt (ch m v φ) (tilt m v φ (deriv φ) x) x :=
  (((hasDerivAt_heat_exp hφ).log (heat_exp_pos hφ.lg).ne').div_const m).congr_deriv (by simp [mul_div_assoc m, tilt, hm, mul_div_cancel₀])
theorem hasDerivAt_tilt (hd : ∀ y, HasDerivAt g (g' y) y) (x : ℝ)
    (hg : EG g := by fun_prop) (hg' : EG g' := by fun_prop) (hφ : SP φ := by fun_prop) :
    HasDerivAt (tilt m v φ g)
      (tilt m v φ g' x + m * (tilt m v φ (fun y => deriv φ y * g y) x - tilt m v φ (deriv φ) x * tilt m v φ g x)) x := by
  have h := heat_exp_pos (m := m) (v := v) (x := x) hφ.lg
  --> h : 0 < heat v (fun y => Real.exp (m * φ y)) x
  refine ((hasDerivAt_heat_mul_exp hd hg hg' hφ).div (hasDerivAt_heat_exp hφ) h.ne').congr_deriv ?_
  --> ⊢ ((heat v (fun y => g' y * Real.exp (m * φ y)) x + m * heat v (fun y => deriv φ y * g y * Real.exp (m * φ y)) x) * heat v (fun y => Real.exp (m * φ y)) x - heat v (fun y => g y * Real.exp (m * φ y)) x * (m * heat v (fun y => deriv φ y * Real.exp (m * φ y)) x)) / heat v (fun y => Real.exp (m * φ y)) x ^ 2 = tilt m v φ g' x + …
  unfold tilt; /-> ⊢ … = heat v (fun y => g' y * Real.exp (m * φ y)) x / heat v (fun y => Real.exp (m * φ y)) x + m * (heat v (fun y => (fun y => deriv φ y * g y) y * Real.exp (m * φ y)) x / heat v (fun y => Real.exp (m * φ y)) x - heat v (fun y => deriv φ y * Real.exp (m * φ y)) x / heat v (fun y => Real.exp (m * φ y)) x * (heat v (fun y => g y * Real.exp (m * φ y)) x / heat v (fun y => Real.exp (m * φ y)) x)) -/ field
@[fun_prop] theorem eg_tilt (hg : EG g) (hφ : LG φ) : EG (tilt m v φ g) := (markov_tilt m v φ).eg hg
@[fun_prop] theorem bc_tilt (hg : BC g) (hφ : LG φ) : BC (tilt m v φ g) :=
  ⟨(eg_tilt hg.eg hφ).cont, hg.bound.imp fun _ h => ⟨h.1, fun _ => (markov_tilt m v φ).abs_le_const h.2⟩⟩
@[fun_prop] theorem lg_tilt (hg : LG g) (hφ : LG φ) : LG (tilt m v φ g) := by
  refine ((lg_log_heat (v := v) (hg.abs.add (hφ.const_mul m))).sub (lg_log_heat (v := v) (hφ.const_mul m))).of_le
    (eg_tilt hg.eg hφ).cont fun x => ((markov_tilt m v φ).abs_mono fun _ => le_rfl).trans ?_
  --> x : ℝ
  --> ⊢ tilt m v φ (fun x => |g x|) x ≤ Real.log (heat v (fun y => Real.exp (|g y| + m * φ y)) x) - Real.log (heat v (fun y => Real.exp (m * φ y)) x)
  have h0 := heat_exp_pos (m := m) (v := v) (x := x) hφ
  --> h0 : 0 < heat v (fun y => Real.exp (m * φ y)) x
  have h1 := (markov_heat v).pos (x := x) fun y => Real.exp_pos (|g y| + m * φ y)
  --> h1 : 0 < heat v (fun y => Real.exp (|g y| + m * φ y)) x
  rw [← Real.log_div h1.ne' h0.ne', Real.le_log_iff_exp_le (by positivity)]
  --> ⊢ Real.exp (tilt m v φ (fun x => |g x|) x) ≤ heat v … x / heat v (fun y => Real.exp (m * φ y)) x
  simp only [Real.exp_add]
  --> ⊢ … ≤ heat v (fun y => Real.exp |g y| * Real.exp (m * φ y)) x / …
  exact (markov_tilt m v φ).exp_le
@[fun_prop] theorem bs_tilt (hg : BS g) (hφ : SP φ) : BS (tilt m v φ g) := bs_of_bsn fun n => by
  --> ⊢ BSn n (tilt m v φ g)
  induction n generalizing g with
  --> ⊢ BSn 0 (tilt m v φ g)
  | zero => trivial
  | succ n ih =>
    --> ih : ∀ {g : ℝ → ℝ}, BS g → BSn n (tilt m v φ g)  ⊢ BSn (n + 1) (tilt m v φ g)
    exact ⟨bc_tilt hg.bc hφ.lg, _, fun x => hasDerivAt_tilt hg.hasDerivAt x,
      (ih hg.bs).add ((BSn.const m).mul ((ih (hφ.bs.mul hg)).sub ((ih hφ.bs).mul (ih hg))))⟩
@[fun_prop] theorem sp_tilt (hg : BS g) (hφ : SP φ) : SP (tilt m v φ g) := (bs_tilt hg hφ).sp
@[fun_prop] theorem diff_tilt (hg : SP g) (hφ : SP φ) : Differentiable ℝ (tilt m v φ g) :=
  fun x => (hasDerivAt_tilt hg.hasDerivAt x).differentiableAt
@[fun_prop] theorem diffAt_tilt (hg : SP g) (hφ : SP φ) : DifferentiableAt ℝ (tilt m v φ g) x := diff_tilt hg hφ x
@[fun_prop] theorem sp_ch (hφ : SP φ) : SP (ch m v φ) := by
  obtain rfl | h := eq_or_ne m 0
  --> ⊢ SP (ch 0 v φ)
  · rw [ch_zero_m]; /-> ⊢ SP fun x => 0 -/ fun_prop
  --> h : m ≠ 0
  exact sp_of_hasDerivAt fun x => hasDerivAt_ch h x
@[fun_prop] theorem diff_ch (hφ : SP φ) : Differentiable ℝ (ch m v φ) := (sp_ch hφ).diff
@[fun_prop] theorem diffAt_ch (hφ : SP φ) : DifferentiableAt ℝ (ch m v φ) x := diff_ch hφ x
theorem ch_zero (hm : m ≠ 0) : ch m 0 φ = φ := by ext; /-> ⊢ ch m 0 φ x✝ = φ x✝ -/ simp [ch, hm]
@[simp] theorem tilt_zero : tilt m 0 φ g = g := by ext; /-> ⊢ tilt m 0 φ g x✝ = g x✝ -/ simp [tilt]
@[simp] theorem tilt_zero_m : tilt 0 v φ g = heat v g := by ext; /-> ⊢ tilt 0 v φ g x✝ = heat v g x✝ -/ simp [tilt, heat]
theorem ch_ch (hv : 0 ≤ v) (hw : 0 ≤ w) (hφ : LG φ := by fun_prop) : ch m v (ch m w φ) = ch m (v + w) φ := by
  ext x; rw [ch]; simp only [exp_ch hφ]; /-> x : ℝ  ⊢ Real.log (heat v (fun y => heat w (fun y => Real.exp (m * φ y)) y) x) / m = ch m (v + w) φ x -/ rw [heat_heat hv hw, ch]
theorem tilt_tilt (hv : 0 ≤ v) (hw : 0 ≤ w) (hg : EG g := by fun_prop) (hφ : LG φ := by fun_prop) :
    tilt m v (ch m w φ) (tilt m w φ g) = tilt m (v + w) φ g := by
  ext x; simp only [tilt, exp_ch hφ, div_mul_cancel₀ _ (heat_exp_pos hφ).ne']; /-> x : ℝ  ⊢ heat v (fun y => heat w (fun y => g y * Real.exp (m * φ y)) y) x / heat v (fun y => heat w (fun y => Real.exp (m * φ y)) y) x = heat (v + w) (fun y => g y * Real.exp (m * φ y)) x / heat (v + w) (fun y => Real.exp (m * φ y)) x -/ rw [heat_heat hv hw, heat_heat hv hw]
theorem ch_even (hφ : ∀ y, φ (-y) = φ y) (x : ℝ) : ch m v φ (-x) = ch m v φ x := by
  simp only [ch, ← heat_comp_neg, hφ]
theorem tilt_even (hφ : ∀ y, φ (-y) = φ y) (hg : ∀ y, g (-y) = g y) (x : ℝ) : tilt m v φ g (-x) = tilt m v φ g x := by
  simp only [tilt, ← heat_comp_neg, hφ, hg]
theorem tilt_odd (hφ : ∀ y, φ (-y) = φ y) (hg : ∀ y, g (-y) = -g y) (x : ℝ) : tilt m v φ g (-x) = -tilt m v φ g x := by
  simp only [tilt, ← heat_comp_neg, hφ, hg, neg_mul, (markov_heat v).neg, neg_div]
theorem ch_add_const (hm : m ≠ 0) (c : ℝ) (hφ : LG φ := by fun_prop) :
    ch m v (fun y => φ y + c) = fun x => ch m v φ x + c :=
  funext fun x => ch_eq_of_heat hm (by simp only [mul_add, Real.exp_add, exp_ch hφ, (markov_heat v).mul_const])
theorem tilt_pot_add_const (c : ℝ) : tilt m v (fun y => φ y + c) = tilt m v φ := by
  ext; /-> ⊢ tilt m v (fun y => φ y + c) x✝¹ x✝ = tilt m v φ x✝¹ x✝ -/ simp [tilt, mul_add, Real.exp_add, ← mul_assoc, (markov_heat v).mul_const, mul_div_mul_right]
theorem ch_sub_ch (hφ : LG φ := by fun_prop) (hψ : LG ψ := by fun_prop) :
    ch m v ψ x - ch m v φ x = Real.log (tilt m v φ (fun y => Real.exp (m * (ψ y - φ y))) x) / m := by
  simp only [tilt, ch, ← Real.exp_add, mul_sub, sub_add_cancel, Real.log_div (heat_exp_pos hψ).ne' (heat_exp_pos hφ).ne', sub_div]
theorem ch_jensen (hm : 0 < m) (hφ : LG φ := by fun_prop) (hψ : LG ψ := by fun_prop) :
    tilt m v φ (fun y => ψ y - φ y) x ≤ ch m v ψ x - ch m v φ x := by
  have h := markov_tilt m v φ
  --> h : Markov (tilt m v φ)
  rw [ch_sub_ch, le_div_iff₀' hm, Real.le_log_iff_exp_le (h.pos fun _ => Real.exp_pos _), ← h.const_mul]
  --> ⊢ Real.exp (tilt m v φ (fun y => m * (ψ y - φ y)) x) ≤ tilt m v φ (fun x => Real.exp (m * (ψ x - φ x))) x
  exact h.exp_le
theorem ch_le_add (hm : 0 < m) (h : ∀ y, φ y ≤ ψ y + C) (hφ : LG φ := by fun_prop) (hψ : LG ψ := by fun_prop) :
    ch m v φ x ≤ ch m v ψ x + C := by
  linarith [((markov_tilt m v φ).const_le (c := -C) fun y => by linarith [h y]).trans (ch_jensen (x := x) hm hφ hψ)]
theorem ch_mono (hm : 0 < m) (h : ∀ y, φ y ≤ ψ y) (hφ : LG φ := by fun_prop) (hψ : LG ψ := by fun_prop) :
    ch m v φ x ≤ ch m v ψ x := (ch_le_add hm (by simpa)).trans_eq (add_zero _)
theorem heat_le_ch (hm : 0 < m) (hφ : LG φ := by fun_prop) : heat v φ x ≤ ch m v φ x := by
  rw [ch, le_div_iff₀' hm, Real.le_log_iff_exp_le heat_exp_pos, ← (markov_heat v).const_mul]
  --> ⊢ Real.exp (heat v (fun y => m * φ y) x) ≤ heat v (fun y => Real.exp (m * φ y)) x
  exact (markov_heat v).exp_le

theorem deriv_ch (hm : m ≠ 0) (hφ : SP φ := by fun_prop) : deriv (ch m v φ) = tilt m v φ (deriv φ) :=
  deriv_eq fun x => hasDerivAt_ch hm x

theorem deriv_tilt (hg : SP g := by fun_prop) (hφ : SP φ := by fun_prop) : deriv (tilt m v φ g) x =
    tilt m v φ (deriv g) x + m * (tilt m v φ (fun y => deriv φ y * g y) x - tilt m v φ (deriv φ) x * tilt m v φ g x) :=
  (hasDerivAt_tilt hg.hasDerivAt x).deriv
theorem tilt_stein (hv : 0 ≤ v) (hd : ∀ y, HasDerivAt g (g' y) y)
    (hg : EG g := by fun_prop) (hg' : EG g' := by fun_prop) (hφ : SP φ := by fun_prop) :
    tilt m v φ (fun y => (y - x) * g y) x = v * tilt m v φ (fun y => g' y + m * (deriv φ y * g y)) x := by
  simp only [tilt, mul_assoc]
  --> ⊢ heat v (fun y => (y - x) * (g y * Real.exp (m * φ y))) x / heat v (fun y => Real.exp (m * φ y)) x = v * (heat v (fun y => (g' y + m * (deriv φ y * g y)) * Real.exp (m * φ y)) x / heat v (fun y => Real.exp (m * φ y)) x)
  rw [heat_stein hv fun y => (hd y).fun_mul ((hφ.hasDerivAt y).const_mul m).exp, mul_div_assoc]
  --> ⊢ v * (heat v (fun y => g' y * Real.exp (m * φ y) + g y * (Real.exp (m * φ y) * (m * deriv φ y))) x / …) = …
  congr 3 with y; /-> y : ℝ  ⊢ g' y * Real.exp (m * φ y) + g y * (Real.exp (m * φ y) * (m * deriv φ y)) = (g' y + m * (deriv φ y * g y)) * Real.exp (m * φ y) -/ ring
theorem deriv_tilt_nonneg (hm : 0 ≤ m) (hφ : Pot β φ) (h : ∀ y, 0 ≤ deriv g y) (x : ℝ) (hg : SP g := by fun_prop) :
    0 ≤ deriv (tilt m v φ g) x := by
  have hT := markov_tilt m v φ
  --> hT : Markov (tilt m v φ)
  rw [deriv_tilt]
  --> ⊢ 0 ≤ tilt m v φ (deriv g) x + m * (tilt m v φ (fun y => deriv φ y * g y) x - tilt m v φ (deriv φ) x * tilt m v φ g x)
  exact add_nonneg (hT.nonneg h) (mul_nonneg hm (sub_nonneg.2 (hT.chebyshev_mono hφ.d_mono (monotone_of_deriv_nonneg hg.diff h))))
theorem pot_ch (hφ : Pot β φ) (hm : 0 < m) (hmβ : m ≤ β) : Pot β (ch m v φ) := by
  have hT := markov_tilt m v φ
  --> hT : Markov (tilt m v φ)
  refine ⟨hφ.β_pos, by fun_prop, ch_even hφ.even, ?_, ?_, ?_⟩ <;> intro x <;> rw [deriv_ch hm.ne']
  --> x : ℝ  ⊢ |tilt m v φ (deriv φ) x| ≤ 1
  · exact hT.abs_le_const hφ.abs_d_le
  --> x : ℝ  ⊢ 0 ≤ deriv (tilt m v φ (deriv φ)) x
  · exact deriv_tilt_nonneg hm.le hφ hφ.dd_nonneg x
  --> x : ℝ  ⊢ deriv (tilt m v φ (deriv φ)) x ≤ β * (1 - tilt m v φ (deriv φ) x ^ 2)
  have := hT.mono (x := x) hφ.dd_le
  --> this : tilt m v φ (deriv (deriv φ)) x ≤ tilt m v φ (fun y => β * (1 - deriv φ y ^ 2)) x
  rw [hT.const_mul, hT.sub, hT.const] at this
  --> this : tilt m v φ (deriv (deriv φ)) x ≤ β * (1 - tilt m v φ (fun y => deriv φ y ^ 2) x)
  rw [deriv_tilt]; simp only [← sq]
  --> ⊢ tilt m v φ (deriv (deriv φ)) x + m * (tilt m v φ (fun y => deriv φ y ^ 2) x - tilt m v φ (deriv φ) x ^ 2) ≤ …
  nlinarith [hT.sq_le (x := x) hφ.bs.eg]
/-- `|g'| ≤ C u'` is preserved. -/
theorem dom_tilt (hm : 0 < m) (hφ : Pot β φ) (h : ∀ y, |deriv g y| ≤ C * deriv (deriv φ) y) (x : ℝ) (hg : SP g := by fun_prop) :
    |deriv (tilt m v φ g) x| ≤ C * deriv (deriv (ch m v φ)) x := by
  have hT := markov_tilt m v φ
  --> hT : Markov (tilt m v φ)
  have key (s : ℝ) (hs : ∀ y, 0 ≤ C * deriv (deriv φ) y + s * deriv g y) :
      0 ≤ deriv (fun x => tilt m v φ (fun y => C * deriv φ y + s * g y) x) x :=
    deriv_tilt_nonneg hm.le hφ (by simpa (disch := fun_prop) only [deriv_fun_add, deriv_const_mul_field]) x
  simp (disch := fun_prop) only [hT.add', hT.const_mul, deriv_fun_add, deriv_const_mul_field] at key
  --> key : ∀ (s : ℝ), … → 0 ≤ C * deriv (tilt m v φ (deriv φ)) x + s * deriv (tilt m v φ g) x
  rw [deriv_ch hm.ne', abs_le]
  --> ⊢ -(C * deriv (tilt m v φ (deriv φ)) x) ≤ deriv (tilt m v φ g) x ∧ deriv (tilt m v φ g) x ≤ C * deriv (tilt m v φ (deriv φ)) x
  constructor
  --> ⊢ -(C * deriv (tilt m v φ (deriv φ)) x) ≤ deriv (tilt m v φ g) x
  · linarith [key 1 fun y => by linarith [abs_le.1 (h y)]]
  --> ⊢ deriv (tilt m v φ g) x ≤ C * deriv (tilt m v φ (deriv φ)) x
  · linarith [key (-1) fun y => by linarith [abs_le.1 (h y)]]

/-! ### The PDEs -/
@[fun_prop] theorem cont_ch (hφ : LG φ) (hV : Continuous VA) (hX : Continuous XA) :
    Continuous fun a => ch m (VA a) φ (XA a) :=
  (Continuous.log (by fun_prop) fun _ => (heat_exp_pos hφ).ne').div_const m
@[fun_prop] theorem cont_tilt (hg : EG g) (hφ : LG φ) (hV : Continuous VA) (hX : Continuous XA) :
    Continuous fun a => tilt m (VA a) φ g (XA a) :=
  Continuous.div (by fun_prop) (by fun_prop) fun _ => (heat_exp_pos hφ).ne'
@[fun_prop] theorem cont_deriv_tilt (hg : SP g) (hφ : SP φ) (hV : Continuous VA) (hX : Continuous XA) :
    Continuous fun a => deriv (tilt m (VA a) φ g) (XA a) := by
  simp only [deriv_tilt hg hφ]; /-> ⊢ Continuous fun a => tilt m (VA a) φ (deriv g) (XA a) + m * (tilt m (VA a) φ (fun y => deriv φ y * g y) (XA a) - tilt m (VA a) φ (deriv φ) (XA a) * tilt m (VA a) φ g (XA a)) -/ fun_prop
@[fun_prop] theorem cont_deriv_deriv_tilt (hg : BS g) (hφ : SP φ) (hV : Continuous VA) (hX : Continuous XA) :
    Continuous fun a => deriv (deriv (tilt m (VA a) φ g)) (XA a) := by
  simp (disch := fun_prop) only [fun v => funext fun x => deriv_tilt (m := m) (v := v) (x := x) hg.sp hφ, deriv_fun_add,
    deriv_fun_sub, deriv_fun_mul, deriv_const]
  fun_prop
@[fun_prop] theorem cont_deriv_ch (hφ : SP φ) (hV : Continuous VA) (hX : Continuous XA) :
    Continuous fun a => deriv (ch m (VA a) φ) (XA a) := by
  obtain rfl | h := eq_or_ne m 0
  --> ⊢ Continuous fun a => deriv (ch 0 (VA a) φ) (XA a)
  · simp only [ch_zero_m]; /-> ⊢ Continuous fun a => deriv (fun x => 0) (XA a) -/ fun_prop
  --> h : m ≠ 0
  simp only [deriv_ch h hφ]; /-> ⊢ Continuous fun a => tilt m (VA a) φ (deriv φ) (XA a) -/ fun_prop
@[fun_prop] theorem cont_deriv_deriv_ch (hφ : SP φ) (hV : Continuous VA) (hX : Continuous XA) :
    Continuous fun a => deriv (deriv (ch m (VA a) φ)) (XA a) := by
  obtain rfl | h := eq_or_ne m 0
  --> ⊢ Continuous fun a => deriv (deriv (ch 0 (VA a) φ)) (XA a)
  · simp only [ch_zero_m]; /-> ⊢ Continuous fun a => deriv (deriv fun x => 0) (XA a) -/ fun_prop
  --> h : m ≠ 0
  simp only [deriv_ch h hφ]; /-> ⊢ Continuous fun a => deriv (tilt m (VA a) φ (deriv φ)) (XA a) -/ fun_prop
theorem exists_heat_derivs (m : ℝ) (hV : HasDerivAt V V' t) (hX : HasDerivAt X X' t) (h0 : 0 < V t) (hg : SP g) (hφ : SP φ) :
    ∃ a b : ℝ → ℝ, (∀ x, HasDerivAt (heat (V t) fun y => g y * Real.exp (m * φ y)) (a x) x) ∧ (∀ x, HasDerivAt a (b x) x) ∧
      HasDerivAt (fun t => heat (V t) (fun y => g y * Real.exp (m * φ y)) (X t)) (V' * (b (X t) / 2) + X' * a (X t)) t := by
  have e y := ((hφ.hasDerivAt y).const_mul m).exp
  --> e : ∀ (y : ℝ), HasDerivAt (fun x => Real.exp (m * φ x)) (Real.exp (m * φ y) * (m * deriv φ y)) y
  have d1 y := (hg.hasDerivAt y).fun_mul (e y)
  --> d1 : ∀ (y : ℝ), HasDerivAt (fun i => g i * Real.exp (m * φ i)) (deriv g y * Real.exp (m * φ y) + g y * (Real.exp (m * φ y) * (m * deriv φ y))) y
  have d2 y := ((hg.bs.hasDerivAt y).fun_mul (e y)).fun_add
    ((hg.hasDerivAt y).fun_mul ((e y).fun_mul ((hφ.bs.hasDerivAt y).const_mul m)))
  --> d2 : ∀ (y : ℝ), HasDerivAt (fun i => deriv g i * Real.exp (m * φ i) + g i * (Real.exp (m * φ i) * (m * deriv φ i))) (deriv (deriv g) y * Real.exp (m * φ y) + deriv g y * (Real.exp (m * φ y) * (m * deriv φ y)) + (deriv g y * (Real.exp (m * φ y) * (m * deriv φ y)) + g y * (Real.exp (m * φ y) * (m * deriv φ y) * (m * deriv φ y) + Real.exp (m * φ y) * (m * deriv (deriv φ) y)))) y
  exact ⟨_, _, fun x => hasDerivAt_heat d1 x, fun x => hasDerivAt_heat d2 x, hasDerivAt_heat_comp d1 d2 hV hX h0⟩
theorem hasDerivAt_tilt_comp (hV : HasDerivAt V V' t) (hX : HasDerivAt X X' t) (h0 : 0 < V t)
    (hg : SP g := by fun_prop) (hφ : SP φ := by fun_prop) :
    HasDerivAt (fun t => tilt m (V t) φ g (X t))
      (V' * (deriv (deriv (tilt m (V t) φ g)) (X t) / 2 + m * deriv (ch m (V t) φ) (X t) * deriv (tilt m (V t) φ g) (X t))
        + X' * deriv (tilt m (V t) φ g) (X t)) t := by
  obtain rfl | hm := eq_or_ne m 0
  --> ⊢ HasDerivAt (fun t => tilt 0 (V t) φ g (X t)) (V' * (deriv (deriv (tilt 0 (V t) φ g)) (X t) / 2 + 0 * deriv (ch 0 (V t) φ) (X t) * deriv (tilt 0 (V t) φ g) (X t)) + X' * deriv (tilt 0 (V t) φ g) (X t)) t
  · simpa [deriv_heat hg, deriv_heat hg.bs.sp] using hasDerivAt_heat_comp hg.hasDerivAt hg.bs.hasDerivAt hV hX h0
  --> hm : m ≠ 0
  obtain ⟨a, b, a1, a2, a3⟩ := exists_heat_derivs m hV hX h0 hg hφ
  --> a b : ℝ → ℝ;  a1 : ∀ (x : ℝ), HasDerivAt (heat (V t) fun y => g y * Real.exp (m * φ y)) (a x) x
  --> a2 : ∀ (x : ℝ), HasDerivAt a (b x) x
  --> a3 : HasDerivAt (fun t => heat (V t) (fun y => g y * Real.exp (m * φ y)) (X t)) (V' * (b (X t) / 2) + X' * a (X t)) t
  obtain ⟨c, d, c1, c2, c3⟩ := exists_heat_derivs m hV hX h0 (.const 1) hφ
  --> c d : ℝ → ℝ;  c1 : ∀ (x : ℝ), HasDerivAt (heat (V t) fun y => 1 * Real.exp (m * φ y)) (c x) x
  --> c2 : ∀ (x : ℝ), HasDerivAt c (d x) x
  --> c3 : HasDerivAt (fun t => heat (V t) (fun y => 1 * Real.exp (m * φ y)) (X t)) (V' * (d (X t) / 2) + X' * c (X t)) t
  simp only [one_mul] at c1 c3
  --> c1 : ∀ (x : ℝ), HasDerivAt (heat (V t) fun y => Real.exp (m * φ y)) (c x) x
  --> c3 : HasDerivAt (fun t => heat (V t) (fun y => Real.exp (m * φ y)) (X t)) (V' * (d (X t) / 2) + X' * c (X t)) t
  have p x := (heat_exp_pos (m := m) (v := V t) (x := x) hφ.lg).ne'
  --> p : ∀ (x : ℝ), heat (V t) (fun y => Real.exp (m * φ y)) x ≠ 0
  refine (a3.div c3 (p _)).congr_deriv ?_
  --> ⊢ ((V' * (b (X t) / 2) + X' * a (X t)) * heat (V t) (fun y => Real.exp (m * φ y)) (X t) - heat (V t) (fun y => g y * Real.exp (m * φ y)) (X t) * (V' * (d (X t) / 2) + X' * c (X t))) / heat (V t) (fun y => Real.exp (m * φ y)) (X t) ^ 2 = … + X' * deriv (tilt m (V t) φ g) (X t)
  unfold tilt ch
  rw [deriv_eq fun x => (a1 x).fun_div (c1 x) (p x), (((c1 _).log (p _)).div_const m).deriv,
    ((((a2 _).fun_mul (c1 _)).fun_sub ((a1 _).fun_mul (c2 _))).fun_div ((c1 _).fun_pow 2) (pow_ne_zero 2 (p _))).deriv]
  norm_num; field [p (X t)]
theorem hasDerivAt_ch_comp (hV : HasDerivAt V V' t) (hX : HasDerivAt X X' t) (h0 : 0 < V t) (hφ : SP φ := by fun_prop) :
    HasDerivAt (fun t => ch m (V t) φ (X t))
      (V' * ((deriv (deriv (ch m (V t) φ)) (X t) + m * deriv (ch m (V t) φ) (X t) ^ 2) / 2)
        + X' * deriv (ch m (V t) φ) (X t)) t := by
  obtain rfl | hm := eq_or_ne m 0
  --> ⊢ HasDerivAt (fun t => ch 0 (V t) φ (X t)) (V' * ((deriv (deriv (ch 0 (V t) φ)) (X t) + 0 * deriv (ch 0 (V t) φ) (X t) ^ 2) / 2) + X' * deriv (ch 0 (V t) φ) (X t)) t
  · simpa [ch_zero_m] using hasDerivAt_const t (0 : ℝ)
  --> hm : m ≠ 0
  obtain ⟨c, d, c1, c2, c3⟩ := exists_heat_derivs m hV hX h0 (.const 1) hφ
  --> c d : ℝ → ℝ;  c1 : ∀ (x : ℝ), HasDerivAt (heat (V t) fun y => 1 * Real.exp (m * φ y)) (c x) x
  --> c2 : ∀ (x : ℝ), HasDerivAt c (d x) x
  --> c3 : HasDerivAt (fun t => heat (V t) (fun y => 1 * Real.exp (m * φ y)) (X t)) (V' * (d (X t) / 2) + X' * c (X t)) t
  simp only [one_mul] at c1 c3
  --> c1 : ∀ (x : ℝ), HasDerivAt (heat (V t) fun y => Real.exp (m * φ y)) (c x) x
  --> c3 : HasDerivAt (fun t => heat (V t) (fun y => Real.exp (m * φ y)) (X t)) (V' * (d (X t) / 2) + X' * c (X t)) t
  have p x := (heat_exp_pos (m := m) (v := V t) (x := x) hφ.lg).ne'
  --> p : ∀ (x : ℝ), heat (V t) (fun y => Real.exp (m * φ y)) x ≠ 0
  refine ((c3.log (p _)).div_const m).congr_deriv ?_
  --> ⊢ (V' * (d (X t) / 2) + X' * c (X t)) / heat (V t) (fun y => Real.exp (m * φ y)) (X t) / m = … + X' * deriv (ch m (V t) φ) (X t)
  unfold ch
  --> ⊢ … = V' * ((deriv (deriv fun x => Real.log (heat (V t) (fun y => Real.exp (m * φ y)) x) / m) (X t) + m * deriv (fun x => Real.log (heat (V t) (fun y => Real.exp (m * φ y)) x) / m) (X t) ^ 2) / 2) + X' * deriv (fun x => Real.log (heat (V t) (fun y => Real.exp (m * φ y)) x) / m) (X t)
  rw [deriv_eq fun x => ((c1 x).log (p x)).div_const m, (((c2 _).fun_div (c1 _) (p _)).div_const m).deriv]
  --> ⊢ … = V' * (((d (X t) * heat (V t) (fun y => Real.exp (m * φ y)) (X t) - c (X t) * c (X t)) / heat (V t) (fun y => Real.exp (m * φ y)) (X t) ^ 2 / m + m * (fun x => c x / heat (V t) (fun y => Real.exp (m * φ y)) x / m) (X t) ^ 2) / 2) + X' * (fun x => c x / heat (V t) (fun y => Real.exp (m * φ y)) x / m) (X t)
  field [p (X t)]
theorem le_ch (hφ : Pot β φ) (hm : 0 < m) : φ x ≤ ch m v φ x := by
  have h := markov_heat v
  --> h : Markov (heat v)
  have := (h.mono (x := x) (hφ.tangent_le x)).trans (heat_le_ch hm)
  --> this : heat v (fun y => φ x + deriv φ x * (y - x)) x ≤ ch m v φ x
  rw [h.add, h.const_mul, h.sub] at this
  --> this : heat v (fun y => φ x) x + deriv φ x * (heat v (fun y => y) x - heat v (fun y => x) x) ≤ ch m v φ x
  simpa [h.const, heat_id] using this
theorem ch_le (hφ : Pot β φ) (hm : 0 < m) (hmβ : m ≤ β) (hv : 0 ≤ v) : ch m v φ x ≤ φ x + β * v / 2 := by
  obtain rfl | hv := hv.eq_or_lt
  --> hv : 0 ≤ 0  ⊢ ch m 0 φ x ≤ φ x + β * 0 / 2
  · simp [ch_zero hm.ne']
  --> hv : 0 < v
  obtain ⟨w, -, hw⟩ := exists_hasDerivAt_eq_slope (fun v => ch m v φ x) _ hv (Continuous.continuousOn (by fun_prop))
    fun w hw => hasDerivAt_ch_comp (hasDerivAt_id' w) (hasDerivAt_const w x) hw.1
  --> w : ℝ
  --> hw : 1 * ((deriv (deriv (ch m w φ)) x + m * deriv (ch m w φ) x ^ 2) / 2) + 0 * deriv (ch m w φ) x = (ch m v φ x - ch m 0 φ x) / (v - 0)
  rw [ch_zero hm.ne', sub_zero, eq_div_iff hv.ne'] at hw
  --> hw : (… + 0 * deriv (ch m w φ) x) * v = ch m v φ x - φ x
  have : deriv (deriv (ch m w φ)) x + m * deriv (ch m w φ) x ^ 2 ≤ β := by
    grw [(pot_ch hφ hm hmβ).dd_le, mul_le_mul_of_nonneg_right hmβ (sq_nonneg _)]; /-> ⊢ β * (1 - deriv (ch m w φ) x ^ 2) + β * deriv (ch m w φ) x ^ 2 ≤ β -/ linarith
  nlinarith
end step

section lists
variable {g φ ψ : ℝ → ℝ} {β x C : ℝ} {L M : List (ℝ × ℝ)} {s : ℝ × ℝ}

/-! ### Lists of steps -/
def Valid (β : ℝ) (L : List (ℝ × ℝ)) : Prop := ∀ s ∈ L, 0 < s.1 ∧ s.1 ≤ β ∧ 0 ≤ s.2
@[simp] theorem valid_nil : Valid β [] := by simp [Valid]
@[simp] theorem valid_cons : Valid β (s :: L) ↔ (0 < s.1 ∧ s.1 ≤ β ∧ 0 ≤ s.2) ∧ Valid β L := List.forall_mem_cons
@[simp] theorem valid_append : Valid β (L ++ M) ↔ Valid β L ∧ Valid β M := List.forall_mem_append
@[elab_as_elim] theorem Valid.induction {P : List (ℝ × ℝ) → Prop} (hL : Valid β L) (nil : P [])
    (cons : ∀ m v L, 0 < m → m ≤ β → 0 ≤ v → Valid β L → P L → P ((m, v) :: L)) : P L := by
  induction L with
  --> hL : Valid β []  ⊢ P []
  | nil => exact nil
  | cons s L ih =>
    --> s : ℝ × ℝ;  ih : Valid β L → P L;  hL : Valid β (s :: L)  ⊢ P (s :: L)
    obtain ⟨⟨a, b, c⟩, d⟩ := valid_cons.1 hL
    --> d : Valid β L;  a : 0 < s.1;  b : s.1 ≤ β;  c : 0 ≤ s.2
    exact cons _ _ _ a b c d (ih d)
theorem PhiL_append : PhiL φ (L ++ M) = PhiL (PhiL φ M) L := by induction L <;> simp [PhiL, *]
theorem TrL_append : TrL φ g (L ++ M) = TrL (PhiL φ M) (TrL φ g M) L := by induction L <;> simp [TrL, PhiL_append, *]
@[fun_prop] theorem lg_PhiL (hφ : LG φ) : LG (PhiL φ L) := by induction L <;> unfold PhiL <;> fun_prop
theorem markov_TrL (φ : ℝ → ℝ) (L : List (ℝ × ℝ)) (hφ : LG φ := by fun_prop) : Markov fun g => TrL φ g L := by
  induction L with
  --> ⊢ Markov fun g => TrL φ g []
  | nil => exact markov_id
  --> s : ℝ × ℝ;  ih : Markov fun g => TrL φ g L  ⊢ Markov fun g => TrL φ g (s :: L)
  | cons s L ih => exact (markov_tilt _ _ _ (lg_PhiL hφ)).comp ih

@[fun_prop] theorem eg_PhiL (hφ : LG φ) : EG (PhiL φ L) := (lg_PhiL hφ).eg
@[fun_prop] theorem cont_PhiL (hφ : LG φ) : Continuous (PhiL φ L) := (lg_PhiL hφ).cont
@[fun_prop] theorem sp_PhiL (hφ : SP φ) : SP (PhiL φ L) := by induction L <;> unfold PhiL <;> fun_prop
@[fun_prop] theorem diff_PhiL (hφ : SP φ) : Differentiable ℝ (PhiL φ L) := (sp_PhiL hφ).diff
@[fun_prop] theorem diffAt_PhiL (hφ : SP φ) : DifferentiableAt ℝ (PhiL φ L) x := diff_PhiL hφ x
@[fun_prop] theorem eg_TrL (hg : EG g) (hφ : LG φ) : EG (TrL φ g L) := (markov_TrL φ L).eg hg
@[fun_prop] theorem cont_TrL (hg : EG g) (hφ : LG φ) : Continuous (TrL φ g L) := (eg_TrL hg hφ).cont
@[fun_prop] theorem lg_TrL (hg : LG g) (hφ : LG φ) : LG (TrL φ g L) := by induction L <;> unfold TrL <;> fun_prop
@[fun_prop] theorem bc_TrL (hg : BC g) (hφ : LG φ) : BC (TrL φ g L) := by induction L <;> unfold TrL <;> fun_prop
@[fun_prop] theorem bs_TrL (hg : BS g) (hφ : SP φ) : BS (TrL φ g L) := by induction L <;> unfold TrL <;> fun_prop
@[fun_prop] theorem sp_TrL (hg : BS g) (hφ : SP φ) : SP (TrL φ g L) := (bs_TrL hg hφ).sp
@[fun_prop] theorem diff_TrL (hg : BS g) (hφ : SP φ) : Differentiable ℝ (TrL φ g L) := (bs_TrL hg hφ).diff
@[fun_prop] theorem diffAt_TrL (hg : BS g) (hφ : SP φ) : DifferentiableAt ℝ (TrL φ g L) x := diff_TrL hg hφ x
theorem pot_PhiL (hL : Valid β L) (hφ : Pot β φ) : Pot β (PhiL φ L) :=
  hL.induction hφ fun _ _ _ hm hβ _ _ ih => pot_ch ih hm hβ
theorem deriv_PhiL (hL : Valid β L) (hφ : SP φ := by fun_prop) : deriv (PhiL φ L) = TrL φ (deriv φ) L :=
  hL.induction rfl fun _ _ _ hm _ _ _ ih => by rw [PhiL, deriv_ch hm.ne', ih, TrL]
theorem PhiL_even (hφ : ∀ y, φ (-y) = φ y) (x : ℝ) : PhiL φ L (-x) = PhiL φ L x := by
  induction L generalizing x with
  --> ⊢ PhiL φ [] (-x) = PhiL φ [] x
  | nil => exact hφ x
  --> s : ℝ × ℝ;  ih : ∀ (x : ℝ), PhiL φ L (-x) = PhiL φ L x  ⊢ PhiL φ (s :: L) (-x) = PhiL φ (s :: L) x
  | cons s L ih => exact ch_even ih x
theorem TrL_even (hφ : ∀ y, φ (-y) = φ y) (hg : ∀ y, g (-y) = g y) (x : ℝ) : TrL φ g L (-x) = TrL φ g L x := by
  induction L generalizing x with
  --> ⊢ TrL φ g [] (-x) = TrL φ g [] x
  | nil => exact hg x
  --> s : ℝ × ℝ;  ih : ∀ (x : ℝ), TrL φ g L (-x) = TrL φ g L x
  --> ⊢ TrL φ g (s :: L) (-x) = TrL φ g (s :: L) x
  | cons s L ih => exact tilt_even (PhiL_even hφ) ih x
theorem TrL_odd (hφ : ∀ y, φ (-y) = φ y) (hg : ∀ y, g (-y) = -g y) (x : ℝ) : TrL φ g L (-x) = -TrL φ g L x := by
  induction L generalizing x with
  --> ⊢ TrL φ g [] (-x) = -TrL φ g [] x
  | nil => exact hg x
  --> s : ℝ × ℝ;  ih : ∀ (x : ℝ), TrL φ g L (-x) = -TrL φ g L x
  --> ⊢ TrL φ g (s :: L) (-x) = -TrL φ g (s :: L) x
  | cons s L ih => exact tilt_odd (PhiL_even hφ) ih x
theorem PhiL_add_const (hL : Valid β L) (c : ℝ) (hφ : LG φ := by fun_prop) :
    PhiL (fun y => φ y + c) L = fun x => PhiL φ L x + c :=
  hL.induction rfl fun _ _ _ hm _ _ _ ih => by rw [PhiL, ih, ch_add_const hm.ne' c, PhiL]
theorem TrL_pot_add_const (hL : Valid β L) (c : ℝ) (hφ : LG φ := by fun_prop) : TrL (fun y => φ y + c) g L = TrL φ g L :=
  hL.induction rfl fun _ _ _ _ _ _ hL ih => by rw [TrL, ih, PhiL_add_const hL c, tilt_pot_add_const, TrL]
theorem PhiL_jensen (hL : Valid β L) (hφ : LG φ := by fun_prop) (hψ : LG ψ := by fun_prop) :
    TrL φ (fun y => ψ y - φ y) L x ≤ PhiL ψ L x - PhiL φ L x :=
  hL.induction (P := fun L => ∀ x, TrL φ (fun y => ψ y - φ y) L x ≤ PhiL ψ L x - PhiL φ L x) (fun _ => le_rfl)
    (fun m v L hm _ _ _ ih _ => ((markov_tilt m v (PhiL φ L)).mono ih).trans (ch_jensen hm)) x
theorem PhiL_le_add (hL : Valid β L) (h : ∀ y, φ y ≤ ψ y + C) (hφ : LG φ := by fun_prop) (hψ : LG ψ := by fun_prop) :
    PhiL φ L x ≤ PhiL ψ L x + C :=
  hL.induction (P := fun L => ∀ x, PhiL φ L x ≤ PhiL ψ L x + C) h (fun _ _ _ hm _ _ _ ih _ => ch_le_add hm ih) x
theorem PhiL_mono (hL : Valid β L) (h : ∀ y, φ y ≤ ψ y) (hφ : LG φ := by fun_prop) (hψ : LG ψ := by fun_prop) :
    PhiL φ L x ≤ PhiL ψ L x := (PhiL_le_add hL (by simpa)).trans_eq (add_zero _)
theorem dom_TrL (hL : Valid β L) (hφ : Pot β φ) (h : ∀ y, |deriv g y| ≤ C * deriv (deriv φ) y) (x : ℝ)
    (hg : BS g := by fun_prop) : |deriv (TrL φ g L) x| ≤ C * deriv (deriv (PhiL φ L)) x := by
  revert x
  --> ⊢ ∀ (x : ℝ), |deriv (TrL φ g L) x| ≤ C * deriv (deriv (PhiL φ L)) x
  exact hL.induction h fun _ _ _ hm _ _ hL ih x => dom_tilt hm (pot_PhiL hL hφ) ih x
end lists

section indices
variable {g : ℝ → ℝ} {β C l : ℝ} {m q m' q' : ℕ → ℝ} {N i j k : ℕ}

/-! ### Schedules -/
@[simp] theorem steps_self : steps m q k k = [] := by simp [steps]
theorem steps_cons (h : j < k) : steps m q j k = (m j, q (j + 1) - q j) :: steps m q (j + 1) k := by
  rw [steps, show k - j = k - (j + 1) + 1 by omega]; /-> ⊢ List.map (fun k => (m k, q (k + 1) - q k)) (List.range' j (k - (j + 1) + 1)) = … -/ rfl
theorem steps_append (hij : i ≤ j) (hjk : j ≤ k) : steps m q i j ++ steps m q j k = steps m q i k := by
  simp only [steps]
  --> ⊢ List.map (fun k => (m k, q (k + 1) - q k)) (List.range' i (j - i)) ++ List.map (fun k => (m k, q (k + 1) - q k)) (List.range' j (k - j)) = List.map (fun k => (m k, q (k + 1) - q k)) (List.range' i (k - i))
  rw [show k - i = j - i + (k - j) by omega, ← List.range'_append_1, List.map_append, Nat.add_sub_cancel' hij]
theorem steps_succ (h : j ≤ k) : steps m q j (k + 1) = steps m q j k ++ [(m k, q (k + 1) - q k)] := by
  rw [← steps_append h k.le_succ, steps_cons k.lt_succ_self, steps_self]
theorem steps_congr (h : ∀ i, j ≤ i → i < k → m i = m' i ∧ q (i + 1) - q i = q' (i + 1) - q' i) :
    steps m q j k = steps m' q' j k :=
  List.map_congr_left fun i hi => by
    --> ⊢ (m i, q (i + 1) - q i) = (m' i, q' (i + 1) - q' i)
    rw [List.mem_range'_1] at hi
    --> hi : j ≤ i ∧ i < j + (k - j)
    exact Prod.ext_iff.2 (h i hi.1 (by omega))
@[simp] theorem Phi_self : Phi β m q N N = lcosh β := by simp [Phi, PhiL]
theorem Phi_step (h : k < N) : Phi β m q N k = ch (m k) (q (k + 1) - q k) (Phi β m q N (k + 1)) := by
  rw [Phi, steps_cons h]; /-> ⊢ PhiL (lcosh β) ((m k, q (k + 1) - q k) :: steps m q (k + 1) N) = … -/ rfl
theorem Phi_eq_PhiL (hjk : j ≤ k) (hk : k ≤ N) : Phi β m q N j = PhiL (Phi β m q N k) (steps m q j k) := by
  rw [Phi, ← steps_append hjk hk, PhiL_append, Phi]
@[simp] theorem Tr_self : Tr β m q N k k g = g := by simp [Tr, TrL]
theorem Tr_step (hjk : j < k) (hk : k ≤ N) :
    Tr β m q N j k g = tilt (m j) (q (j + 1) - q j) (Phi β m q N (j + 1)) (Tr β m q N (j + 1) k g) := by
  rw [Tr, steps_cons hjk, Phi_eq_PhiL hjk hk]; /-> ⊢ TrL (Phi β m q N k) g ((m j, q (j + 1) - q j) :: steps m q (j + 1) k) = tilt (m j) (q (j + 1) - q j) (PhiL (Phi β m q N k) (steps m q j.succ k)) (Tr β m q N (j + 1) k g) -/ rfl
theorem Tr_Tr (hij : i ≤ j) (hjk : j ≤ k) (hk : k ≤ N) : Tr β m q N i j (Tr β m q N j k g) = Tr β m q N i k g := by
  simp only [Tr, ← steps_append hij hjk, TrL_append, Phi_eq_PhiL hjk hk]
theorem Tr_succ (hjk : j ≤ k) (hk : k < N) :
    Tr β m q N j (k + 1) g = Tr β m q N j k (tilt (m k) (q (k + 1) - q k) (Phi β m q N (k + 1)) g) := by
  rw [← Tr_Tr hjk k.le_succ hk, Tr_step k.lt_succ_self hk, Tr_self]

@[fun_prop] theorem sp_Phi : SP (Phi β m q N k) := sp_PhiL sp_lcosh
theorem markov_Tr (β : ℝ) (m q : ℕ → ℝ) (N j k : ℕ) : Markov (Tr β m q N j k) := markov_TrL _ _ sp_Phi.lg
@[fun_prop] theorem eg_Tr (hg : EG g) : EG (Tr β m q N j k g) := eg_TrL hg sp_Phi.lg
@[fun_prop] theorem cont_Tr (hg : EG g) : Continuous (Tr β m q N j k g) := (eg_Tr hg).cont
@[fun_prop] theorem lg_Tr (hg : LG g) : LG (Tr β m q N j k g) := lg_TrL hg sp_Phi.lg
@[fun_prop] theorem bc_Tr (hg : BC g) : BC (Tr β m q N j k g) := bc_TrL hg sp_Phi.lg
@[fun_prop] theorem bs_Tr (hg : BS g) : BS (Tr β m q N j k g) := bs_TrL hg sp_Phi
@[fun_prop] theorem sp_Tr (hg : BS g) : SP (Tr β m q N j k g) := (bs_Tr hg).sp
@[fun_prop] theorem diff_Tr (hg : BS g) : Differentiable ℝ (Tr β m q N j k g) := (bs_Tr hg).diff
@[fun_prop] theorem diffAt_Tr (hg : BS g) {x : ℝ} : DifferentiableAt ℝ (Tr β m q N j k g) x := diff_Tr hg x
theorem Phi_even (x : ℝ) : Phi β m q N k (-x) = Phi β m q N k x := PhiL_even lcosh_even x
theorem Tr_even (hg : ∀ y, g (-y) = g y) (x : ℝ) : Tr β m q N j k g (-x) = Tr β m q N j k g x := TrL_even Phi_even hg x
theorem Tr_odd (hg : ∀ y, g (-y) = -g y) (x : ℝ) : Tr β m q N j k g (-x) = -Tr β m q N j k g x := TrL_odd Phi_even hg x
theorem ov_zero_eq : ov β m q N 0 = deriv (Phi β m q N 0) (1 / 4) ^ 2 := by rw [ov, Tr_self]
theorem ov_nonneg : 0 ≤ ov β m q N k := (markov_Tr ..).nonneg fun _ => sq_nonneg _

namespace Sched
variable (hS : Sched β m q N)
include hS
theorem q_mono (hjk : j ≤ k) (hk : k ≤ N) : q j ≤ q k := by
  induction k, hjk using Nat.le_induction with
  --> hk : j ≤ N  ⊢ q j ≤ q j
  | base => rfl
  --> ih : k ≤ N → q j ≤ q k;  hk : k + 1 ≤ N  ⊢ q j ≤ q (k + 1)
  | succ k _ ih => exact (ih (by omega)).trans (hS.q_le k hk)
theorem valid (j : ℕ) (hk : k ≤ N) : Valid β (steps m q j k) :=
  List.forall_mem_map.2 fun i hi =>
    have h : i < N := by rw [List.mem_range'_1] at hi; /-> hi : j ≤ i ∧ i < j + (k - j) -/ omega
    ⟨hS.m_pos i h, hS.m_le i h, sub_nonneg.2 (hS.q_le i h)⟩
theorem pot (k : ℕ) : Pot β (Phi β m q N k) := pot_PhiL (hS.valid k le_rfl) (pot_lcosh hS.β_pos)
theorem deriv_step (hk : k < N) :
    deriv (Phi β m q N k) = tilt (m k) (q (k + 1) - q k) (Phi β m q N (k + 1)) (deriv (Phi β m q N (k + 1))) := by
  rw [Phi_step hk, deriv_ch (hS.m_pos k hk).ne']
theorem Tr_deriv (hjk : j ≤ k) (hk : k ≤ N) : Tr β m q N j k (deriv (Phi β m q N k)) = deriv (Phi β m q N j) := by
  rw [Phi_eq_PhiL hjk hk, deriv_PhiL (hS.valid j hk), Tr]
theorem dom_Tr (hjk : j ≤ k) (hk : k ≤ N) (h : ∀ y, |deriv g y| ≤ C * deriv (deriv (Phi β m q N k)) y) (x : ℝ)
    (hg : BS g := by fun_prop) : |deriv (Tr β m q N j k g) x| ≤ C * deriv (deriv (Phi β m q N j)) x := by
  rw [Phi_eq_PhiL hjk hk]; /-> ⊢ |deriv (Tr β m q N j k g) x| ≤ C * deriv (deriv (PhiL (Phi β m q N k) (steps m q j k))) x -/ exact dom_TrL (hS.valid j hk) (hS.pot k) h x
theorem sq_le_Tr (hjk : j ≤ k) (hk : k ≤ N) (x : ℝ) :
    deriv (Phi β m q N j) x ^ 2 ≤ Tr β m q N j k (fun y => deriv (Phi β m q N k) y ^ 2) x := by
  rw [← hS.Tr_deriv hjk hk]; /-> ⊢ Tr β m q N j k (deriv (Phi β m q N k)) x ^ 2 ≤ Tr β m q N j k (fun y => deriv (Phi β m q N k) y ^ 2) x -/ exact (markov_Tr ..).sq_le
theorem ov_le_one (k : ℕ) : ov β m q N k ≤ 1 := (markov_Tr ..).le_const (hS.pot k).d_sq_le
theorem ov_mono (hjk : j ≤ k) (hk : k ≤ N) : ov β m q N j ≤ ov β m q N k := by
  rw [ov, ov, ← Tr_Tr j.zero_le hjk hk]; /-> ⊢ Tr β m q N 0 j (fun x => deriv (Phi β m q N j) x ^ 2) (1 / 4) ≤ Tr β m q N 0 j (Tr β m q N j k fun x => deriv (Phi β m q N k) x ^ 2) (1 / 4) -/ exact (markov_Tr ..).mono (hS.sq_le_Tr hjk hk)
end Sched
end indices

section tails
variable {φ : ℝ → ℝ} {β l s c : ℝ}

/-! ### Tails -/
/-- Tail bounds at rate `l`, with remaining variance `s` and asymptote `x + c`. -/
structure Tail (l s c : ℝ) (φ : ℝ → ℝ) : Prop where
  d : ∀ x, 1 - deriv φ x ≤ 2 * Real.exp (-l * x + l ^ 2 * s / 2)
  lo : ∀ x, x + c ≤ φ x
  hi : ∀ x, φ x ≤ x + c + 2 * Real.exp (-l * x + l ^ 2 * s / 2) / l

/-- It suffices to check the upper bounds where the exponential is at most 1. -/
theorem tail_of_right (hφ : Pot β φ) (hl : 0 < l) (lo : ∀ x, x + c ≤ φ x) (h : ∀ x, l * s / 2 ≤ x →
    1 - deriv φ x ≤ 2 * Real.exp (-l * x + l ^ 2 * s / 2) ∧ φ x ≤ x + c + 2 * Real.exp (-l * x + l ^ 2 * s / 2) / l) :
    Tail l s c φ := by
  have d (x : ℝ) : 1 - deriv φ x ≤ 2 * Real.exp (-l * x + l ^ 2 * s / 2) := (le_total (l * s / 2) x).elim (h x · |>.1)
    fun hx => by linarith [abs_le.1 (hφ.abs_d_le x), Real.one_le_exp (x := -l * x + l ^ 2 * s / 2) (by nlinarith)]
  refine ⟨d, lo, fun x => (le_total (l * s / 2) x).elim (h x · |>.2) fun hx => ?_⟩
  --> x : ℝ;  hx : x ≤ l * s / 2  ⊢ φ x ≤ x + c + 2 * Real.exp (-l * x + l ^ 2 * s / 2) / l
  have := monotone_of_hasDerivAt_nonneg (fun x => (hφ.hasDerivAt x).fun_sub (((hasDerivAt_id' x).add_const c).fun_add
    ((((hasDerivAt_const_mul (-l)).add_const (l ^ 2 * s / 2)).exp.const_mul 2).div_const l))) (fun x => by
      --> hx : x✝ ≤ l * s / 2
      --> ⊢ 0 x ≤ (fun x => deriv φ x - (1 + 2 * (Real.exp (-l * x + l ^ 2 * s / 2) * -l) / l)) x
      simp only [Pi.zero_apply, ← mul_assoc, mul_div_assoc _ (-l), neg_div_self hl.ne']; linarith [d x]) hx
  --> this : (fun i => φ i - (i + c + 2 * Real.exp (-l * i + l ^ 2 * s / 2) / l)) x ≤ (fun i => φ i - (i + c + 2 * Real.exp (-l * i + l ^ 2 * s / 2) / l)) (l * s / 2)
  beta_reduce at this
  --> this : φ x - (x + c + 2 * Real.exp (-l * x + l ^ 2 * s / 2) / l) ≤ φ (l * s / 2) - (l * s / 2 + c + 2 * Real.exp (-l * (l * s / 2) + l ^ 2 * s / 2) / l)
  linarith [(h _ le_rfl).2]
theorem tail_lcosh (hl : 0 < l) (hlβ : l ≤ 2 * β) : Tail l 0 0 (lcosh β) := by
  have hβ : 0 < β := by linarith
  refine tail_of_right (pot_lcosh hβ) hl (fun x => by linarith [le_abs_self x, abs_le_lcosh hβ x]) fun x hx => ?_
  --> x : ℝ;  hx : l * 0 / 2 ≤ x
  --> ⊢ 1 - deriv (lcosh β) x ≤ 2 * Real.exp (-l * x + l ^ 2 * 0 / 2) ∧ lcosh β x ≤ x + 0 + 2 * Real.exp (-l * x + l ^ 2 * 0 / 2) / l
  grw [← show -(2 * β * x) ≤ -l * x + l ^ 2 * 0 / 2 by nlinarith]
  --> ⊢ 1 - deriv (lcosh β) x ≤ 2 * Real.exp (-(2 * β * x)) ∧ lcosh β x ≤ x + 0 + 2 * Real.exp (-(2 * β * x)) / l
  constructor
  --> ⊢ 1 - deriv (lcosh β) x ≤ 2 * Real.exp (-(2 * β * x))
  · simp only [deriv_lcosh, Real.tanh_eq, two_mul β, add_mul, Real.exp_neg, Real.exp_add]
    --> ⊢ 1 - (Real.exp (β * x) - (Real.exp (β * x))⁻¹) / (Real.exp (β * x) + (Real.exp (β * x))⁻¹) ≤ 2 * (Real.exp (β * x) * Real.exp (β * x))⁻¹
    field_simp; /-> ⊢ Real.exp (β * x) ^ 2 * (Real.exp (β * x) ^ 2 + 1 - (Real.exp (β * x) ^ 2 - 1)) ≤ (Real.exp (β * x) ^ 2 + 1) * 2 -/ linarith
  --> ⊢ lcosh β x ≤ x + 0 + 2 * Real.exp (-(2 * β * x)) / l
  · grw [lcosh_eq hβ, Real.log_le_sub_one_of_pos (by positivity), hlβ]
    --> ⊢ x + (1 + Real.exp (-(2 * β * x)) - 1) / β ≤ x + 0 + 2 * Real.exp (-(2 * β * x)) / (2 * β)
    apply le_of_eq; /-> ⊢ x + (1 + Real.exp (-(2 * β * x)) - 1) / β = x + 0 + 2 * Real.exp (-(2 * β * x)) / (2 * β) -/ ring
theorem tail_ch {m v : ℝ} (h : Tail l s c φ) (hφ : Pot β φ) (hm : 0 < m) (hmβ : m ≤ β) (hv : 0 ≤ v) (hl : 0 < l) (hs : 0 ≤ s) :
    Tail l (s + v) (c + m * v / 2) (ch m v φ) := by
  have hT := markov_tilt m v φ
  --> hT : Markov (tilt m v φ)
  have e (x : ℝ) : ch m v (fun y => y + c) x = x + (c + m * v / 2) := by
    rw [ch_add_const hm.ne' c]; simp only [ch, heat_exp hv, Real.log_exp]; /-> ⊢ (m * x + m ^ 2 * v / 2) / m + c = x + (c + m * v / 2) -/ field
  refine tail_of_right (pot_ch hφ hm hmβ) hl (fun x => e x ▸ ch_mono hm h.lo) fun x hx => ?_
  --> x : ℝ;  hx : l * (s + v) / 2 ≤ x
  --> ⊢ 1 - deriv (ch m v φ) x ≤ 2 * Real.exp (-l * x + l ^ 2 * (s + v) / 2) ∧ ch m v φ x ≤ x + (c + m * v / 2) + 2 * Real.exp (-l * x + l ^ 2 * (s + v) / 2) / l
  have key : tilt m v φ (fun y => Real.exp (-l * y + l ^ 2 * s / 2)) x ≤ Real.exp (-l * x + l ^ 2 * (s + v) / 2) := by
    simp only [Real.exp_add _ (l ^ 2 * s / 2), hT.mul_const]
    --> ⊢ tilt m v φ (fun y => Real.exp (-l * y)) x * Real.exp (l ^ 2 * s / 2) ≤ Real.exp (-l * x + l ^ 2 * (s + v) / 2)
    simp only [tilt, mul_comm (Real.exp (-l * _)), heat_mul_exp hv]
    --> ⊢ Real.exp (-l * x + (-l) ^ 2 * v / 2) * heat v (fun y => Real.exp (m * φ y)) (x + -l * v) / heat v (fun y => Real.exp (m * φ y)) x * Real.exp (l ^ 2 * s / 2) ≤ …
    simp only [← exp_ch hφ.lg, ← Real.exp_add, ← Real.exp_sub, Real.exp_le_exp]
    --> ⊢ -l * x + (-l) ^ 2 * v / 2 + m * ch m v φ (x + -l * v) - m * ch m v φ x + l ^ 2 * s / 2 ≤ -l * x + l ^ 2 * (s + v) / 2
    have := (pot_ch (v := v) hφ hm hmβ).ei (x + -l * v) x (abs_le_abs (by nlinarith) (by nlinarith))
    --> this : ch m v φ (x + -l * v) ≤ ch m v φ x
    nlinarith
  grw [← key]
  --> ⊢ 1 - deriv (ch m v φ) x ≤ 2 * tilt m v φ (fun y => Real.exp (-l * y + l ^ 2 * s / 2)) x ∧ ch m v φ x ≤ x + (c + m * v / 2) + 2 * tilt m v φ (fun y => Real.exp (-l * y + l ^ 2 * s / 2)) x / l
  constructor
  --> ⊢ 1 - deriv (ch m v φ) x ≤ 2 * tilt m v φ (fun y => Real.exp (-l * y + l ^ 2 * s / 2)) x
  · rw [deriv_ch hm.ne', ← hT.const_mul]
    --> ⊢ 1 - tilt m v φ (deriv φ) x ≤ tilt m v φ (fun y => 2 * Real.exp (-l * y + l ^ 2 * s / 2)) x
    exact le_of_eq_of_le (by rw [hT.sub, hT.const]) (hT.mono h.d)
  --> ⊢ ch m v φ x ≤ x + (c + m * v / 2) + 2 * tilt m v φ (fun y => Real.exp (-l * y + l ^ 2 * s / 2)) x / l
  · have := (hT.mono (x := x) (f := fun y => -(2 * Real.exp (-l * y + l ^ 2 * s / 2) / l)) fun y => by
      --> y : ℝ  ⊢ -(2 * Real.exp (-l * y + l ^ 2 * s / 2) / l) ≤ y + c - φ y
      linarith [h.hi y]).trans (ch_jensen (ψ := fun y => y + c) hm)
    --> this : tilt m v φ (fun y => -(2 * Real.exp (-l * y + l ^ 2 * s / 2) / l)) x ≤ ch m v (fun y => y + c) x - ch m v φ x
    rw [e, hT.neg, hT.div_const, hT.const_mul] at this
    --> this : -(2 * tilt m v φ (fun y => Real.exp (-l * y + l ^ 2 * s / 2)) x / l) ≤ x + (c + m * v / 2) - ch m v φ x
    linarith
theorem Sched.tail {m q : ℕ → ℝ} {N k : ℕ} (hS : Sched β m q N) (hk : k ≤ N) (hl : 0 < l) (hlβ : l ≤ 2 * β) :
    Tail l (q N - q k) ((∑ j ∈ Finset.Ico k N, m j * (q (j + 1) - q j)) / 2) (Phi β m q N k) := by
  induction hk using Nat.decreasingInduction with
  --> ⊢ Tail l (q N - q N) ((∑ j ∈ Finset.Ico N N, m j * (q (j + 1) - q j)) / 2) (Phi β m q N N)
  | self => simpa using tail_lcosh hl hlβ
  | of_succ k hk ih =>
    --> hk : k < N
    --> ih : Tail l (q N - q (k + 1)) ((∑ j ∈ Finset.Ico (k + 1) N, m j * (q (j + 1) - q j)) / 2) (Phi β m q N (k + 1))
    rw [Phi_step hk, Finset.sum_eq_sum_Ico_succ_bot hk]
    --> ⊢ Tail l (q N - q k) ((m k * (q (k + 1) - q k) + ∑ k ∈ Finset.Ico (k + 1) N, m k * (q (k + 1) - q k)) / 2) (ch (m k) (q (k + 1) - q k) (Phi β m q N (k + 1)))
    convert tail_ch ih (hS.pot _) (hS.m_pos k hk) (hS.m_le k hk) (sub_nonneg.2 (hS.q_le k hk)) hl
      (sub_nonneg.2 (hS.q_mono hk le_rfl)) using 1 <;> ring
end tails

end SG

end

end

section -- SG.L1.Step


/-! One Euler step agrees with one exact step up to `o(v)`. -/

noncomputable section

namespace SG.L1

open Real MeasureTheory Filter Topology

theorem markov_kernel (F : ℝ → ℝ → ℝ) (hF : LG fun p : ℝ × ℝ => F p.1 p.2) :
    Markov fun g x => ∫ z, g (F x z) ∂stdG := by
  have hx (x : ℝ) : LG (F x) := hF.comp (f := fun z => (x, z)) (by fun_prop)
  exact
    { eg := fun hg => EG.integral (hg.comp hF)
      const := by simp
      const_mul := integral_const_mul _ _
      add' := fun hf hg => eg_integral_add (hf.comp (hx _)) (hg.comp (hx _))
      pos' := fun h hg => eg_integral_pos (fun _ => h _) (hg.comp (hx _))
      nonneg := fun h => integral_nonneg fun _ => h _ }

section reweight

variable {T : (ℝ → ℝ) → ℝ → ℝ} {ρ W g : ℝ → ℝ} {m v K a : ℝ}

theorem exp_sub_one_le (t : ℝ) : exp t - 1 ≤ t * exp t := by
  have : exp (-t) * exp t = 1 := by simp [← exp_add]
  nlinarith [add_one_le_exp (-t), exp_pos t]

theorem reweight_energy (hT : Markov T) (x : ℝ) (hρ : LG ρ) (hW : EG W) (hm : 0 < m) (h0 : ∀ z, 0 ≤ ρ z)
    (h1 : ∀ z, ρ z ≤ v * W z) (h2 : ∀ z, exp (m * ρ z) - 1 ≤ v * W z) :
    log (T (fun z => exp (m * ρ z)) x) / m ≤ T ρ x + v ^ 2 * T (fun z => W z ^ 2) x := by
  have h : T (fun z => exp (m * ρ z)) x ≤ T (fun z => 1 + m * (ρ z + v ^ 2 * W z ^ 2)) x := by
    refine hT.mono fun z => ?_
    --> z : ℝ  ⊢ rexp (m * ρ z) ≤ 1 + m * (ρ z + v ^ 2 * W z ^ 2)
    nlinarith [exp_sub_one_le (m * ρ z), mul_le_mul (h2 z) (h1 z) (h0 z) ((h0 z).trans (h1 z))]
  rw [hT.add, hT.const, hT.const_mul, hT.add, hT.const_mul] at h
  --> h : T (fun z => rexp (m * ρ z)) x ≤ 1 + m * (T ρ x + v ^ 2 * T (fun z => W z ^ 2) x)
  rw [div_le_iff₀ hm]
  --> ⊢ log (T (fun z => rexp (m * ρ z)) x) ≤ (T ρ x + v ^ 2 * T (fun z => W z ^ 2) x) * m
  linarith [log_le_sub_one_of_pos (hT.pos (x := x) fun z => exp_pos (m * ρ z))]

theorem reweight_weak (hT : Markov T) (x : ℝ) (hρ : LG ρ) (hW : EG W) (hg : EG g) (hm : 0 < m) (h0 : ∀ z, 0 ≤ ρ z)
    (h1 : ∀ z, |g z - a| ≤ K * W z) (h2 : ∀ z, exp (m * ρ z) - 1 ≤ v * W z) :
    |T g x - T (fun z => g z * exp (m * ρ z)) x / T (fun z => exp (m * ρ z)) x| ≤
      K * v * T (fun z => (T W x + W z) * W z) x := by
  have e1 (z) : 1 ≤ exp (m * ρ z) := one_le_exp (mul_nonneg hm.le (h0 z))
  have Z1 : 1 ≤ T (fun z => exp (m * ρ z)) x := hT.const_le e1
  have b := hT.abs_mono (x := x) h1
  --> b : |T (fun y => g y - a) x| ≤ T (fun y => K * W y) x
  rw [hT.sub, hT.const, hT.const_mul] at b
  --> b : |T g x - a| ≤ K * T W x
  have c (z) : |T g x * exp (m * ρ z) - g z * exp (m * ρ z) - (T g x - g z)| ≤ K * v * ((T W x + W z) * W z) := by
    have : |T g x - g z| ≤ K * (T W x + W z) := by linarith [abs_sub_le (T g x) a (g z), abs_sub_comm a (g z), h1 z]
    rw [← sub_mul, ← mul_sub_one, abs_mul, abs_of_nonneg (sub_nonneg.2 (e1 z))]
    --> ⊢ |T g x - g z| * (rexp (m * ρ z) - 1) ≤ K * v * ((T W x + W z) * W z)
    linarith [mul_le_mul this (h2 z) (sub_nonneg.2 (e1 z)) ((abs_nonneg _).trans this)]
  have d := hT.abs_mono (x := x) c
  --> d : |T (fun y => T g x * rexp (m * ρ y) - g y * rexp (m * ρ y) - (T g x - g y)) x| ≤ T (fun y => K * v * ((T W x + W y) * W y)) x
  rw [hT.sub, hT.sub, hT.sub, hT.const, hT.const_mul, hT.const_mul, sub_self, sub_zero] at d
  --> d : |T g x * T (fun y => rexp (m * ρ y)) x - T (fun y => g y * rexp (m * ρ y)) x| ≤ K * v * T (fun y => (T W x + W y) * W y) x
  rw [sub_div' (by positivity), abs_div]
  --> ⊢ |T g x * T (fun z => rexp (m * ρ z)) x - T (fun z => g z * rexp (m * ρ z)) x| / |T (fun z => rexp (m * ρ z)) x| ≤ …
  exact (div_le_self (abs_nonneg _) (Z1.trans (le_abs_self _))).trans d

end reweight

variable {β m v x : ℝ} {φ : ℝ → ℝ}

/-- The Euler step. -/
def euler (m v : ℝ) (φ : ℝ → ℝ) (x z : ℝ) : ℝ := x + m * deriv φ x * v + √v * z

/-- The Bregman remainder. -/
def breg (φ : ℝ → ℝ) (x y : ℝ) : ℝ := φ y - φ x - deriv φ x * (y - x)

/-- A function of the noise that dominates all error terms. -/
def dom (β z : ℝ) : ℝ := (β + |z|) + β * (β + |z|) ^ 2 + β ^ 2 * (β + |z|) ^ 2 * exp (β * (2 * (β + |z|)))

theorem eg_dom : EG (dom β) := by unfold dom; /-> ⊢ EG fun z => β + |z| + β * (β + |z|) ^ 2 + β ^ 2 * (β + |z|) ^ 2 * rexp (β * (2 * (β + |z|))) -/ fun_prop

theorem lg_euler (hφ : SP φ) : LG fun p : ℝ × ℝ => euler m v φ p.1 p.2 := by unfold euler; /-> ⊢ LG fun p => p.1 + m * deriv φ p.1 * v + √v * p.2 -/ fun_prop

theorem breg_nonneg (hφ : Pot β φ) (y : ℝ) : 0 ≤ breg φ x y := by unfold breg; /-> ⊢ 0 ≤ φ y - φ x - deriv φ x * (y - x) -/ linarith [hφ.tangent_le x y]

theorem le_dom (hφ : Pot β φ) (hm : 0 < m) (hmβ : m ≤ β) (hv : 0 ≤ v) (hv1 : v ≤ 1) (x z : ℝ) :
    |euler m v φ x z - x| ≤ √v * dom β z ∧ breg φ x (euler m v φ x z) ≤ v * dom β z ∧
      exp (m * breg φ x (euler m v φ x z)) - 1 ≤ v * dom β z := by
  have hβ := hφ.β_pos
  --> hβ : 0 < β
  have s1 : √v ≤ 1 := sqrt_le_one.2 hv1
  have s2 := sq_sqrt hv
  --> s2 : √v ^ 2 = v
  have s3 : v ≤ √v := by nlinarith [sqrt_nonneg v]
  have a : |euler m v φ x z - x| ≤ √v * (β + |z|) := by
    rw [euler, add_assoc, add_sub_cancel_left]
    --> ⊢ |m * deriv φ x * v + √v * z| ≤ √v * (β + |z|)
    grw [abs_add_le, abs_mul, abs_mul, abs_mul, hφ.abs_d_le, abs_of_pos hm, abs_of_nonneg hv,
      abs_of_nonneg (sqrt_nonneg v)]
    --> ⊢ m * 1 * v + √v * |z| ≤ √v * (β + |z|)
    nlinarith
  unfold dom
  --> ⊢ |euler m v φ x z - x| ≤ √v * (β + |z| + β * (β + |z|) ^ 2 + β ^ 2 * (β + |z|) ^ 2 * rexp (β * (2 * (β + |z|)))) ∧ breg φ x (euler m v φ x z) ≤ v * (β + |z| + β * (β + |z|) ^ 2 + β ^ 2 * (β + |z|) ^ 2 * rexp (β * (2 * (β + |z|)))) ∧ … ≤ v * (β + |z| + β * (β + |z|) ^ 2 + β ^ 2 * (β + |z|) ^ 2 * rexp (β * (2 * (β + |z|))))
  generalize euler m v φ x z = y at *
  --> y : ℝ;  a : |y - x| ≤ √v * (β + |z|)  ⊢ |y - x| ≤ … ∧ breg φ x y ≤ … ∧ rexp (m * breg φ x y) - 1 ≤ …
  have hw : 0 ≤ β + |z| := by positivity
  generalize β + |z| = w at *
  --> w : ℝ;  a : |y - x| ≤ √v * w;  hw : 0 ≤ w
  --> ⊢ |y - x| ≤ √v * (w + β * w ^ 2 + β ^ 2 * w ^ 2 * rexp (β * (2 * w))) ∧ breg φ x y ≤ v * (w + β * w ^ 2 + β ^ 2 * w ^ 2 * rexp (β * (2 * w))) ∧ rexp (m * breg φ x y) - 1 ≤ v * (w + β * w ^ 2 + β ^ 2 * w ^ 2 * rexp (β * (2 * w)))
  have b0 := breg_nonneg (x := x) hφ y
  --> b0 : 0 ≤ breg φ x y
  have b1 : breg φ x y ≤ |deriv φ y - deriv φ x| * |y - x| := by
    grw [← abs_mul, ← le_abs_self, breg]
    --> ⊢ φ y - φ x - deriv φ x * (y - x) ≤ (deriv φ y - deriv φ x) * (y - x)
    linarith [hφ.tangent_le y x]
  have b2 : breg φ x y ≤ v * (β * w ^ 2) := by
    grw [b1, hφ.d_lip, a, a]
    --> ⊢ β * (√v * w) * (√v * w) ≤ v * (β * w ^ 2)
    exact le_of_eq (by linear_combination β * w ^ 2 * s2)
  have b3 : breg φ x y ≤ 2 * w := by
    grw [b1, a, s1, abs_sub, hφ.abs_d_le, hφ.abs_d_le]
    --> ⊢ (1 + 1) * (1 * w) ≤ 2 * w
    linarith
  have p1 : 0 ≤ β * w ^ 2 := by positivity
  have p2 : 0 ≤ β ^ 2 * w ^ 2 * exp (β * (2 * w)) := by positivity
  refine ⟨a.trans (by gcongr; linarith), b2.trans (by gcongr; linarith), (exp_sub_one_le _).trans ?_⟩
  --> ⊢ m * breg φ x y * rexp (m * breg φ x y) ≤ v * (w + β * w ^ 2 + β ^ 2 * w ^ 2 * rexp (β * (2 * w)))
  calc _ ≤ β * (v * (β * w ^ 2)) * exp (β * (2 * w)) := by gcongr
    _ ≤ _ := by nlinarith

/-- Cameron–Martin: the exact step is the Euler step, reweighted by the Bregman remainder. -/
theorem heat_eq_euler (hv : 0 ≤ v) (g : ℝ → ℝ) : heat v (fun y => g y * exp (m * φ y)) x =
    exp (m * (φ x + m * v * deriv φ x ^ 2 / 2)) *
      ∫ z, g (euler m v φ x z) * exp (m * breg φ x (euler m v φ x z)) ∂stdG := by
  have this (y) : g y * exp (m * φ y) =
      exp (m * (φ x - deriv φ x * x)) * (g y * exp (m * breg φ x y) * exp (m * deriv φ x * y)) := by
    rw [mul_assoc, mul_left_comm, ← exp_add, ← exp_add, breg]
    --> ⊢ g y * rexp (m * φ y) = g y * rexp (m * (φ x - deriv φ x * x) + (m * (φ y - φ x - deriv φ x * (y - x)) + m * deriv φ x * y))
    ring_nf
  simp only [this]
  --> ⊢ heat v (fun y => rexp (m * (φ x - deriv φ x * x)) * (g y * rexp (m * breg φ x y) * rexp (m * deriv φ x * y))) x = …
  rw [(markov_heat v).const_mul, heat_mul_exp hv, ← mul_assoc, ← exp_add]
  --> ⊢ rexp (m * (φ x - deriv φ x * x) + (m * deriv φ x * x + (m * deriv φ x) ^ 2 * v / 2)) * heat v (fun y => g y * rexp (m * breg φ x y)) (x + m * deriv φ x * v) = …
  congr 2
  --> ⊢ m * (φ x - deriv φ x * x) + … = m * (φ x + m * v * deriv φ x ^ 2 / 2)
  ring

/-- The errors of one Euler step are at most `e * v`. -/
structure StepBound (β e m v : ℝ) (φ : ℝ → ℝ) : Prop where
  weak : ∀ g, BS g → (∀ y, |deriv g y| ≤ 2 * β) → ∀ x, |∫ z, g (euler m v φ x z) ∂stdG - tilt m v φ g x| ≤ e * v
  energy : ∀ x, ch m v φ x + m * v * deriv φ x ^ 2 / 2 ≤ ∫ z, φ (euler m v φ x z) ∂stdG + e * v

theorem exists_stepBound (β : ℝ) {e : ℝ} (he : 0 < e) :
    ∀ᶠ v in 𝓝 (0 : ℝ), ∀ m φ, Pot β φ → 0 < m → m ≤ β → 0 ≤ v → StepBound β e m v φ := by
  have small (f : ℝ → ℝ) (hf : ContinuousAt f 0) (h : f 0 = 0) : ∀ᶠ v in 𝓝 0, f v ≤ e :=
    hf.eventually (eventually_le_nhds (h.trans_lt he))
  filter_upwards [eventually_le_nhds one_pos, small (fun v => v * ∫ z, dom β z ^ 2 ∂stdG) (by fun_prop) (by simp),
    small (fun v => 2 * β * √v * ∫ z, (∫ z, dom β z ∂stdG + dom β z) * dom β z ∂stdG) (by fun_prop) (by simp)]
    with v hv1 e1 e2 m φ hφ hm hmβ hv
  --> v : ℝ;  hv1 : v ≤ 1;  e1 : v * ∫ (z : ℝ), dom β z ^ 2 ∂stdG ≤ e
  --> e2 : 2 * β * √v * ∫ (z : ℝ), (∫ (z : ℝ), dom β z ∂stdG + dom β z) * dom β z ∂stdG ≤ e;  m : ℝ
  --> φ : ℝ → ℝ;  hφ : Pot β φ;  hm : 0 < m;  hmβ : m ≤ β;  hv : 0 ≤ v
  have hT := markov_kernel (fun _ z => z) (by fun_prop)
  --> hT : Markov fun g x => ∫ (z : ℝ), g z ∂stdG
  have hβ := hφ.β_pos
  --> hβ : 0 < β
  have hsp := hφ.sp
  --> hsp : SP φ
  have hE (x) : LG (euler m v φ x) := by unfold euler; /-> ⊢ LG fun z => x + m * deriv φ x * v + √v * z -/ fun_prop
  have hρ (x) : LG fun z => breg φ x (euler m v φ x z) := by unfold breg; /-> ⊢ LG fun z => φ (euler m v φ x z) - φ x - deriv φ x * (euler m v φ x z - x) -/ fun_prop
  have D := le_dom hφ hm hmβ hv hv1
  --> D : ∀ (x z : ℝ), |euler m v φ x z - x| ≤ √v * dom β z ∧ breg φ x (euler m v φ x z) ≤ v * dom β z ∧ rexp (m * breg φ x (euler m v φ x z)) - 1 ≤ v * dom β z
  have Z (x) := heat_eq_euler (m := m) (φ := φ) (x := x) hv fun _ => 1
  --> Z : ∀ (x : ℝ), heat v (fun y => 1 * rexp (m * φ y)) x = rexp (m * (φ x + m * v * deriv φ x ^ 2 / 2)) * ∫ (z : ℝ), 1 * rexp (m * breg φ x (euler m v φ x z)) ∂stdG
  simp only [one_mul] at Z
  --> Z : ∀ (x : ℝ), heat v (fun y => rexp (m * φ y)) x = … * ∫ (z : ℝ), … ∂stdG
  refine ⟨fun g hg hK x => ?_, fun x => ?_⟩
  --> g : ℝ → ℝ;  hg : BS g;  hK : ∀ (y : ℝ), |deriv g y| ≤ 2 * β;  x : ℝ
  --> ⊢ |∫ (z : ℝ), g (euler m v φ x z) ∂stdG - tilt m v φ g x| ≤ e * v
  · rw [tilt, Z, heat_eq_euler hv, mul_div_mul_left _ _ (exp_ne_zero _)]
    --> ⊢ |… - (∫ (z : ℝ), g (euler m v φ x z) * rexp (m * breg φ x (euler m v φ x z)) ∂stdG) / ∫ (z : ℝ), rexp (m * breg φ x (euler m v φ x z)) ∂stdG| ≤ e * v
    refine (reweight_weak (a := g x) (K := 2 * β * √v) hT 0 (hρ x) eg_dom (hg.eg.comp (hE x)) hm
      (fun z => breg_nonneg hφ _) (fun z => ?_) fun z => (D x z).2.2).trans (by nlinarith)
    --> z : ℝ  ⊢ |g (euler m v φ x z) - g x| ≤ 2 * β * √v * dom β z
    grw [lip_of_deriv hK _ _, (D x z).1, ← mul_assoc]
  --> x : ℝ  ⊢ ch m v φ x + m * v * deriv φ x ^ 2 / 2 ≤ ∫ (z : ℝ), φ (euler m v φ x z) ∂stdG + e * v
  · have a := reweight_energy hT 0 (hρ x) eg_dom hm (fun z => breg_nonneg hφ _) (fun z => (D x z).2.1)
      fun z => (D x z).2.2
    --> a : log (∫ (z : ℝ), (fun z => rexp (m * breg φ x (euler m v φ x z))) z ∂stdG) / m ≤ ∫ (z : ℝ), breg φ x (euler m v φ x z) ∂stdG + v ^ 2 * ∫ (z : ℝ), (fun z => dom β z ^ 2) z ∂stdG
    have b (z) : φ (euler m v φ x z) =
        breg φ x (euler m v φ x z) + ((φ x + m * v * deriv φ x ^ 2) + deriv φ x * √v * z) := by
      unfold breg euler; /-> ⊢ φ (x + m * deriv φ x * v + √v * z) = φ (x + m * deriv φ x * v + √v * z) - φ x - deriv φ x * (x + m * deriv φ x * v + √v * z - x) + … -/ ring
    simp only [b]
    --> ⊢ … ≤ ∫ (z : ℝ), breg φ x (euler m v φ x z) + (φ x + m * v * deriv φ x ^ 2 + deriv φ x * √v * z) ∂stdG + e * v
    rw [ch, Z, log_mul (exp_ne_zero _) (eg_integral_pos (fun _ => exp_pos _) ((hρ x).const_mul m).exp).ne', log_exp,
      add_div, mul_div_cancel_left₀ _ hm.ne', eg_integral_add (hρ x).eg, eg_integral_add, integral_const_mul, stdG_id,
      hT.const (x := 0)]
    --> ⊢ φ x + m * v * deriv φ x ^ 2 / 2 + log (∫ (z : ℝ), rexp (m * breg φ x (euler m v φ x z)) ∂stdG) / m + m * v * deriv φ x ^ 2 / 2 ≤ ∫ (z : ℝ), breg φ x (euler m v φ x z) ∂stdG + (φ x + m * v * deriv φ x ^ 2 + deriv φ x * √v * 0) + e * v
    nlinarith

end SG.L1

end

end

section -- SG.L1.Chain



/-! The Euler chain of a fine schedule nearly attains its overlaps and its gain. -/

noncomputable section

namespace SG.L1

open Real Finset MeasureTheory Filter Topology

variable {F : ℕ → ℝ → ℝ → ℝ} {g u : ℝ → ℝ} {β e : ℝ} {m q : ℕ → ℝ} {N j k : ℕ}

theorem chain_self : chain F k k g = g := by simp [chain]

theorem chain_step (h : j < k) (x : ℝ) : chain F j k g x = ∫ z, chain F (j + 1) k g (F j x z) ∂stdG := by
  rw [chain, show k - j = k - (j + 1) + 1 by omega]
  --> ⊢ List.foldr (fun i f x => ∫ (z : ℝ), f (F i x z) ∂stdG) g (List.range' j (k - (j + 1) + 1)) x = …
  rfl

theorem chain_succ : chain F 0 (k + 1) g = chain F 0 k fun x => ∫ z, g (F k x z) ∂stdG := by
  simp [chain, List.range'_concat]

theorem markov_chain (hF : ∀ k, LG fun p : ℝ × ℝ => F k p.1 p.2) (j k : ℕ) : Markov (chain F j k) := by
  unfold chain
  --> ⊢ Markov fun g => List.foldr (fun i f x => ∫ (z : ℝ), f (F i x z) ∂stdG) g (List.range' j (k - j))
  induction List.range' j (k - j) with
  --> ⊢ Markov fun g => List.foldr (fun i f x => ∫ (z : ℝ), f (F i x z) ∂stdG) g []
  | nil => exact markov_id
  --> i : ℕ;  L : List ℕ;  ih : Markov fun g => List.foldr (fun i f x => ∫ (z : ℝ), f (F i x z) ∂stdG) g L
  --> ⊢ Markov fun g => List.foldr (fun i f x => ∫ (z : ℝ), f (F i x z) ∂stdG) g (i :: L)
  | cons i L ih => exact (markov_kernel _ (hF i)).comp ih

/-- The Euler chain of a schedule. -/
def eulerF (β : ℝ) (m q : ℕ → ℝ) (N k : ℕ) : ℝ → ℝ → ℝ := euler (m k) (q (k + 1) - q k) (Phi β m q N (k + 1))

theorem markov_eulerF (β : ℝ) (m q : ℕ → ℝ) (N j k : ℕ) : Markov (chain (eulerF β m q N) j k) :=
  markov_chain (fun _ => lg_euler sp_Phi) j k

/-- All steps of the schedule are short enough for the error rate `e`. -/
def Fine (β e : ℝ) (m q : ℕ → ℝ) (N : ℕ) : Prop := ∀ k < N, StepBound β e (m k) (q (k + 1) - q k) (Phi β m q N (k + 1))

theorem chain_sub_Tr (hS : Sched β m q N) (H : Fine β e m q N) (hjk : j ≤ k) (hk : k ≤ N) (hg : BS g)
    (hd : ∀ y, |deriv g y| ≤ 2 * deriv (deriv (Phi β m q N k)) y) (x : ℝ) :
    |chain (eulerF β m q N) j k g x - Tr β m q N j k g x| ≤ e * (q k - q j) := by
  induction hjk using Nat.decreasingInduction generalizing x with
  --> ⊢ |chain (eulerF β m q N) k k g x - Tr β m q N k k g x| ≤ e * (q k - q k)
  | self => simp [chain_self]
  | of_succ j hj ih =>
    --> hj : j < k
    --> ih : ∀ (x : ℝ), |chain (eulerF β m q N) (j + 1) k g x - Tr β m q N (j + 1) k g x| ≤ e * (q k - q (j + 1))
    have a := (markov_kernel (eulerF β m q N j) (lg_euler sp_Phi)).abs_sub_le_const (x := x) ih
      ((markov_eulerF ..).eg hg.eg) (eg_Tr hg.eg)
    --> a : |∫ (z : ℝ), chain (eulerF β m q N) (j + 1) k g (eulerF β m q N j x z) ∂stdG - ∫ (z : ℝ), Tr β m q N (j + 1) k g (eulerF β m q N j x z) ∂stdG| ≤ e * (q k - q (j + 1))
    have b := (H j (by omega)).weak (Tr β m q N (j + 1) k g) (bs_Tr hg)
      (fun y => by linarith [hS.dom_Tr (j := j + 1) hj hk hd y, (hS.pot (j + 1)).dd_le_β y]) x
    --> b : |∫ (z : ℝ), Tr β m q N (j + 1) k g (euler (m j) (q (j + 1) - q j) (Phi β m q N (j + 1)) x z) ∂stdG - tilt (m j) (q (j + 1) - q j) (Phi β m q N (j + 1)) (Tr β m q N (j + 1) k g) x| ≤ e * (q (j + 1) - q j)
    rw [chain_step hj, Tr_step hj hk]
    --> ⊢ |∫ (z : ℝ), chain (eulerF β m q N) (j + 1) k g (eulerF β m q N j x z) ∂stdG - tilt (m j) (q (j + 1) - q j) (Phi β m q N (j + 1)) (Tr β m q N (j + 1) k g) x| ≤ e * (q k - q j)
    exact (abs_sub_le _ _ _).trans ((add_le_add a b).trans (by linarith))

theorem abs_tanh_le (x : ℝ) : |tanh x| ≤ 1 := (abs_tanh_lt_one x).le

theorem chainOv_sub (hS : Sched β m q N) (H : Fine β e m q N) (he : 0 ≤ e) (hk : k ≤ N) :
    |chainOv (eulerF β m q N) (deriv (lcosh β)) N k - ov β m q N k| ≤ 2 * e * (q N - q 0) := by
  have hφ := hS.pot N
  --> hφ : Pot β (Phi β m q N N)
  have hM := markov_eulerF β m q N k N
  --> hM : Markov (chain (eulerF β m q N) k N)
  have a (x) : |chain (eulerF β m q N) k N (deriv (Phi β m q N N)) x ^ 2 - deriv (Phi β m q N k) x ^ 2| ≤
      (1 + 1) * (e * (q N - q k)) := by
    have b := chain_sub_Tr hS H hk le_rfl hφ.bs (fun y => by linarith [hφ.dd_nonneg y, abs_of_nonneg (hφ.dd_nonneg y)]) x
    --> b : |chain (eulerF β m q N) k N (deriv (Phi β m q N N)) x - Tr β m q N k N (deriv (Phi β m q N N)) x| ≤ e * (q N - q k)
    rw [hS.Tr_deriv hk le_rfl] at b
    --> b : |chain (eulerF β m q N) k N (deriv (Phi β m q N N)) x - deriv (Phi β m q N k) x| ≤ e * (q N - q k)
    grw [sq_sub_sq, abs_mul, abs_add_le, (hS.pot k).abs_d_le, hM.abs_le_const hφ.abs_d_le hφ.bs.eg, b]
  have b := (markov_eulerF β m q N 0 k).abs_sub_le_const (x := 1 / 4) a ((hM.eg hφ.bs.eg).pow 2)
  --> b : |chain (eulerF β m q N) 0 k (fun y => chain (eulerF β m q N) k N (deriv (Phi β m q N N)) y ^ 2) (1 / 4) - chain (eulerF β m q N) 0 k (fun y => deriv (Phi β m q N k) y ^ 2) (1 / 4)| ≤ (1 + 1) * (e * (q N - q k))
  have c := chain_sub_Tr hS H k.zero_le hk (by fun_prop) (hS.pot k).dom_sq (1 / 4)
  --> c : |chain (eulerF β m q N) 0 k (fun y => deriv (Phi β m q N k) y ^ 2) (1 / 4) - Tr β m q N 0 k (fun y => deriv (Phi β m q N k) y ^ 2) (1 / 4)| ≤ e * (q k - q 0)
  rw [Phi_self] at b
  --> b : |chain (eulerF β m q N) 0 k (fun y => chain (eulerF β m q N) k N (deriv (lcosh β)) y ^ 2) (1 / 4) - …| ≤ (1 + 1) * (e * (q N - q k))
  exact (abs_sub_le _ _ _).trans ((add_le_add b c).trans (by nlinarith [hS.q_mono k.zero_le hk]))

/-- One step of the energy balance, for any guess `M` of the final spin. -/
theorem StepBound.gain {m v : ℝ} {φ M : ℝ → ℝ} (H : StepBound β e m v φ) (hφ : SP φ) (hM : EG M) (h0 : 0 ≤ m * v) (x : ℝ) :
    ch m v φ x - x * ∫ z, M (euler m v φ x z) ∂stdG ≤
      ∫ z, φ (euler m v φ x z) - euler m v φ x z * M (euler m v φ x z) ∂stdG + √v * ∫ z, z * M (euler m v φ x z) ∂stdG
        + m * v / 2 * (∫ z, M (euler m v φ x z) ∂stdG) ^ 2 + e * v := by
  have hE : LG (euler m v φ x) := by unfold euler; fun_prop
  have a (z y) : euler m v φ x z * y = (x + m * deriv φ x * v) * y + √v * (z * y) := by unfold euler; /-> ⊢ (x + m * deriv φ x * v + √v * z) * y = (x + m * deriv φ x * v) * y + √v * (z * y) -/ ring
  have b := H.energy x
  --> b : ch m v φ x + m * v * deriv φ x ^ 2 / 2 ≤ ∫ (z : ℝ), φ (euler m v φ x z) ∂stdG + e * v
  generalize euler m v φ x = Y at *
  --> Y : ℝ → ℝ;  hE : LG Y;  a : ∀ (z y : ℝ), Y z * y = (x + m * deriv φ x * v) * y + √v * (z * y)
  --> b : ch m v φ x + m * v * deriv φ x ^ 2 / 2 ≤ ∫ (z : ℝ), φ (Y z) ∂stdG + e * v
  --> ⊢ ch m v φ x - x * ∫ (z : ℝ), M (Y z) ∂stdG ≤ ∫ (z : ℝ), φ (Y z) - Y z * M (Y z) ∂stdG + √v * ∫ (z : ℝ), z * M (Y z) ∂stdG + m * v / 2 * (∫ (z : ℝ), M (Y z) ∂stdG) ^ 2 + e * v
  simp only [a]
  --> ⊢ … ≤ ∫ (z : ℝ), φ (Y z) - ((x + m * deriv φ x * v) * M (Y z) + √v * (z * M (Y z))) ∂stdG + √v * ∫ (z : ℝ), z * M (Y z) ∂stdG + … + e * v
  rw [eg_integral_sub, eg_integral_add, integral_const_mul, integral_const_mul]
  --> ⊢ … ≤ ∫ (z : ℝ), φ (Y z) ∂stdG - ((x + m * deriv φ x * v) * ∫ (a : ℝ), M (Y a) ∂stdG + √v * ∫ (a : ℝ), a * M (Y a) ∂stdG) + √v * ∫ (z : ℝ), z * M (Y z) ∂stdG + … + e * v
  linarith [mul_nonneg h0 (sq_nonneg (deriv φ x - ∫ z, M (Y z) ∂stdG))]

theorem Phi_le_chain (hS : Sched β m q N) (H : Fine β e m q N) (hF : F = eulerF β m q N) (hu : EG u) (hk : k ≤ N) :
    Phi β m q N 0 (1 / 4) ≤ chain F 0 N u (1 / 4) / 4 + chain F 0 k (fun x => Phi β m q N k x - x * chain F k N u x) (1 / 4)
      + ∑ i ∈ range k, √(q (i + 1) - q i) * chainCorr F u N i
      + (∑ i ∈ range k, m i * (q (i + 1) - q i) * chainOv F u N i) / 2 + e * (q k - q 0) := by
  have hT (j k) : Markov (chain F j k) := hF ▸ markov_eulerF ..
  induction k with
  --> hk : 0 ≤ N
  --> ⊢ Phi β m q N 0 (1 / 4) ≤ chain F 0 N u (1 / 4) / 4 + chain F 0 0 (fun x => Phi β m q N 0 x - x * chain F 0 N u x) (1 / 4) + ∑ i ∈ range 0, … + (∑ i ∈ range 0, …) / 2 + e * (q 0 - q 0)
  | zero => simp only [chain_self, sum_range_zero]; /-> ⊢ Phi β m q N 0 (1 / 4) ≤ chain F 0 N u (1 / 4) / 4 + (Phi β m q N 0 (1 / 4) - 1 / 4 * chain F 0 N u (1 / 4)) + 0 + 0 / 2 + e * (q 0 - q 0) -/ linarith
  | succ k ih =>
    --> ih : k ≤ N → Phi β m q N 0 (1 / 4) ≤ chain F 0 N u (1 / 4) / 4 + chain F 0 k (fun x => Phi β m q N k x - x * chain F k N u x) (1 / 4) + ∑ i ∈ range k, √(q (i + 1) - q i) * chainCorr F u N i + (∑ i ∈ range k, m i * (q (i + 1) - q i) * chainOv F u N i) / 2 + e * (q k - q 0)
    --> hk : k + 1 ≤ N
    --> ⊢ Phi β m q N 0 (1 / 4) ≤ chain F 0 N u (1 / 4) / 4 + chain F 0 (k + 1) (fun x => Phi β m q N (k + 1) x - x * chain F (k + 1) N u x) (1 / 4) + ∑ i ∈ range (k + 1), … + (∑ i ∈ range (k + 1), …) / 2 + e * (q (k + 1) - q 0)
    have h1 := (hT k N).eg hu
    --> h1 : EG (chain F k N u)
    have h2 := (hT (k + 1) N).eg hu
    --> h2 : EG (chain F (k + 1) N u)
    have h3 : LG fun p : ℝ × ℝ => F k p.1 p.2 := hF ▸ lg_euler sp_Phi
    have a := (H k hk).gain sp_Phi h2 (mul_nonneg (hS.m_pos k hk).le (sub_nonneg.2 (hS.q_le k hk)))
    rw [← eulerF, ← hF, ← Phi_step hk] at a
    --> a : ∀ (x : ℝ), Phi β m q N k x - x * ∫ (z : ℝ), chain F (k + 1) N u (F k x z) ∂stdG ≤ ∫ (z : ℝ), Phi β m q N (k + 1) (F k x z) - F k x z * chain F (k + 1) N u (F k x z) ∂stdG + √(q (k + 1) - q k) * ∫ (z : ℝ), z * chain F (k + 1) N u (F k x z) ∂stdG + m k * (q (k + 1) - q k) / 2 * (∫ (z : ℝ), chain F (k + 1) N u (F k x z) ∂stdG) ^ 2 + e * (q (k + 1) - q k)
    simp only [← chain_step hk] at a
    --> a : ∀ (x : ℝ), Phi β m q N k x - x * chain F k N u x ≤ … + m k * (q (k + 1) - q k) / 2 * chain F k N u x ^ 2 + e * (q (k + 1) - q k)
    have T := hT 0 k
    --> T : Markov (chain F 0 k)
    have b := T.mono (x := 1 / 4) a
    --> b : chain F 0 k (fun y => Phi β m q N k y - y * chain F k N u y) (1 / 4) ≤ chain F 0 k (fun y => ∫ (z : ℝ), Phi β m q N (k + 1) (F k y z) - F k y z * chain F (k + 1) N u (F k y z) ∂stdG + √(q (k + 1) - q k) * ∫ (z : ℝ), z * chain F (k + 1) N u (F k y z) ∂stdG + m k * (q (k + 1) - q k) / 2 * chain F k N u y ^ 2 + e * (q (k + 1) - q k)) (1 / 4)
    rw [T.add, T.add, T.add, T.const, T.const_mul, T.const_mul, ← chainOv, ← chainCorr] at b
    --> b : … ≤ chain F 0 k (fun y => …) (1 / 4) + √(q (k + 1) - q k) * chainCorr F u N k + m k * (q (k + 1) - q k) / 2 * chainOv F u N k + e * (q (k + 1) - q k)
    rw [chain_succ, sum_range_succ, sum_range_succ]
    --> ⊢ Phi β m q N 0 (1 / 4) ≤ chain F 0 N u (1 / 4) / 4 + chain F 0 k (fun x => ∫ (z : ℝ), Phi β m q N (k + 1) (F k x z) - F k x z * chain F (k + 1) N u (F k x z) ∂stdG) (1 / 4) + (∑ x ∈ range k, √(q (x + 1) - q x) * chainCorr F u N x + √(q (k + 1) - q k) * chainCorr F u N k) + (∑ x ∈ range k, m x * (q (x + 1) - q x) * chainOv F u N x + m k * (q (k + 1) - q k) * chainOv F u N k) / 2 + e * (q (k + 1) - q 0)
    linarith [ih (by omega)]

/-- The chain `F` with output `u` attains the overlaps and the gain of the schedule, up to `ε`. -/
structure Good (β ε : ℝ) (m q : ℕ → ℝ) (N : ℕ) (F : ℕ → ℝ → ℝ → ℝ) (u : ℝ → ℝ) : Prop where
  contF : ∀ k, Continuous fun p : ℝ × ℝ => F k p.1 p.2
  contu : Continuous u
  bdd : ∀ x, |u x| ≤ 1
  mean : -1 ≤ chain F 0 N u (1 / 4)
  ov : ∀ k ≤ N, |chainOv F u N k - ov β m q N k| ≤ ε
  gain : Phi β m q N 0 (1 / 4) - (∑ k ∈ range N, m k * (q (k + 1) - q k) * chainOv F u N k) / 2
    - (13 * (1 - chainOv F u N N) + 1 / 10 ^ 21) / β - ε ≤ chainGain F u (fun k => √(q (k + 1) - q k)) N

theorem exists_good {ε : ℝ} (hβ : 0 < β) (hε : 0 < ε) : ∀ᶠ δ in 𝓝 (0 : ℝ), ∀ (m q : ℕ → ℝ) (N : ℕ),
    Sched β m q N → q 0 = 0 → q N ≤ 2 → (∀ k < N, q (k + 1) - q k ≤ δ) → ∃ F u, Good β ε m q N F u := by
  have he : 0 < ε / 4 := by positivity
  obtain ⟨l, r, ⟨hl, hr⟩, h⟩ := (exists_stepBound β he).exists_Ioo_subset
  --> l r : ℝ
  --> h : Set.Ioo l r ⊆ {x | ∀ (m : ℝ) (φ : ℝ → ℝ), Pot β φ → 0 < m → m ≤ β → 0 ≤ x → StepBound β (ε / 4) m x φ}
  --> hl : l < 0;  hr : 0 < r
  filter_upwards [eventually_lt_nhds hr] with δ hδ m q N hS q0 qN mesh
  --> δ : ℝ;  hδ : δ < r;  m q : ℕ → ℝ;  N : ℕ;  hS : Sched β m q N;  q0 : q 0 = 0;  qN : q N ≤ 2
  --> mesh : ∀ k < N, q (k + 1) - q k ≤ δ
  have H : Fine β (ε / 4) m q N := fun k hk =>
    have hv := sub_nonneg.2 (hS.q_le k hk)
    h ⟨hl.trans_le hv, (mesh k hk).trans_lt hδ⟩ _ _ (hS.pot _) (hS.m_pos k hk) (hS.m_le k hk) hv
  have hφ := pot_lcosh hβ
  --> hφ : Pot β (lcosh β)
  have T := markov_eulerF β m q N 0 N
  --> T : Markov (chain (eulerF β m q N) 0 N)
  refine ⟨eulerF β m q N, deriv (lcosh β), fun k => (lg_euler sp_Phi).cont, hφ.bs.cont, hφ.abs_d_le,
    (abs_le.1 (T.abs_le_const hφ.abs_d_le)).1, fun k hk => (chainOv_sub hS H he.le hk).trans (by nlinarith), ?_⟩
  --> ⊢ Phi β m q N 0 (1 / 4) - (∑ k ∈ range N, m k * (q (k + 1) - q k) * chainOv (eulerF β m q N) (deriv (lcosh β)) N k) / 2 - (13 * (1 - chainOv (eulerF β m q N) (deriv (lcosh β)) N N) + 1 / 10 ^ 21) / β - ε ≤ chainGain (eulerF β m q N) (deriv (lcosh β)) (fun k => √(q (k + 1) - q k)) N
  have a := Phi_le_chain hS H rfl hφ.bs.eg le_rfl
  --> a : Phi β m q N 0 (1 / 4) ≤ chain (eulerF β m q N) 0 N (deriv (lcosh β)) (1 / 4) / 4 + chain (eulerF β m q N) 0 N (fun x => Phi β m q N N x - x * chain (eulerF β m q N) N N (deriv (lcosh β)) x) (1 / 4) + ∑ i ∈ range N, √(q (i + 1) - q i) * chainCorr (eulerF β m q N) (deriv (lcosh β)) N i + (∑ i ∈ range N, m i * (q (i + 1) - q i) * chainOv (eulerF β m q N) (deriv (lcosh β)) N i) / 2 + ε / 4 * (q N - q 0)
  have b (x) : lcosh β x - x * deriv (lcosh β) x ≤ (13 * (1 - deriv (lcosh β) x ^ 2) + 1 / 10 ^ 21) / β := by
    rw [deriv_lcosh]
    --> ⊢ lcosh β x - x * (fun x => tanh (β * x)) x ≤ (13 * (1 - (fun x => tanh (β * x)) x ^ 2) + 1 / 10 ^ 21) / β
    exact lcosh_sub_le hβ x
  have c := T.mono (x := 1 / 4) b
  --> c : chain (eulerF β m q N) 0 N (fun y => lcosh β y - y * deriv (lcosh β) y) (1 / 4) ≤ chain (eulerF β m q N) 0 N (fun y => (13 * (1 - deriv (lcosh β) y ^ 2) + 1 / 10 ^ 21) / β) (1 / 4)
  rw [T.div_const, T.add, T.const, T.const_mul, T.sub (f := fun _ => 1), T.const] at c
  --> c : … ≤ (13 * (1 - chain (eulerF β m q N) 0 N (fun y => deriv (lcosh β) y ^ 2) (1 / 4)) + 1 / 10 ^ 21) / β
  rw [chain_self, Phi_self] at a
  --> a : Phi β m q N 0 (1 / 4) ≤ … + chain (eulerF β m q N) 0 N (fun x => lcosh β x - x * deriv (lcosh β) x) (1 / 4) + … + … + ε / 4 * (q N - q 0)
  rw [chainOv, chain_self, chainGain]
  --> ⊢ … - (13 * (1 - chain (eulerF β m q N) 0 N (fun x => deriv (lcosh β) x ^ 2) (1 / 4)) + 1 / 10 ^ 21) / β - ε ≤ chain (eulerF β m q N) 0 N (deriv (lcosh β)) (1 / 4) / 4 + ∑ k ∈ range N, √(q (k + 1) - q k) * chainCorr (eulerF β m q N) (deriv (lcosh β)) N k
  nlinarith

end SG.L1

end

end

section -- SG.L1.Main


/-! The lower bound: a certificate gives a feasible pair of Euler chains. -/

namespace SG.L1

open Finset Filter Topology

section Species

variable {η β δ ε θ : ℝ} {N k0 : ℕ} {m q r : ℕ → ℝ} {F : ℕ → ℝ → ℝ → ℝ} {u : ℝ → ℝ}

theorem side_nonneg (S : Side η β δ N k0 m q r) {k : ℕ} (hk : k ≤ N) : 0 ≤ q k := by
  induction k with
  --> hk : 0 ≤ N  ⊢ 0 ≤ q 0
  | zero => exact S.q_zero.ge
  --> ih : k ≤ N → 0 ≤ q k;  hk : k + 1 ≤ N  ⊢ 0 ≤ q (k + 1)
  | succ k ih => exact (ih (by omega)).trans (S.sched.q_le k hk)

theorem side_sum_sq (S : Side η β δ N k0 m q r) (θ : ℝ) {k : ℕ} (hk : k ≤ N) :
    ∑ i ∈ range k, (θ * √(q (i + 1) - q i)) ^ 2 = θ ^ 2 * q k := by
  induction k with
  --> hk : 0 ≤ N  ⊢ ∑ i ∈ range 0, (θ * √(q (i + 1) - q i)) ^ 2 = θ ^ 2 * q 0
  | zero => simp [S.q_zero]
  | succ k ih =>
    --> ih : k ≤ N → ∑ i ∈ range k, (θ * √(q (i + 1) - q i)) ^ 2 = θ ^ 2 * q k;  hk : k + 1 ≤ N
    --> ⊢ ∑ i ∈ range (k + 1), (θ * √(q (i + 1) - q i)) ^ 2 = θ ^ 2 * q (k + 1)
    rw [sum_range_succ, ih (by omega), mul_pow, Real.sq_sqrt (sub_nonneg.2 (S.sched.q_le k hk))]
    --> ⊢ θ ^ 2 * q k + θ ^ 2 * (q (k + 1) - q k) = θ ^ 2 * q (k + 1)
    ring

theorem side_feasible (S : Side η β δ N k0 m q r) (G : Good β ε m q N F u) (h0 : 0 < η) (h1 : η ≤ 1 / 1000)
    (hε : ε ≤ η / 100) {k : ℕ} (hk : k ≤ N) {t : ℝ} (ht : t ≤ r k + η / 100) :
    (1 - 60 * η) ^ 2 * t < chainOv F u N k := by
  have a : 1 / 100 ≤ ov β m q N k := S.ov_zero.trans (S.sched.ov_mono k.zero_le hk)
  have b := S.ov_ge k hk
  --> b : r k - η ≤ ov β m q N k
  have c := (abs_le.1 (G.ov k hk)).1
  --> c : -ε ≤ chainOv F u N k - ov β m q N k
  calc (1 - 60 * η) ^ 2 * t ≤ (1 - 60 * η) ^ 2 * (ov β m q N k + 101 / 100 * η) := by gcongr; /-> ⊢ t ≤ ov β m q N k + 101 / 100 * η -/ linarith
    _ ≤ (1 - 110 * η) * (ov β m q N k + 101 / 100 * η) := by gcongr; /-> ⊢ (1 - 60 * η) ^ 2 ≤ 1 - 110 * η -/ nlinarith
    _ < _ := by nlinarith

theorem side_gain (S : Side η β δ N k0 m q r) (G : Good β ε m q N F u) (h0 : 0 ≤ η) (hε : 0 ≤ ε) (hδ : 0 ≤ δ)
    (hk0 : k0 ≤ N) (hm : ∀ k < k0, m k ≤ δ) (hr : ∀ k ≤ N, 0 ≤ r k) (hq : q N ≤ 2) {d : ℝ} (hd : r N = 1 - d) :
    Phi β m q N 0 (1 / 4) - (∑ k ∈ range N, m k * (q (k + 1) - q k) * r k) / 2 - (2 * η + 3 * ε + δ)
      - (13 * (d + η + ε) + 1 / 10 ^ 21) / β ≤ chainGain F u (fun k => √(q (k + 1) - q k)) N := by
  have a : ∑ k ∈ range N, m k * (q (k + 1) - q k) * chainOv F u N k ≤ ∑ k ∈ range N,
      (m k * (q (k + 1) - q k) * r k + (η + ε) * (m k * (q (k + 1) - q k)) + δ * (q (k + 1) - q k)) := by
    refine sum_le_sum fun k hk => ?_
    --> k : ℕ;  hk : k ∈ range N  ⊢ … ≤ … + δ * (q (k + 1) - q k)
    rw [mem_range] at hk
    --> hk : k < N
    have hv := sub_nonneg.2 (S.sched.q_le k hk)
    --> hv : 0 ≤ q (k + 1) - q k
    have m0 := S.sched.m_pos k hk
    --> m0 : 0 < m k
    have c := (abs_le.1 (G.ov k hk.le)).2
    --> c : chainOv F u N k - ov β m q N k ≤ ε
    suffices m k * chainOv F u N k ≤ m k * (r k + η + ε) + δ by nlinarith
    rcases lt_or_ge k k0 with h | h
    --> h : k < k0
    · nlinarith [hm k h, hr k hk.le, S.sched.ov_le_one k]
    --> h : k0 ≤ k
    · nlinarith [S.ov_le k hk.le h]
  rw [sum_add_distrib, sum_add_distrib, ← mul_sum, ← mul_sum, sum_range_sub, S.q_zero] at a
  --> a : … ≤ ∑ x ∈ range N, m x * (q (x + 1) - q x) * r x + (η + ε) * ∑ i ∈ range N, m i * (q (i + 1) - q i) + δ * (q N - 0)
  have b : (13 * (1 - chainOv F u N N) + 1 / 10 ^ 21) / β ≤ (13 * (d + η + ε) + 1 / 10 ^ 21) / β := by
    have := S.sched.β_pos
    --> this : 0 < β
    gcongr
    --> ⊢ 1 - chainOv F u N N ≤ d + η + ε
    linarith [(abs_le.1 (G.ov N le_rfl)).1, S.ov_ge N le_rfl]
  linarith [G.gain, mul_le_mul_of_nonneg_left S.mass (add_nonneg h0 hε), mul_le_mul_of_nonneg_left hq hδ]

theorem Good.scale (G : Good β ε m q N F u) (hθ : θ ≤ 1) (a : ℕ → ℝ) :
    θ * chainGain F u a N - (1 - θ) / 4 ≤ chainGain F u (fun k => θ * a k) N := by
  simp only [chainGain, mul_assoc, ← mul_sum]
  --> ⊢ θ * (chain F 0 N u (1 / 4) / 4 + ∑ k ∈ range N, a k * chainCorr F u N k) - (1 - θ) / 4 ≤ chain F 0 N u (1 / 4) / 4 + θ * ∑ i ∈ range N, a i * chainCorr F u N i
  nlinarith [G.mean]

end Species

theorem glower_mono {a b : ℝ} (h : GLower b) (hab : a ≤ b) : GLower a :=
  fun ε hε => (h ε hε).mono fun n hn => by linarith

variable {V η β1 β2 d1 d2 ε : ℝ}

theorem lower_approx (H : StmtLND) (C : Cert V η β1 β2 d1 d2) (hε : 0 < ε) (hεη : ε ≤ η / 100) :
    GLower (V - 240 * η - (13 * (d1 + η + ε) + 1 / 10 ^ 21) / β1 - 2 * ((13 * (d2 + η + ε) + 1 / 10 ^ 21) / β2)) := by
  obtain ⟨hV, h0, h1, hβ, hd1, hd2, hS⟩ := C
  --> hV : V ≤ 3;  h0 : 0 < η;  h1 : η ≤ 1 / 1000;  hβ : β1 ≤ β2;  hd1 : 0 ≤ d1;  hd2 : 0 ≤ d2
  --> hS : ∀ δ > 0, ∃ N k0 m r1 r2, Scheme V η β1 β2 d1 d2 δ N k0 m r1 r2
  have b1 : 0 < β1 := by
    obtain ⟨_, _, _, _, _, S⟩ := hS 1 one_pos
    --> w✝⁴ w✝³ : ℕ;  w✝² w✝¹ w✝ : ℕ → ℝ;  S : Scheme V η β1 β2 d1 d2 1 w✝⁴ w✝³ w✝² w✝¹ w✝
    exact S.side1.sched.β_pos
  have b2 := b1.trans_le hβ
  --> b2 : 0 < β2
  obtain ⟨δ, hδ, ⟨g1, g2⟩, hδε⟩ :=
    (((exists_good b1 hε).and (exists_good b2 hε)).and (eventually_le_nhds hε)).exists_gt
  --> δ : ℝ;  hδ : 0 < δ;  hδε : δ ≤ ε
  --> g1 : ∀ (m q : ℕ → ℝ) (N : ℕ), Sched β1 m q N → q 0 = 0 → q N ≤ 2 → (∀ k < N, q (k + 1) - q k ≤ δ) → ∃ F u, Good β1 ε m q N F u
  --> g2 : ∀ (m q : ℕ → ℝ) (N : ℕ), Sched β2 m q N → q 0 = 0 → q N ≤ 2 → (∀ k < N, q (k + 1) - q k ≤ δ) → ∃ F u, Good β2 ε m q N F u
  obtain ⟨N, k0, m, r1, r2, S⟩ := hS δ hδ
  --> N k0 : ℕ;  m r1 r2 : ℕ → ℝ;  S : Scheme V η β1 β2 d1 d2 δ N k0 m r1 r2
  have S1 := S.side1
  --> S1 : Side η β1 δ N k0 m (fun k => 2 * r2 k) r1
  have S2 := S.side2
  --> S2 : Side η β2 δ N k0 m r1 r2
  have q1 : 2 * r2 N ≤ 2 := by linarith [S.r2_end]
  have q2 : r1 N ≤ 2 := by linarith [S.r1_end]
  obtain ⟨F1, u1, G1⟩ := g1 _ _ _ S1.sched S1.q_zero q1 S1.mesh
  --> F1 : ℕ → ℝ → ℝ → ℝ;  u1 : ℝ → ℝ;  G1 : Good β1 ε m (fun k => 2 * r2 k) N F1 u1
  obtain ⟨F2, u2, G2⟩ := g2 _ _ _ S2.sched S2.q_zero q2 S2.mesh
  --> F2 : ℕ → ℝ → ℝ → ℝ;  u2 : ℝ → ℝ;  G2 : Good β2 ε m r1 N F2 u2
  refine glower_mono (H N F1 F2 u1 u2 (fun k => (1 - 60 * η) * √(2 * r2 (k + 1) - 2 * r2 k))
    (fun k => (1 - 60 * η) * √(r1 (k + 1) - r1 k)) G1.contF G2.contF G1.contu G2.contu G1.bdd G2.bdd
    (fun k hk => ?_) fun k hk => ?_) ?_
  --> k : ℕ;  hk : k < N
  --> ⊢ ∑ i ∈ range (k + 1), ((1 - 60 * η) * √(r1 (i + 1) - r1 i)) ^ 2 < chainOv F1 u1 N k
  · rw [side_sum_sq S2 _ hk]
    --> ⊢ (1 - 60 * η) ^ 2 * r1 k.succ < chainOv F1 u1 N k
    exact side_feasible S1 G1 h0 h1 hεη hk.le (by linarith [S2.mesh k hk])
  --> k : ℕ;  hk : k < N
  --> ⊢ ∑ i ∈ range (k + 1), ((1 - 60 * η) * √(2 * r2 (i + 1) - 2 * r2 i)) ^ 2 < 2 * chainOv F2 u2 N k
  · rw [side_sum_sq S1 _ hk]
    --> ⊢ (1 - 60 * η) ^ 2 * (2 * r2 k.succ) < 2 * chainOv F2 u2 N k
    have := side_feasible S2 G2 h0 h1 hεη hk.le (t := r2 (k + 1)) (by linarith [S1.mesh k hk])
    --> this : (1 - 60 * η) ^ 2 * r2 (k + 1) < chainOv F2 u2 N k
    linarith
  --> ⊢ … - … ≤ chainGain F1 u1 (fun k => (1 - 60 * η) * √(2 * r2 (k + 1) - 2 * r2 k)) N + 2 * chainGain F2 u2 (fun k => (1 - 60 * η) * √(r1 (k + 1) - r1 k)) N
  have hm (k) (hk : k < k0) : m k ≤ δ := (S.m_init k hk).trans_le S.m_small
  have a1 := side_gain S1 G1 h0.le hε.le hδ.le S.k0_le hm (fun k => side_nonneg S2) q1 S.r1_end
  --> a1 : Phi β1 m (fun k => 2 * r2 k) N 0 (1 / 4) - (∑ k ∈ range N, m k * (2 * r2 (k + 1) - 2 * r2 k) * r1 k) / 2 - (2 * η + 3 * ε + δ) - (13 * (d1 + η + ε) + 1 / 10 ^ 21) / β1 ≤ chainGain F1 u1 (fun k => √(2 * r2 (k + 1) - 2 * r2 k)) N
  have a2 := side_gain S2 G2 h0.le hε.le hδ.le S.k0_le hm (fun k hk => by linarith [side_nonneg S1 hk]) q2 S.r2_end
  --> a2 : Phi β2 m r1 N 0 (1 / 4) - (∑ k ∈ range N, m k * (r1 (k + 1) - r1 k) * r2 k) / 2 - (2 * η + 3 * ε + δ) - (13 * (d2 + η + ε) + 1 / 10 ^ 21) / β2 ≤ chainGain F2 u2 (fun k => √(r1 (k + 1) - r1 k)) N
  have a3 : ∑ k ∈ range N, (m k * (2 * r2 (k + 1) - 2 * r2 k) * r1 k / 2 + m k * (r1 (k + 1) - r1 k) * r2 k) ≤
      ∑ k ∈ range N, m k * (r1 (k + 1) * r2 (k + 1) - r1 k * r2 k) := by
    refine sum_le_sum fun k hk => ?_
    --> k : ℕ;  hk : k ∈ range N  ⊢ … + m k * (r1 (k + 1) - r1 k) * r2 k ≤ …
    rw [mem_range] at hk
    --> hk : k < N
    linarith [mul_nonneg (S1.sched.m_pos k hk).le
      (mul_nonneg (sub_nonneg.2 (S1.sched.q_le k hk)) (sub_nonneg.2 (S2.sched.q_le k hk)))]
  rw [sum_add_distrib, ← sum_div] at a3
  --> a3 : (∑ i ∈ range N, m i * (2 * r2 (i + 1) - 2 * r2 i) * r1 i) / 2 + ∑ x ∈ range N, m x * (r1 (x + 1) - r1 x) * r2 x ≤ …
  have hθ : 1 - 60 * η ≤ 1 := by linarith
  have c1 := G1.scale hθ fun k => √(2 * r2 (k + 1) - 2 * r2 k)
  --> c1 : (1 - 60 * η) * chainGain F1 u1 (fun k => √(2 * r2 (k + 1) - 2 * r2 k)) N - (1 - (1 - 60 * η)) / 4 ≤ chainGain F1 u1 (fun k => (1 - 60 * η) * √(2 * r2 (k + 1) - 2 * r2 k)) N
  have c2 := G2.scale hθ fun k => √(r1 (k + 1) - r1 k)
  --> c2 : (1 - 60 * η) * chainGain F2 u2 (fun k => √(r1 (k + 1) - r1 k)) N - (1 - (1 - 60 * η)) / 4 ≤ chainGain F2 u2 (fun k => (1 - 60 * η) * √(r1 (k + 1) - r1 k)) N
  set A1 := chainGain F1 u1 (fun k => √(2 * r2 (k + 1) - 2 * r2 k)) N
  set A2 := chainGain F2 u2 (fun k => √(r1 (k + 1) - r1 k)) N
  set e1 := (13 * (d1 + η + ε) + 1 / 10 ^ 21) / β1
  --> ⊢ V - 240 * η - e1 - … ≤ …
  set e2 := (13 * (d2 + η + ε) + 1 / 10 ^ 21) / β2
  --> ⊢ V - 240 * η - e1 - 2 * e2 ≤ …
  have hA : V - (8 * η + e1 + 2 * e2) ≤ A1 + 2 * A2 := by linarith [(abs_le.1 S.value).1]
  have he : 0 ≤ η * (8 * η + e1 + 2 * e2) := by positivity
  linarith [mul_le_mul_of_nonneg_left hA (by linarith : 0 ≤ 1 - 60 * η), mul_le_mul_of_nonneg_left hV h0.le]

/-- `StmtLower` with better constants. -/
theorem sharp (H : StmtLND) (C : Cert V η β1 β2 d1 d2) :
    GLower (V - 240 * η - (13 * (d1 + η) + 1 / 10 ^ 21) / β1 - 2 * ((13 * (d2 + η) + 1 / 10 ^ 21) / β2)) := by
  intro e he
  --> e : ℝ;  he : e > 0  ⊢ ∀ᶠ (n : ℕ) in atTop, … - … - e ≤ gaussBest n / ↑n
  set f := fun ε : ℝ =>
    V - 240 * η - (13 * (d1 + η + ε) + 1 / 10 ^ 21) / β1 - 2 * ((13 * (d2 + η + ε) + 1 / 10 ^ 21) / β2)
  have hf : ContinuousAt f 0 := by fun_prop
  obtain ⟨ε, hε, h1, h2⟩ := ((hf.eventually (eventually_ge_nhds (sub_lt_self _ (half_pos he)))).and
    (eventually_le_nhds (div_pos C.η_pos (by norm_num : (0 : ℝ) < 100)))).exists_gt
  --> ε : ℝ;  hε : 0 < ε;  h1 : f 0 - e / 2 ≤ f ε;  h2 : ε ≤ η / 100
  refine (lower_approx H C hε h2 _ (half_pos he)).mono fun n hn => ?_
  --> n : ℕ
  --> hn : V - 240 * η - (13 * (d1 + η + ε) + 1 / 10 ^ 21) / β1 - 2 * ((13 * (d2 + η + ε) + 1 / 10 ^ 21) / β2) - e / 2 ≤ gaussBest n / ↑n
  simp only [f, add_zero] at h1
  --> h1 : V - 240 * η - (13 * (d1 + η) + 1 / 10 ^ 21) / β1 - 2 * ((13 * (d2 + η) + 1 / 10 ^ 21) / β2) - e / 2 ≤ V - 240 * η - (13 * (d1 + η + ε) + 1 / 10 ^ 21) / β1 - 2 * ((13 * (d2 + η + ε) + 1 / 10 ^ 21) / β2)
  linarith

theorem result (H : StmtLND) : StmtLower := fun _ _ _ _ _ _ => sharp H

end SG.L1

end

section -- SG.P.Deg


/-! Polynomial functions of bounded degree, and the Chebyshev polynomials with their derivatives. -/

noncomputable section

namespace SG.Pol

open Polynomial Finset

/-- `f` is a polynomial function of degree at most `n`. -/
def Deg (n : ℕ) (f : ℝ → ℝ) : Prop := ∃ p : ℝ[X], p.natDegree ≤ n ∧ f = fun x => p.eval x

variable {m n : ℕ} {f g : ℝ → ℝ}

theorem Deg.mono (hf : Deg m f) (h : m ≤ n) : Deg n f := by
  obtain ⟨p, hp, rfl⟩ := hf
  --> p : ℝ[X];  hp : p.natDegree ≤ m  ⊢ Deg n fun x => eval x p
  exact ⟨p, hp.trans h, rfl⟩

theorem Deg.const (c : ℝ) : Deg 0 fun _ => c := ⟨C c, by simp, by simp⟩

theorem Deg.id : Deg 1 fun x => x := ⟨X, by simp, by simp⟩

theorem Deg.add (hf : Deg m f) (hg : Deg n g) : Deg (max m n) fun x => f x + g x := by
  obtain ⟨p, hp, rfl⟩ := hf
  --> p : ℝ[X];  hp : p.natDegree ≤ m  ⊢ Deg (max m n) fun x => (fun x => eval x p) x + g x
  obtain ⟨q, hq, rfl⟩ := hg
  --> q : ℝ[X];  hq : q.natDegree ≤ n
  --> ⊢ Deg (max m n) fun x => (fun x => eval x p) x + (fun x => eval x q) x
  exact ⟨p + q, natDegree_add_le_of_le hp hq, by simp⟩

theorem Deg.sub (hf : Deg m f) (hg : Deg n g) : Deg (max m n) fun x => f x - g x := by
  obtain ⟨p, hp, rfl⟩ := hf
  --> p : ℝ[X];  hp : p.natDegree ≤ m  ⊢ Deg (max m n) fun x => (fun x => eval x p) x - g x
  obtain ⟨q, hq, rfl⟩ := hg
  --> q : ℝ[X];  hq : q.natDegree ≤ n
  --> ⊢ Deg (max m n) fun x => (fun x => eval x p) x - (fun x => eval x q) x
  exact ⟨p - q, natDegree_sub_le_of_le hp hq, by simp⟩

theorem Deg.mul (hf : Deg m f) (hg : Deg n g) : Deg (m + n) fun x => f x * g x := by
  obtain ⟨p, hp, rfl⟩ := hf
  --> p : ℝ[X];  hp : p.natDegree ≤ m  ⊢ Deg (m + n) fun x => (fun x => eval x p) x * g x
  obtain ⟨q, hq, rfl⟩ := hg
  --> q : ℝ[X];  hq : q.natDegree ≤ n  ⊢ Deg (m + n) fun x => (fun x => eval x p) x * (fun x => eval x q) x
  exact ⟨p * q, natDegree_mul_le_of_le hp hq, by simp⟩

theorem Deg.pow (hf : Deg m f) (k : ℕ) : Deg (k * m) fun x => f x ^ k := by
  obtain ⟨p, hp, rfl⟩ := hf
  --> p : ℝ[X];  hp : p.natDegree ≤ m  ⊢ Deg (k * m) fun x => (fun x => eval x p) x ^ k
  exact ⟨p ^ k, natDegree_pow_le_of_le k hp, by simp⟩

theorem Deg.div (hf : Deg m f) (c : ℝ) : Deg m fun x => f x / c := hf.mul (Deg.const c⁻¹)

theorem Deg.comp (hf : Deg m f) (hg : Deg n g) : Deg (m * n) fun x => f (g x) := by
  obtain ⟨p, hp, rfl⟩ := hf
  --> p : ℝ[X];  hp : p.natDegree ≤ m  ⊢ Deg (m * n) fun x => (fun x => eval x p) (g x)
  obtain ⟨q, hq, rfl⟩ := hg
  --> q : ℝ[X];  hq : q.natDegree ≤ n  ⊢ Deg (m * n) fun x => (fun x => eval x p) ((fun x => eval x q) x)
  exact ⟨p.comp q, natDegree_comp_le.trans (Nat.mul_le_mul hp hq), by simp⟩

theorem Deg.reflect (hf : Deg m f) : Deg m fun x => f (-x) := by
  simpa using hf.comp ((Deg.const 0).sub Deg.id)

theorem Deg.sum {K : ℕ} {F : ℕ → ℝ → ℝ} (h : ∀ k < K, Deg n (F k)) :
    Deg n fun x => ∑ k ∈ range K, F k x := by
  induction K with
  --> h : ∀ k < 0, Deg n (F k)  ⊢ Deg n fun x => ∑ k ∈ range 0, F k x
  | zero => exact (Deg.const 0).mono n.zero_le
  | succ K ih =>
    --> ih : (∀ k < K, Deg n (F k)) → Deg n fun x => ∑ k ∈ range K, F k x;  h : ∀ k < K + 1, Deg n (F k)
    --> ⊢ Deg n fun x => ∑ k ∈ range (K + 1), F k x
    simp only [sum_range_succ]
    --> ⊢ Deg n fun x => ∑ k ∈ range K, F k x + F K x
    exact ((ih fun k hk => h k (by omega)).add (h K (by omega))).mono (by omega)

theorem Deg.contDiff (hf : Deg m f) {k : WithTop ℕ∞} : ContDiff ℝ k f := by
  obtain ⟨p, -, rfl⟩ := hf
  --> p : ℝ[X]  ⊢ ContDiff ℝ k fun x => eval x p
  simpa using p.contDiff_aeval (𝕜 := ℝ) k

/-- Proves `Deg ?n f` for an atom `f`. -/
scoped syntax "deg_atom" : tactic

/-- Proves `Deg ?n f` by recursion on the expression `f`. -/
scoped syntax "deg_rec" : tactic

macro_rules | `(tactic| deg_atom) => `(tactic| exact Deg.id)

macro_rules | `(tactic| deg_rec) => `(tactic| first
  | with_reducible exact Deg.const _
  | (with_reducible apply Deg.add); deg_rec; deg_rec
  | (with_reducible apply Deg.sub); deg_rec; deg_rec
  | (with_reducible apply Deg.mul); deg_rec; deg_rec
  | (with_reducible apply Deg.pow); deg_rec
  | (with_reducible apply Deg.div); deg_rec
  | (with_reducible apply Deg.sum); intro _ _; deg_rec
  | with_reducible deg_atom)

/-- The `d`-th derivative of the `n`-th Chebyshev polynomial. -/
def cT (d n : ℕ) (x : ℝ) : ℝ := (derivative^[d] (Chebyshev.T ℝ n)).eval x

theorem cT_hasDerivAt (d n : ℕ) (x : ℝ) : HasDerivAt (cT d n) (cT (d + 1) n x) x := by
  unfold cT
  rw [Function.iterate_succ_apply']
  exact Polynomial.hasDerivAt _ x

theorem cT_deg (d n : ℕ) : Deg n (cT d n) :=
  ⟨_, (natDegree_iterate_derivative _ _).trans (by simp), rfl⟩

@[fun_prop]
theorem cT_contDiff (d n : ℕ) {k : WithTop ℕ∞} : ContDiff ℝ k (cT d n) := (cT_deg d n).contDiff

@[fun_prop]
theorem cT_continuous (d n : ℕ) : Continuous (cT d n) := (cT_contDiff d n (k := 0)).continuous

theorem cT_neg (d n : ℕ) (x : ℝ) : cT d n (-x) = (-1) ^ (n + d) * cT d n x := by
  induction d generalizing x with
  | zero => simp [cT]
  | succ d ih =>
    have h1 := (cT_hasDerivAt d n (-x)).comp x (hasDerivAt_neg x)
    simp only [Function.comp_def, ih] at h1
    linear_combination -h1.unique ((cT_hasDerivAt d n x).const_mul _)

theorem cT_one (d n : ℕ) : cT d n 1 = ∏ l ∈ range d, ((n : ℝ) ^ 2 - l ^ 2) / (2 * l + 1) := by
  simp [cT, Chebyshev.iterate_derivative_T_eval_one_eq_div]

theorem cT_abs_le (d n : ℕ) {x : ℝ} (hx : |x| ≤ 1) : |cT d n x| ≤ cT d n 1 :=
  Chebyshev.abs_iterate_derivative_T_real_le n d hx

theorem cT_ode (d n : ℕ) (x : ℝ) : (1 - x ^ 2) * cT (d + 2) n x =
    (2 * d + 1) * x * cT (d + 1) n x - (n ^ 2 - d ^ 2) * cT d n x := by
  unfold cT
  --> ⊢ (1 - x ^ 2) * eval x ((⇑derivative)^[d + 2] (Chebyshev.T ℝ ↑n)) = (2 * ↑d + 1) * x * eval x ((⇑derivative)^[d + 1] (Chebyshev.T ℝ ↑n)) - (↑n ^ 2 - ↑d ^ 2) * eval x ((⇑derivative)^[d] (Chebyshev.T ℝ ↑n))
  exact_mod_cast Chebyshev.one_sub_X_sq_mul_iterate_derivative_T_eval n d x

theorem cT_cos (n : ℕ) (θ : ℝ) : cT 0 n (Real.cos θ) = Real.cos (n * θ) := by simp [cT]

theorem cT_cos' (n : ℕ) (θ : ℝ) : cT 1 n (Real.cos θ) * Real.sin θ = n * Real.sin (n * θ) := by
  simp [cT, Chebyshev.T_derivative_eq_U, mul_assoc]

theorem Deg.expand (hf : Deg m f) (h : m < n) :
    ∃ c : ℕ → ℝ, f = fun x => ∑ k ∈ range n, c k * cT 0 k x := by
  obtain ⟨p, hp, rfl⟩ := hf
  --> p : ℝ[X];  hp : p.natDegree ≤ m  ⊢ ∃ c, (fun x => eval x p) = fun x => ∑ k ∈ range n, c k * cT 0 k x
  have hmem : p ∈ degreeLT ℝ n := mem_degreeLT.2 <|
    (degree_le_of_natDegree_le hp).trans_lt (by exact_mod_cast h)
  rw [← Sequence.span_degreeLT (Chebyshev.chebyshevTsequence ℝ) (by simp),
    show Set.Iio n = Finset.range n by simp,
    Submodule.mem_span_image_finset_iff_exists_fun'] at hmem
  --> hmem : ∃ c, ∑ i ∈ range n, c i • ↑(Chebyshev.chebyshevTsequence ℝ) i = p
  obtain ⟨c, rfl⟩ := hmem
  --> c : ℕ → ℝ;  hp : (∑ i ∈ range n, c i • ↑(Chebyshev.chebyshevTsequence ℝ) i).natDegree ≤ m
  --> ⊢ ∃ c_1, (fun x => eval x (∑ i ∈ range n, c i • ↑(Chebyshev.chebyshevTsequence ℝ) i)) = fun x => ∑ k ∈ range n, c_1 k * cT 0 k x
  exact ⟨c, by simp [eval_finsetSum, cT, Chebyshev.chebyshevTsequence]⟩

end SG.Pol

end

end

section -- SG.P.Grid


/-! Bounds and integrals of a polynomial from its values at the Chebyshev–Gauss nodes. -/

noncomputable section

namespace SG.Pol

open Finset

/-- The `j`-th of `n` Chebyshev–Gauss nodes. -/
def nd (n j : ℕ) : ℝ := Real.cos ((2 * j + 1) / (2 * n) * Real.pi)

theorem nd_abs_le (n j : ℕ) : |nd n j| ≤ 1 := Real.abs_cos_le_one _

variable {m n k l : ℕ} {f : ℝ → ℝ} {x : ℝ}

open Polynomial.Chebyshev in
theorem sum_T {k : ℤ} (h1 : -(2 * n) < k) (h2 : k < 2 * n) :
    ∑ j ∈ range n, (T ℝ k).eval (nd n j) = if k = 0 then (n : ℝ) else 0 := by
  split_ifs with h
  --> h : k = 0  ⊢ ∑ j ∈ range n, Polynomial.eval (nd n j) (T ℝ k) = ↑n
  · simp [h]
  --> h : ¬k = 0  ⊢ ∑ j ∈ range n, Polynomial.eval (nd n j) (T ℝ k) = 0
  · have := sumZeroes_T_of_not_dvd (n := n) (k := k) fun hd =>
      h (Int.eq_zero_of_abs_lt_dvd hd (abs_lt.2 ⟨h1, h2⟩))
    --> this : sumZeroes n (T ℝ k) = 0
    have hn : n ≠ 0 := by omega
    simpa [sumZeroes, nd, hn] using this

theorem orth (hk : k < n) (hl : l < n) : ∑ j ∈ range n, cT 0 k (nd n j) * cT 0 l (nd n j) =
    if k = l then (if l = 0 then (n : ℝ) else n / 2) else 0 := by
  have h (x : ℝ) := congrArg (Polynomial.eval x) (Polynomial.Chebyshev.T_mul_T ℝ k l)
  --> h : ∀ (x : ℝ), Polynomial.eval x (2 * Polynomial.Chebyshev.T ℝ ↑k * Polynomial.Chebyshev.T ℝ ↑l) = Polynomial.eval x (Polynomial.Chebyshev.T ℝ (↑k + ↑l) + Polynomial.Chebyshev.T ℝ (↑k - ↑l))
  have h2 := sum_congr (s₁ := range n) rfl fun j _ => h (nd n j)
  --> h2 : ∑ j ∈ range n, Polynomial.eval (nd n j) (2 * Polynomial.Chebyshev.T ℝ ↑k * Polynomial.Chebyshev.T ℝ ↑l) = ∑ j ∈ range n, Polynomial.eval (nd n j) (Polynomial.Chebyshev.T ℝ (↑k + ↑l) + Polynomial.Chebyshev.T ℝ (↑k - ↑l))
  simp only [Polynomial.eval_mul, Polynomial.eval_add, Polynomial.eval_ofNat, sum_add_distrib, mul_assoc,
    ← mul_sum] at h2
  --> h2 : 2 * ∑ i ∈ range n, Polynomial.eval (nd n i) (Polynomial.Chebyshev.T ℝ ↑k) * Polynomial.eval (nd n i) (Polynomial.Chebyshev.T ℝ ↑l) = ∑ x ∈ range n, Polynomial.eval (nd n x) (Polynomial.Chebyshev.T ℝ (↑k + ↑l)) + ∑ x ∈ range n, Polynomial.eval (nd n x) (Polynomial.Chebyshev.T ℝ (↑k - ↑l))
  rw [sum_T (by omega) (by omega), sum_T (by omega) (by omega)] at h2
  --> h2 : … = (if ↑k + ↑l = 0 then ↑n else 0) + if ↑k - ↑l = 0 then ↑n else 0
  simp only [cT, Function.iterate_zero, id]
  --> ⊢ ∑ j ∈ range n, Polynomial.eval (nd n j) (Polynomial.Chebyshev.T ℝ ↑k) * Polynomial.eval (nd n j) (Polynomial.Chebyshev.T ℝ ↑l) = …
  split_ifs at h2 ⊢ <;> first | omega | linarith

theorem orth_sum (c : ℕ → ℝ) (hl : l < n) :
    ∑ j ∈ range n, cT 0 l (nd n j) * ∑ k ∈ range n, c k * cT 0 k (nd n j) =
      c l * if l = 0 then (n : ℝ) else n / 2 := by
  simp only [mul_comm (cT 0 l _), sum_mul]
  --> ⊢ ∑ x ∈ range n, ∑ i ∈ range n, c i * cT 0 i (nd n x) * cT 0 l (nd n x) = c l * if l = 0 then ↑n else ↑n / 2
  rw [sum_comm]
  --> ⊢ ∑ y ∈ range n, ∑ x ∈ range n, c y * cT 0 y (nd n x) * cT 0 l (nd n x) = c l * if l = 0 then ↑n else ↑n / 2
  simp only [mul_assoc, ← mul_sum]
  --> ⊢ ∑ x ∈ range n, c x * ∑ i ∈ range n, cT 0 x (nd n i) * cT 0 l (nd n i) = c l * if l = 0 then ↑n else ↑n / 2
  rw [sum_congr rfl fun k hk => by rw [orth (mem_range.1 hk) hl]]
  --> ⊢ (∑ k ∈ range n, c k * if k = l then if l = 0 then ↑n else ↑n / 2 else 0) = c l * if l = 0 then ↑n else ↑n / 2
  simp [hl]

/-- Fejér's inequality. -/
theorem Deg.sq_le (hf : Deg m f) (h : m < n) (hx : |x| ≤ 1) :
    f x ^ 2 ≤ 2 * ∑ j ∈ range n, f (nd n j) ^ 2 := by
  obtain ⟨c, rfl⟩ := hf.expand h
  --> c : ℕ → ℝ;  hf : Deg m fun x => ∑ k ∈ range n, c k * cT 0 k x
  --> ⊢ (fun x => ∑ k ∈ range n, c k * cT 0 k x) x ^ 2 ≤ 2 * ∑ j ∈ range n, (fun x => ∑ k ∈ range n, c k * cT 0 k x) (nd n j) ^ 2
  have h1 : ∑ j ∈ range n, (∑ k ∈ range n, c k * cT 0 k (nd n j)) ^ 2 =
      ∑ l ∈ range n, c l * (c l * if l = 0 then (n : ℝ) else n / 2) := by
    simp only [sq, sum_mul]
    --> ⊢ ∑ x ∈ range n, ∑ i ∈ range n, c i * cT 0 i (nd n x) * ∑ k ∈ range n, c k * cT 0 k (nd n x) = …
    rw [sum_comm]
    --> ⊢ ∑ y ∈ range n, ∑ x ∈ range n, c y * cT 0 y (nd n x) * … = …
    refine sum_congr rfl fun l hl => ?_
    --> l : ℕ;  hl : l ∈ range n  ⊢ ∑ x ∈ range n, c l * cT 0 l (nd n x) * … = …
    rw [← orth_sum c (mem_range.1 hl), mul_sum]
    --> ⊢ … = ∑ i ∈ range n, c l * (cT 0 l (nd n i) * ∑ k ∈ range n, c k * cT 0 k (nd n i))
    simp only [mul_assoc]
  refine sq_sum_le_card_mul_sum_sq.trans ?_
  --> ⊢ ↑(#(range n)) * ∑ i ∈ range n, (c i * cT 0 i x) ^ 2 ≤ …
  rw [h1, card_range, mul_sum, mul_sum]
  --> ⊢ ∑ i ∈ range n, ↑n * (c i * cT 0 i x) ^ 2 ≤ ∑ i ∈ range n, 2 * (c i * (c i * if i = 0 then ↑n else ↑n / 2))
  refine sum_le_sum fun k _ => ?_
  --> k : ℕ;  x✝ : k ∈ range n
  --> ⊢ ↑n * (c k * cT 0 k x) ^ 2 ≤ 2 * (c k * (c k * if k = 0 then ↑n else ↑n / 2))
  have h2 : cT 0 k x ^ 2 ≤ 1 := by simpa [cT_one] using cT_abs_le 0 k hx
  have h3 : 0 ≤ n * c k ^ 2 := by positivity
  split_ifs <;> nlinarith

theorem sum_half (hf : ∀ x, f (-x) = f x) (n : ℕ) :
    ∑ j ∈ range (2 * n), f (nd (2 * n) j) = 2 * ∑ j ∈ range n, f (nd (2 * n) j) := by
  rw [show range (2 * n) = range (n + n) by rw [two_mul], sum_range_add, two_mul (∑ j ∈ _, _), add_right_inj,
    ← sum_range_reflect]
  --> ⊢ ∑ j ∈ range n, f (nd (2 * n) (n + (n - 1 - j))) = ∑ j ∈ range n, f (nd (2 * n) j)
  refine sum_congr rfl fun j hj => ?_
  --> j : ℕ;  hj : j ∈ range n  ⊢ f (nd (2 * n) (n + (n - 1 - j))) = f (nd (2 * n) j)
  obtain ⟨r, rfl⟩ := Nat.exists_eq_add_of_lt (mem_range.1 hj)
  --> r : ℕ;  hj : j ∈ range (j + r + 1)
  --> ⊢ f (nd (2 * (j + r + 1)) (j + r + 1 + (j + r + 1 - 1 - j))) = f (nd (2 * (j + r + 1)) j)
  rw [← hf, nd, nd, ← Real.cos_pi_sub, show j + r + 1 - 1 - j = r by omega]
  --> ⊢ f (Real.cos (Real.pi - (2 * ↑(j + r + 1 + r) + 1) / (2 * ↑(2 * (j + r + 1))) * Real.pi)) = f (Real.cos ((2 * ↑j + 1) / (2 * ↑(2 * (j + r + 1))) * Real.pi))
  congr 2
  --> ⊢ Real.pi - … = … * Real.pi
  push_cast
  --> ⊢ Real.pi - (2 * (↑j + ↑r + 1 + ↑r) + 1) / (2 * (2 * (↑j + ↑r + 1))) * Real.pi = (2 * ↑j + 1) / (2 * (2 * (↑j + ↑r + 1))) * Real.pi
  field_simp
  --> ⊢ 2 ^ 2 * (↑j + ↑r + 1) - (2 * (↑j + ↑r + 1 + ↑r) + 1) = 2 * ↑j + 1
  ring

theorem Deg.sq_le_half (hf : Deg m f) (h : m < 2 * n) (he : ∀ x, f (-x) ^ 2 = f x ^ 2) (hx : |x| ≤ 1) :
    f x ^ 2 ≤ 4 * ∑ j ∈ range n, f (nd (2 * n) j) ^ 2 := by
  have := hf.sq_le h hx
  --> this : f x ^ 2 ≤ 2 * ∑ j ∈ range (2 * n), f (nd (2 * n) j) ^ 2
  rw [sum_half (f := fun x => f x ^ 2) he] at this
  --> this : f x ^ 2 ≤ 2 * (2 * ∑ j ∈ range n, f (nd (2 * n) j) ^ 2)
  linarith

theorem sq_le_grid {F : ℝ → ℝ → ℝ} {a b A B : ℕ} {t z : ℝ} (h1 : ∀ z, Deg a fun t => F t z)
    (h2 : ∀ t, Deg b fun z => F t z) (hA : a < A) (hB : b < 2 * B) (he : ∀ t z, F t (-z) ^ 2 = F t z ^ 2)
    (ht : |t| ≤ 1) (hz : |z| ≤ 1) :
    F t z ^ 2 ≤ 8 * ∑ j ∈ range B, ∑ i ∈ range A, F (nd A i) (nd (2 * B) j) ^ 2 := by
  rw [sum_comm]
  --> ⊢ F t z ^ 2 ≤ 8 * ∑ y ∈ range A, ∑ x ∈ range B, F (nd A y) (nd (2 * B) x) ^ 2
  have h3 := (h1 z).sq_le hA ht
  --> h3 : F t z ^ 2 ≤ 2 * ∑ j ∈ range A, F (nd A j) z ^ 2
  have h4 := sum_le_sum (s := range A) fun i _ => (h2 (nd A i)).sq_le_half hB (he _) hz
  --> h4 : ∑ i ∈ range A, F (nd A i) z ^ 2 ≤ ∑ i ∈ range A, 4 * ∑ j ∈ range B, F (nd A i) (nd (2 * B) j) ^ 2
  rw [← mul_sum] at h4
  --> h4 : ∑ i ∈ range A, F (nd A i) z ^ 2 ≤ 4 * ∑ i ∈ range A, ∑ j ∈ range B, F (nd A i) (nd (2 * B) j) ^ 2
  linarith

theorem integral_cT_odd (k : ℕ) : ∫ x in (-1)..1, cT 0 (2 * k + 1) x = 0 := by
  have := intervalIntegral.integral_comp_neg (a := -1) (b := 1) (cT 0 (2 * k + 1))
  --> this : ∫ (x : ℝ) in -1..1, cT 0 (2 * k + 1) (-x) = ∫ (x : ℝ) in -1..- -1, cT 0 (2 * k + 1) x
  simp only [cT_neg] at this
  --> this : ∫ (x : ℝ) in -1..1, (-1) ^ (2 * k + 1 + 0) * cT 0 (2 * k + 1) x = ∫ (x : ℝ) in -1..- -1, cT 0 (2 * k + 1) x
  simp [pow_succ] at this
  --> this : -∫ (x : ℝ) in -1..1, cT 0 (2 * k + 1) x = ∫ (x : ℝ) in -1..1, cT 0 (2 * k + 1) x
  linarith

theorem integral_cT_even (k : ℕ) : ∫ x in (-1)..1, cT 0 (2 * k) x = 2 / (1 - 4 * k ^ 2) := by
  have h (x : ℝ) : HasDerivAt (fun x => (1 - x ^ 2) * cT 1 (2 * k) x + x * cT 0 (2 * k) x)
      ((1 - 4 * k ^ 2) * cT 0 (2 * k) x) x := by
    refine ((((hasDerivAt_pow 2 x).const_sub 1).fun_mul (cT_hasDerivAt 1 _ x)).fun_add
      ((hasDerivAt_id' x).fun_mul (cT_hasDerivAt 0 _ x))).congr_deriv ?_
    --> ⊢ -(↑2 * x ^ (2 - 1)) * cT 1 (2 * k) x + (1 - x ^ 2) * cT (1 + 1) (2 * k) x + (1 * cT 0 (2 * k) x + x * cT (0 + 1) (2 * k) x) = (1 - 4 * ↑k ^ 2) * cT 0 (2 * k) x
    have := cT_ode 0 (2 * k) x
    --> this : (1 - x ^ 2) * cT (0 + 2) (2 * k) x = (2 * ↑0 + 1) * x * cT (0 + 1) (2 * k) x - (↑(2 * k) ^ 2 - ↑0 ^ 2) * cT 0 (2 * k) x
    push_cast at this ⊢
    --> this : (1 - x ^ 2) * cT 2 (2 * k) x = (2 * 0 + 1) * x * cT 1 (2 * k) x - ((2 * ↑k) ^ 2 - 0 ^ 2) * cT 0 (2 * k) x
    --> ⊢ -(2 * x ^ 1) * cT 1 (2 * k) x + (1 - x ^ 2) * cT 2 (2 * k) x + (1 * cT 0 (2 * k) x + x * cT 1 (2 * k) x) = (1 - 4 * ↑k ^ 2) * cT 0 (2 * k) x
    linear_combination this
  have h2 := intervalIntegral.integral_eq_sub_of_hasDerivAt (a := -1) (b := 1) (fun x _ => h x)
    (Continuous.intervalIntegrable (by fun_prop) _ _)
  --> h2 : ∫ (y : ℝ) in -1..1, (1 - 4 * ↑k ^ 2) * cT 0 (2 * k) y = (1 - 1 ^ 2) * cT 1 (2 * k) 1 + 1 * cT 0 (2 * k) 1 - ((1 - (-1) ^ 2) * cT 1 (2 * k) (-1) + -1 * cT 0 (2 * k) (-1))
  norm_num [cT_neg, cT_one] at h2
  --> h2 : (1 - 4 * ↑k ^ 2) * ∫ (x : ℝ) in -1..1, cT 0 (2 * k) x = 2
  rw [eq_div_iff fun h0 => by simp [h0] at h2]
  --> ⊢ (∫ (x : ℝ) in -1..1, cT 0 (2 * k) x) * (1 - 4 * ↑k ^ 2) = 2
  linarith

/-- `n` times the weight of Fejér's rule with `2 * n` nodes. -/
def fej (n : ℕ) (x : ℝ) : ℝ := ∑ k ∈ range n, (if k = 0 then 1 else 2) / (1 - 4 * (k : ℝ) ^ 2) * cT 0 (2 * k) x

theorem Deg.integral_eq (hf : Deg m f) (h : m < 2 * n) :
    ∫ x in (-1)..1, f x = (∑ j ∈ range (2 * n), fej n (nd (2 * n) j) * f (nd (2 * n) j)) / n := by
  obtain ⟨c, rfl⟩ := hf.expand h
  --> c : ℕ → ℝ;  hf : Deg m fun x => ∑ k ∈ range (2 * n), c k * cT 0 k x
  --> ⊢ ∫ (x : ℝ) in -1..1, (fun x => ∑ k ∈ range (2 * n), c k * cT 0 k x) x = (∑ j ∈ range (2 * n), fej n (nd (2 * n) j) * (fun x => ∑ k ∈ range (2 * n), c k * cT 0 k x) (nd (2 * n) j)) / ↑n
  have h1 (n : ℕ) : ∑ k ∈ range (2 * n), ∫ x in (-1)..1, c k * cT 0 k x =
      ∑ k ∈ range n, c (2 * k) * (2 / (1 - 4 * k ^ 2)) := by
    induction n with
    --> h : m < 2 * n;  hf : Deg m fun x => ∑ k ∈ range (2 * n), c k * cT 0 k x
    --> ⊢ ∑ k ∈ range (2 * 0), ∫ (x : ℝ) in -1..1, c k * cT 0 k x = ∑ k ∈ range 0, c (2 * k) * (2 / (1 - 4 * ↑k ^ 2))
    | zero => simp
    | succ n ih =>
      --> ih : ∑ k ∈ range (2 * n), ∫ (x : ℝ) in -1..1, c k * cT 0 k x = ∑ k ∈ range n, c (2 * k) * (2 / (1 - 4 * ↑k ^ 2))
      --> ⊢ ∑ k ∈ range (2 * (n + 1)), ∫ (x : ℝ) in -1..1, c k * cT 0 k x = ∑ k ∈ range (n + 1), c (2 * k) * (2 / (1 - 4 * ↑k ^ 2))
      rw [Nat.mul_succ, sum_range_succ, sum_range_succ, ih, sum_range_succ]
      --> ⊢ (∑ k ∈ range n, c (2 * k) * (2 / (1 - 4 * ↑k ^ 2)) + ∫ (x : ℝ) in -1..1, c (2 * n) * cT 0 (2 * n) x) + ∫ (x : ℝ) in -1..1, c (2 * n + 1) * cT 0 (2 * n + 1) x = ∑ x ∈ range n, c (2 * x) * (2 / (1 - 4 * ↑x ^ 2)) + c (2 * n) * (2 / (1 - 4 * ↑n ^ 2))
      simp [integral_cT_odd, integral_cT_even]
  rw [intervalIntegral.integral_finsetSum fun k _ => Continuous.intervalIntegrable (by fun_prop) _ _, h1]
  --> ⊢ ∑ k ∈ range n, c (2 * k) * (2 / (1 - 4 * ↑k ^ 2)) = …
  simp only [fej, sum_mul]
  --> ⊢ … = (∑ j ∈ range (2 * n), ∑ i ∈ range n, (if i = 0 then 1 else 2) / (1 - 4 * ↑i ^ 2) * cT 0 (2 * i) (nd (2 * n) j) * ∑ k ∈ range (2 * n), c k * cT 0 k (nd (2 * n) j)) / ↑n
  rw [sum_comm, sum_div]
  --> ⊢ … = ∑ i ∈ range n, (∑ x ∈ range (2 * n), … * cT 0 (2 * i) (nd (2 * n) x) * ∑ k ∈ range (2 * n), c k * cT 0 k (nd (2 * n) x)) / ↑n
  refine sum_congr rfl fun k hk => ?_
  --> k : ℕ;  hk : k ∈ range n
  --> ⊢ c (2 * k) * (2 / (1 - 4 * ↑k ^ 2)) = (∑ x ∈ range (2 * n), (if k = 0 then 1 else 2) / (1 - 4 * ↑k ^ 2) * cT 0 (2 * k) (nd (2 * n) x) * …) / ↑n
  have hk := mem_range.1 hk
  --> hk : k < n
  have hn : (n : ℝ) ≠ 0 := Nat.cast_ne_zero.2 (by omega)
  simp only [mul_assoc]
  --> ⊢ c (2 * k) * (2 / (1 - 4 * ↑k ^ 2)) = (∑ x ∈ range (2 * n), … * (cT 0 (2 * k) (nd (2 * n) x) * …)) / ↑n
  rw [← mul_sum, orth_sum c (by omega)]
  --> ⊢ c (2 * k) * (2 / (1 - 4 * ↑k ^ 2)) = … * (c (2 * k) * if 2 * k = 0 then ↑(2 * n) else ↑(2 * n) / 2) / ↑n
  push_cast
  --> ⊢ c (2 * k) * (2 / (1 - 4 * ↑k ^ 2)) = … * (c (2 * k) * if 2 * k = 0 then 2 * ↑n else 2 * ↑n / 2) / ↑n
  split_ifs <;> first | omega | field_simp

theorem Deg.integral_half (hf : Deg m f) (h : m < 2 * n) (he : ∀ x, f (-x) = f x) :
    ∫ x in (-1)..1, f x = 2 * (∑ j ∈ range n, fej n (nd (2 * n) j) * f (nd (2 * n) j)) / n := by
  rw [hf.integral_eq h, sum_half (f := fun x => fej n x * f x)]
  --> ⊢ ∀ (x : ℝ), fej n (-x) * f (-x) = fej n x * f x
  simp [fej, he, cT_neg]

theorem Deg.integral_from (hf : Deg m f) (h : m < 2 * n) (a : ℝ) : ∫ x in a..1, f x = (1 - a) / 2 *
    ((∑ j ∈ range (2 * n), fej n (nd (2 * n) j) * f ((1 - a) / 2 * nd (2 * n) j + (1 + a) / 2)) / n) := by
  rw [← (hf.comp (((Deg.const ((1 - a) / 2)).mul Deg.id).add (Deg.const ((1 + a) / 2)))).integral_eq
    (by simpa using h), ← smul_eq_mul, intervalIntegral.smul_integral_comp_mul_add]
  --> ⊢ ∫ (x : ℝ) in a..1, f x = ∫ (x : ℝ) in (1 - a) / 2 * -1 + (1 + a) / 2..(1 - a) / 2 * 1 + (1 + a) / 2, f x
  congr 1 <;> ring

/-- A function with a bounded derivative is close to its value at one of `n` equally spaced points. -/
theorem exists_near {f' : ℝ → ℝ} {L : ℝ} (hf : ∀ x, HasDerivAt f (f' x) x) (hL : ∀ x, |x| ≤ 1 → |f' x| ≤ L)
    (hn : 0 < n) (hx : |x| ≤ 1) : ∃ j < n, |f x - f ((2 * j + 1) / n - 1)| ≤ L / n := by
  have hn' : (0 : ℝ) < n := by positivity
  obtain ⟨h1, h2⟩ := abs_le.1 hx
  --> h1 : -1 ≤ x;  h2 : x ≤ 1
  obtain ⟨j, hj, h3, h4⟩ : ∃ j < n, (j : ℝ) ≤ (x + 1) * n / 2 ∧ (x + 1) * n / 2 ≤ j + 1 := by
    have h0 : 0 ≤ (x + 1) * n / 2 := by nlinarith
    rcases h2.lt_or_eq with h2 | rfl
    --> h2 : x < 1
    · exact ⟨_, (Nat.floor_lt h0).2 (by nlinarith), Nat.floor_le h0, (Nat.lt_floor_add_one _).le⟩
    --> hx : |1| ≤ 1;  h1 : -1 ≤ 1;  h2 : 1 ≤ 1;  h0 : 0 ≤ (1 + 1) * ↑n / 2
    --> ⊢ ∃ j < n, ↑j ≤ (1 + 1) * ↑n / 2 ∧ (1 + 1) * ↑n / 2 ≤ ↑j + 1
    · exact ⟨n - 1, by omega, by rw [Nat.cast_pred hn]; /-> ⊢ ↑n - 1 ≤ (1 + 1) * ↑n / 2 ∧ (1 + 1) * ↑n / 2 ≤ ↑n - 1 + 1 -/ constructor <;> linarith⟩
  have hj' : (j : ℝ) + 1 ≤ n := by exact_mod_cast hj
  refine ⟨j, hj, ?_⟩
  --> ⊢ |f x - f ((2 * ↑j + 1) / ↑n - 1)| ≤ L / ↑n
  have hy : ((2 * j + 1) / n - 1 : ℝ) * n = 2 * j + 1 - n := by field_simp
  generalize ((2 * j + 1) / n - 1 : ℝ) = y at hy
  --> y : ℝ;  hy : y * ↑n = 2 * ↑j + 1 - ↑n  ⊢ |f x - f y| ≤ L / ↑n
  refine (Convex.norm_image_sub_le_of_norm_hasDerivWithin_le (fun x _ => (hf x).hasDerivWithinAt)
    (fun x hx => hL x (abs_le.2 hx)) (convex_Icc (-1) 1) (x := y) ⟨by nlinarith, by nlinarith⟩ ⟨h1, h2⟩).trans ?_
  --> ⊢ L * ‖x - y‖ ≤ L / ↑n
  rw [div_eq_mul_one_div]
  --> ⊢ L * ‖x - y‖ ≤ L * (1 / ↑n)
  refine mul_le_mul_of_nonneg_left (abs_sub_le_iff.2 ?_) ((abs_nonneg _).trans (hL x hx))
  --> ⊢ x - y ≤ 1 / ↑n ∧ y - x ≤ 1 / ↑n
  constructor <;> rw [le_div_iff₀ hn'] <;> linarith

end SG.Pol

end

end

section -- SG.P.Series



/-! The Chebyshev series of the numerics program. -/

noncomputable section

namespace SG.Pol

open Finset Numerics

theorem chebT_eq (n : ℕ) (x : ℝ) : chebT n x = cT 0 n x := by
  induction n using Nat.strong_induction_on with | _ n ih =>
  --> ih : ∀ m < n, chebT m x = cT 0 m x
  rw [chebT]
  --> ⊢ (if |x| ≤ 1 then Real.cos (↑n * (Real.pi / 2 - Real.arcsin x)) else if n = 0 then 1 else if n = 1 then x else 2 * x * chebT (n - 1) x - chebT (n - 2) x) = cT 0 n x
  split_ifs with h h0 h1
  --> h : |x| ≤ 1  ⊢ Real.cos (↑n * (Real.pi / 2 - Real.arcsin x)) = cT 0 n x
  · rw [← Real.arccos, ← cT_cos, Real.cos_arccos (abs_le.1 h).1 (abs_le.1 h).2]
  --> h : ¬|x| ≤ 1;  h0 : n = 0  ⊢ 1 = cT 0 n x
  · simp [h0, cT]
  --> h : ¬|x| ≤ 1;  h0 : ¬n = 0;  h1 : n = 1  ⊢ x = cT 0 n x
  · simp [h1, cT]
  --> h : ¬|x| ≤ 1;  h0 : ¬n = 0;  h1 : ¬n = 1  ⊢ 2 * x * chebT (n - 1) x - chebT (n - 2) x = cT 0 n x
  · obtain ⟨k, rfl⟩ : ∃ k, n = k + 2 := ⟨n - 2, by omega⟩
    --> ⊢ 2 * x * chebT (k + 2 - 1) x - chebT (k + 2 - 2) x = cT 0 (k + 2) x
    simp [ih, cT]

theorem chebMax_eq (d n : ℕ) : chebMax d n = cT d n 1 := (cT_one d n).symm

theorem chebLift_eq (d n : ℕ) (x : ℝ) : chebLift d n x (cT 0 (n - 1) x) (cT 0 n x) = cT d n x := by
  induction d using Nat.strong_induction_on with | _ d ih =>
  --> ih : ∀ m < d, chebLift m n x (cT 0 (n - 1) x) (cT 0 n x) = cT m n x
  rw [chebLift]
  --> ⊢ (if |x| = 1 then x ^ (n + d) * chebMax d n else if d = 0 then cT 0 n x else if d = 1 then ↑n * (cT 0 (n - 1) x - x * cT 0 n x) / (1 - x * x) else ((2 * ↑d - 3) * x * chebLift (d - 1) n x (cT 0 (n - 1) x) (cT 0 n x) - (↑n ^ 2 - (↑d - 2) ^ 2) * chebLift (d - 2) n x (cT 0 (n - 1) x) (cT 0 n x)) / (1 - x * x)) = cT d n x
  by_cases h : |x| = 1
  --> h : |x| = 1
  · rcases eq_or_eq_neg_of_abs_eq h with rfl | rfl <;> simp [cT_neg, chebMax_eq]
  --> h : ¬|x| = 1
  have hx : 1 - x * x ≠ 0 := fun h0 => h (by nlinarith [abs_mul_abs_self x, abs_nonneg x])
  split_ifs with h0 h1
  --> h0 : d = 0  ⊢ cT 0 n x = cT d n x
  · rw [h0]
  --> h0 : ¬d = 0;  h1 : d = 1  ⊢ ↑n * (cT 0 (n - 1) x - x * cT 0 n x) / (1 - x * x) = cT d n x
  · rw [div_eq_iff hx, h1]
    --> ⊢ ↑n * (cT 0 (n - 1) x - x * cT 0 n x) = cT 1 n x * (1 - x * x)
    rcases n with _ | n
    --> ih : ∀ m < d, chebLift m 0 x (cT 0 (0 - 1) x) (cT 0 0 x) = cT m 0 x
    --> ⊢ ↑0 * (cT 0 (0 - 1) x - x * cT 0 0 x) = cT 1 0 x * (1 - x * x)
    · simp [cT]
    --> ih : ∀ m < d, chebLift m (n + 1) x (cT 0 (n + 1 - 1) x) (cT 0 (n + 1) x) = cT m (n + 1) x
    --> ⊢ ↑(n + 1) * (cT 0 (n + 1 - 1) x - x * cT 0 (n + 1) x) = cT 1 (n + 1) x * (1 - x * x)
    · have := congrArg (Polynomial.eval x)
        (Polynomial.Chebyshev.one_sub_X_sq_mul_derivative_T_eq_poly_in_T (R := ℝ) n)
      --> this : Polynomial.eval x ((1 - Polynomial.X ^ 2) * Polynomial.derivative (Polynomial.Chebyshev.T ℝ (↑n + 1))) = Polynomial.eval x ((↑↑n + 1) * (Polynomial.Chebyshev.T ℝ ↑n - Polynomial.X * Polynomial.Chebyshev.T ℝ (↑n + 1)))
      simp [cT] at this ⊢
      --> this : (1 - x ^ 2) * Polynomial.eval x (Polynomial.derivative (Polynomial.Chebyshev.T ℝ (↑n + 1))) = (↑n + 1) * (Polynomial.eval x (Polynomial.Chebyshev.T ℝ ↑n) - x * Polynomial.eval x (Polynomial.Chebyshev.T ℝ (↑n + 1)))
      --> ⊢ (↑n + 1) * (Polynomial.eval x (Polynomial.Chebyshev.T ℝ ↑n) - x * Polynomial.eval x (Polynomial.Chebyshev.T ℝ (↑n + 1))) = Polynomial.eval x (Polynomial.derivative (Polynomial.Chebyshev.T ℝ (↑n + 1))) * (1 - x * x)
      linear_combination -this
  --> h0 : ¬d = 0;  h1 : ¬d = 1  ⊢ … = cT d n x
  · obtain ⟨k, rfl⟩ : ∃ k, d = k + 2 := ⟨d - 2, by omega⟩
    --> ⊢ ((2 * ↑(k + 2) - 3) * x * chebLift (k + 2 - 1) n x (cT 0 (n - 1) x) (cT 0 n x) - (↑n ^ 2 - (↑(k + 2) - 2) ^ 2) * chebLift (k + 2 - 2) n x (cT 0 (n - 1) x) (cT 0 n x)) / (1 - x * x) = cT (k + 2) n x
    rw [div_eq_iff hx, ih _ (by omega), ih _ (by omega)]
    --> ⊢ (2 * ↑(k + 2) - 3) * x * cT (k + 2 - 1) n x - (↑n ^ 2 - (↑(k + 2) - 2) ^ 2) * cT (k + 2 - 2) n x = cT (k + 2) n x * (1 - x * x)
    simp
    --> ⊢ (2 * (↑k + 2) - 3) * x * cT (k + 1) n x - (↑n ^ 2 - ↑k ^ 2) * cT k n x = cT (k + 2) n x * (1 - x * x)
    linear_combination -cT_ode k n x

theorem cheb_eq (d n : ℕ) (x : ℝ) : cheb d n x = cT d n x := by
  simp +contextual [cheb, chebT_eq, chebLift_eq]

theorem wave_eq (n k j : ℕ) : wave n (k * (2 * j + 1) % (4 * n)) = cT 0 k (nd n j) := by
  rw [nd, cT_cos, wave]
  --> ⊢ Real.cos (↑(k * (2 * j + 1) % (4 * n)) / (2 * ↑n) * Real.pi) = Real.cos (↑k * ((2 * ↑j + 1) / (2 * ↑n) * Real.pi))
  rcases eq_or_ne n 0 with rfl | hn
  --> ⊢ Real.cos (↑(k * (2 * j + 1) % (4 * 0)) / (2 * ↑0) * Real.pi) = Real.cos (↑k * ((2 * ↑j + 1) / (2 * ↑0) * Real.pi))
  · simp
  --> hn : n ≠ 0
  have h := congrArg (Nat.cast (R := ℝ)) (Nat.mod_add_div (k * (2 * j + 1)) (4 * n))
  --> h : ↑(k * (2 * j + 1) % (4 * n) + 4 * n * (k * (2 * j + 1) / (4 * n))) = ↑(k * (2 * j + 1))
  rw [← Real.cos_add_nat_mul_two_pi _ (k * (2 * j + 1) / (4 * n))]
  --> ⊢ Real.cos (… * Real.pi + ↑(k * (2 * j + 1) / (4 * n)) * (2 * Real.pi)) = …
  congr 1
  --> ⊢ … + … = ↑k * ((2 * ↑j + 1) / (2 * ↑n) * Real.pi)
  push_cast at h
  --> h : ↑(k * (2 * j + 1) % (4 * n)) + 4 * ↑n * ↑(k * (2 * j + 1) / (4 * n)) = ↑k * (2 * ↑j + 1)
  field_simp
  --> ⊢ ↑(k * (2 * j + 1) % (4 * n)) + 2 ^ 2 * ↑n * ↑(k * (2 * j + 1) / (4 * n)) = ↑k * (2 * ↑j + 1)
  linarith

theorem node_eq : node = nd := rfl

theorem fejer_eq : fejer = fej := by
  ext n x
  --> n : ℕ;  x : ℝ  ⊢ fejer n x = fej n x
  simp only [fejer, fej, chebT_eq]

variable (n p m o f e d : ℕ) {x t z : ℝ}

theorem series_hasDerivAt (x : ℝ) : HasDerivAt (series n p m o d) (series n p m o (d + 1) x) x := by
  unfold series
  --> ⊢ HasDerivAt (fun x => ∑ k ∈ range n, coef (rowStart p + k) * cheb d (m * k + o) x) (∑ k ∈ range n, coef (rowStart p + k) * cheb (d + 1) (m * k + o) x) x
  simp only [cheb_eq]
  --> ⊢ HasDerivAt (fun x => ∑ x_1 ∈ range n, coef (rowStart p + x_1) * cT d (m * x_1 + o) x) (∑ x_1 ∈ range n, coef (rowStart p + x_1) * cT (d + 1) (m * x_1 + o) x) x
  exact .fun_sum fun k _ => (cT_hasDerivAt ..).const_mul _

theorem series_deg : Deg (m * (n - 1) + o) (series n p m o d) := by
  unfold series
  --> ⊢ Deg (m * (n - 1) + o) fun x => ∑ k ∈ range n, coef (rowStart p + k) * cheb d (m * k + o) x
  simp only [cheb_eq]
  --> ⊢ Deg (m * (n - 1) + o) fun x => ∑ x_1 ∈ range n, coef (rowStart p + x_1) * cT d (m * x_1 + o) x
  exact .sum fun k hk => ((Deg.const _).mul (cT_deg ..)).mono (by rw [zero_add]; gcongr; /-> k : ℕ;  hk : k < n  ⊢ k ≤ n - 1 -/ omega)

@[fun_prop]
theorem series_contDiff {k : WithTop ℕ∞} : ContDiff ℝ k (series n p m o d) := (series_deg ..).contDiff

theorem series_neg (x : ℝ) : series n p 2 o d (-x) = (-1) ^ (o + d) * series n p 2 o d x := by
  simp [series, cheb_eq, cT_neg, mul_sum, pow_add, mul_left_comm]

theorem series_abs_le (hx : |x| ≤ 1) : |series n p m o d x| ≤ seriesMax n p m o d := by
  refine (abs_sum_le_sum_abs _ _).trans (sum_le_sum fun k _ => ?_)
  --> k : ℕ;  x✝ : k ∈ range n
  --> ⊢ |coef (rowStart p + k) * cheb d (m * k + o) x| ≤ |coef (rowStart p + k)| * chebMax d (m * k + o)
  rw [abs_mul, cheb_eq, chebMax_eq]
  --> ⊢ |coef (rowStart p + k)| * |cT d (m * k + o) x| ≤ |coef (rowStart p + k)| * cT d (m * k + o) 1
  gcongr
  --> ⊢ |cT d (m * k + o) x| ≤ cT d (m * k + o) 1
  exact cT_abs_le _ _ hx

theorem sheet_eq : sheet f o e d = fun t z =>
    ∑ a ∈ range (sheetRows f), cT e a t * series (sheetSize f a) (sheetStart f + a) 2 o d z := by
  ext t z
  --> t z : ℝ
  --> ⊢ sheet f o e d t z = ∑ a ∈ range (sheetRows f), cT e a t * series (sheetSize f a) (sheetStart f + a) 2 o d z
  simp only [sheet, series, cheb_eq]

theorem sheet_hasDerivAt_t (t z : ℝ) :
    HasDerivAt (fun t => sheet f o e d t z) (sheet f o (e + 1) d t z) t := by
  simp only [sheet_eq]
  --> ⊢ HasDerivAt (fun t => ∑ a ∈ range (sheetRows f), cT e a t * series (sheetSize f a) (sheetStart f + a) 2 o d z) (∑ a ∈ range (sheetRows f), cT (e + 1) a t * series (sheetSize f a) (sheetStart f + a) 2 o d z) t
  exact .fun_sum fun k _ => (cT_hasDerivAt ..).mul_const _

theorem sheet_hasDerivAt_z (t z : ℝ) : HasDerivAt (sheet f o e d t) (sheet f o e (d + 1) t z) z := by
  simp only [sheet_eq]
  --> ⊢ HasDerivAt (fun z => ∑ a ∈ range (sheetRows f), cT e a t * series (sheetSize f a) (sheetStart f + a) 2 o d z) (∑ a ∈ range (sheetRows f), cT e a t * series (sheetSize f a) (sheetStart f + a) 2 o (d + 1) z) z
  exact .fun_sum fun k _ => (series_hasDerivAt ..).const_mul _

theorem sheet_deg_t (z : ℝ) : Deg (sheetRows f - 1) fun t => sheet f o e d t z := by
  simp only [sheet_eq]
  --> ⊢ Deg (sheetRows f - 1) fun t => ∑ a ∈ range (sheetRows f), cT e a t * series (sheetSize f a) (sheetStart f + a) 2 o d z
  exact .sum fun k hk => ((cT_deg ..).mul (Deg.const _)).mono (by omega)

theorem sheet_deg_z (t : ℝ) : Deg (2 * (sheetCols f - 1) + o) fun z => sheet f o e d t z := by
  simp only [sheet_eq]
  --> ⊢ Deg (2 * (sheetCols f - 1) + o) fun z => ∑ a ∈ range (sheetRows f), cT e a t * series (sheetSize f a) (sheetStart f + a) 2 o d z
  exact .sum fun k hk => ((Deg.const _).mul (series_deg ..)).mono (by unfold sheetSize; /-> k : ℕ;  hk : k < sheetRows f  ⊢ 0 + (2 * (min (rowSize (sheetStart f + k)) (sheetCols f) - 1) + o) ≤ 2 * (sheetCols f - 1) + o -/ omega)

theorem sheet_contDiff {k : WithTop ℕ∞} : ContDiff ℝ k fun x : ℝ × ℝ => sheet f o e d x.1 x.2 := by
  simp only [sheet_eq]
  --> ⊢ ContDiff ℝ k fun x => ∑ a ∈ range (sheetRows f), cT e a x.1 * series (sheetSize f a) (sheetStart f + a) 2 o d x.2
  fun_prop

theorem sheet_neg (t z : ℝ) : sheet f o e d t (-z) = (-1) ^ (o + d) * sheet f o e d t z := by
  simp only [sheet_eq, series_neg, mul_sum, mul_left_comm]

theorem abs_mul_bound {a b A B : ℝ} (ha : |a| ≤ A) (hb : |b| ≤ B) : |a * b| ≤ A * B :=
  norm_mul_le_of_le (α := ℝ) ha hb

theorem sheet_abs_le (ht : |t| ≤ 1) (hz : |z| ≤ 1) : |sheet f o e d t z| ≤ sheetMax f o e d := by
  rw [sheet_eq]
  --> ⊢ |(fun t z => ∑ a ∈ range (sheetRows f), cT e a t * series (sheetSize f a) (sheetStart f + a) 2 o d z) t z| ≤ sheetMax f o e d
  refine (abs_sum_le_sum_abs _ _).trans (sum_le_sum fun k _ => ?_)
  --> k : ℕ;  x✝ : k ∈ range (sheetRows f)
  --> ⊢ |cT e k t * series (sheetSize f k) (sheetStart f + k) 2 o d z| ≤ chebMax e k * seriesMax (sheetSize f k) (sheetStart f + k) 2 o d
  rw [chebMax_eq]
  --> ⊢ … ≤ cT e k 1 * …
  exact abs_mul_bound (cT_abs_le _ _ ht) (series_abs_le _ _ _ _ _ hz)

theorem exists_fine {F F' : ℝ → ℝ} {L : ℝ} (hf : ∀ x, HasDerivAt F (F' x) x) (hL : ∀ x, |x| ≤ 1 → |F' x| ≤ L)
    (hx : |x| ≤ 1) : ∃ j < fineN, F (fine j) - L / fineN ≤ F x := by
  obtain ⟨j, hj, h⟩ := exists_near (n := fineN) hf hL (Nat.succ_pos _) hx
  --> j : ℕ;  hj : j < fineN;  h : |F x - F ((2 * ↑j + 1) / ↑fineN - 1)| ≤ L / ↑fineN
  exact ⟨j, hj, sub_le_of_abs_sub_le_left h⟩

theorem series_low (hx : |x| ≤ 1) : ∃ j < fineN,
    seriesFine p m o d j - seriesMax (rowSize p) p m o (d + 1) / fineN ≤ series (rowSize p) p m o d x :=
  exists_fine (series_hasDerivAt _ p m o d) (fun _ => series_abs_le _ _ _ _ _) hx

end SG.Pol

end

end

section -- SG.C.Abstract


/-! The abstract certificate: approximate solutions of the Parisi and Fokker–Planck equations
on slabs `(τ, z) ∈ [-1,1]²`. All error constants are per slab, and only neighbours are linked. -/

noncomputable section

namespace SG.Cer

abbrev II : Set ℝ := Set.Icc (-1) 1

/-- A `C¹` function `f` with its derivative `d`. -/
structure Curve where
  (f d : ℝ → ℝ)
  hd : ∀ x, HasDerivAt f (d x) x
  cd : Continuous d

/-- A function `f τ z` with its partial derivatives. -/
structure Jet where
  (f t z zz tz : ℝ → ℝ → ℝ)
  ht : ∀ τ y, HasDerivAt (fun σ => f σ y) (t τ y) τ
  hz : ∀ τ y, HasDerivAt (f τ) (z τ y) y
  hzz : ∀ τ y, HasDerivAt (z τ) (zz τ y) y
  hzt : ∀ τ y, HasDerivAt (fun σ => z σ y) (tz τ y) τ
  htz : ∀ τ y, HasDerivAt (t τ) (tz τ y) y
  cf : Continuous fun p : ℝ × ℝ => f p.1 p.2
  ct : Continuous fun p : ℝ × ℝ => t p.1 p.2
  cz : Continuous fun p : ℝ × ℝ => z p.1 p.2
  czz : Continuous fun p : ℝ × ℝ => zz p.1 p.2
  ctz : Continuous fun p : ℝ × ℝ => tz p.1 p.2

/-- `∂F/∂x` in the coordinate `x = X τ z`. -/
def D1 (X F : Jet) (τ z : ℝ) : ℝ := F.z τ z / X.z τ z

/-- `∂²F/∂x²` in the coordinate `x = X τ z`. -/
def D2 (X F : Jet) (τ z : ℝ) : ℝ := (F.zz τ z - D1 X F τ z * X.zz τ z) / X.z τ z ^ 2

/-- The residual of the backward equation; `γ` and `dq` are the values at `τ`. -/
def resU (γ dq : ℝ) (X U : Jet) (τ z : ℝ) : ℝ :=
  U.t τ z - X.t τ z * D1 X U τ z + dq * (D2 X U τ z / 2 + γ * U.f τ z * D1 X U τ z)

/-- The residual of the forward equation, times `X_z`. -/
def resR (γ dq : ℝ) (X U R : Jet) (τ z : ℝ) : ℝ :=
  R.t τ z * X.z τ z - X.t τ z * R.z τ z
    - dq * (D2 X R τ z * X.z τ z / 2 - γ * (U.z τ z * R.f τ z + U.f τ z * R.z τ z))

/-- One species on one slab: the window `X`, `U ≈ u ∘ X`, and `R ≈ (symmetrized density) ∘ X`.
`Λ` is the tail exponent, `ε` and `εR` are tolerances, `K ≥ U_x`, `L ≥ X`, `ρ ≥ |R|`.
The accumulated errors are `a` (horizontal) and `b` (vertical) for `U`, and `c` for `R`. -/
structure Slab where
  (X U R : Jet)
  (Λ ε εR K L ρ a b c : ℝ)

/-- The resulting bound on `|U - u ∘ X|`. -/
def Slab.E (s : Slab) : ℝ := s.b + s.a * s.K

/-- The computed overlap. -/
def Slab.ov (s : Slab) (τ : ℝ) : ℝ :=
  1 - ∫ z in (-1)..1, s.R.f τ z * s.X.z τ z * (1 - s.U.f τ z ^ 2)

/-- The resulting bound on the error of `Slab.ov`. -/
def Slab.err (s : Slab) : ℝ := s.c + 2 * s.ρ * s.L * s.E * (2 + s.E)

/-- The computed value of `Φ_0(h) - ½ ∫ γ dq`. -/
def Slab.W (s : Slab) (zh : ℝ) : ℝ := s.X.f (-1) 1 - ∫ z in zh..1, s.U.f (-1) z * s.X.z (-1) z

/-- The conditions on `X` and `U` inside one slab. `T` is the final value of `q`. -/
structure GoodU (β T : ℝ) (γ q : Curve) (s : Slab) : Prop where
  dq_pos : ∀ τ ∈ II, 0 < q.d τ
  X_odd : ∀ τ z, s.X.f τ (-z) = -s.X.f τ z
  U_odd : ∀ τ z, s.U.f τ (-z) = -s.U.f τ z
  Xz_pos : ∀ τ ∈ II, ∀ z ∈ II, 0 < s.X.z τ z
  X_le : ∀ τ ∈ II, s.X.f τ 1 ≤ s.L
  window : ∀ τ ∈ II, 2 * s.Λ * (T - q.f τ) + (s.Λ / (2 * β)) ^ 2 ≤ s.X.f τ 1 ^ 2
  res : ∀ τ ∈ II, ∀ z ∈ II, |resU (γ.f τ) (q.d τ) s.X s.U τ z| ≤ s.ε
  edge : ∀ τ ∈ II, |s.U.f τ 1 - 1| ≤ s.ε
  slope : ∀ τ ∈ II, ∀ z ∈ II, s.U.z τ z ≤ s.K * s.X.z τ z
  K_nonneg : 0 ≤ s.K
  tail : 2 * Real.exp (-s.Λ) ≤ s.ε
  ε_le : s.ε ≤ 1 / 100

/-- The conditions on `R` inside one slab. -/
structure GoodR (β : ℝ) (γ q : Curve) (s : Slab) : Prop where
  R_even : ∀ τ z, s.R.f τ (-z) = s.R.f τ z
  R_le : ∀ τ ∈ II, ∀ z ∈ II, |s.R.f τ z| ≤ s.ρ
  res : ∀ τ ∈ II, ∀ z ∈ II, |resR (γ.f τ) (q.d τ) s.X s.U s.R τ z| ≤ s.εR
  flux : ∀ τ ∈ II,
    8 * Real.exp (-s.Λ) * (|s.X.t τ 1| * s.ρ + q.d τ * (|D1 s.X s.R τ 1| + 3 * β * s.ρ)) ≤ s.εR

/-- At `τ = -1`, `P ≈ (density of N(1/4, t)) ∘ X` and `R` is its even part. -/
structure Start (t : ℝ) (s : Slab) (P : Curve) (e : ℝ) : Prop where
  ode : ∀ z ∈ II, |t * P.d z + s.X.z (-1) z * (s.X.f (-1) z - 1 / 4) * P.f z| ≤ e
  zero : |P.f 0 - Real.exp (-(1 / (32 * t))) / Real.sqrt (2 * Real.pi * t)| ≤ e
  even : ∀ z ∈ II, |s.R.f (-1) z - (P.f z + P.f (-z)) / 2| ≤ e

/-- One species, with field variance `q` and own overlap `r`.
Slab `0` doesn't use `R`, `εR`, `ρ`. Slab `S` is a dummy that only uses `a` and `b`. -/
structure Species (η β T : ℝ) (S i0 : ℕ) (γ q r : ℕ → Curve) (s : ℕ → Slab) (zh : ℝ) : Prop where
  q_zero : (q 0).f (-1) = 0
  q_join : ∀ i, i + 1 < S → (q i).f 1 = (q (i + 1)).f (-1)
  q_end : (q (S - 1)).f 1 = T
  q_i0 : 1 / 8 ≤ (q i0).f (-1)
  mass : ∑ i ∈ Finset.range S, (γ i).f 1 * ((q i).f 1 - (q i).f (-1)) < 4
  -- the backward equation
  goodU : ∀ i < S, GoodU β T (γ i) (q i) (s i)
  X_join : ∀ i, i + 1 < S → ∀ z, (s i).X.f 1 z = (s (i + 1)).X.f (-1) z
  U_join : ∀ i, i + 1 < S → ∀ z ∈ II, |(s i).U.f 1 z - (s (i + 1)).U.f (-1) z| ≤ (s i).ε
  terminal : ∀ z ∈ II,
    |(s (S - 1)).U.z 1 z - β * (s (S - 1)).X.z 1 z * (1 - (s (S - 1)).U.f 1 z ^ 2)| ≤ (s (S - 1)).ε
  b_end : 0 ≤ (s S).b
  a_end : 0 ≤ (s S).a
  b_step : ∀ i < S, (s (i + 1)).b + 5 * (s i).ε ≤ (s i).b
  a_step : ∀ i < S, (s (i + 1)).a + (s i).b * ((γ i).f 1 * ((q i).f 1 - (q i).f (-1))) < (s i).a
  -- the forward equation
  goodR : ∀ i < S, 1 ≤ i → GoodR β (γ i) (q i) (s i)
  R_join : ∀ i, i + 1 < S → 1 ≤ i → ∀ z ∈ II,
    |((s i).R.f 1 z - (s (i + 1)).R.f (-1) z) * (s i).X.z 1 z| ≤ (s i).εR
  start : ∃ P e, Start ((q 1).f (-1)) (s 1) P e ∧
    2 * (s 1).L * e * (1 + Real.exp (1 / (32 * (q 1).f (-1))) * (1 + 1 / (q 1).f (-1)))
      + 2 * (s 1).ε < (s 0).c
  c_step : ∀ i < S, 1 ≤ i → (s (i - 1)).c + 8 * (s i).εR
    + 4 * (s i).ρ * (s i).E * ((γ i).f 1 * ((q i).f 1 - (q i).f (-1))) < (s i).c
  -- the overlaps
  ov_ge : ∀ i < S, 1 ≤ i → ∀ τ ∈ II, (r i).f τ - (s i).ov τ + (s i).err ≤ η
  ov_le : ∀ i < S, i0 ≤ i → ∀ τ ∈ II, (s i).ov τ - (r i).f τ + (s i).err ≤ η
  -- the point `x = 1/4` at the start
  zh_mem : zh ∈ Set.Icc 0 1
  zh_le : (s 0).X.f (-1) zh ≤ 1 / 4
  zh_err : 1 / 4 - (s 0).X.f (-1) zh + 2 * (s 0).L * (s 0).E ≤ η / 8
  uh_ge : 1 / 10 ≤ (s 0).U.f (-1) zh - (s 0).E
  uh_sq : (r 0).f 1 ≤ ((s 0).U.f (-1) zh - (s 0).E) ^ 2

/-- The whole certificate. `T1 = 2 (1 - d2)` and `T2 = 1 - d1` follow. -/
structure Abstract (V η β1 β2 d1 d2 T1 T2 : ℝ) (S i0 : ℕ) (γ q1 q2 r1 r2 : ℕ → Curve)
    (s1 s2 : ℕ → Slab) (z1 z2 : ℝ) : Prop where
  V_le : V ≤ 3
  η_pos : 0 < η
  η_le : η ≤ 1 / 1000
  β_le : β1 ≤ β2
  d1_nonneg : 0 ≤ d1
  d2_nonneg : 0 ≤ d2
  i0_pos : 1 ≤ i0
  i0_lt : i0 < S
  γ_zero : ∀ i < i0, ∀ τ, (γ i).f τ = 0
  γ_mono : ∀ i < S, i0 ≤ i → ∀ τ ∈ II, 0 ≤ (γ i).d τ
  γ_join : ∀ i, i + 1 < S → i0 ≤ i + 1 → (γ i).f 1 ≤ (γ (i + 1)).f (-1)
  γ_lt : (γ (S - 1)).f 1 < β1
  link1 : ∀ i τ, (q1 i).f τ = 2 * (r2 i).f τ
  link2 : ∀ i τ, (q2 i).f τ = (r1 i).f τ
  r1_end : (r1 (S - 1)).f 1 = 1 - d1
  r2_end : (r2 (S - 1)).f 1 = 1 - d2
  sp1 : Species η β1 T1 S i0 γ q1 r1 s1 z1
  sp2 : Species η β2 T2 S i0 γ q2 r2 s2 z2
  value : |(s1 0).W z1 + 2 * (s2 0).W z2 + (∑ i ∈ Finset.range S, ∫ τ in (-1)..1,
    (γ i).f τ * ((r1 i).d τ * (1 - (r2 i).f τ) + (r2 i).d τ * (1 - (r1 i).f τ))) - V| ≤ η / 2

end SG.Cer

end

end

section -- SG.P.Objects



/-! The curves and jets of the certificate, with their degrees, parities and crude bounds. -/

noncomputable section

namespace SG.Pol

open Finset Numerics SG.Cer

variable (p s i o e d : ℕ) {t z : ℝ}

theorem curve_hasDerivAt (x : ℝ) : HasDerivAt (curve p d) (curve p (d + 1) x) x := series_hasDerivAt ..

theorem curve_deg : Deg (curveDeg p) fun t => curve p d t :=
  (series_deg (rowSize p) p 1 0 d).mono (by simp [curveDeg])

theorem curve_abs_le (ht : |t| ≤ 1) : |curve p d t| ≤ curveMax p d := series_abs_le _ _ _ _ _ ht

theorem curve_low (ht : |t| ≤ 1) : ∃ j < fineN, curveLow p d j ≤ curve p d t := series_low p 1 0 d ht

theorem curve_ge {p d : ℕ} {c : ℝ} (h : ∀ j < fineN, c ≤ curveLow p d j) (ht : |t| ≤ 1) : c ≤ curve p d t :=
  have ⟨j, hj, h2⟩ := curve_low p d ht
  (h j hj).trans h2

theorem curve_zero {p : ℕ} (h : rowSize p = 0) (t : ℝ) : curve p 0 t = 0 := by simp [curve, series, h]

theorem stretch_deg : Deg (stretchDeg s) fun z => stretch s d z := series_deg ..

theorem stretch_neg (z : ℝ) : stretch s d (-z) = (-1) ^ (1 + d) * stretch s d z := series_neg ..

theorem win_abs_le (ht : |t| ≤ 1) (hz : |z| ≤ 1) : |win s i e d t z| ≤ winMax s i e d :=
  abs_mul_bound (curve_abs_le _ _ ht) (series_abs_le _ _ _ _ _ hz)

theorem win_hasDerivAt (t z : ℝ) : HasDerivAt (fun t => win s i e d t z) (win s i (e + 1) d t z) t :=
  (curve_hasDerivAt ..).mul_const _

theorem sol_deg_t (z : ℝ) : Deg (degT s i o) fun t => sol s i o e d t z := sheet_deg_t ..

theorem sol_deg_z (t : ℝ) : Deg (degZ s i o) fun z => sol s i o e d t z := sheet_deg_z ..

theorem sol_neg (t z : ℝ) : sol s i o e d t (-z) = (-1) ^ (o + d) * sol s i o e d t z := sheet_neg ..

theorem sol_abs_le (ht : |t| ≤ 1) (hz : |z| ≤ 1) : |sol s i o 0 d t z| ≤ solMax s i o d :=
  sheet_abs_le _ _ _ _ ht hz

macro_rules | `(tactic| deg_atom) => `(tactic| first
  | exact curve_deg .. | exact stretch_deg .. | exact sol_deg_t .. | exact sol_deg_z ..
  | exact (curve_deg ..).reflect)

def mkCurve (F : ℕ → ℝ → ℝ) (h : ∀ d x, HasDerivAt (F d) (F (d + 1) x) x) : Curve :=
  ⟨F 0, F 1, h 0, continuous_iff_continuousAt.2 fun x => (h 1 x).continuousAt⟩

def mkJet (F : ℕ → ℕ → ℝ → ℝ → ℝ) (ht : ∀ e d t z, HasDerivAt (fun t => F e d t z) (F (e + 1) d t z) t)
    (hz : ∀ e d t z, HasDerivAt (F e d t) (F e (d + 1) t z) z)
    (hc : ∀ e d, Continuous fun x : ℝ × ℝ => F e d x.1 x.2) : Jet :=
  ⟨F 0 0, F 1 0, F 0 1, F 0 2, F 1 1, ht 0 0, hz 0 0, hz 0 1, ht 0 1, hz 1 0, hc .., hc .., hc .., hc .., hc ..⟩

def rowCurve : Curve := mkCurve (curve p) (curve_hasDerivAt p)

def ownCurve : Curve := mkCurve (own s i) fun _ _ => (curve_hasDerivAt ..).div_const _

def winJet : Jet := mkJet (win s i) (win_hasDerivAt s i) (fun _ _ _ _ => (series_hasDerivAt ..).const_mul _)
  fun _ _ => ((curve_deg ..).contDiff (k := 0)).continuous.fst'.mul ((stretch_deg ..).contDiff (k := 0)).continuous.snd'

def solJet : Jet := mkJet (sol s i o) (sheet_hasDerivAt_t o _) (sheet_hasDerivAt_z o _)
  fun e d => (sheet_contDiff o _ e d (k := 0)).continuous

def theSlab : Slab where
  X := winJet s i
  U := solJet s i 1
  R := solJet s i 0
  Λ := tailExp s i
  ε := tol 1 s i
  εR := tol 0 s i
  K := slopeMax s i
  L := winMax s i 0 0
  ρ := solMax s i 0 0
  a := errA s i
  b := errB s i
  c := errC s i

end SG.Pol

end

end

section -- SG.P.Bounds


/-! What each of the computed numbers bounds. -/

noncomputable section

namespace SG.Pol

open Finset Numerics SG.Cer

variable {s i o : ℕ} {t z : ℝ}

theorem le_tol {tag w : ℕ} {x : ℝ} (h : excess tag w s i x ≤ 0) : x ≤ tol w s i := sub_nonpos.1 h

theorem edge_le (ht : |t| ≤ 1) : |sol s i 1 0 0 t 1 - 1| ≤ edgeErr s i := by
  apply Real.abs_le_sqrt
  --> ⊢ (sol s i 1 0 0 t 1 - 1) ^ 2 ≤ 2 * ∑ j ∈ range (degT s i 1 + 1), (sol s i 1 0 0 (node (degT s i 1 + 1) j) 1 - 1) ^ 2
  apply Deg.sq_le (f := fun t => sol s i 1 0 0 t 1 - 1) _ _ ht
  swap; /-> ⊢ Deg ?m.31 fun t => sol s i 1 0 0 t 1 - 1 -/ deg_rec
  --> ⊢ max (degT s i 1) 0 < degT s i 1 + 1
  omega

theorem join_le (hz : |z| ≤ 1) : |sol s i o 0 0 1 z - sol s (i + 1) o 0 0 (-1) z| ≤ joinErr s i o := by
  apply Real.abs_le_sqrt
  --> ⊢ (sol s i o 0 0 1 z - sol s (i + 1) o 0 0 (-1) z) ^ 2 ≤ 4 * ∑ j ∈ range (max (degZ s i o) (degZ s (i + 1) o) / 2 + 1), (fun z => …) (node (2 * (max (degZ s i o) (degZ s (i + 1) o) / 2 + 1)) j) ^ 2
  apply Deg.sq_le_half (f := fun z => sol s i o 0 0 1 z - sol s (i + 1) o 0 0 (-1) z) _ _ _ hz
  swap; /-> ⊢ Deg ?m.41 fun z => sol s i o 0 0 1 z - sol s (i + 1) o 0 0 (-1) z -/ deg_rec
  --> ⊢ max (degZ s i o) (degZ s (i + 1) o) < 2 * (max (degZ s i o) (degZ s (i + 1) o) / 2 + 1)
  · omega
  --> ⊢ ∀ (x : ℝ), (sol s i o 0 0 1 (-x) - sol s (i + 1) o 0 0 (-1) (-x)) ^ 2 = (sol s i o 0 0 1 x - sol s (i + 1) o 0 0 (-1) x) ^ 2
  · simp [sol_neg, ← mul_sub, sq_eq_sq_iff_abs_eq_abs]

theorem final_le (hz : |z| ≤ 1) :
    |sol s i 1 0 1 1 z - invTemp s * win s i 0 1 1 z * (1 - sol s i 1 0 0 1 z ^ 2)| ≤ finalErr s i := by
  apply Real.abs_le_sqrt
  --> ⊢ (sol s i 1 0 1 1 z - …) ^ 2 ≤ 4 * ∑ j ∈ range ((2 * degZ s i 1 + stretchDeg s) / 2 + 1), (fun z => sol s i 1 0 1 1 z - invTemp s * win s i 0 1 1 z * (1 - sol s i 1 0 0 1 z ^ 2)) (node (2 * ((2 * degZ s i 1 + stretchDeg s) / 2 + 1)) j) ^ 2
  apply Deg.sq_le_half
    (f := fun z => sol s i 1 0 1 1 z - invTemp s * win s i 0 1 1 z * (1 - sol s i 1 0 0 1 z ^ 2)) _ _ _ hz
  swap; unfold win; /-> ⊢ Deg ?m.68 fun z => sol s i 1 0 1 1 z - invTemp s * (curve (ellRow s i) 0 1 * stretch s 1 z) * (1 - sol s i 1 0 0 1 z ^ 2) -/ deg_rec
  --> ⊢ max (degZ s i 1) (0 + (0 + stretchDeg s) + max 0 (2 * degZ s i 1)) < 2 * …
  · omega
  --> ⊢ ∀ (x : ℝ), (sol s i 1 0 1 1 (-x) - invTemp s * win s i 0 1 1 (-x) * (1 - sol s i 1 0 0 1 (-x) ^ 2)) ^ 2 = (sol s i 1 0 1 1 x - invTemp s * win s i 0 1 1 x * (1 - sol s i 1 0 0 1 x ^ 2)) ^ 2
  · simp [sol_neg, win, stretch_neg]

theorem startOde_le (hz : |z| ≤ 1) : |startTime s * curve (startRow s) 1 z +
    win s 1 0 1 (-1) z * (win s 1 0 0 (-1) z - 1 / 4) * curve (startRow s) 0 z| ≤ startOdeErr s := by
  apply Real.abs_le_sqrt
  --> ⊢ (… + …) ^ 2 ≤ 2 * ∑ j ∈ range (curveDeg (startRow s) + 2 * stretchDeg s + 1), (fun z => startTime s * curve (startRow s) 1 z + win s 1 0 1 (-1) z * (win s 1 0 0 (-1) z - 1 / 4) * curve (startRow s) 0 z) (node (curveDeg (startRow s) + 2 * stretchDeg s + 1) j) ^ 2
  apply Deg.sq_le (f := fun z => startTime s * curve (startRow s) 1 z +
    win s 1 0 1 (-1) z * (win s 1 0 0 (-1) z - 1 / 4) * curve (startRow s) 0 z) _ _ hz
  swap; unfold win; /-> ⊢ Deg ?m.69 fun z => … + curve (ellRow s 1) 0 (-1) * stretch s 1 z * (curve (ellRow s 1) 0 (-1) * stretch s 0 z - 1 / 4) * curve (startRow s) 0 z -/ deg_rec
  --> ⊢ max (0 + curveDeg (startRow s)) (0 + stretchDeg s + max (0 + stretchDeg s) 0 + curveDeg (startRow s)) < … + 1
  omega

theorem startEven_le (hz : |z| ≤ 1) :
    |sol s 1 0 0 0 (-1) z - (curve (startRow s) 0 z + curve (startRow s) 0 (-z)) / 2| ≤ startEvenErr s := by
  apply Real.abs_le_sqrt
  --> ⊢ (sol s 1 0 0 0 (-1) z - …) ^ 2 ≤ 2 * ∑ j ∈ range (max (curveDeg (startRow s)) (degZ s 1 0) + 1), (fun z => sol s 1 0 0 0 (-1) z - (curve (startRow s) 0 z + curve (startRow s) 0 (-z)) / 2) (node (max (curveDeg (startRow s)) (degZ s 1 0) + 1) j) ^ 2
  apply Deg.sq_le
    (f := fun z => sol s 1 0 0 0 (-1) z - (curve (startRow s) 0 z + curve (startRow s) 0 (-z)) / 2) _ _ hz
  swap; /-> ⊢ Deg ?m.49 fun z => sol s 1 0 0 0 (-1) z - (curve (startRow s) 0 z + curve (startRow s) 0 (-z)) / 2 -/ deg_rec
  --> ⊢ max (degZ s 1 0) (max (curveDeg (startRow s)) (curveDeg (startRow s))) < … + 1
  omega

theorem room_nonneg (h : ∀ j < fineN, 0 ≤ roomLow s i j) (ht : |t| ≤ 1) :
    0 ≤ room s i (win s i 0 0 t 1) (curve (qRow s i) 0 t) := by
  have hd (t : ℝ) : HasDerivAt (fun t => room s i (win s i 0 0 t 1) (curve (qRow s i) 0 t))
      (2 * (win s i 0 0 t 1 * win s i 1 0 t 1 + tailExp s i * curve (qRow s i) 1 t)) t :=
    (((win_hasDerivAt ..).fun_mul (win_hasDerivAt ..)).fun_sub
      ((((curve_hasDerivAt ..).const_sub _).const_mul _).add_const _)).congr_deriv (by ring)
  obtain ⟨j, hj, h2⟩ := exists_fine hd (fun x hx => abs_mul_bound abs_two.le ((abs_add_le _ _).trans (add_le_add
    (abs_mul_bound (win_abs_le _ _ _ _ hx abs_one.le) (win_abs_le _ _ _ _ hx abs_one.le))
    (abs_mul_bound le_rfl (curve_abs_le _ _ hx))))) ht
  --> j : ℕ;  hj : j < fineN
  --> h2 : room s i (win s i 0 0 (fine j) 1) (curve (qRow s i) 0 (fine j)) - 2 * (winMax s i 0 0 * winMax s i 1 0 + |tailExp s i| * curveMax (qRow s i) 1) / ↑fineN ≤ room s i (win s i 0 0 t 1) (curve (qRow s i) 0 t)
  exact (h j hj).trans h2

/-- The lower bounds on the two factors of `X_z`. -/
structure Lows (s i : ℕ) (t z : ℝ) : Prop where
  l_pos : 0 < ellLow s i
  g_pos : 0 < gLow s
  l_le : ellLow s i ≤ curve (ellRow s i) 0 t
  g_le : gLow s ≤ stretch s 1 z

theorem Lows.le (h : Lows s i t z) : ellLow s i * gLow s ≤ win s i 0 1 t z :=
  mul_le_mul h.l_le h.g_le h.g_pos.le (h.l_pos.le.trans h.l_le)

theorem Lows.pos (h : Lows s i t z) : 0 < win s i 0 1 t z := (mul_pos h.l_pos h.g_pos).trans_le h.le

theorem Lows.slope (h : Lows s i t z) (ht : |t| ≤ 1) (hz : |z| ≤ 1) :
    |sol s i o 0 1 t z / win s i 0 1 t z| ≤ solMax s i o 1 / (ellLow s i * gLow s) := by
  have h1 := sol_abs_le s i o 1 ht hz
  --> h1 : |sol s i o 0 1 t z| ≤ solMax s i o 1
  rw [abs_div, abs_of_pos h.pos]
  --> ⊢ |sol s i o 0 1 t z| / win s i 0 1 t z ≤ solMax s i o 1 / (ellLow s i * gLow s)
  exact div_le_div₀ ((abs_nonneg _).trans h1) h1 (mul_pos h.l_pos h.g_pos) h.le

theorem flux_le (h : Lows s i t 1) (hβ : 0 < invTemp s) (ht : |t| ≤ 1) :
    8 * Real.exp (-tailExp s i) * (|win s i 1 0 t 1| * solMax s i 0 0 + curve (qRow s i) 1 t *
      (|sol s i 0 0 1 t 1 / win s i 0 1 t 1| + 3 * invTemp s * solMax s i 0 0)) ≤ fluxErr s i := by
  have h1 := (abs_nonneg _).trans (sol_abs_le s i 0 0 ht ht)
  --> h1 : 0 ≤ solMax s i 0 0
  have h2 := curve_abs_le (qRow s i) 1 ht
  --> h2 : |curve (qRow s i) 1 t| ≤ curveMax (qRow s i) 1
  have h3 := (abs_nonneg _).trans h2
  --> h3 : 0 ≤ curveMax (qRow s i) 1
  unfold fluxErr
  --> ⊢ … ≤ 8 * Real.exp (-tailExp s i) * (winMax s i 1 0 * solMax s i 0 0 + curveMax (qRow s i) 1 * (solMax s i 0 1 / (ellLow s i * gLow s) + 3 * invTemp s * solMax s i 0 0))
  gcongr
  --> ⊢ |win s i 1 0 t 1| ≤ winMax s i 1 0
  exacts [win_abs_le _ _ _ _ ht abs_one.le, le_of_abs_le h2, h.slope ht abs_one.le]

/-- The residual with its denominator cleared. -/
def numerAt (s i o : ℕ) (t z : ℝ) : ℝ :=
  numer o (curve (gamRow i) 0 t) (curve (qRow s i) 1 t) (curve (ellRow s i) 0 t) (curve (ellRow s i) 1 t)
    (stretch s 0 z) (stretch s 1 z) (stretch s 2 z) (sol s i 1 0 0 t z) (sol s i 1 0 1 t z)
    (sol s i o 0 0 t z) (sol s i o 1 0 t z) (sol s i o 0 1 t z) (sol s i o 0 2 t z)

def numerMax (s i o : ℕ) : ℝ := √(8 * ∑ b ∈ range (gridZ s i), ∑ a ∈ range (gridT s i),
  numerAt s i o (nd (gridT s i) a) (nd (2 * gridZ s i) b) ^ 2)

theorem pdeExcess_eq : pdeExcess s i = max (excess 0 0 s i (numerMax s i 0 / denom 0 (ellLow s i) (gLow s)))
    (excess 1 1 s i (numerMax s i 1 / denom 1 (ellLow s i) (gLow s))) := by
  simp only [pdeExcess, numerMax, numerAt, sol, sheet, node_eq, wave_eq, chebLift_eq, cheb_eq]

theorem numerAt_le (ho : o < 2) (ht : |t| ≤ 1) (hz : |z| ≤ 1) : |numerAt s i o t z| ≤ numerMax s i o := by
  have h (f : ℕ → ℕ) : f o ≤ max (f 0) (f 1) := by interval_cases o <;> simp
  apply Real.abs_le_sqrt
  --> ⊢ numerAt s i o t z ^ 2 ≤ 8 * ∑ b ∈ range (gridZ s i), ∑ a ∈ range (gridT s i), numerAt s i o (nd (gridT s i) a) (nd (2 * gridZ s i) b) ^ 2
  apply sq_le_grid (F := numerAt s i o)
  --> ⊢ ∀ (z : ℝ), Deg ?m.74 fun t => numerAt s i o t z
  · intro z; unfold numerAt numer; /-> hz : |z✝| ≤ 1  ⊢ (long) -/ deg_rec
  --> ⊢ ∀ (t : ℝ), Deg ?m.75 fun z => numerAt s i o t z
  · intro t; unfold numerAt numer; /-> ht : |t✝| ≤ 1  ⊢ (long) -/ deg_rec
  --> ⊢ max (curveDeg (ellRow s i) + 0 + max (max (curveDeg (ellRow s i) + 0 + degT s i o) (curveDeg (ellRow s i) + 0 + degT s i o)) (curveDeg (qRow s i) + curveDeg (gamRow i) + max (degT s i 1 + degT s i o) (degT s i 1 + degT s i o))) (0 + curveDeg (qRow s i) + max (degT s i o + 0) (degT s i o + 0)) < gridT s i
  · have := h (degT s i)
    --> this : degT s i o ≤ max (degT s i 0) (degT s i 1)
    simp only [gridT, max_self]
    --> ⊢ max (curveDeg (ellRow s i) + 0 + max … (… + (degT s i 1 + degT s i o))) (0 + curveDeg (qRow s i) + (degT s i o + 0)) < max (degT s i 0) (degT s i 1) + curveDeg (ellRow s i) + max (curveDeg (ellRow s i)) (curveDeg (qRow s i) + curveDeg (gamRow i) + degT s i 1) + 1
    omega
  --> ⊢ max (0 + 2 * stretchDeg s + max (max (0 + stretchDeg s + degZ s i o) (0 + stretchDeg s + degZ s i o)) (0 + max (degZ s i 1 + degZ s i o) (degZ s i 1 + degZ s i o))) (0 + max (degZ s i o + stretchDeg s) (degZ s i o + stretchDeg s)) < 2 * gridZ s i
  · have := h (degZ s i)
    --> this : degZ s i o ≤ max (degZ s i 0) (degZ s i 1)
    simp only [gridZ, max_self]
    --> ⊢ max (0 + 2 * stretchDeg s + max (0 + stretchDeg s + degZ s i o) (0 + (degZ s i 1 + degZ s i o))) (0 + (degZ s i o + stretchDeg s)) < 2 * ((max (degZ s i 0) (degZ s i 1) + degZ s i 1 + 3 * stretchDeg s) / 2 + 1)
    omega
  --> ⊢ ∀ (t z : ℝ), numerAt s i o t (-z) ^ 2 = numerAt s i o t z ^ 2
  · intro t z
    --> ht : |t✝| ≤ 1;  hz : |z✝| ≤ 1
    have : numerAt s i o t (-z) = (-1) ^ o * numerAt s i o t z := by
      simp only [numerAt, numer, sol_neg, stretch_neg]
      ring
    simp [this, sq_eq_sq_iff_abs_eq_abs]
  --> ⊢ |t| ≤ 1
  exacts [ht, hz]

theorem res_le (h : Lows s i t z) (hp : pdeExcess s i ≤ 0) (ho : o < 2) (ht : |t| ≤ 1) (hz : |z| ≤ 1) :
    |numerAt s i o t z / denom o (curve (ellRow s i) 0 t) (stretch s 1 z)| ≤ tol o s i := by
  rw [pdeExcess_eq, max_le_iff] at hp
  --> hp : excess 0 0 s i (numerMax s i 0 / denom 0 (ellLow s i) (gLow s)) ≤ 0 ∧ excess 1 1 s i (numerMax s i 1 / denom 1 (ellLow s i) (gLow s)) ≤ 0
  have h0 : numerMax s i o / denom o (ellLow s i) (gLow s) ≤ tol o s i := by
    interval_cases o
    --> ho : 0 < 2  ⊢ numerMax s i 0 / denom 0 (ellLow s i) (gLow s) ≤ tol 0 s i
    exacts [le_tol hp.1, le_tol hp.2]
  obtain ⟨h1, h2, h3, h4⟩ := h
  --> h1 : 0 < ellLow s i;  h2 : 0 < gLow s;  h3 : ellLow s i ≤ curve (ellRow s i) 0 t
  --> h4 : gLow s ≤ stretch s 1 z
  have := h1.trans_le h3
  --> this : 0 < curve (ellRow s i) 0 t
  rw [abs_div]
  --> ⊢ |numerAt s i o t z| / |denom o (curve (ellRow s i) 0 t) (stretch s 1 z)| ≤ tol o s i
  refine (div_le_div₀ (Real.sqrt_nonneg _) (numerAt_le ho ht hz) ?_ (le_trans ?_ (le_abs_self _))).trans h0 <;>
    unfold denom
  --> ⊢ 0 < ellLow s i * gLow s ^ 2 * (ellLow s i * gLow s) ^ o
  · positivity
  --> ⊢ ellLow s i * gLow s ^ 2 * (ellLow s i * gLow s) ^ o ≤ curve (ellRow s i) 0 t * stretch s 1 z ^ 2 * (curve (ellRow s i) 0 t * stretch s 1 z) ^ o
  · gcongr

theorem resU_le (h : Lows s i t z) (hp : pdeExcess s i ≤ 0) (ht : |t| ≤ 1) (hz : |z| ≤ 1) :
    |resU (curve (gamRow i) 0 t) (curve (qRow s i) 1 t) (winJet s i) (solJet s i 1) t z| ≤ tol 1 s i := by
  refine (congrArg abs ?_).trans_le (res_le h hp one_lt_two ht hz)
  --> ⊢ … = numerAt s i 1 t z / denom 1 (curve (ellRow s i) 0 t) (stretch s 1 z)
  have := h.l_pos.trans_le h.l_le
  --> this : 0 < curve (ellRow s i) 0 t
  have := h.g_pos.trans_le h.g_le
  --> this : 0 < stretch s 1 z
  simp only [resU, D2, D1, winJet, solJet, mkJet, win, numerAt, numer, denom]
  norm_num
  field

theorem resR_le (h : Lows s i t z) (hp : pdeExcess s i ≤ 0) (ht : |t| ≤ 1) (hz : |z| ≤ 1) :
    |resR (curve (gamRow i) 0 t) (curve (qRow s i) 1 t) (winJet s i) (solJet s i 1) (solJet s i 0) t z| ≤
      tol 0 s i := by
  refine (congrArg abs ?_).trans_le (res_le h hp two_pos ht hz)
  --> ⊢ … = numerAt s i 0 t z / denom 0 (curve (ellRow s i) 0 t) (stretch s 1 z)
  have := h.l_pos.trans_le h.l_le
  --> this : 0 < curve (ellRow s i) 0 t
  have := h.g_pos.trans_le h.g_le
  --> this : 0 < stretch s 1 z
  simp only [resR, D2, D1, winJet, solJet, mkJet, win, numerAt, numer, denom]
  norm_num
  field

theorem ov_eq (s i : ℕ) (t : ℝ) : (theSlab s i).ov t = 1 - 2 * (∑ b ∈ range (ovGridZ s i),
    let z := nd (2 * ovGridZ s i) b
    fej (ovGridZ s i) z * (sol s i 0 0 0 t z * win s i 0 1 t z * (1 - sol s i 1 0 0 t z ^ 2))) / ovGridZ s i := by
  apply congrArg (1 - ·)
  --> ⊢ ∫ (z : ℝ) in -1..1, (theSlab s i).R.f t z * (theSlab s i).X.z t z * (1 - (theSlab s i).U.f t z ^ 2) = …
  apply Deg.integral_half (f := fun z => sol s i 0 0 0 t z * win s i 0 1 t z * (1 - sol s i 1 0 0 t z ^ 2))
  --> ⊢ Deg ?m.122 fun z => sol s i 0 0 0 t z * win s i 0 1 t z * (1 - sol s i 1 0 0 t z ^ 2)
  · unfold win; /-> ⊢ Deg ?m.122 fun z => sol s i 0 0 0 t z * (curve (ellRow s i) 0 t * stretch s 1 z) * (1 - sol s i 1 0 0 t z ^ 2) -/ deg_rec
  --> ⊢ degZ s i 0 + (0 + stretchDeg s) + max 0 (2 * degZ s i 1) < 2 * ovGridZ s i
  · unfold ovGridZ; /-> ⊢ … < 2 * ((degZ s i 0 + stretchDeg s + 2 * degZ s i 1) / 2 + 1) -/ omega
  --> ⊢ ∀ (x : ℝ), sol s i 0 0 0 t (-x) * win s i 0 1 t (-x) * (1 - sol s i 1 0 0 t (-x) ^ 2) = sol s i 0 0 0 t x * win s i 0 1 t x * (1 - sol s i 1 0 0 t x ^ 2)
  · simp [sol_neg, win, stretch_neg]

theorem ovErr_ge (ht : |t| ≤ 1) :
    |own s i 0 t + curve (slackRow s i) 0 t ^ 2 - (theSlab s i).ov t| ≤ ovErr s i := by
  have hd : Deg (ovGridT s i - 1) fun t => own s i 0 t + curve (slackRow s i) 0 t ^ 2 - (theSlab s i).ov t := by
    simp only [ov_eq, own, win]
    --> ⊢ Deg (ovGridT s i - 1) fun t => curve (qRow (1 - s) i) 0 t / (↑s + 1) + curve (slackRow s i) 0 t ^ 2 - (1 - (2 * ∑ b ∈ range (ovGridZ s i), fej (ovGridZ s i) (nd (2 * ovGridZ s i) b) * (sol s i 0 0 0 t (nd (2 * ovGridZ s i) b) * (curve (ellRow s i) 0 t * stretch s 1 (nd (2 * ovGridZ s i) b)) * (1 - sol s i 1 0 0 t (nd (2 * ovGridZ s i) b) ^ 2))) / ↑(ovGridZ s i))
    apply Deg.mono
    --> ⊢ Deg ?m fun t => curve (qRow (1 - s) i) 0 t / (↑s + 1) + curve (slackRow s i) 0 t ^ 2 - (1 - (2 * ∑ b ∈ range (ovGridZ s i), fej (ovGridZ s i) (nd (2 * ovGridZ s i) b) * (sol s i 0 0 0 t (nd (2 * ovGridZ s i) b) * (curve (ellRow s i) 0 t * stretch s 1 (nd (2 * ovGridZ s i) b)) * (1 - sol s i 1 0 0 t (nd (2 * ovGridZ s i) b) ^ 2))) / ↑(ovGridZ s i))
    · deg_rec
    --> ⊢ max (max (curveDeg (qRow (1 - s) i)) (2 * curveDeg (slackRow s i))) (max 0 (0 + (0 + (degT s i 0 + (curveDeg (ellRow s i) + 0) + max 0 (2 * degT s i 1))))) ≤ ovGridT s i - 1
    · unfold ovGridT; /-> ⊢ … ≤ max (max (curveDeg (qRow (1 - s) i)) (2 * curveDeg (slackRow s i))) (degT s i 0 + curveDeg (ellRow s i) + 2 * degT s i 1) + 1 - 1 -/ omega
  refine (Real.abs_le_sqrt (hd.sq_le (n := ovGridT s i) (by unfold ovGridT; omega) ht)).trans_eq ?_
  --> ⊢ √(2 * ∑ j ∈ range (ovGridT s i), (own s i 0 (nd (ovGridT s i) j) + curve (slackRow s i) 0 (nd (ovGridT s i) j) ^ 2 - (theSlab s i).ov (nd (ovGridT s i) j)) ^ 2) = ovErr s i
  simp only [ovErr, ov_eq, win, fej, sol, sheet, node_eq, wave_eq, cheb_eq]

theorem potential_eq (s : ℕ) : (theSlab s 0).W (zh s) = potential s := by
  apply congrArg (win s 0 0 0 (-1) 1 - ·)
  rw [fejer_eq]
  apply Deg.integral_from (f := fun z => sol s 0 1 0 0 (-1) z * win s 0 0 1 (-1) z)
  --> ⊢ Deg ?m.28 fun z => sol s 0 1 0 0 (-1) z * win s 0 0 1 (-1) z
  · unfold win; /-> ⊢ Deg ?m.28 fun z => sol s 0 1 0 0 (-1) z * (curve (ellRow s 0) 0 (-1) * stretch s 1 z) -/ deg_rec
  --> ⊢ degZ s 0 1 + (0 + stretchDeg s) < 2 * ((degZ s 0 1 + stretchDeg s) / 2 + 1)
  · omega

theorem slabEnergy_eq (i : ℕ) : ∫ t in (-1)..1,
    curve (gamRow i) 0 t * (own 0 i 1 t * (1 - own 1 i 0 t) + own 1 i 1 t * (1 - own 0 i 0 t)) = slabEnergy i := by
  simp only [slabEnergy, fejer_eq, node_eq]
  apply Deg.integral_eq
  --> ⊢ Deg ?m fun x => curve (gamRow i) 0 x * (own 0 i 1 x * (1 - own 1 i 0 x) + own 1 i 1 x * (1 - own 0 i 0 x))
  · unfold own; /-> ⊢ Deg ?m fun x => curve (gamRow i) 0 x * (curve (qRow (1 - 0) i) 1 x / (↑0 + 1) * (1 - curve (qRow (1 - 1) i) 0 x / (↑1 + 1)) + curve (qRow (1 - 1) i) 1 x / (↑1 + 1) * (1 - curve (qRow (1 - 0) i) 0 x / (↑0 + 1))) -/ deg_rec
  --> ⊢ curveDeg (gamRow i) + max (curveDeg (qRow (1 - 0) i) + max 0 (curveDeg (qRow (1 - 1) i))) (curveDeg (qRow (1 - 1) i) + max 0 (curveDeg (qRow (1 - 0) i))) < 2 * ((curveDeg (gamRow i) + curveDeg (qRow 0 i) + curveDeg (qRow 1 i)) / 2 + 1)
  · simp only [Nat.sub_self, Nat.sub_zero]; /-> ⊢ curveDeg (gamRow i) + max (curveDeg (qRow 1 i) + max 0 (curveDeg (qRow 0 i))) (curveDeg (qRow 0 i) + max 0 (curveDeg (qRow 1 i))) < … -/ omega

end SG.Pol

end

end

section -- SG.C.Calc


/-! Calculus: comparison of increments, a maximum principle, and basic facts on `Curve` and `Jet`. -/

noncomputable section

open Set Filter Topology

namespace SG.Cer

section calculus
variable {f f' g g' p : ℝ → ℝ} {a b x d : ℝ}

theorem neg_one_mem : (-1 : ℝ) ∈ II := by norm_num
theorem one_mem : (1 : ℝ) ∈ II := by norm_num
theorem zero_mem : (0 : ℝ) ∈ II := by norm_num
theorem neg_mem (h : x ∈ II) : -x ∈ II := ⟨by linarith [h.2], by linarith [h.1]⟩
theorem mem_of_mem (ha : a ∈ II) (hb : b ∈ II) (h : x ∈ Icc a b) : x ∈ II := ⟨ha.1.trans h.1, h.2.trans hb.2⟩

theorem cont_of_d (hd : ∀ x, HasDerivAt f (f' x) x) : Continuous f :=
  continuous_iff_continuousAt.2 fun x => (hd x).continuousAt

theorem le_of_d' (hc : ContinuousOn f (Icc a b)) (hd : ∀ x ∈ Ioo a b, HasDerivAt f (f' x) x) (hab : a ≤ b)
    (h : ∀ x ∈ Icc a b, 0 ≤ f' x) : f a ≤ f b := by
  obtain rfl | hab := hab.eq_or_lt
  --> hc : ContinuousOn f (Icc a a);  hd : ∀ x ∈ Ioo a a, HasDerivAt f (f' x) x;  hab : a ≤ a
  --> h : ∀ x ∈ Icc a a, 0 ≤ f' x  ⊢ f a ≤ f a
  · rfl
  --> hab : a < b
  obtain ⟨c, hc, e⟩ := exists_hasDerivAt_eq_slope f f' hab hc hd
  --> c : ℝ;  hc : c ∈ Ioo a b;  e : f' c = (f b - f a) / (b - a)
  have := h c (Ioo_subset_Icc_self hc)
  --> this : 0 ≤ f' c
  rw [e, le_div_iff₀ (by linarith)] at this
  --> this : 0 * (b - a) ≤ f b - f a
  linarith

theorem le_of_d (hd : ∀ x, HasDerivAt f (f' x) x) (hab : a ≤ b) (h : ∀ x ∈ Icc a b, 0 ≤ f' x) : f a ≤ f b :=
  le_of_d' (cont_of_d hd).continuousOn (fun x _ => hd x) hab h

theorem lt_of_d (hd : ∀ x, HasDerivAt f (f' x) x) (hab : a < b) (h : ∀ x ∈ Ioo a b, 0 < f' x) : f a < f b := by
  obtain ⟨c, hc, e⟩ := exists_hasDerivAt_eq_slope f f' hab (cont_of_d hd).continuousOn fun x _ => hd x
  --> c : ℝ;  hc : c ∈ Ioo a b;  e : f' c = (f b - f a) / (b - a)
  have := h c hc
  --> this : 0 < f' c
  rw [e, lt_div_iff₀ (by linarith)] at this
  --> this : 0 * (b - a) < f b - f a
  linarith

theorem monoOn_of_d (hd : ∀ x, HasDerivAt f (f' x) x) (h : ∀ x ∈ II, 0 ≤ f' x) : MonotoneOn f II :=
  fun _ ha _ hb hab => le_of_d hd hab fun x hx => h x (mem_of_mem ha hb hx)

theorem strictOn_of_d (hd : ∀ x, HasDerivAt f (f' x) x) (h : ∀ x ∈ II, 0 < f' x) : StrictMonoOn f II :=
  fun _ ha _ hb hab => lt_of_d hd hab fun x hx => h x (mem_of_mem ha hb (Ioo_subset_Icc_self hx))

theorem abs_le_of_d' (hc : ContinuousOn f (Icc a b)) (hf : ∀ x ∈ Ioo a b, HasDerivAt f (f' x) x)
    (hg : ∀ x, HasDerivAt g (g' x) x) (hab : a ≤ b) (h : ∀ x ∈ Icc a b, |f' x| ≤ g' x) :
    |f b - f a| ≤ g b - g a := by
  have cg := cont_of_d hg
  --> cg : Continuous g
  have h1 := le_of_d' (by fun_prop) (fun x hx => (hg x).fun_sub (hf x hx)) hab
    fun x hx => by linarith [(abs_le.1 (h x hx)).2]
  --> h1 : g a - f a ≤ g b - f b
  have h2 := le_of_d' (by fun_prop) (fun x hx => (hg x).fun_add (hf x hx)) hab
    fun x hx => by linarith [(abs_le.1 (h x hx)).1]
  --> h2 : g a + f a ≤ g b + f b
  rw [abs_le]
  --> ⊢ -(g b - g a) ≤ f b - f a ∧ f b - f a ≤ g b - g a
  constructor <;> linarith

theorem abs_le_of_d (hf : ∀ x, HasDerivAt f (f' x) x) (hg : ∀ x, HasDerivAt g (g' x) x) (hab : a ≤ b)
    (h : ∀ x ∈ Icc a b, |f' x| ≤ g' x) : |f b - f a| ≤ g b - g a :=
  abs_le_of_d' (cont_of_d hf).continuousOn (fun x _ => hf x) hg hab h

theorem abs_int_sub_le' (hp : Continuous p) (hf : ∀ x ∈ Icc a b, HasDerivAt f (f' x) x)
    (hg : ∀ x, HasDerivAt g (g' x) x) (hab : a ≤ b) (h : ∀ x ∈ Icc a b, |p x - f' x| ≤ g' x) :
    |(∫ x in a..b, p x) - (f b - f a)| ≤ g b - g a := by
  have hd (x hx) := (hp.integral_hasStrictDerivAt a x).hasDerivAt.fun_sub (hf x hx)
  --> hd : ∀ x ∈ Icc a b, HasDerivAt (fun i => (∫ (x : ℝ) in a..i, p x) - f i) (p x - f' x) x
  refine le_of_eq_of_le (congrArg _ ?_)
    (abs_le_of_d' (HasDerivAt.continuousOn hd) (fun x hx => hd x (Ioo_subset_Icc_self hx)) hg hab h)
  --> ⊢ (∫ (x : ℝ) in a..b, p x) - (f b - f a) = (∫ (x : ℝ) in a..b, p x) - f b - ((∫ (x : ℝ) in a..a, p x) - f a)
  rw [intervalIntegral.integral_same]
  --> ⊢ (∫ (x : ℝ) in a..b, p x) - (f b - f a) = (∫ (x : ℝ) in a..b, p x) - f b - (0 - f a)
  ring

theorem abs_int_sub_le (hp : Continuous p) (hf : ∀ x, HasDerivAt f (f' x) x) (hg : ∀ x, HasDerivAt g (g' x) x)
    (hab : a ≤ b) (h : ∀ x ∈ Icc a b, |p x - f' x| ≤ g' x) :
    |(∫ x in a..b, p x) - (f b - f a)| ≤ g b - g a :=
  abs_int_sub_le' hp (fun x _ => hf x) hg hab h

theorem abs_add_of (h1 : |x| ≤ a) (h2 : |d| ≤ b) : |x + d| ≤ a + b := norm_add_le_of_le (E := ℝ) h1 h2
theorem abs_sub_of (h1 : |x| ≤ a) (h2 : |d| ≤ b) : |x - d| ≤ a + b := norm_sub_le_of_le (E := ℝ) h1 h2
theorem abs_mul_of (h1 : |x| ≤ a) (h2 : |d| ≤ b) : |x * d| ≤ a * b := norm_mul_le_of_le (α := ℝ) h1 h2
theorem abs_self_of (h : 0 ≤ x) : |x| ≤ x := (abs_of_nonneg h).le
theorem abs_conv (h : |x| ≤ a) (e : d = x := by ring) (hab : a ≤ b := by linarith only []) : |d| ≤ b :=
  e ▸ h.trans hab

theorem abs_int_sub_int_le (hp : Continuous p) (hf : Continuous f) (hg : ∀ x, HasDerivAt g (g' x) x)
    (hab : a ≤ b) (h : ∀ x ∈ Icc a b, |p x - f x| ≤ g' x) :
    |(∫ x in a..b, p x) - ∫ x in a..b, f x| ≤ g b - g a := by
  simpa using abs_int_sub_le hp (fun x => (hf.integral_hasStrictDerivAt a x).hasDerivAt) hg hab h

theorem eventually_lt_of_d (hd : HasDerivAt f d x) (h : d < 0) : ∀ᶠ y in 𝓝[>] x, f y < f x := by
  filter_upwards [(hasDerivAt_iff_tendsto_slope_left_right.1 hd).2.eventually_lt_const h,
    self_mem_nhdsWithin] with y hy (hxy : x < y)
  --> y : ℝ;  hy : slope f x y < 0;  hxy : x < y
  rw [slope_def_field, div_lt_iff₀ (by linarith)] at hy
  --> hy : f y - f x < 0 * (y - x)
  linarith

theorem dd_nonneg_of_min (hm : IsLocalMin f x) (hd : ∀ x, HasDerivAt f (f' x) x) (hd' : HasDerivAt f' d x) :
    0 ≤ d := by
  by_contra! h
  --> h : d < 0  ⊢ False
  have h0 := hm.hasDerivAt_eq_zero (hd x)
  --> h0 : f' x = 0
  obtain ⟨y, hy, H⟩ := mem_nhdsGT_iff_exists_Ioc_subset.1
    ((eventually_lt_of_d hd' h).and (Eventually.filter_mono nhdsWithin_le_nhds hm))
  --> y : ℝ;  hy : y ∈ Ioi x;  H : Ioc x y ⊆ {x_1 | (fun x_2 => f' x_2 < f' x ∧ f x ≤ f x_2) x_1}
  have := lt_of_d (fun x => (hd x).fun_neg) hy fun z hz => by linarith [(H (Ioo_subset_Ioc_self hz)).1]
  --> this : -f x < -f y
  linarith [(H ⟨hy, le_rfl⟩).2]

/-- The backward parabolic maximum principle, by the last touching time. -/
theorem max_principle {W Wz Wzz : ℝ → ℝ → ℝ} {t0 t1 : ℝ} (hc : Continuous fun p : ℝ × ℝ => W p.1 p.2)
    (hz : ∀ t z, HasDerivAt (W t) (Wz t z) z) (hzz : ∀ t z, HasDerivAt (Wz t) (Wzz t z) z)
    (hend : ∀ z ∈ II, 0 < W t1 z) (hbd : ∀ t ∈ Icc t0 t1, 0 < W t (-1) ∧ 0 < W t 1)
    (htouch : ∀ t ∈ Icc t0 t1, t < t1 → ∀ z ∈ II, W t z = 0 → Wz t z = 0 → 0 ≤ Wzz t z →
      ∃ d, HasDerivAt (fun t => W t z) d t ∧ d < 0) :
    ∀ t ∈ Icc t0 t1, ∀ z ∈ II, 0 < W t z := by
  by_contra! ⟨t', ht', z', hz', h'⟩
  --> t' : ℝ;  ht' : t' ∈ Icc t0 t1;  z' : ℝ;  hz' : z' ∈ II;  h' : W t' z' ≤ 0  ⊢ False
  have hK : IsCompact (Icc t0 t1 ×ˢ II ∩ {p | W p.1 p.2 ≤ 0}) :=
    (isCompact_Icc.prod isCompact_Icc).inter_right (isClosed_le hc continuous_const)
  obtain ⟨⟨t, z⟩, ⟨⟨ht : t ∈ _, hzI : z ∈ _⟩, h : W t z ≤ 0⟩, hmax⟩ :=
    hK.exists_isMaxOn ⟨(t', z'), ⟨ht', hz'⟩, h'⟩ continuous_fst.continuousOn
  --> t z : ℝ;  hmax : IsMaxOn Prod.fst (Icc t0 t1 ×ˢ II ∩ {p | W p.1 p.2 ≤ 0}) (t, z);  h : W t z ≤ 0
  --> ht : t ∈ Icc t0 t1;  hzI : z ∈ II
  have hlt : t < t1 := ht.2.lt_of_ne fun e => (hend z hzI).not_ge (e ▸ h)
  have hpos : ∀ y ∈ II, ∀ᶠ s in 𝓝[>] t, 0 < W s y := fun y hy => by
    --> y : ℝ;  hy : y ∈ II  ⊢ ∀ᶠ (s : ℝ) in 𝓝[>] t, 0 < W s y
    filter_upwards [Ioo_mem_nhdsGT hlt] with s hs
    --> s : ℝ;  hs : s ∈ Ioo t t1
    by_contra! h1
    --> h1 : W s y ≤ 0  ⊢ False
    exact hs.1.not_ge (hmax (a := (s, y)) ⟨⟨⟨ht.1.trans hs.1.le, hs.2.le⟩, hy⟩, h1⟩)
  have hnn : ∀ y ∈ II, 0 ≤ W t y := fun y hy =>
    ge_of_tendsto ((hc.comp (Continuous.prodMk_left y)).continuousWithinAt (x := t))
      ((hpos y hy).mono fun _ h => h.le)
  have h0 : W t z = 0 := h.antisymm (hnn z hzI)
  have hmin : IsLocalMin (W t) z := by
    filter_upwards [Icc_mem_nhds (hzI.1.lt_of_ne fun e => (hbd t ht).1.not_ge (e ▸ h))
      (hzI.2.lt_of_ne fun e => (hbd t ht).2.not_ge (e ▸ h))] with y hy using h.trans (hnn y hy)
  obtain ⟨d, hd, hd0⟩ := htouch t ht hlt z hzI h0 (hmin.hasDerivAt_eq_zero (hz t z))
    (dd_nonneg_of_min hmin (hz t) (hzz t z))
  --> d : ℝ;  hd : HasDerivAt (fun t => W t z) d t;  hd0 : d < 0
  obtain ⟨s, h1, h2⟩ := ((eventually_lt_of_d hd hd0).and (hpos z hzI)).exists
  --> s : ℝ;  h1 : W s z < W t z;  h2 : 0 < W s z
  linarith

theorem hasDerivAt_int {A At : ℝ → ℝ → ℝ} (cA : Continuous fun p : ℝ × ℝ => A p.1 p.2)
    (cAt : Continuous fun p : ℝ × ℝ => At p.1 p.2)
    (hA : ∀ t ∈ Ioo a b, ∀ z, HasDerivAt (fun t => A t z) (At t z) t) (hx : x ∈ Ioo a b) :
    HasDerivAt (fun t => ∫ z in (-1)..1, A t z) (∫ z in (-1)..1, At x z) x := by
  obtain ⟨C, hC⟩ := (isCompact_Icc.prod isCompact_uIcc).exists_bound_of_continuousOn
    (s := Icc a b ×ˢ uIcc (-1) 1) cAt.continuousOn
  --> C : ℝ;  hC : ∀ x ∈ Icc a b ×ˢ uIcc (-1) 1, ‖At x.1 x.2‖ ≤ C
  have c1 (t) : Continuous (A t) := cA.comp (Continuous.prodMk_right t)
  exact (intervalIntegral.hasDerivAt_integral_of_dominated_loc_of_deriv_le (F' := At) (bound := fun _ => C)
    (Ioo_mem_nhds hx.1 hx.2) (.of_forall fun t => (c1 t).aestronglyMeasurable) ((c1 x).intervalIntegrable _ _)
    (cAt.comp (Continuous.prodMk_right x)).aestronglyMeasurable
    (.of_forall fun z hz t ht => hC (t, z) ⟨Ioo_subset_Icc_self ht, uIoc_subset_uIcc hz⟩)
    intervalIntegrable_const (.of_forall fun z _ t ht => hA t ht z)).2

theorem abs_int_time_le {A At : ℝ → ℝ → ℝ} (cA : Continuous fun p : ℝ × ℝ => A p.1 p.2)
    (cAt : Continuous fun p : ℝ × ℝ => At p.1 p.2)
    (hA : ∀ t ∈ Ioo a b, ∀ z, HasDerivAt (fun t => A t z) (At t z) t) (hg : ∀ x, HasDerivAt g (g' x) x)
    (hab : a ≤ b) (h : ∀ t ∈ Icc a b, |∫ z in (-1)..1, At t z| ≤ g' t) :
    |(∫ z in (-1)..1, A b z) - ∫ z in (-1)..1, A a z| ≤ g b - g a :=
  abs_le_of_d' (intervalIntegral.continuous_parametric_intervalIntegral_of_continuous' cA _ _).continuousOn
    (fun _ hx => hasDerivAt_int cA cAt hA hx) hg hab h

theorem small_mul (h : 0 < a) (C : ℝ) : ∀ᶠ δ in 𝓝[>] 0, δ * C < a :=
  (((continuous_mul_const C).tendsto' 0 0 (zero_mul C)).eventually_lt_const h).filter_mono nhdsWithin_le_nhds

theorem d_parity {c : ℝ} (hd : ∀ x, HasDerivAt f (f' x) x) (h : ∀ x, f (-x) = c * f x) (x : ℝ) :
    f' (-x) = -c * f' x := by
  have h1 := (hd (-x)).comp x (hasDerivAt_neg' x)
  --> h1 : HasDerivAt (f ∘ Neg.neg) (f' (-x) * -1) x
  simp only [Function.comp_def, h] at h1
  --> h1 : HasDerivAt (fun x => c * f x) (f' (-x) * -1) x
  linarith [h1.unique ((hd x).const_mul c)]

end calculus

section jets
variable {α : Type*} [TopologicalSpace α] {u v : α → ℝ}

@[fun_prop] theorem Curve.cont_f (F : Curve) (hu : Continuous u) : Continuous fun x => F.f (u x) :=
  (cont_of_d F.hd).comp hu
@[fun_prop] theorem Curve.cont_d (F : Curve) (hu : Continuous u) : Continuous fun x => F.d (u x) := F.cd.comp hu

variable (F : Jet)

@[fun_prop] theorem Jet.cont_f (hu : Continuous u) (hv : Continuous v) : Continuous fun x => F.f (u x) (v x) :=
  F.cf.comp₂ hu hv
@[fun_prop] theorem Jet.cont_t (hu : Continuous u) (hv : Continuous v) : Continuous fun x => F.t (u x) (v x) :=
  F.ct.comp₂ hu hv
@[fun_prop] theorem Jet.cont_z (hu : Continuous u) (hv : Continuous v) : Continuous fun x => F.z (u x) (v x) :=
  F.cz.comp₂ hu hv
@[fun_prop] theorem Jet.cont_zz (hu : Continuous u) (hv : Continuous v) : Continuous fun x => F.zz (u x) (v x) :=
  F.czz.comp₂ hu hv
@[fun_prop] theorem Jet.cont_tz (hu : Continuous u) (hv : Continuous v) : Continuous fun x => F.tz (u x) (v x) :=
  F.ctz.comp₂ hu hv

variable {F}

theorem Jet.z_even (h : ∀ τ z, F.f τ (-z) = -F.f τ z) (τ z : ℝ) : F.z τ (-z) = F.z τ z := by
  simpa using d_parity (c := -1) (F.hz τ) (by simp [h]) z

theorem Jet.z_odd (h : ∀ τ z, F.f τ (-z) = F.f τ z) (τ z : ℝ) : F.z τ (-z) = -F.z τ z := by
  simpa using d_parity (c := 1) (F.hz τ) (by simp [h]) z

theorem Jet.t_odd (h : ∀ τ z, F.f τ (-z) = -F.f τ z) (τ z : ℝ) : F.t τ (-z) = -F.t τ z :=
  (F.ht τ (-z)).unique (by simpa only [h] using (F.ht τ z).fun_neg)

theorem Jet.f_zero (h : ∀ τ z, F.f τ (-z) = -F.f τ z) (τ : ℝ) : F.f τ 0 = 0 := by
  have := h τ 0
  --> this : F.f τ (-0) = -F.f τ 0
  rw [neg_zero] at this
  --> this : F.f τ 0 = -F.f τ 0
  linarith

end jets

namespace GoodU
variable {β T τ : ℝ} {γ Q : Curve} {s : Slab} (G : GoodU β T γ Q s)
include G

theorem ε_pos : 0 < s.ε := lt_of_lt_of_le (by positivity) G.tail

theorem one_le_Λ : 1 ≤ s.Λ := by
  by_contra! h
  --> h : s.Λ < 1  ⊢ False
  have := Real.exp_le_exp.2 (neg_le_neg h.le)
  --> this : Real.exp (-1) ≤ Real.exp (-s.Λ)
  linarith [G.tail, G.ε_le, Real.exp_neg_one_gt_d9]

theorem q_strict : StrictMonoOn Q.f II := strictOn_of_d Q.hd G.dq_pos

theorem q_mono : MonotoneOn Q.f II := G.q_strict.monotoneOn

theorem q_lt : Q.f (-1) < Q.f 1 := G.q_strict neg_one_mem one_mem (by norm_num)

theorem X_mono (hτ : τ ∈ II) : MonotoneOn (s.X.f τ) II := monoOn_of_d (s.X.hz τ) fun z hz => (G.Xz_pos τ hτ z hz).le

theorem X_nonneg (hτ : τ ∈ II) {z : ℝ} (hz : z ∈ Icc 0 1) : 0 ≤ s.X.f τ z :=
  (Jet.f_zero G.X_odd τ).ge.trans (G.X_mono hτ zero_mem (mem_of_mem zero_mem one_mem hz) hz.1)

theorem X_one (hτ : τ ∈ II) : 0 ≤ s.X.f τ 1 := G.X_nonneg hτ (by norm_num)

theorem L_nonneg : 0 ≤ s.L := (G.X_one one_mem).trans (G.X_le 1 one_mem)

end GoodU

end SG.Cer

end

end

section -- SG.C.Cut



/-! Cutting one slab into `M` steps, and the tails of the exact solution. -/

noncomputable section

open Set Filter Topology

namespace SG.Cer

variable {β T τ v : ℝ} {γ Q : Curve} {s : Slab} {φ : ℝ → ℝ} {m q : ℕ → ℝ} {N M k j : ℕ}

/-- An exact solution with remaining variance `v`. -/
structure Sol (β v : ℝ) (φ : ℝ → ℝ) : Prop where
  pot : Pot β φ
  nonneg : 0 ≤ v
  tail : ∀ l, 0 < l → l ≤ 2 * β → ∃ c, Tail l v c φ

theorem Sol.step {m x y : ℝ} (h : Sol β (T - y) φ) (hm : 0 < m) (hmβ : m ≤ β) (hxy : x ≤ y) :
    Sol β (T - x) (ch m (y - x) φ) := by
  refine ⟨pot_ch h.pot hm hmβ, by linarith [h.nonneg], fun l hl hlβ => ?_⟩
  --> l : ℝ;  hl : 0 < l;  hlβ : l ≤ 2 * β  ⊢ ∃ c, Tail l (T - x) c (ch m (y - x) φ)
  obtain ⟨c, hc⟩ := h.tail l hl hlβ
  --> c : ℝ;  hc : Tail l (T - y) c φ
  exact ⟨_, sub_add_sub_cancel T y x ▸ tail_ch hc h.pot hm hmβ (sub_nonneg.2 hxy) hl h.nonneg⟩

theorem sol_Phi (hS : Sched β m q N) (hk : k ≤ N) : Sol β (q N - q k) (Phi β m q N k) :=
  ⟨hS.pot k, sub_nonneg.2 (hS.q_mono hk le_rfl), fun _ hl hlβ => ⟨_, hS.tail hk hl hlβ⟩⟩

theorem exists_rate {Λ x : ℝ} (hβ : 0 < β) (hΛ : 1 ≤ Λ) (hv : 0 ≤ v) (hx : 0 ≤ x)
    (h : 2 * Λ * v + (Λ / (2 * β)) ^ 2 ≤ x ^ 2) : ∃ l, 0 < l ∧ l ≤ 2 * β ∧ -l * x + l ^ 2 * v / 2 ≤ -Λ := by
  obtain ⟨y, rfl⟩ : ∃ y, Λ = 2 * β * y := ⟨Λ / (2 * β), by field_simp⟩
  --> ⊢ ∃ l, 0 < l ∧ l ≤ 2 * β ∧ -l * x + l ^ 2 * v / 2 ≤ -(2 * β * y)
  have hy : 0 < y := by nlinarith
  rw [mul_div_cancel_left₀ _ (by positivity)] at h
  --> h : 2 * (2 * β * y) * v + y ^ 2 ≤ x ^ 2
  have hyx : y ≤ x := le_of_sq_le_sq (by linarith [show 0 ≤ β * y * v by positivity]) hx
  have hx : 0 < x := hy.trans_le hyx
  rcases le_total (2 * y) x with h1 | h1
  --> h1 : 2 * y ≤ x
  · refine ⟨4 * β * y / x, by positivity, by rw [div_le_iff₀ hx]; nlinarith, ?_⟩
    --> ⊢ -(4 * β * y / x) * x + (4 * β * y / x) ^ 2 * v / 2 ≤ -(2 * β * y)
    field_simp
    --> ⊢ 4 * (-(x ^ 2 * 2) + 4 * β * y * v) ≤ -(x ^ 2 * 2 ^ 2)
    nlinarith
  --> h1 : x ≤ 2 * y
  · have : β * v ≤ x - y := by nlinarith
    exact ⟨2 * β, by positivity, le_rfl, by nlinarith⟩

theorem GoodU.tail_le (G : GoodU β T γ Q s) (hτ : τ ∈ II) (h : Sol β (T - Q.f τ) φ) :
    1 - deriv φ (s.X.f τ 1) ≤ 2 * Real.exp (-s.Λ) := by
  obtain ⟨l, hl, hlβ, H⟩ := exists_rate h.pot.β_pos G.one_le_Λ h.nonneg (G.X_one hτ) (G.window τ hτ)
  --> l : ℝ;  hl : 0 < l;  hlβ : l ≤ 2 * β;  H : -l * s.X.f τ 1 + l ^ 2 * (T - Q.f τ) / 2 ≤ -s.Λ
  obtain ⟨c, hc⟩ := h.tail l hl hlβ
  --> c : ℝ;  hc : Tail l (T - Q.f τ) c φ
  exact (hc.d _).trans (by gcongr)

def tau (M j : ℕ) : ℝ := -1 + 2 * (j / M)

@[simp] theorem tau_zero : tau M 0 = -1 := by simp [tau]
theorem tau_self (h : 0 < M) : tau M M = 1 := by norm_num [tau, h.ne']
theorem tau_mono : Monotone (tau M) := fun _ _ h => by unfold tau; /-> ⊢ -1 + 2 * (↑x✝¹ / ↑M) ≤ -1 + 2 * (↑x✝ / ↑M) -/ gcongr
theorem tau_le : tau M j ≤ tau M (j + 1) := tau_mono j.le_succ
theorem tau_succ : tau M (j + 1) - tau M j = 2 / M := by unfold tau; push_cast; /-> ⊢ -1 + 2 * ((↑j + 1) / ↑M) - (-1 + 2 * (↑j / ↑M)) = 2 / ↑M -/ ring
theorem tau_mem (h : j ≤ M) : tau M j ∈ II := by
  refine ⟨tau_zero.ge.trans (tau_mono j.zero_le), ?_⟩
  --> ⊢ tau M j ≤ 1
  have : (j : ℝ) / M ≤ 1 := div_le_one_of_le₀ (by exact_mod_cast h) (by positivity)
  unfold tau
  --> ⊢ -1 + 2 * (↑j / ↑M) ≤ 1
  linarith
theorem tau_step_mem (h : j < M) (hτ : τ ∈ Icc (tau M j) (tau M (j + 1))) : τ ∈ II :=
  mem_of_mem (tau_mem h.le) (tau_mem h) hτ

/-- The nodes `k, …, k + M` of a schedule sample `Q`. -/
structure Cut (β T : ℝ) (m q : ℕ → ℝ) (N k M : ℕ) (Q : Curve) : Prop where
  sched : Sched β m q N
  q_end : q N = T
  M_pos : 0 < M
  le : k + M ≤ N
  q_eq : ∀ j ≤ M, q (k + j) = Q.f (tau M j)

/-- On those steps, `m` is within `δ` of `γ`. -/
def Near (δ : ℝ) (m : ℕ → ℝ) (k M : ℕ) (γ : Curve) : Prop :=
  ∀ j < M, ∀ τ ∈ Icc (tau M j) (tau M (j + 1)), |m (k + j) - γ.f τ| ≤ δ

/-- `P τ φ` holds at all times `τ` of the slab, where `φ` is the exact solution. -/
def Along (β : ℝ) (m q : ℕ → ℝ) (N k M : ℕ) (Q : Curve) (P : ℝ → (ℝ → ℝ) → Prop) : Prop :=
  ∀ j < M, ∀ τ ∈ Icc (tau M j) (tau M (j + 1)),
    P τ (ch (m (k + j)) (Q.f (tau M (j + 1)) - Q.f τ) (Phi β m q N (k + j + 1)))

namespace Cut
variable (C : Cut β T m q N k M Q)
include C

theorem lt (h : j < M) : k + j < N := by have := C.le; /-> this : k + M ≤ N -/ omega
theorem m_pos (h : j < M) : 0 < m (k + j) := C.sched.m_pos _ (C.lt h)
theorem m_le (h : j < M) : m (k + j) ≤ β := C.sched.m_le _ (C.lt h)

theorem sol (h : j ≤ M) : Sol β (T - Q.f (tau M j)) (Phi β m q N (k + j)) :=
  C.q_end ▸ C.q_eq j h ▸ sol_Phi C.sched (by have := C.le; /-> this : k + M ≤ N  ⊢ k + j ≤ N -/ omega)

theorem dq (h : j < M) : q (k + j + 1) - q (k + j) = Q.f (tau M (j + 1)) - Q.f (tau M j) := by
  rw [add_assoc, C.q_eq _ h, C.q_eq _ h.le]

theorem step (h : j < M) :
    Phi β m q N (k + j) = ch (m (k + j)) (Q.f (tau M (j + 1)) - Q.f (tau M j)) (Phi β m q N (k + j + 1)) := by
  rw [Phi_step (C.lt h), C.dq h]

theorem node {P : ℝ → (ℝ → ℝ) → Prop} (H : Along β m q N k M Q P) (h : j ≤ M) :
    P (tau M j) (Phi β m q N (k + j)) := by
  cases j with
  --> h : 0 ≤ M  ⊢ P (tau M 0) (Phi β m q N (k + 0))
  | zero => exact C.step C.M_pos ▸ H 0 C.M_pos _ ⟨le_rfl, tau_le⟩
  | succ j =>
    --> h : j + 1 ≤ M  ⊢ P (tau M (j + 1)) (Phi β m q N (k + (j + 1)))
    have := H j h _ ⟨tau_le, le_rfl⟩
    --> this : P (tau M (j + 1)) (ch (m (k + j)) (Q.f (tau M (j + 1)) - Q.f (tau M (j + 1))) (Phi β m q N (k + j + 1)))
    rwa [sub_self, ch_zero (C.m_pos h).ne'] at this

end Cut

end SG.Cer

end

end

section -- SG.C.Disc


/-! Sampling piecewise curves, and Riemann sums. -/

noncomputable section

open Set Filter Topology

namespace SG.Cer

variable {S M i j k : ℕ} {r : ℕ → Curve} {f f' : ℝ → ℝ} {δ : ℝ}

theorem idx_lt (hi : i < S) (hj : j < M) : i * M + j < S * M := by nlinarith

theorem split_lt (h : k < S * M) : ∃ i < S, ∃ j < M, k = i * M + j :=
  ⟨k / M, Nat.div_lt_of_lt_mul (by linarith), k % M, Nat.mod_lt _ (Nat.pos_of_lt_mul_left h),
    (Nat.div_add_mod' k M).symm⟩

theorem split_le (hS : 0 < S) (h : k ≤ S * M) :
    ∃ i < S, ∃ j ≤ M, k = i * M + j ∧ ∀ l < S, l * M ≤ k → l ≤ i := by
  obtain rfl | h := h.eq_or_lt
  --> h : S * M ≤ S * M  ⊢ ∃ i < S, ∃ j ≤ M, S * M = i * M + j ∧ ∀ l < S, l * M ≤ S * M → l ≤ i
  · obtain ⟨i, rfl⟩ := Nat.exists_eq_add_one.2 hS
    --> i : ℕ;  hS : 0 < i + 1;  h : (i + 1) * M ≤ (i + 1) * M
    --> ⊢ ∃ i_1 < i + 1, ∃ j ≤ M, (i + 1) * M = i_1 * M + j ∧ ∀ l < i + 1, l * M ≤ (i + 1) * M → l ≤ i_1
    exact ⟨i, by omega, M, le_rfl, by ring, by omega⟩
  --> h : k < S * M
  · obtain ⟨i, hi, j, hj, rfl⟩ := split_lt h
    --> i : ℕ;  hi : i < S;  j : ℕ;  hj : j < M;  h✝ : i * M + j ≤ S * M;  h : i * M + j < S * M
    --> ⊢ ∃ i_1 < S, ∃ j_1 ≤ M, i * M + j = i_1 * M + j_1 ∧ ∀ l < S, l * M ≤ i * M + j → l ≤ i_1
    exact ⟨i, hi, j, hj.le, rfl, fun l _ h => not_lt.1 fun h' => (idx_lt h' hj).not_ge h⟩

theorem sum_slabs (f : ℕ → ℝ) :
    ∑ k ∈ Finset.range (S * M), f k = ∑ i ∈ Finset.range S, ∑ j ∈ Finset.range M, f (i * M + j) := by
  induction S with
  --> ⊢ ∑ k ∈ Finset.range (0 * M), f k = ∑ i ∈ Finset.range 0, ∑ j ∈ Finset.range M, f (i * M + j)
  | zero => simp
  --> ih : ∑ k ∈ Finset.range (S * M), f k = ∑ i ∈ Finset.range S, ∑ j ∈ Finset.range M, f (i * M + j)
  --> ⊢ ∑ k ∈ Finset.range ((S + 1) * M), f k = ∑ i ∈ Finset.range (S + 1), ∑ j ∈ Finset.range M, f (i * M + j)
  | succ S ih => rw [add_one_mul, Finset.sum_range_add, ih, Finset.sum_range_succ]

/-- The value at node `k` when each of the `S` slabs is cut into `M` steps. -/
def samp (S : ℕ) (r : ℕ → Curve) (M k : ℕ) : ℝ :=
  if k < S * M then (r (k / M)).f (tau M (k % M)) else (r (S - 1)).f 1

theorem samp_end : samp S r M (S * M) = (r (S - 1)).f 1 := by simp [samp]

theorem samp_lt (hi : i < S) (hj : j < M) : samp S r M (i * M + j) = (r i).f (tau M j) := by
  rw [samp, if_pos (idx_lt hi hj), Nat.mul_add_mod_of_lt hj,
    Nat.div_eq_of_lt_le (Nat.le_add_right _ _) (idx_lt i.lt_succ_self hj)]

theorem samp_join (hi : i + 1 < S) (hM : 0 < M) : samp S r M (i * M + M) = (r (i + 1)).f (-1) := by
  simpa [add_mul] using samp_lt hi hM

theorem samp_le (h : ∀ i, i + 1 < S → (r i).f 1 = (r (i + 1)).f (-1)) (hM : 0 < M) (hi : i < S)
    (hj : j ≤ M) : samp S r M (i * M + j) = (r i).f (tau M j) := by
  obtain hj | rfl := hj.lt_or_eq
  --> hj : j < M
  · exact samp_lt hi hj
  --> hM : 0 < j;  hj : j ≤ j  ⊢ samp S r j (i * j + j) = (r i).f (tau j j)
  rw [tau_self hM]
  --> ⊢ samp S r j (i * j + j) = (r i).f 1
  obtain hi | rfl := (Nat.add_one_le_of_lt hi).lt_or_eq
  --> hi : i + 1 < S
  · rw [samp_join hi hM, h i hi]
  --> h : ∀ (i_1 : ℕ), i_1 + 1 < i + 1 → (r i_1).f 1 = (r (i_1 + 1)).f (-1);  hi : i < i + 1
  --> ⊢ samp (i + 1) r j (i * j + j) = (r i).f 1
  · rw [← add_one_mul, samp_end]; /-> ⊢ (r (i + 1 - 1)).f 1 = (r i).f 1 -/ rfl

theorem samp_succ (h : ∀ i, i + 1 < S → (r i).f 1 = (r (i + 1)).f (-1)) (hi : i < S) (hj : j < M) :
    samp S r M (i * M + j + 1) = (r i).f (tau M (j + 1)) := samp_le (j := j + 1) h (by omega) hi hj

theorem div_small (c : ℝ) (h : 0 < δ) : ∀ᶠ M : ℕ in atTop, c / M ≤ δ :=
  (tendsto_const_div_atTop_nhds_zero_nat c).eventually_le_const h

theorem eventually_slabs {P : ℕ → ℕ → Prop} (h : ∀ i < S, ∀ᶠ M in atTop, P i M) :
    ∀ᶠ M in atTop, ∀ i < S, P i M := (finite_Iio S).eventually_all.2 h

theorem Curve.osc (γ : Curve) (h : 0 < δ) :
    ∀ᶠ M in atTop, ∀ j < M, ∀ τ ∈ Icc (tau M j) (tau M (j + 1)), |γ.f (tau M j) - γ.f τ| ≤ δ := by
  obtain ⟨e, he, H⟩ := Metric.uniformContinuousOn_iff_le.1
    (isCompact_Icc.uniformContinuousOn_of_continuous (s := II) (cont_of_d γ.hd).continuousOn) δ h
  --> e : ℝ;  he : e > 0;  H : ∀ x ∈ II, ∀ y ∈ II, dist x y ≤ e → dist (γ.f x) (γ.f y) ≤ δ
  filter_upwards [div_small 2 he] with M hM j hj τ hτ
  --> M : ℕ;  hM : 2 / ↑M ≤ e;  j : ℕ;  hj : j < M;  τ : ℝ;  hτ : τ ∈ Icc (tau M j) (tau M (j + 1))
  refine H _ (tau_mem hj.le) τ (tau_step_mem hj hτ) ?_
  --> ⊢ dist (tau M j) τ ≤ e
  exact (Real.dist_le_of_mem_Icc ⟨le_rfl, tau_le⟩ hτ).trans (tau_succ.trans_le hM)

theorem riemann_sum {γ : Curve} {m : ℕ → ℕ → ℝ} (hd : ∀ x, HasDerivAt f (f' x) x) (hc : Continuous f')
    (h : ∀ δ > 0, ∀ᶠ M in atTop, Near δ (m M) (i * M) M γ) :
    Tendsto (fun M => ∑ j ∈ Finset.range M, m M (i * M + j) * (f (tau M (j + 1)) - f (tau M j))) atTop
      (𝓝 (∫ τ in (-1)..1, γ.f τ * f' τ)) := by
  obtain ⟨C, hC⟩ := isCompact_Icc.exists_bound_of_continuousOn (s := II) hc.continuousOn
  --> C : ℝ;  hC : ∀ x ∈ II, ‖f' x‖ ≤ C
  refine Metric.tendsto_nhds.2 fun ε hε => ?_
  --> ε : ℝ;  hε : ε > 0
  --> ⊢ ∀ᶠ (x : ℕ) in atTop, dist (∑ j ∈ Finset.range x, m x (i * x + j) * (f (tau x (j + 1)) - f (tau x j))) (∫ (τ : ℝ) in -1..1, γ.f τ * f' τ) < ε
  obtain ⟨δ, h1, hδ : 0 < δ⟩ := ((small_mul hε (2 * C)).and self_mem_nhdsWithin).exists
  --> δ : ℝ;  h1 : δ * (2 * C) < ε;  hδ : 0 < δ
  filter_upwards [h δ hδ, eventually_gt_atTop 0] with M hn hM
  --> M : ℕ;  hn : Near δ (m M) (i * M) M γ;  hM : 0 < M
  --> ⊢ dist (∑ j ∈ Finset.range M, m M (i * M + j) * (f (tau M (j + 1)) - f (tau M j))) (∫ (τ : ℝ) in -1..1, γ.f τ * f' τ) < ε
  have e := intervalIntegral.sum_integral_adjacent_intervals (f := fun τ => γ.f τ * f' τ)
    (μ := MeasureTheory.volume) (a := tau M) (n := M) fun _ _ => Continuous.intervalIntegrable (by fun_prop) _ _
  --> e : ∑ k ∈ Finset.range M, ∫ (x : ℝ) in tau M k..tau M (k + 1), γ.f x * f' x = ∫ (x : ℝ) in tau M 0..tau M M, γ.f x * f' x
  rw [tau_zero, tau_self hM] at e
  --> e : ∑ k ∈ Finset.range M, ∫ (x : ℝ) in tau M k..tau M (k + 1), γ.f x * f' x = ∫ (x : ℝ) in -1..1, γ.f x * f' x
  rw [dist_comm, Real.dist_eq, ← e, ← Finset.sum_sub_distrib]
  --> ⊢ |∑ x ∈ Finset.range M, ((∫ (x : ℝ) in tau M x..tau M (x + 1), γ.f x * f' x) - m M (i * M + x) * (f (tau M (x + 1)) - f (tau M x)))| < ε
  refine (((Finset.abs_sum_le_sum_abs _ _).trans (Finset.sum_le_sum fun j hj => ?_)).trans_eq
    (Finset.sum_range_sub (fun j => δ * C * tau M j) M)).trans_lt (by rw [tau_zero, tau_self hM]; /-> ⊢ δ * C * 1 - δ * C * -1 < ε -/ linarith)
  --> j : ℕ;  hj : j ∈ Finset.range M
  --> ⊢ |(∫ (x : ℝ) in tau M j..tau M (j + 1), γ.f x * f' x) - m M (i * M + j) * (f (tau M (j + 1)) - f (tau M j))| ≤ δ * C * tau M (j + 1) - δ * C * tau M j
  rw [Finset.mem_range] at hj
  --> hj : j < M
  rw [mul_sub]
  --> ⊢ |… - (m M (i * M + j) * f (tau M (j + 1)) - m M (i * M + j) * f (tau M j))| ≤ …
  refine abs_int_sub_le (by fun_prop) (fun x => (hd x).const_mul (m M (i * M + j)))
    (fun _ => hasDerivAt_const_mul _) tau_le (fun x hx => ?_)
  --> x : ℝ;  hx : x ∈ Icc (tau M j) (tau M (j + 1))  ⊢ |γ.f x * f' x - m M (i * M + j) * f' x| ≤ δ * C
  rw [← sub_mul, abs_mul, abs_sub_comm]
  --> ⊢ |m M (i * M + j) - γ.f x| * |f' x| ≤ δ * C
  exact mul_le_mul (hn j hj x hx) (hC x (tau_step_mem hj hx)) (abs_nonneg _) hδ.le

end SG.Cer

end

end

section -- SG.C.Back


/-! The backward equation: `U` is close to the exact solution, first in the Lévy metric, then uniformly. -/

noncomputable section

open Set Filter Topology

namespace SG.Cer

variable {β T τ a b : ℝ} {γ Q : Curve} {s : Slab} {φ : ℝ → ℝ}

def Levy (s : Slab) (a b τ : ℝ) (φ : ℝ → ℝ) : Prop := ∀ z ∈ II, s.U.f τ z < deriv φ (s.X.f τ z + a) + b

def Close (s : Slab) (τ : ℝ) (φ : ℝ → ℝ) : Prop := ∀ z ∈ II, |s.U.f τ z - deriv φ (s.X.f τ z)| ≤ s.E

theorem Levy.mono {a' b' : ℝ} (h : Levy s a b τ φ) (hφ : Pot β φ) (ha : a ≤ a') (hb : b ≤ b') : Levy s a' b' τ φ :=
  fun z hz => (h z hz).trans_le (add_le_add (hφ.d_mono (by linarith)) hb)

theorem levy_terminal (G : GoodU β T γ Q s) (hβ : 0 < β)
    (h : ∀ z ∈ II, |s.U.z 1 z - β * s.X.z 1 z * (1 - s.U.f 1 z ^ 2)| ≤ s.ε) :
    Levy s 0 (5 / 2 * s.ε) 1 (lcosh β) := by
  obtain ⟨th, hth⟩ : ∃ th : ℝ → ℝ, th = fun z => Real.tanh (β * s.X.f 1 z) := ⟨_, rfl⟩
  have hd (z) : HasDerivAt th ((1 - th z ^ 2) * (β * s.X.z 1 z)) z :=
    hth ▸ (hasDerivAt_tanh _).comp z ((s.X.hz 1 z).const_mul β)
  have h0 : th 0 = 0 := by simp [hth, Jet.f_zero G.X_odd]
  have hU := Jet.f_zero G.U_odd 1
  --> hU : s.U.f 1 0 = 0
  have hε := G.ε_pos
  --> hε : 0 < s.ε
  have hε1 := G.ε_le
  --> hε1 : s.ε ≤ 1 / 100
  have key (z) (hz : z ∈ Ico (0 : ℝ) 1) : z ∈ II ∧ 0 ≤ th z ∧ 0 ≤ β * s.X.z 1 z := by
    have hz' := Ico_subset_Icc_self hz
    --> hz' : z ∈ Icc 0 1
    have hI := mem_of_mem zero_mem one_mem hz'
    --> hI : z ∈ II
    refine ⟨hI, ?_, (mul_pos hβ (G.Xz_pos 1 one_mem z hI)).le⟩
    --> ⊢ 0 ≤ th z
    simpa [hth] using tanh_mono (mul_nonneg hβ.le (G.X_nonneg one_mem hz'))
  have up := image_le_of_deriv_right_lt_deriv_boundary (a := 0) (b := 1) (by fun_prop)
    (fun z _ => (s.U.hz 1 z).hasDerivWithinAt) (by simp [h0, hU])
    (fun z => (hd z).fun_add ((hasDerivAt_id' z).const_mul (2 * s.ε))) fun z hz e => by
      --> z : ℝ;  hz : z ∈ Ico 0 1;  e : s.U.f 1 z = th z + 2 * s.ε * z
      --> ⊢ s.U.z 1 z < (1 - th z ^ 2) * (β * s.X.z 1 z) + 2 * s.ε * 1
      obtain ⟨hI, h1, h2⟩ := key z hz
      --> hI : z ∈ II;  h1 : 0 ≤ th z;  h2 : 0 ≤ β * s.X.z 1 z
      have : th z ^ 2 ≤ s.U.f 1 z ^ 2 := by gcongr; /-> ⊢ th z ≤ s.U.f 1 z -/ linarith [mul_nonneg hε.le hz.1]
      linarith [(abs_le.1 (h z hI)).2, mul_le_mul_of_nonneg_left this h2]
  --> up : ∀ ⦃x : ℝ⦄, x ∈ Icc 0 1 → s.U.f 1 x ≤ th x + 2 * s.ε * x
  have lo := image_le_of_deriv_right_lt_deriv_boundary (a := 0) (b := 1) (by fun_prop)
    (fun z _ => (s.U.hz 1 z).fun_neg.hasDerivWithinAt) (by simp [h0, hU])
    (fun z => ((hasDerivAt_id' z).const_mul (3 / 2 * s.ε)).fun_sub ((hd z).const_mul (1 - s.ε / 2)))
    fun z hz e => by
      --> z : ℝ;  hz : z ∈ Ico 0 1;  e : -s.U.f 1 z = 3 / 2 * s.ε * z - (1 - s.ε / 2) * th z
      --> ⊢ -s.U.z 1 z < 3 / 2 * s.ε * 1 - (1 - s.ε / 2) * ((1 - th z ^ 2) * (β * s.X.z 1 z))
      obtain ⟨hI, h1, h2⟩ := key z hz
      --> hI : z ∈ II;  h1 : 0 ≤ th z;  h2 : 0 ≤ β * s.X.z 1 z
      have h3 : 0 ≤ s.ε * z := mul_nonneg hε.le hz.1
      have h4 : s.ε * z ≤ s.ε := mul_le_of_le_one_right hε.le hI.2
      have h5 : 0 ≤ (1 - s.ε / 2) * th z := mul_nonneg (by linarith) h1
      have : (-s.U.f 1 z) ^ 2 ≤ s.ε / 2 + (1 - s.ε / 2) * th z ^ 2 := by
        rw [e]
        --> ⊢ (3 / 2 * s.ε * z - (1 - s.ε / 2) * th z) ^ 2 ≤ s.ε / 2 + (1 - s.ε / 2) * th z ^ 2
        linarith [mul_nonneg h3 h5, mul_le_mul h4 (h4.trans hε1) h3 hε.le, mul_nonneg h5 (mul_nonneg hε.le h1)]
      linarith [(abs_le.1 (h z hI)).1, mul_le_mul_of_nonneg_left this h2]
  --> lo : ∀ ⦃x : ℝ⦄, x ∈ Icc 0 1 → -s.U.f 1 x ≤ 3 / 2 * s.ε * x - (1 - s.ε / 2) * th x
  intro z hz
  --> z : ℝ;  hz : z ∈ II  ⊢ s.U.f 1 z < deriv (lcosh β) (s.X.f 1 z + 0) + 5 / 2 * s.ε
  rw [deriv_lcosh, add_zero]
  --> ⊢ s.U.f 1 z < (fun x => Real.tanh (β * x)) (s.X.f 1 z) + 5 / 2 * s.ε
  rcases le_total 0 z with h1 | h1
  --> h1 : 0 ≤ z
  · have := up ⟨h1, hz.2⟩
    --> this : s.U.f 1 z ≤ th z + 2 * s.ε * z
    simp only [hth] at this ⊢
    --> this : s.U.f 1 z ≤ Real.tanh (β * s.X.f 1 z) + 2 * s.ε * z
    --> ⊢ s.U.f 1 z < Real.tanh (β * s.X.f 1 z) + 5 / 2 * s.ε
    linarith [mul_le_of_le_one_right hε.le hz.2]
  --> h1 : z ≤ 0
  · have := lo ⟨neg_nonneg.2 h1, (neg_mem hz).2⟩
    --> this : -s.U.f 1 (-z) ≤ 3 / 2 * s.ε * -z - (1 - s.ε / 2) * th (-z)
    simp only [hth, G.U_odd, G.X_odd, mul_neg, Real.tanh_neg] at this ⊢
    --> this : - -s.U.f 1 z ≤ -(3 / 2 * s.ε * z) - -((1 - s.ε / 2) * Real.tanh (β * s.X.f 1 z))
    --> ⊢ s.U.f 1 z < Real.tanh (β * s.X.f 1 z) + 5 / 2 * s.ε
    linarith [mul_le_of_le_one_right hε.le (neg_mem hz).2,
      mul_lt_mul_of_pos_left (Real.neg_one_lt_tanh (β * s.X.f 1 z)) hε]

theorem levy_step (G : GoodU β T γ Q s) {t0 t1 m κ : ℝ} (h0 : t0 ∈ II) (h1 : t1 ∈ II)
    (hφ : Sol β (T - Q.f t1) φ) (hm : 0 < m) (hmβ : m ≤ β) (ha : 0 ≤ a) (hb : 0 ≤ b)
    (hκ : (b + 5 * s.ε) * m ≤ κ)
    (hres : ∀ t ∈ Icc t0 t1, ∀ z ∈ II, -(5 / 4 * s.ε) < resU m (Q.d t) s.X s.U t z)
    (h : Levy s (a + κ * (Q.f 1 - Q.f t1)) (b + 5 / 4 * s.ε * (3 - t1)) t1 φ) :
    ∀ t ∈ Icc t0 t1, Levy s (a + κ * (Q.f 1 - Q.f t)) (b + 5 / 4 * s.ε * (3 - t)) t (ch m (Q.f t1 - Q.f t) φ) := by
  have hp := hφ.pot
  --> hp : Pot β φ
  have hε := G.ε_pos
  --> hε : 0 < s.ε
  have hκ0 : 0 ≤ κ := le_trans (by positivity) hκ
  let u t := tilt m (Q.f t1 - Q.f t) φ (deriv φ)
  let Y t z := s.X.f t z + (a + κ * (Q.f 1 - Q.f t))
  have hu (t) : deriv (ch m (Q.f t1 - Q.f t) φ) = u t := deriv_ch hm.ne'
  have bs (t) : BS (u t) := bs_tilt hp.bs hp.sp
  have hY (t z) : HasDerivAt (Y t) (s.X.z t z) z := (s.X.hz t z).add_const _
  suffices H : ∀ t ∈ Icc t0 t1, ∀ z ∈ II, 0 < u t (Y t z) + (b + 5 / 4 * s.ε * (3 - t)) - s.U.f t z from
    fun t ht z hz => hu t ▸ sub_pos.1 (H t ht z hz)
  refine max_principle (by simp only [u, Y]; /-> ⊢ Continuous fun p => tilt m (Q.f t1 - Q.f p.1) φ (deriv φ) (s.X.f p.1 p.2 + (a + κ * (Q.f 1 - Q.f p.1))) + (b + 5 / 4 * s.ε * (3 - p.1)) - s.U.f p.1 p.2 -/ fun_prop)
    (fun t z => ((((bs t).hasDerivAt _).comp z (hY t z)).add_const _).fun_sub (s.U.hz t z))
    (fun t z => ((((bs t).bs.hasDerivAt _).comp z (hY t z)).fun_mul (s.X.hzz t z)).fun_sub (s.U.hzz t z))
    (fun z hz => by simpa [u, Y] using h z hz) (fun t ht => ?_) (fun t ht hlt z hz e0 e1 e2 => ?_)
  --> t : ℝ;  ht : t ∈ Icc t0 t1
  --> ⊢ 0 < u t (Y t (-1)) + (b + 5 / 4 * s.ε * (3 - t)) - s.U.f t (-1) ∧ 0 < u t (Y t 1) + (b + 5 / 4 * s.ε * (3 - t)) - s.U.f t 1
  all_goals
    have hI := mem_of_mem h0 h1 ht
    have hs := hφ.step hm hmβ (G.q_mono hI h1 ht.2)
  --> hI : t ∈ II;  hs : Sol β (T - Q.f t) (ch m (Q.f t1 - Q.f t) φ)
  · have h2 := abs_le.1 (G.edge t hI)
    --> h2 : -s.ε ≤ s.U.f t 1 - 1 ∧ s.U.f t 1 - 1 ≤ s.ε
    have h3 := (G.tail_le hI hs).trans G.tail
    --> h3 : 1 - deriv (ch m (Q.f t1 - Q.f t) φ) (s.X.f t 1) ≤ s.ε
    have h4 := (abs_le.1 (hs.pot.abs_d_le (Y t (-1)))).1
    --> h4 : -1 ≤ deriv (ch m (Q.f t1 - Q.f t) φ) (Y t (-1))
    have h5 := hs.pot.d_mono (show s.X.f t 1 ≤ Y t 1 from
      le_add_of_nonneg_right (add_nonneg ha (mul_nonneg hκ0 (sub_nonneg.2 (G.q_mono hI one_mem hI.2)))))
    --> h5 : deriv (ch m (Q.f t1 - Q.f t) φ) (s.X.f t 1) ≤ deriv (ch m (Q.f t1 - Q.f t) φ) (Y t 1)
    have h6 := mul_le_of_le_one_right hε.le hI.2
    --> h6 : s.ε * t ≤ s.ε
    rw [hu] at h3 h4 h5
    --> h3 : 1 - u t (s.X.f t 1) ≤ s.ε;  h4 : -1 ≤ u t (Y t (-1));  h5 : u t (s.X.f t 1) ≤ u t (Y t 1)
    rw [G.U_odd]
    --> ⊢ 0 < … - -s.U.f t 1 ∧ …
    constructor <;> linarith
  --> hlt : t < t1;  z : ℝ;  hz : z ∈ II;  e0 : u t (Y t z) + (b + 5 / 4 * s.ε * (3 - t)) - s.U.f t z = 0
  --> e1 : deriv (u t) (Y t z) * s.X.z t z - s.U.z t z = 0
  --> e2 : 0 ≤ deriv (deriv (u t)) (Y t z) * s.X.z t z * s.X.z t z + (deriv (u t) ∘ Y t) z * s.X.zz t z - s.U.zz t z
  --> hI : t ∈ II;  hs : Sol β (T - Q.f t) (ch m (Q.f t1 - Q.f t) φ)
  --> ⊢ ∃ d, HasDerivAt (fun t => u t (Y t z) + (b + 5 / 4 * s.ε * (3 - t)) - s.U.f t z) d t ∧ d < 0
  · refine ⟨_, ((hasDerivAt_tilt_comp ((Q.hd t).const_sub _)
      ((s.X.ht t z).fun_add ((((Q.hd t).const_sub _).const_mul κ).const_add a))
      (sub_pos.2 (G.q_strict hI h1 hlt))).fun_add
      ((((hasDerivAt_id' t).const_sub 3).const_mul _).const_add b)).fun_sub (s.U.ht t z), ?_⟩
    --> ⊢ -Q.d t * (deriv (deriv (tilt m (Q.f t1 - Q.f t) φ (deriv φ))) (s.X.f t z + (a + κ * (Q.f 1 - Q.f t))) / 2 + m * deriv (ch m (Q.f t1 - Q.f t) φ) (s.X.f t z + (a + κ * (Q.f 1 - Q.f t))) * deriv (tilt m (Q.f t1 - Q.f t) φ (deriv φ)) (s.X.f t z + (a + κ * (Q.f 1 - Q.f t)))) + (s.X.t t z + κ * -Q.d t) * deriv (tilt m (Q.f t1 - Q.f t) φ (deriv φ)) (s.X.f t z + (a + κ * (Q.f 1 - Q.f t))) + 5 / 4 * s.ε * -1 - s.U.t t z < 0
    have hX := G.Xz_pos t hI z hz
    --> hX : 0 < s.X.z t z
    have hq := (G.dq_pos t hI).le
    --> hq : 0 ≤ Q.d t
    have d1 : D1 s.X s.U t z = deriv (u t) (Y t z) := by
      rw [D1, div_eq_iff hX.ne']
      --> ⊢ s.U.z t z = deriv (u t) (Y t z) * s.X.z t z
      linarith
    have d2 : D2 s.X s.U t z ≤ deriv (deriv (u t)) (Y t z) := by
      rw [D2, d1, div_le_iff₀ (by positivity)]
      --> ⊢ s.U.zz t z - deriv (u t) (Y t z) * s.X.zz t z ≤ deriv (deriv (u t)) (Y t z) * s.X.z t z ^ 2
      simp only [Function.comp] at e2
      --> e2 : 0 ≤ deriv (deriv (u t)) (Y t z) * s.X.z t z * s.X.z t z + deriv (u t) (Y t z) * s.X.zz t z - s.U.zz t z
      linarith
    have h2 := hres t ht z hz
    --> h2 : -(5 / 4 * s.ε) < resU m (Q.d t) s.X s.U t z
    have h3 := hs.pot.dd_nonneg (Y t z)
    --> h3 : 0 ≤ deriv (deriv (ch m (Q.f t1 - Q.f t) φ)) (Y t z)
    have h4 : (b + 5 / 4 * s.ε * (3 - t)) * m ≤ κ := by
      linarith [mul_le_mul_of_nonneg_left hI.1 (mul_pos hε hm).le]
    rw [resU, d1, ← sub_eq_zero.1 e0] at h2
    --> h2 : -(5 / 4 * s.ε) < s.U.t t z - s.X.t t z * deriv (u t) (Y t z) + Q.d t * (D2 s.X s.U t z / 2 + m * (u t (Y t z) + (b + 5 / 4 * s.ε * (3 - t))) * deriv (u t) (Y t z))
    rw [hu] at h3 ⊢
    --> h3 : 0 ≤ deriv (u t) (Y t z)  ⊢ -Q.d t * (… + m * u t … * …) + … + 5 / 4 * s.ε * -1 - s.U.t t z < 0
    have h5 := mul_le_mul_of_nonneg_left d2 hq
    --> h5 : Q.d t * D2 s.X s.U t z ≤ Q.d t * deriv (deriv (u t)) (Y t z)
    have h6 := mul_le_mul_of_nonneg_left h4 (mul_nonneg hq h3)
    --> h6 : Q.d t * deriv (u t) (Y t z) * ((b + 5 / 4 * s.ε * (3 - t)) * m) ≤ Q.d t * deriv (u t) (Y t z) * κ
    simp only [u, Y] at h2 h5 h6 ⊢
    --> h2 : -(5 / 4 * s.ε) < s.U.t t z - s.X.t t z * deriv (tilt m (Q.f t1 - Q.f t) φ (deriv φ)) (s.X.f t z + (a + κ * (Q.f 1 - Q.f t))) + Q.d t * (D2 s.X s.U t z / 2 + m * (tilt m (Q.f t1 - Q.f t) φ (deriv φ) (s.X.f t z + (a + κ * (Q.f 1 - Q.f t))) + (b + 5 / 4 * s.ε * (3 - t))) * deriv (tilt m (Q.f t1 - Q.f t) φ (deriv φ)) (s.X.f t z + (a + κ * (Q.f 1 - Q.f t))))
    --> h5 : Q.d t * D2 s.X s.U t z ≤ Q.d t * deriv (deriv (tilt m (Q.f t1 - Q.f t) φ (deriv φ))) (s.X.f t z + (a + κ * (Q.f 1 - Q.f t)))
    --> h6 : Q.d t * deriv (tilt m (Q.f t1 - Q.f t) φ (deriv φ)) (s.X.f t z + (a + κ * (Q.f 1 - Q.f t))) * ((b + 5 / 4 * s.ε * (3 - t)) * m) ≤ Q.d t * deriv (tilt m (Q.f t1 - Q.f t) φ (deriv φ)) (s.X.f t z + (a + κ * (Q.f 1 - Q.f t))) * κ
    --> ⊢ -Q.d t * (… + m * tilt m (Q.f t1 - Q.f t) φ (deriv φ) … * …) + … + 5 / 4 * s.ε * -1 - s.U.t t z < 0
    linarith only [h2, h5, h6]

theorem Levy.close (h : Levy s s.a s.b τ φ) (G : GoodU β T γ Q s) (hτ : τ ∈ II) (hφ : Pot β φ)
    (ha : 0 ≤ s.a) (hb : s.ε ≤ s.b) : Close s τ φ := by
  have hK := monoOn_of_d (fun z => ((s.X.hz τ z).const_mul s.K).fun_sub (s.U.hz τ z))
    fun z hz => sub_nonneg.2 (G.slope τ hτ z hz)
  --> hK : MonotoneOn (fun i => s.K * s.X.f τ i - s.U.f τ i) II
  have key (z) (hz : z ∈ II) : s.U.f τ z - deriv φ (s.X.f τ z) ≤ s.b + s.a * s.K := by
    rcases le_total (s.X.f τ (-1)) (s.X.f τ z - s.a) with h1 | h1
    --> h1 : s.X.f τ (-1) ≤ s.X.f τ z - s.a
    · obtain ⟨y, hy, e⟩ := intermediate_value_Icc hz.1 (cont_of_d (s.X.hz τ)).continuousOn ⟨h1, by linarith⟩
      --> y : ℝ;  hy : y ∈ Icc (-1) z;  e : s.X.f τ y = s.X.f τ z - s.a
      have hI := mem_of_mem neg_one_mem hz hy
      --> hI : y ∈ II
      have h2 := h y hI
      --> h2 : s.U.f τ y < deriv φ (s.X.f τ y + s.a) + s.b
      have h3 := hK hI hz hy.2
      --> h3 : (fun i => s.K * s.X.f τ i - s.U.f τ i) y ≤ (fun i => s.K * s.X.f τ i - s.U.f τ i) z
      simp only [e, sub_add_cancel] at h2 h3
      --> h2 : s.U.f τ y < deriv φ (s.X.f τ z) + s.b
      --> h3 : s.K * (s.X.f τ z - s.a) - s.U.f τ y ≤ s.K * s.X.f τ z - s.U.f τ z
      linarith
    --> h1 : s.X.f τ z - s.a ≤ s.X.f τ (-1)
    · have h3 := hK neg_one_mem hz hz.1
      --> h3 : (fun i => s.K * s.X.f τ i - s.U.f τ i) (-1) ≤ (fun i => s.K * s.X.f τ i - s.U.f τ i) z
      simp only [G.U_odd] at h3
      --> h3 : s.K * s.X.f τ (-1) - -s.U.f τ 1 ≤ s.K * s.X.f τ z - s.U.f τ z
      linarith [(abs_le.1 (G.edge τ hτ)).1, (abs_le.1 (hφ.abs_d_le (s.X.f τ z))).1,
        mul_le_mul_of_nonneg_left h1 G.K_nonneg]
  intro z hz
  --> z : ℝ;  hz : z ∈ II  ⊢ |s.U.f τ z - deriv φ (s.X.f τ z)| ≤ s.E
  have := key (-z) (neg_mem hz)
  --> this : s.U.f τ (-z) - deriv φ (s.X.f τ (-z)) ≤ s.b + s.a * s.K
  rw [G.U_odd, G.X_odd, hφ.d_odd] at this
  --> this : -s.U.f τ z - -deriv φ (s.X.f τ z) ≤ s.b + s.a * s.K
  exact abs_le.2 ⟨by unfold Slab.E; linarith, key z hz⟩

theorem levy_slab (G : GoodU β T γ Q s) (hγ : ∀ τ ∈ II, γ.f τ ∈ Icc 0 (γ.f 1)) (ha : 0 ≤ a) (hb : 0 ≤ b)
    (hb' : b + 5 * s.ε ≤ s.b) (ha' : a + s.b * (γ.f 1 * (Q.f 1 - Q.f (-1))) < s.a) :
    ∃ δ > 0, ∀ {m q N k M}, Cut β T m q N k M Q → Near δ m k M γ →
      Levy s a (b + 5 / 2 * s.ε) 1 (Phi β m q N (k + M)) → Along β m q N k M Q (Levy s s.a s.b) := by
  have hε := G.ε_pos
  --> hε : 0 < s.ε
  have hB : 0 ≤ s.b := by linarith
  obtain ⟨D, hD⟩ := (isCompact_Icc.prod isCompact_Icc).exists_bound_of_continuousOn (s := II ×ˢ II)
    (f := fun p => Q.d p.1 * s.U.f p.1 p.2 * D1 s.X s.U p.1 p.2)
    (.mul (by fun_prop) (s.U.cz.continuousOn.div s.X.cz.continuousOn fun p hp => (G.Xz_pos _ hp.1 _ hp.2).ne'))
  --> D : ℝ;  hD : ∀ x ∈ II ×ˢ II, ‖Q.d x.1 * s.U.f x.1 x.2 * D1 s.X s.U x.1 x.2‖ ≤ D
  obtain ⟨δ, ⟨h1, h2⟩, hδ : 0 < δ⟩ := (((small_mul (by positivity : 0 < s.ε / 4) D).and
    (small_mul (sub_pos.2 ha') (s.b * (Q.f 1 - Q.f (-1))))).and self_mem_nhdsWithin).exists
  --> δ : ℝ;  hδ : 0 < δ;  h1 : δ * D < s.ε / 4
  --> h2 : δ * (s.b * (Q.f 1 - Q.f (-1))) < s.a - (a + s.b * (γ.f 1 * (Q.f 1 - Q.f (-1))))
  refine ⟨δ, hδ, fun {m q N k M} C hn h => ?_⟩
  --> m q : ℕ → ℝ;  N k M : ℕ;  C : Cut β T m q N k M Q;  hn : Near δ m k M γ
  --> h : Levy s a (b + 5 / 2 * s.ε) 1 (Phi β m q N (k + M))
  have step (j) (hj : j < M) := levy_step (κ := s.b * (γ.f 1 + δ)) G (tau_mem hj.le) (tau_mem (j := j + 1) hj)
    (C.sol hj) (C.m_pos hj) (C.m_le hj) ha hb
    (mul_le_mul hb' (by linarith [(abs_le.1 (hn j hj _ ⟨le_rfl, tau_le⟩)).2, (hγ _ (tau_mem hj.le)).2])
      (C.m_pos hj).le hB) fun t ht z hz => by
      --> j : ℕ;  hj : j < M;  t : ℝ;  ht : t ∈ Icc (tau M j) (tau M (j + 1));  z : ℝ;  hz : z ∈ II
      --> ⊢ -(5 / 4 * s.ε) < resU (m (k + j)) (Q.d t) s.X s.U t z
      have hI := tau_step_mem hj ht
      --> hI : t ∈ II
      have h3 := (abs_le.1 (G.res t hI z hz)).1
      --> h3 : -s.ε ≤ resU (γ.f t) (Q.d t) s.X s.U t z
      have h4 := mul_le_mul (hn j hj t ht) (hD (t, z) ⟨hI, hz⟩) (norm_nonneg _) hδ.le
      --> h4 : |m (k + j) - γ.f t| * ‖Q.d (t, z).1 * s.U.f (t, z).1 (t, z).2 * D1 s.X s.U (t, z).1 (t, z).2‖ ≤ δ * D
      rw [Real.norm_eq_abs, ← abs_mul, abs_le] at h4
      --> h4 : -(δ * D) ≤ (m (k + j) - γ.f t) * (… * D1 s.X s.U (t, z).1 (t, z).2) ∧ (m (k + j) - γ.f t) * (Q.d (t, z).1 * s.U.f (t, z).1 (t, z).2 * D1 s.X s.U (t, z).1 (t, z).2) ≤ δ * D
      unfold resU at h3 ⊢
      --> h3 : -s.ε ≤ s.U.t t z - s.X.t t z * D1 s.X s.U t z + Q.d t * (D2 s.X s.U t z / 2 + γ.f t * s.U.f t z * D1 s.X s.U t z)
      --> ⊢ -(5 / 4 * s.ε) < s.U.t t z - s.X.t t z * D1 s.X s.U t z + Q.d t * (D2 s.X s.U t z / 2 + m (k + j) * s.U.f t z * D1 s.X s.U t z)
      linarith [h4.1]
  --> step : ∀ j < M, Levy s (a + s.b * (γ.f 1 + δ) * (Q.f 1 - Q.f (tau M (j + 1)))) (b + 5 / 4 * s.ε * (3 - tau M (j + 1))) (tau M (j + 1)) (Phi β m q N (k + (j + 1))) → ∀ t ∈ Icc (tau M j) (tau M (j + 1)), Levy s (a + s.b * (γ.f 1 + δ) * (Q.f 1 - Q.f t)) (b + 5 / 4 * s.ε * (3 - t)) t (ch (m (k + j)) (Q.f (tau M (j + 1)) - Q.f t) (Phi β m q N (k + (j + 1))))
  have node (j) (hj : j ≤ M) : Levy s (a + s.b * (γ.f 1 + δ) * (Q.f 1 - Q.f (tau M j)))
      (b + 5 / 4 * s.ε * (3 - tau M j)) (tau M j) (Phi β m q N (k + j)) := by
    induction hj using Nat.decreasingInduction with
    | self =>
      --> ⊢ Levy s (a + s.b * (γ.f 1 + δ) * (Q.f 1 - Q.f (tau M M))) (b + 5 / 4 * s.ε * (3 - tau M M)) (tau M M) (Phi β m q N (k + M))
      rw [tau_self C.M_pos]
      --> ⊢ Levy s (a + s.b * (γ.f 1 + δ) * (Q.f 1 - Q.f 1)) (b + 5 / 4 * s.ε * (3 - 1)) 1 (Phi β m q N (k + M))
      exact h.mono (C.sched.pot _) (by simp) (by linarith)
    --> hj : j < M
    --> ih : Levy s (a + s.b * (γ.f 1 + δ) * (Q.f 1 - Q.f (tau M (j + 1)))) (b + 5 / 4 * s.ε * (3 - tau M (j + 1))) (tau M (j + 1)) (Phi β m q N (k + (j + 1)))
    | of_succ j hj ih => exact C.step hj ▸ step j hj ih _ ⟨le_rfl, tau_le⟩
  intro j hj t ht
  --> j : ℕ;  hj : j < M;  t : ℝ;  ht : t ∈ Icc (tau M j) (tau M (j + 1))
  --> ⊢ Levy s s.a s.b t (ch (m (k + j)) (Q.f (tau M (j + 1)) - Q.f t) (Phi β m q N (k + j + 1)))
  have hI := tau_step_mem hj ht
  --> hI : t ∈ II
  refine (step j hj (node _ hj) t ht).mono (pot_ch (C.sched.pot _) (C.m_pos hj) (C.m_le hj)) ?_ ?_
  --> ⊢ a + s.b * (γ.f 1 + δ) * (Q.f 1 - Q.f t) ≤ s.a
  · linarith [mul_le_mul_of_nonneg_left (G.q_mono neg_one_mem hI hI.1)
      (mul_nonneg hB (add_nonneg (hγ 1 one_mem).1 hδ.le))]
  --> ⊢ b + 5 / 4 * s.ε * (3 - t) ≤ s.b
  · linarith [mul_le_mul_of_nonneg_left hI.1 hε.le]

end SG.Cer

end

end

section -- SG.C.Fwd


/-! The forward equation: `R` represents the law of the field, by duality with exact backward solutions. -/

noncomputable section

open Set Filter Topology

namespace SG.Cer

variable {β T τ c D : ℝ} {γ Q : Curve} {s : Slab} {φ f : ℝ → ℝ}

/-- The test functions at a time when the potential is `φ`. -/
structure Test (φ f : ℝ → ℝ) : Prop where
  bs : BS f
  even : ∀ x, f (-x) = f x
  le : ∀ x, |f x| ≤ 1 - deriv φ x ^ 2
  dom : ∀ x, |deriv f x| ≤ 2 * deriv (deriv φ) x

theorem Test.le_one (h : Test φ f) (x : ℝ) : |f x| ≤ 1 := (h.le x).trans (sub_le_self _ (sq_nonneg _))

theorem Test.step {m v : ℝ} (h : Test φ f) (hφ : Pot β φ) (hm : 0 < m) : Test (ch m v φ) (tilt m v φ f) := by
  have bs := h.bs
  --> bs : BS f
  have hT := markov_tilt m v φ
  --> hT : Markov (tilt m v φ)
  refine ⟨by fun_prop, tilt_even hφ.even h.even, fun x => (hT.abs_mono h.le).trans ?_,
    fun x => dom_tilt hm hφ h.dom x⟩
  --> x : ℝ  ⊢ tilt m v φ (fun y => 1 - deriv φ y ^ 2) x ≤ 1 - deriv (ch m v φ) x ^ 2
  rw [hT.sub, hT.const, deriv_ch hm.ne']
  --> ⊢ 1 - tilt m v φ (fun y => deriv φ y ^ 2) x ≤ 1 - tilt m v φ (deriv φ) x ^ 2
  exact sub_le_sub_left (hT.sq_le (by fun_prop)) _

theorem test_self (hφ : Pot β φ) : Test φ fun x => 1 - deriv φ x ^ 2 :=
  ⟨by fun_prop, by simp [hφ.d_odd], fun x => abs_self_of (sub_nonneg.2 (hφ.d_sq_le x)),
    fun x => by rw [deriv_const_sub, abs_neg]; /-> ⊢ |deriv (fun x => deriv φ x ^ 2) x| ≤ 2 * deriv (deriv φ) x -/ exact hφ.dom_sq x⟩

def pair (s : Slab) (τ : ℝ) (f : ℝ → ℝ) : ℝ := ∫ z in (-1)..1, s.R.f τ z * s.X.z τ z * f (s.X.f τ z)

/-- The time derivative of the integrand of `pair`. -/
def rate (s : Slab) (dq m τ : ℝ) (φ f : ℝ → ℝ) (z : ℝ) : ℝ :=
  (s.R.t τ z * s.X.z τ z + s.R.f τ z * s.X.tz τ z) * f (s.X.f τ z) + s.R.f τ z * s.X.z τ z *
    (-dq * (deriv (deriv f) (s.X.f τ z) / 2 + m * deriv φ (s.X.f τ z) * deriv f (s.X.f τ z))
      + s.X.t τ z * deriv f (s.X.f τ z))

def flux (s : Slab) (dq γ τ : ℝ) (f : ℝ → ℝ) (z : ℝ) : ℝ :=
  (s.X.t τ z * s.R.f τ z + (dq / 2 * D1 s.X s.R τ z - dq * γ * (s.U.f τ z * s.R.f τ z))) * f (s.X.f τ z)
    - dq / 2 * (s.R.f τ z * deriv f (s.X.f τ z))

theorem GoodR.ρ_nonneg (H : GoodR β γ Q s) : 0 ≤ s.ρ := (abs_nonneg _).trans (H.R_le 0 zero_mem 0 zero_mem)
theorem GoodR.εR_nonneg (H : GoodR β γ Q s) : 0 ≤ s.εR := (abs_nonneg _).trans (H.res 0 zero_mem 0 zero_mem)
theorem Close.nonneg (h : Close s τ φ) : 0 ≤ s.E := (abs_nonneg _).trans (h 0 zero_mem)

theorem flux_le (G : GoodU β T γ Q s) (H : GoodR β γ Q s) (hτ : τ ∈ II) (hφ : Sol β (T - Q.f τ) φ)
    (hf : Test φ f) (hγ : |γ.f τ| ≤ β) :
    |flux s (Q.d τ) (γ.f τ) τ f 1 - flux s (Q.d τ) (γ.f τ) τ f (-1)| ≤ s.εR := by
  have hw : 1 - deriv φ (s.X.f τ 1) ^ 2 ≤ 4 * Real.exp (-s.Λ) := by
    linarith [G.tail_le hτ hφ, sq_nonneg (1 - deriv φ (s.X.f τ 1))]
  have h1 : |deriv f (s.X.f τ 1)| ≤ 8 * β * Real.exp (-s.Λ) := by
    linarith [hf.dom (s.X.f τ 1), hφ.pot.dd_le (s.X.f τ 1), mul_le_mul_of_nonneg_left hw hφ.pot.β_pos.le]
  have hU : |s.U.f τ 1| ≤ 2 := abs_conv (abs_add_of (G.edge τ hτ) abs_one.le) (by ring) (by linarith [G.ε_le])
  have hR := H.R_le τ hτ 1 one_mem
  --> hR : |s.R.f τ 1| ≤ s.ρ
  have hq := (G.dq_pos τ hτ).le
  --> hq : 0 ≤ Q.d τ
  have hq2 := abs_self_of (div_nonneg hq zero_le_two)
  --> hq2 : |Q.d τ / 2| ≤ Q.d τ / 2
  have h : |flux s (Q.d τ) (γ.f τ) τ f 1| ≤ _ := abs_sub_of (abs_mul_of (abs_add_of (abs_mul_of le_rfl hR)
    (abs_sub_of (abs_mul_of hq2 le_rfl) (abs_mul_of (abs_mul_of (abs_self_of hq) hγ) (abs_mul_of hU hR))))
    ((hf.le _).trans hw)) (abs_mul_of hq2 (abs_mul_of hR h1))
  --> h : |flux s (Q.d τ) (γ.f τ) τ f 1| ≤ (|s.X.t τ 1| * s.ρ + (Q.d τ / 2 * |D1 s.X s.R τ 1| + Q.d τ * β * (2 * s.ρ))) * (4 * Real.exp (-s.Λ)) + Q.d τ / 2 * (s.ρ * (8 * β * Real.exp (-s.Λ)))
  refine abs_conv (abs_add_of h h) ?_ ?_
  --> ⊢ … = flux s (Q.d τ) (γ.f τ) τ f 1 + flux s (Q.d τ) (γ.f τ) τ f 1
  · simp only [flux, D1, G.X_odd, G.U_odd, H.R_even, Jet.t_odd G.X_odd, Jet.z_even G.X_odd, Jet.z_odd H.R_even,
      hf.even, deriv_of_even hf.even]
    ring
  --> ⊢ (|s.X.t τ 1| * s.ρ + (Q.d τ / 2 * |D1 s.X s.R τ 1| + Q.d τ * β * (2 * s.ρ))) * (4 * Real.exp (-s.Λ)) + Q.d τ / 2 * (s.ρ * (8 * β * Real.exp (-s.Λ))) + ((|s.X.t τ 1| * s.ρ + (Q.d τ / 2 * |D1 s.X s.R τ 1| + Q.d τ * β * (2 * s.ρ))) * (4 * Real.exp (-s.Λ)) + Q.d τ / 2 * (s.ρ * (8 * β * Real.exp (-s.Λ)))) ≤ s.εR
  · linarith only [H.flux τ hτ, show 0 ≤ Q.d τ * |D1 s.X s.R τ 1| * Real.exp (-s.Λ) by positivity]

theorem rate_le {m : ℝ} (G : GoodU β T γ Q s) (H : GoodR β γ Q s) (hτ : τ ∈ II) (hφ : Sol β (T - Q.f τ) φ)
    (hf : Test φ f) (hγ : |γ.f τ| ≤ β) (hD : ∀ z ∈ II, |γ.f τ * s.U.f τ z - m * deriv φ (s.X.f τ z)| ≤ D) :
    |∫ z in (-1)..1, rate s (Q.d τ) m τ φ f z| ≤ 3 * s.εR + 4 * s.ρ * D * Q.d τ := by
  have bs := hf.bs
  --> bs : BS f
  have hp := hφ.pot
  --> hp : Pot β φ
  have hq := (G.dq_pos τ hτ).le
  --> hq : 0 ≤ Q.d τ
  have dX := s.X.hz τ
  --> dX : ∀ (y : ℝ), HasDerivAt (s.X.f τ) (s.X.z τ y) y
  have dR := s.R.hz τ
  --> dR : ∀ (y : ℝ), HasDerivAt (s.R.f τ) (s.R.z τ y) y
  have h := abs_int_sub_le' (p := rate s (Q.d τ) m τ φ f) (f := flux s (Q.d τ) (γ.f τ) τ f)
    (by unfold rate; /-> ⊢ Continuous fun z => (s.R.t τ z * s.X.z τ z + s.R.f τ z * s.X.tz τ z) * f (s.X.f τ z) + s.R.f τ z * s.X.z τ z * (-Q.d τ * (deriv (deriv f) (s.X.f τ z) / 2 + m * deriv φ (s.X.f τ z) * deriv f (s.X.f τ z)) + s.X.t τ z * deriv f (s.X.f τ z)) -/ fun_prop)
    (fun z hz => ((((s.X.htz τ z).fun_mul (dR z)).fun_add
      ((((s.R.hzz τ z).fun_div (s.X.hzz τ z) (G.Xz_pos τ hτ z hz).ne').const_mul _).fun_sub
        (((s.U.hz τ z).fun_mul (dR z)).const_mul _))).fun_mul ((bs.hasDerivAt _).comp z (dX z))).fun_sub
      (((dR z).fun_mul ((bs.bs.hasDerivAt _).comp z (dX z))).const_mul _))
    (fun z => ((hasDerivAt_id' z).const_mul s.εR).fun_add
      (((hp.bs.hasDerivAt _).comp z (dX z)).const_mul (2 * s.ρ * D * Q.d τ))) (by norm_num) fun z hz => by
      --> z : ℝ;  hz : z ∈ Icc (-1) 1  ⊢ (long)
      have hX := G.Xz_pos τ hτ z hz
      --> hX : 0 < s.X.z τ z  ⊢ (long)
      refine abs_conv (abs_add_of (abs_mul_of (H.res τ hτ z hz) (hf.le_one (s.X.f τ z)))
        (abs_mul_of (abs_mul_of (abs_mul_of (abs_self_of (mul_nonneg hq hX.le)) (H.R_le τ hτ z hz)) (hD z hz))
          (hf.dom (s.X.f τ z)))) ?_
      simp only [rate, resR, D2, D1, Function.comp]
      field_simp
      ring
  --> h : |(∫ (x : ℝ) in -1..1, rate s (Q.d τ) m τ φ f x) - (flux s (Q.d τ) (γ.f τ) τ f 1 - flux s (Q.d τ) (γ.f τ) τ f (-1))| ≤ s.εR * 1 + 2 * s.ρ * D * Q.d τ * (deriv φ ∘ s.X.f τ) 1 - (s.εR * -1 + 2 * s.ρ * D * Q.d τ * (deriv φ ∘ s.X.f τ) (-1))
  refine abs_conv (abs_add_of h (flux_le G H hτ hφ hf hγ)) (by ring) ?_
  --> ⊢ s.εR * 1 + 2 * s.ρ * D * Q.d τ * (deriv φ ∘ s.X.f τ) 1 - (s.εR * -1 + 2 * s.ρ * D * Q.d τ * (deriv φ ∘ s.X.f τ) (-1)) + s.εR ≤ 3 * s.εR + 4 * s.ρ * D * Q.d τ
  simp only [Function.comp, G.X_odd, hp.d_odd]
  --> ⊢ s.εR * 1 + 2 * s.ρ * D * Q.d τ * deriv φ (s.X.f τ 1) - (s.εR * -1 + 2 * s.ρ * D * Q.d τ * -deriv φ (s.X.f τ 1)) + s.εR ≤ 3 * s.εR + 4 * s.ρ * D * Q.d τ
  linarith only [mul_le_of_le_one_right
    (mul_nonneg (mul_nonneg H.ρ_nonneg ((abs_nonneg _).trans (hD 0 zero_mem))) hq)
    (le_of_abs_le (hp.abs_d_le (s.X.f τ 1)))]

theorem dual_step {t0 t1 m : ℝ} (G : GoodU β T γ Q s) (H : GoodR β γ Q s) (h0 : t0 ∈ II) (h1 : t1 ∈ II)
    (h01 : t0 ≤ t1) (hφ : Sol β (T - Q.f t1) φ) (hf : Test φ f) (hm : 0 < m) (hmβ : m ≤ β)
    (hγ : ∀ t ∈ II, |γ.f t| ≤ β) (hD : ∀ t ∈ Icc t0 t1, ∀ z ∈ II,
      |γ.f t * s.U.f t z - m * deriv (ch m (Q.f t1 - Q.f t) φ) (s.X.f t z)| ≤ D) :
    |pair s t1 f - pair s t0 (tilt m (Q.f t1 - Q.f t0) φ f)|
      ≤ 3 * s.εR * (t1 - t0) + 4 * s.ρ * D * (Q.f t1 - Q.f t0) := by
  have bs := hf.bs
  --> bs : BS f
  have hp := hφ.pot
  --> hp : Pot β φ
  have h := abs_int_time_le (A := fun t z => s.R.f t z * s.X.z t z * tilt m (Q.f t1 - Q.f t) φ f (s.X.f t z))
    (At := fun t => rate s (Q.d t) m t (ch m (Q.f t1 - Q.f t) φ) (tilt m (Q.f t1 - Q.f t) φ f))
    (by fun_prop) (by unfold rate; fun_prop)
    (fun t ht z => ((s.R.ht t z).fun_mul (s.X.hzt t z)).fun_mul (hasDerivAt_tilt_comp ((Q.hd t).const_sub _)
      (s.X.ht t z) (sub_pos.2 (G.q_strict (mem_of_mem h0 h1 (Ioo_subset_Icc_self ht)) h1 ht.2))))
    (fun t => (hasDerivAt_const_mul (3 * s.εR)).fun_add ((Q.hd t).const_mul (4 * s.ρ * D))) h01 fun t ht =>
      have hI := mem_of_mem h0 h1 ht
      rate_le G H hI (hφ.step hm hmβ (G.q_mono hI h1 ht.2)) (hf.step hp hm) (hγ t hI) (hD t ht)
  --> h : |(∫ (z : ℝ) in -1..1, s.R.f t1 z * s.X.z t1 z * tilt m (Q.f t1 - Q.f t1) φ f (s.X.f t1 z)) - ∫ (z : ℝ) in -1..1, s.R.f t0 z * s.X.z t0 z * tilt m (Q.f t1 - Q.f t0) φ f (s.X.f t0 z)| ≤ 3 * s.εR * t1 + 4 * s.ρ * D * Q.f t1 - (3 * s.εR * t0 + 4 * s.ρ * D * Q.f t0)
  rw [sub_self, tilt_zero] at h
  --> h : |(∫ (z : ℝ) in -1..1, s.R.f t1 z * s.X.z t1 z * f (s.X.f t1 z)) - …| ≤ …
  exact abs_conv h rfl

variable {m q : ℕ → ℝ} {N k : ℕ}

/-- `R` at time `τ` gives the law of the field at node `k`, within `c`. -/
def Rep (β : ℝ) (m q : ℕ → ℝ) (N k : ℕ) (s : Slab) (τ c : ℝ) : Prop :=
  ∀ f, Test (Phi β m q N k) f → |Tr β m q N 0 k f (1 / 4) - pair s τ f| ≤ c

theorem Rep.mono (h : Rep β m q N k s τ c) (hc : c ≤ D) : Rep β m q N k s τ D := fun f hf => (h f hf).trans hc

theorem dual_slab (G : GoodU β T γ Q s) (H : GoodR β γ Q s) (hγ : ∀ τ ∈ II, γ.f τ ∈ Icc 0 (γ.f 1))
    (hβ : γ.f 1 ≤ β) (hc : c + 8 * s.εR + 4 * s.ρ * s.E * (γ.f 1 * (Q.f 1 - Q.f (-1))) < s.c) :
    ∃ δ > 0, ∀ {m q N k M}, Cut β T m q N k M Q → Near δ m k M γ → Along β m q N k M Q (Close s) →
      Rep β m q N k s (-1) c → ∀ j ≤ M, Rep β m q N (k + j) s (tau M j) (s.c - 2 * s.εR) := by
  obtain ⟨δ, h1, hδ : 0 < δ⟩ :=
    ((small_mul (sub_pos.2 hc) (4 * s.ρ * (Q.f 1 - Q.f (-1)))).and self_mem_nhdsWithin).exists
  --> δ : ℝ
  --> h1 : δ * (4 * s.ρ * (Q.f 1 - Q.f (-1))) < s.c - (c + 8 * s.εR + 4 * s.ρ * s.E * (γ.f 1 * (Q.f 1 - Q.f (-1))))
  --> hδ : 0 < δ
  refine ⟨δ, hδ, fun {m q N k M} C hn hA h j hj => ?_⟩
  --> m q : ℕ → ℝ;  N k M : ℕ;  C : Cut β T m q N k M Q;  hn : Near δ m k M γ
  --> hA : Along β m q N k M Q (Close s);  h : Rep β m q N k s (-1) c;  j : ℕ;  hj : j ≤ M
  have node : Rep β m q N (k + j) s (tau M j)
      (c + 3 * s.εR * (tau M j + 1) + 4 * s.ρ * (γ.f 1 * s.E + δ) * (Q.f (tau M j) - Q.f (-1))) := by
    induction j with
    --> hj : 0 ≤ M
    --> ⊢ Rep β m q N (k + 0) s (tau M 0) (c + 3 * s.εR * (tau M 0 + 1) + 4 * s.ρ * (γ.f 1 * s.E + δ) * (Q.f (tau M 0) - Q.f (-1)))
    | zero => simpa using h
    | succ j ih =>
      --> ih : j ≤ M → Rep β m q N (k + j) s (tau M j) (c + 3 * s.εR * (tau M j + 1) + 4 * s.ρ * (γ.f 1 * s.E + δ) * (Q.f (tau M j) - Q.f (-1)))
      --> hj : j + 1 ≤ M
      --> ⊢ Rep β m q N (k + (j + 1)) s (tau M (j + 1)) (c + 3 * s.εR * (tau M (j + 1) + 1) + 4 * s.ρ * (γ.f 1 * s.E + δ) * (Q.f (tau M (j + 1)) - Q.f (-1)))
      intro f hf
      --> f : ℝ → ℝ;  hf : Test (Phi β m q N (k + (j + 1))) f
      --> ⊢ |Tr β m q N 0 (k + (j + 1)) f (1 / 4) - pair s (tau M (j + 1)) f| ≤ c + 3 * s.εR * (tau M (j + 1) + 1) + …
      have hγ' (t) (ht : t ∈ II) : |γ.f t| ≤ γ.f 1 := (abs_self_of (hγ t ht).1).trans (hγ t ht).2
      rw [← add_assoc, Tr_succ (Nat.zero_le _) (C.lt hj), C.dq hj]
      --> ⊢ |Tr β m q N 0 (k + j) (tilt (m (k + j)) (Q.f (tau M (j + 1)) - Q.f (tau M j)) (Phi β m q N (k + j + 1)) f) (1 / 4) - pair s (tau M (j + 1)) f| ≤ …
      exact abs_conv (abs_sub_of (ih (by omega) _ (C.step hj ▸ hf.step (C.sched.pot _) (C.m_pos hj)))
        (dual_step (D := γ.f 1 * s.E + δ) G H (tau_mem (by omega)) (tau_mem hj) tau_le (C.sol hj) hf
          (C.m_pos hj) (C.m_le hj) (fun t ht => (hγ' t ht).trans hβ) fun t ht z hz =>
            abs_conv (abs_sub_of (abs_mul_of (hγ' t (tau_step_mem hj ht)) (hA j hj t ht z hz))
              (abs_mul_of (hn j hj t ht) ((pot_ch (v := Q.f (tau M (j + 1)) - Q.f t)
                (C.sched.pot (k + j + 1)) (C.m_pos hj) (C.m_le hj)).abs_d_le (s.X.f t z))))
              (by rw [add_assoc]; ring))) (by rw [add_assoc]; ring)
  have hI := tau_mem hj
  --> hI : tau M j ∈ II
  have hE := (C.node hA hj).nonneg
  --> hE : 0 ≤ s.E
  have hρ := H.ρ_nonneg
  --> hρ : 0 ≤ s.ρ
  have hγ1 := (hγ 1 one_mem).1
  --> hγ1 : 0 ≤ γ.f 1
  exact node.mono (by linarith [mul_le_of_le_one_right H.εR_nonneg hI.2,
    mul_le_mul_of_nonneg_left (G.q_mono hI one_mem hI.2) (show 0 ≤ s.ρ * (γ.f 1 * s.E + δ) by positivity)])

theorem Rep.join {s' : Slab} (h : Rep β m q N k s 1 (c - 2 * s.εR)) (hX : ∀ z, s.X.f 1 z = s'.X.f (-1) z)
    (hR : ∀ z ∈ II, |(s.R.f 1 z - s'.R.f (-1) z) * s.X.z 1 z| ≤ s.εR) : Rep β m q N k s' (-1) c := by
  intro f hf
  --> f : ℝ → ℝ;  hf : Test (Phi β m q N k) f  ⊢ |Tr β m q N 0 k f (1 / 4) - pair s' (-1) f| ≤ c
  have bs := hf.bs
  --> bs : BS f
  have : |pair s 1 f - pair s' (-1) f| ≤ _ := abs_int_sub_int_le (by fun_prop) (by fun_prop)
    (fun _ => hasDerivAt_const_mul s.εR) (by norm_num) fun z hz => by
      --> z : ℝ;  hz : z ∈ Icc (-1) 1
      --> ⊢ |s.R.f 1 z * s.X.z 1 z * f (s.X.f 1 z) - s'.R.f (-1) z * s'.X.z (-1) z * f (s'.X.f (-1) z)| ≤ s.εR
      rw [← hX, (s'.X.hz (-1) z).unique (funext hX ▸ s.X.hz 1 z)]
      --> ⊢ |s.R.f 1 z * s.X.z 1 z * f (s.X.f 1 z) - s'.R.f (-1) z * s.X.z 1 z * f (s.X.f 1 z)| ≤ s.εR
      exact abs_conv (abs_mul_of (hR z hz) (hf.le_one (s.X.f 1 z)))
  --> this : |pair s 1 f - pair s' (-1) f| ≤ s.εR * 1 - s.εR * -1
  exact abs_conv (abs_add_of (h f hf) this)

theorem Rep.ov_near (h : Rep β m q N k s τ (s.c - 2 * s.εR)) (G : GoodU β T γ Q s) (H : GoodR β γ Q s)
    (hτ : τ ∈ II) (hS : Sched β m q N) (hC : Close s τ (Phi β m q N k)) : |ov β m q N k - s.ov τ| ≤ s.err := by
  have h1 := h _ (test_self (hS.pot k))
  --> h1 : |Tr β m q N 0 k (fun x => 1 - deriv (Phi β m q N k) x ^ 2) (1 / 4) - pair s τ fun x => 1 - deriv (Phi β m q N k) x ^ 2| ≤ s.c - 2 * s.εR
  have hT := markov_Tr β m q N 0 k
  --> hT : Markov (Tr β m q N 0 k)
  rw [hT.sub, hT.const] at h1
  --> h1 : |1 - Tr β m q N 0 k (fun x => deriv (Phi β m q N k) x ^ 2) (1 / 4) - …| ≤ s.c - 2 * s.εR
  have h2 : |pair s τ (fun x => 1 - deriv (Phi β m q N k) x ^ 2)
      - ∫ z in (-1)..1, s.R.f τ z * s.X.z τ z * (1 - s.U.f τ z ^ 2)| ≤ _ :=
    abs_int_sub_int_le (by fun_prop) (by fun_prop) (fun z => (s.X.hz τ z).const_mul (s.ρ * s.E * (2 + s.E)))
      (by norm_num) fun z hz => by
      --> z : ℝ;  hz : z ∈ Icc (-1) 1
      --> ⊢ |s.R.f τ z * s.X.z τ z * (fun x => 1 - deriv (Phi β m q N k) x ^ 2) (s.X.f τ z) - s.R.f τ z * s.X.z τ z * (1 - s.U.f τ z ^ 2)| ≤ s.ρ * s.E * (2 + s.E) * s.X.z τ z
      have hu := (hS.pot k).abs_d_le (s.X.f τ z)
      --> hu : |deriv (Phi β m q N k) (s.X.f τ z)| ≤ 1
      exact abs_conv (abs_mul_of (abs_mul_of (H.R_le τ hτ z hz) (abs_self_of (G.Xz_pos τ hτ z hz).le))
        (abs_mul_of (hC z hz) (abs_add_of (hC z hz) (abs_add_of hu hu))))
  --> h2 : |(pair s τ fun x => 1 - deriv (Phi β m q N k) x ^ 2) - ∫ (z : ℝ) in -1..1, s.R.f τ z * s.X.z τ z * (1 - s.U.f τ z ^ 2)| ≤ s.ρ * s.E * (2 + s.E) * s.X.f τ 1 - s.ρ * s.E * (2 + s.E) * s.X.f τ (-1)
  refine abs_conv (abs_sub_of abs_zero.le (abs_add_of h1 h2)) (by unfold ov Slab.ov; ring) ?_
  --> ⊢ 0 + (s.c - 2 * s.εR + (s.ρ * s.E * (2 + s.E) * s.X.f τ 1 - s.ρ * s.E * (2 + s.E) * s.X.f τ (-1))) ≤ s.err
  have hE := hC.nonneg
  --> hE : 0 ≤ s.E
  have hρ := H.ρ_nonneg
  --> hρ : 0 ≤ s.ρ
  rw [G.X_odd, Slab.err]
  --> ⊢ 0 + (s.c - 2 * s.εR + (s.ρ * s.E * (2 + s.E) * s.X.f τ 1 - s.ρ * s.E * (2 + s.E) * -s.X.f τ 1)) ≤ s.c + 2 * s.ρ * s.L * s.E * (2 + s.E)
  linarith only [H.εR_nonneg, mul_le_mul_of_nonneg_left (G.X_le τ hτ) (show 0 ≤ s.ρ * s.E * (2 + s.E) by positivity)]

end SG.Cer

end

end

section -- SG.C.Start


/-! The first slab: the law of the field at its end is nearly Gaussian, and the value at its start. -/

noncomputable section

open Set Filter Topology MeasureTheory

namespace SG.Cer

variable {β T t e c : ℝ} {γ Q P : Curve} {s : Slab} {φ f : ℝ → ℝ}

theorem Start.near (h : Start t s P e) (G : GoodU β T γ Q s) (ht : 0 < t) {z : ℝ} (hz : z ∈ II) :
    |P.f z - gpdf (1 / 4) t (s.X.f (-1) z)| ≤ e * (Real.exp (1 / (32 * t)) * (1 + 1 / t)) := by
  let w y := Real.exp ((s.X.f (-1) y - 1 / 4) ^ 2 / (2 * t))
  have he := (abs_nonneg _).trans h.zero
  --> he : 0 ≤ e
  have X0 := Jet.f_zero G.X_odd (-1)
  --> X0 : s.X.f (-1) 0 = 0
  have w0 : w 0 = Real.exp (1 / (32 * t)) := congrArg Real.exp (by rw [X0]; /-> ⊢ (0 - 1 / 4) ^ 2 / (2 * t) = 1 / (32 * t) -/ ring)
  have wp (y) : 0 < w y := Real.exp_pos _
  have hd (y) : HasDerivAt (fun y => P.f y * w y)
      ((t * P.d y + s.X.z (-1) y * (s.X.f (-1) y - 1 / 4) * P.f y) * t⁻¹ * w y) y := by
    refine ((P.hd y).fun_mul ((((s.X.hz (-1) y).sub_const _).fun_pow 2).div_const _).exp).congr_deriv ?_
    --> ⊢ P.d y * Real.exp ((s.X.f (-1) y - 1 / 4) ^ 2 / (2 * t)) + P.f y * (Real.exp ((s.X.f (-1) y - 1 / 4) ^ 2 / (2 * t)) * (↑2 * (s.X.f (-1) y - 1 / 4) ^ (2 - 1) * s.X.z (-1) y / (2 * t))) = … * w y
    simp only [w]
    --> ⊢ … = … * Real.exp ((s.X.f (-1) y - 1 / 4) ^ 2 / (2 * t))
    generalize Real.exp _ = E
    --> E : ℝ  ⊢ P.d y * E + P.f y * (E * …) = … * E
    field_simp
    --> ⊢ E * 4 * (P.d y * 2 * t + P.f y * ↑2 * ((s.X.f (-1) y * 4 - 1) / 4) ^ (2 - 1) * s.X.z (-1) y) = E * 2 * (P.d y * 4 * t + P.f y * (s.X.f (-1) y * 4 - 1) * s.X.z (-1) y)
    ring
  have h1 := (convex_uIcc 0 z).norm_image_sub_le_of_norm_hasDerivWithin_le (C := e * t⁻¹ * (w 0 * w z))
    (fun y _ => (hd y).hasDerivWithinAt) (fun y hy => by
      --> y : ℝ;  hy : y ∈ uIcc 0 z
      --> ⊢ ‖(t * P.d y + s.X.z (-1) y * (s.X.f (-1) y - 1 / 4) * P.f y) * t⁻¹ * w y‖ ≤ e * t⁻¹ * (w 0 * w z)
      have hI : y ∈ II := uIcc_subset_Icc zero_mem hz hy
      refine abs_mul_of (abs_mul_of (h.ode y hI) (abs_self_of (by positivity))) ?_
      --> ⊢ |w y| ≤ w 0 * w z
      simp only [w, Real.abs_exp, ← Real.exp_add, ← add_div, X0]
      --> ⊢ Real.exp ((s.X.f (-1) y - 1 / 4) ^ 2 / (2 * t)) ≤ Real.exp (((0 - 1 / 4) ^ 2 + (s.X.f (-1) z - 1 / 4) ^ 2) / (2 * t))
      gcongr
      --> ⊢ (s.X.f (-1) y - 1 / 4) ^ 2 ≤ (0 - 1 / 4) ^ 2 + (s.X.f (-1) z - 1 / 4) ^ 2
      have mo := G.X_mono neg_one_mem
      --> mo : MonotoneOn (s.X.f (-1)) II
      rcases mem_uIcc.1 hy with ⟨h2, h3⟩ | ⟨h2, h3⟩
      --> h2 : 0 ≤ y;  h3 : y ≤ z
      · have h2 := mo zero_mem hI h2
        --> h2 : s.X.f (-1) 0 ≤ s.X.f (-1) y
        have h3 := mo hI hz h3
        --> h3 : s.X.f (-1) y ≤ s.X.f (-1) z
        rcases le_total (s.X.f (-1) y) (1 / 4) with h4 | h4 <;> nlinarith only [h2, h3, h4, X0]
      --> h2 : z ≤ y;  h3 : y ≤ 0
      · nlinarith only [mo hz hI h2, mo hI zero_mem h3, X0]) left_mem_uIcc right_mem_uIcc
  --> h1 : ‖P.f z * w z - P.f 0 * w 0‖ ≤ e * t⁻¹ * (w 0 * w z) * ‖z - 0‖
  simp only [Real.norm_eq_abs, sub_zero] at h1
  --> h1 : |P.f z * w z - P.f 0 * w 0| ≤ e * t⁻¹ * (w 0 * w z) * |z|
  replace h1 := h1.trans (mul_le_of_le_one_right (by positivity) (abs_le.2 hz))
  --> h1 : |P.f z * w z - P.f 0 * w 0| ≤ e * t⁻¹ * (w 0 * w z)
  have h2 := h.zero
  --> h2 : |P.f 0 - Real.exp (-(1 / (32 * t))) / √(2 * Real.pi * t)| ≤ e
  rw [Real.exp_neg, ← w0] at h2
  --> h2 : |P.f 0 - (w 0)⁻¹ / √(2 * Real.pi * t)| ≤ e
  have h3 := abs_self_of (inv_pos.2 (wp z)).le
  --> h3 : |(w z)⁻¹| ≤ (w z)⁻¹
  have h4 := h3.trans (inv_le_one_of_one_le₀ (Real.one_le_exp (by positivity)))
  --> h4 : |(w z)⁻¹| ≤ 1
  rw [← w0, gpdf, neg_div, Real.exp_neg]
  --> ⊢ |P.f z - (√(2 * Real.pi * t))⁻¹ * (Real.exp ((s.X.f (-1) z - 1 / 4) ^ 2 / (2 * t)))⁻¹| ≤ e * (w 0 * (1 + 1 / t))
  change |_ - _ * (w z)⁻¹| ≤ _
  --> ⊢ |P.f z - (√(2 * Real.pi * t))⁻¹ * (w z)⁻¹| ≤ e * (w 0 * (1 + 1 / t))
  have := wp 0
  --> this : 0 < w 0
  have := wp z
  --> this : 0 < w z
  refine abs_conv (abs_add_of (abs_mul_of h1 h3) (abs_mul_of (abs_mul_of h2 (abs_self_of (wp 0).le)) h4))
    ?_ (le_of_eq ?_) <;> field_simp <;> ring

theorem heat_window (G : GoodU β T γ Q s) (ht : 0 < t) (hφ : Sol β (T - Q.f (-1)) φ) (hf : Test φ f) (x : ℝ) :
    |heat t f x - ∫ z in (-1)..1, gpdf x t (s.X.f (-1) z) * f (s.X.f (-1) z) * s.X.z (-1) z| ≤ 2 * s.ε := by
  have bs := hf.bs
  --> bs : BS f
  have hε := G.ε_pos
  --> hε : 0 < s.ε
  have hg (y) : 0 ≤ gpdf x t y := by unfold gpdf; /-> ⊢ 0 ≤ (√(2 * Real.pi * t))⁻¹ * Real.exp (-(y - x) ^ 2 / (2 * t)) -/ positivity
  have e := intervalIntegral.integral_comp_mul_deriv (a := -1) (b := 1) (g := fun y => gpdf x t y * f y)
    (fun z _ => s.X.hz (-1) z) (by fun_prop) (by unfold gpdf; /-> ⊢ Continuous fun y => (√(2 * Real.pi * t))⁻¹ * Real.exp (-(y - x) ^ 2 / (2 * t)) * f y -/ fun_prop)
  --> e : ∫ (x_1 : ℝ) in -1..1, ((fun y => gpdf x t y * f y) ∘ s.X.f (-1)) x_1 * s.X.z (-1) x_1 = ∫ (x_1 : ℝ) in s.X.f (-1) (-1)..s.X.f (-1) 1, gpdf x t x_1 * f x_1
  have hi : Integrable fun y => gpdf x t y * (2 * s.ε) := integrable_gpdf_mul ht
  have out (y) (hy : s.X.f (-1) 1 ≤ y) : |f y| ≤ 2 * s.ε := by
    linarith [G.tail_le neg_one_mem hφ, G.tail, hφ.pot.d_mono hy, hf.le y, sq_nonneg (1 - deriv φ y)]
  simp only [Function.comp] at e
  --> e : ∫ (x_1 : ℝ) in -1..1, gpdf x t (s.X.f (-1) x_1) * f (s.X.f (-1) x_1) * s.X.z (-1) x_1 = …
  rw [e, G.X_odd, intervalIntegral.integral_of_le (neg_le_self (G.X_one neg_one_mem)), heat_eq_gpdf ht,
    ← setIntegral_compl measurableSet_Ioc (integrable_gpdf_mul ht), ← Real.norm_eq_abs]
  --> ⊢ ‖∫ (x_1 : ℝ) in (Ioc (-s.X.f (-1) 1) (s.X.f (-1) 1))ᶜ, gpdf x t x_1 * f x_1‖ ≤ 2 * s.ε
  refine (norm_integral_le_of_norm_le hi.restrict (ae_restrict_of_forall_mem measurableSet_Ioc.compl
    fun y hy => abs_mul_of (abs_self_of (hg y)) ?_)).trans ?_
  --> y : ℝ;  hy : y ∈ (Ioc (-s.X.f (-1) 1) (s.X.f (-1) 1))ᶜ  ⊢ |f y| ≤ 2 * s.ε
  · rcases not_and_or.1 hy with h | h
    --> h : ¬-s.X.f (-1) 1 < y
    · exact hf.even y ▸ out _ (by linarith)
    --> h : ¬y ≤ s.X.f (-1) 1
    · exact out _ (by linarith)
  --> ⊢ ∫ (x_1 : ℝ) in (Ioc (-s.X.f (-1) 1) (s.X.f (-1) 1))ᶜ, gpdf x t x_1 * (2 * s.ε) ≤ 2 * s.ε
  · refine (setIntegral_le_integral hi (.of_forall fun y => mul_nonneg (hg y) (by positivity))).trans ?_
    --> ⊢ ∫ (x_1 : ℝ), gpdf x t x_1 * (2 * s.ε) ≤ 2 * s.ε
    rw [← heat_eq_gpdf ht, (markov_heat t).const]

theorem Start.heat (h : Start t s P e) (G : GoodU β T γ Q s) (ht : 0 < t) (hφ : Sol β (T - Q.f (-1)) φ)
    (hf : Test φ f) :
    |heat t f (1 / 4) - pair s (-1) f| ≤ 2 * s.L * e * (1 + Real.exp (1 / (32 * t)) * (1 + 1 / t)) + 2 * s.ε := by
  have bs := hf.bs
  --> bs : BS f
  have he := (abs_nonneg _).trans h.zero
  --> he : 0 ≤ e
  let p x z := gpdf x t (s.X.f (-1) z) * f (s.X.f (-1) z) * s.X.z (-1) z
  have cp (x) : Continuous (p x) := by simp only [p, gpdf]; /-> ⊢ Continuous fun z => (√(2 * Real.pi * t))⁻¹ * Real.exp (-(s.X.f (-1) z - x) ^ 2 / (2 * t)) * f (s.X.f (-1) z) * s.X.z (-1) z -/ fun_prop
  have half := abs_self_of one_half_pos.le
  --> half : |1 / 2| ≤ 1 / 2
  have h1 : |(∫ z in (-1)..1, (p (1 / 4) z + p (-(1 / 4)) z) / 2) - pair s (-1) f| ≤ _ :=
    abs_int_sub_int_le (by fun_prop) (by fun_prop)
      (fun z => (s.X.hz (-1) z).const_mul (e * (1 + Real.exp (1 / (32 * t)) * (1 + 1 / t)))) (by norm_num)
      fun z hz => by
      --> z : ℝ;  hz : z ∈ Icc (-1) 1
      --> ⊢ |(p (1 / 4) z + p (-(1 / 4)) z) / 2 - s.R.f (-1) z * s.X.z (-1) z * f (s.X.f (-1) z)| ≤ e * … * s.X.z (-1) z
      refine abs_conv (abs_mul_of (abs_mul_of (abs_sub_of abs_zero.le (abs_add_of (abs_mul_of
        (abs_add_of (h.near G ht hz) (h.near G ht (neg_mem hz))) half) (h.even z hz))) (hf.le_one (s.X.f (-1) z)))
        (abs_self_of (G.Xz_pos _ neg_one_mem z hz).le)) ?_
      --> ⊢ … = (0 - ((P.f z - gpdf (1 / 4) t (s.X.f (-1) z) + (P.f (-z) - gpdf (1 / 4) t (s.X.f (-1) (-z)))) * (1 / 2) + (s.R.f (-1) z - (P.f z + P.f (-z)) / 2))) * f (s.X.f (-1) z) * s.X.z (-1) z
      simp only [p, gpdf, G.X_odd]
      ring_nf
  --> h1 : |(∫ (z : ℝ) in -1..1, (p (1 / 4) z + p (-(1 / 4)) z) / 2) - pair s (-1) f| ≤ e * (1 + Real.exp (1 / (32 * t)) * (1 + 1 / t)) * s.X.f (-1) 1 - e * (1 + Real.exp (1 / (32 * t)) * (1 + 1 / t)) * s.X.f (-1) (-1)
  rw [intervalIntegral.integral_div, intervalIntegral.integral_add ((cp _).intervalIntegrable _ _)
    ((cp _).intervalIntegrable _ _), G.X_odd] at h1
  --> h1 : |((∫ (x : ℝ) in -1..1, p (1 / 4) x) + ∫ (x : ℝ) in -1..1, p (-(1 / 4)) x) / 2 - pair s (-1) f| ≤ … - … * -s.X.f (-1) 1
  have h2 := heat_window G ht hφ hf
  --> h2 : ∀ (x : ℝ), |SG.heat t f x - ∫ (z : ℝ) in -1..1, gpdf x t (s.X.f (-1) z) * f (s.X.f (-1) z) * s.X.z (-1) z| ≤ 2 * s.ε
  refine abs_conv (abs_add_of (abs_mul_of (abs_add_of (h2 (1 / 4)) (h2 (-(1 / 4)))) half) h1)
    (by rw [heat_even hf.even]; ring) ?_
  --> ⊢ (2 * s.ε + 2 * s.ε) * (1 / 2) + (e * … * s.X.f (-1) 1 - e * (1 + Real.exp (1 / (32 * t)) * (1 + 1 / t)) * -s.X.f (-1) 1) ≤ 2 * s.L * e * (1 + Real.exp (1 / (32 * t)) * (1 + 1 / t)) + 2 * s.ε
  linarith only [mul_le_mul_of_nonneg_left (G.X_le _ neg_one_mem)
    (show 0 ≤ e * (1 + Real.exp (1 / (32 * t)) * (1 + 1 / t)) by positivity)]

theorem abs_exp_sub_one {a m d : ℝ} (h0 : 0 ≤ m) (h1 : m ≤ 1) (h : |a| ≤ d) :
    |Real.exp (m * a) - 1| ≤ m * d * Real.exp d := by
  have hd := (abs_nonneg _).trans h
  --> hd : 0 ≤ d
  have h2 := abs_le.1 (abs_mul_of (abs_self_of h0) h)
  --> h2 : -(m * d) ≤ m * a ∧ m * a ≤ m * d
  have h3 := mul_le_mul_of_nonneg_right (Real.add_one_le_exp (-(m * a))) (Real.exp_pos (m * a)).le
  --> h3 : (-(m * a) + 1) * Real.exp (m * a) ≤ Real.exp (-(m * a)) * Real.exp (m * a)
  rw [← Real.exp_add, neg_add_cancel, Real.exp_zero] at h3
  --> h3 : (-(m * a) + 1) * Real.exp (m * a) ≤ 1
  have h4 := mul_le_mul h2.2 (Real.exp_le_exp.2 (h2.2.trans (mul_le_of_le_one_left hd h1)))
    (by positivity) (by positivity)
  --> h4 : m * a * Real.exp (m * a) ≤ m * d * Real.exp d
  exact abs_le.2 ⟨by linarith [Real.add_one_le_exp (m * a),
    le_mul_of_one_le_right (mul_nonneg h0 hd) (Real.one_le_exp hd)], by linarith⟩

theorem tilt_near_heat (t x : ℝ) : ∃ C, ∀ {β m : ℝ} {φ f : ℝ → ℝ}, 0 ≤ m → m ≤ 1 → Pot β φ → Test φ f →
    |tilt m t φ f x - heat t f x| ≤ m * C := by
  refine ⟨heat t (fun y => 2 * |y - x| * Real.exp |y - x|) x, fun {β m φ f} h0 h1 hφ hf => ?_⟩
  --> β m : ℝ;  φ f : ℝ → ℝ;  h0 : 0 ≤ m;  h1 : m ≤ 1;  hφ : Pot β φ;  hf : Test φ f
  --> ⊢ |tilt m t φ f x - heat t f x| ≤ m * heat t (fun y => 2 * |y - x| * Real.exp |y - x|) x
  have bs := hf.bs
  --> bs : BS f
  have hT := markov_heat t
  --> hT : Markov (heat t)
  have h2 := (markov_tilt m t φ).abs_le_const (x := x) hf.le_one
  --> h2 : |tilt m t φ f x| ≤ 1
  have e := congrFun₂ (tilt_pot_add_const (m := m) (v := t) (φ := φ) (-φ x)) f x
  --> e : tilt m t (fun y => φ y + -φ x) f x = tilt m t φ f x
  generalize tilt m t φ f x = c at *
  --> c : ℝ;  h2 : |c| ≤ 1;  e : tilt m t (fun y => φ y + -φ x) f x = c
  --> ⊢ |c - heat t f x| ≤ m * heat t (fun y => 2 * |y - x| * Real.exp |y - x|) x
  rw [tilt, div_eq_iff (heat_exp_pos (by fun_prop)).ne'] at e
  --> e : heat t (fun y => f y * Real.exp (m * (φ y + -φ x))) x = c * heat t (fun y => Real.exp (m * (φ y + -φ x))) x
  have h3 := hT.abs_mono (x := x) (g := fun y => m * (2 * |y - x| * Real.exp |y - x|))
    (f := fun y => (f y * Real.exp (m * (φ y + -φ x)) - c * Real.exp (m * (φ y + -φ x))) + (c - f y))
    fun y => abs_conv (abs_mul_of (abs_sub_of (hf.le_one y) h2) (abs_exp_sub_one h0 h1 (hφ.lip y x))) (by ring_nf)
  --> h3 : |heat t (fun y => f y * Real.exp (m * (φ y + -φ x)) - c * Real.exp (m * (φ y + -φ x)) + (c - f y)) x| ≤ heat t (fun y => m * (2 * |y - x| * Real.exp |y - x|)) x
  rwa [hT.add, hT.sub, hT.sub, e, hT.const_mul, hT.const_mul, hT.const, sub_self, zero_add] at h3

variable {m q : ℕ → ℝ} {N k : ℕ}

theorem Tr_const (hS : Sched β m q N) (hk : k ≤ N) (h : ∀ j < k, m j = c) (hf : BS f) :
    Tr β m q N 0 k f = tilt c (q k - q 0) (Phi β m q N k) f := by
  induction k generalizing f with
  --> hk : 0 ≤ N;  h : ∀ j < 0, m j = c  ⊢ Tr β m q N 0 0 f = tilt c (q 0 - q 0) (Phi β m q N 0) f
  | zero => simp
  | succ k ih =>
    --> ih : ∀ {f : ℝ → ℝ}, k ≤ N → (∀ j < k, m j = c) → BS f → Tr β m q N 0 k f = tilt c (q k - q 0) (Phi β m q N k) f
    --> hk : k + 1 ≤ N;  h : ∀ j < k + 1, m j = c
    --> ⊢ Tr β m q N 0 (k + 1) f = tilt c (q (k + 1) - q 0) (Phi β m q N (k + 1)) f
    rw [Tr_succ k.zero_le hk, ih (by omega) (fun j hj => h j (by omega)) (by fun_prop), Phi_step hk,
      h k k.lt_succ_self, tilt_tilt (sub_nonneg.2 (hS.q_mono k.zero_le (by omega))) (sub_nonneg.2 (hS.q_le k hk)),
      sub_add_sub_cancel']

theorem Start.rep (h : Start (Q.f (-1)) s P e) (G : GoodU β T γ Q s) (ht : 0 < Q.f (-1))
    (hc : 2 * s.L * e * (1 + Real.exp (1 / (32 * Q.f (-1))) * (1 + 1 / Q.f (-1))) + 2 * s.ε < c) :
    ∀ᶠ M : ℕ in atTop, ∀ {m q N}, Cut β T m q N M M Q → q 0 = 0 → (∀ j < M, m j = 1 / M) →
      Rep β m q N M s (-1) c := by
  obtain ⟨D, hD⟩ := tilt_near_heat (Q.f (-1)) (1 / 4)
  --> D : ℝ
  --> hD : ∀ {β m : ℝ} {φ f : ℝ → ℝ}, 0 ≤ m → m ≤ 1 → Pot β φ → Test φ f → |tilt m (Q.f (-1)) φ f (1 / 4) - SG.heat (Q.f (-1)) f (1 / 4)| ≤ m * D
  filter_upwards [(tendsto_const_div_atTop_nhds_zero_nat D).eventually_lt_const (sub_pos.2 hc),
    (tendsto_const_div_atTop_nhds_zero_nat (1 : ℝ)).eventually_le_const one_pos] with M h1 h2 m q N C q0 hm f hf
  --> M : ℕ
  --> h1 : D / ↑M < c - (2 * s.L * e * (1 + Real.exp (1 / (32 * Q.f (-1))) * (1 + 1 / Q.f (-1))) + 2 * s.ε)
  --> h2 : 1 / ↑M ≤ 1;  m q : ℕ → ℝ;  N : ℕ;  C : Cut β T m q N M M Q;  q0 : q 0 = 0
  --> hm : ∀ j < M, m j = 1 / ↑M;  f : ℝ → ℝ;  hf : Test (Phi β m q N M) f
  --> ⊢ |Tr β m q N 0 M f (1 / 4) - pair s (-1) f| ≤ c
  have e := C.q_eq 0 M.zero_le
  --> h : Start (Q.f (-1)) s P e✝
  --> hc : 2 * s.L * e✝ * (1 + Real.exp (1 / (32 * Q.f (-1))) * (1 + 1 / Q.f (-1))) + 2 * s.ε < c
  --> h1 : D / ↑M < c - (2 * s.L * e✝ * (1 + Real.exp (1 / (32 * Q.f (-1))) * (1 + 1 / Q.f (-1))) + 2 * s.ε)
  --> e : q (M + 0) = Q.f (tau M 0)
  have hφ := C.sol M.zero_le
  --> hφ : Sol β (T - Q.f (tau M 0)) (Phi β m q N (M + 0))
  rw [add_zero, tau_zero] at e hφ
  --> e : q M = Q.f (-1);  hφ : Sol β (T - Q.f (-1)) (Phi β m q N M)
  rw [Tr_const (k := M) C.sched (C.lt C.M_pos).le hm hf.bs, q0, e, sub_zero]
  --> ⊢ |tilt (1 / ↑M) (Q.f (-1)) (Phi β m q N M) f (1 / 4) - pair s (-1) f| ≤ c
  exact abs_conv (abs_add_of (hD (by positivity) h2 hφ.pot hf) (h.heat G ht hφ hf)) (by ring)
    (by rw [one_div_mul_eq_div]; /-> ⊢ D / ↑M + (2 * s.L * e✝ * (1 + Real.exp (1 / (32 * Q.f (-1))) * (1 + 1 / Q.f (-1))) + 2 * s.ε) ≤ c -/ linarith only [h1])

theorem value_near {zh : ℝ} (G : GoodU β T γ Q s) (hS : Sched β m q N) (hq : q N - q 0 = T - Q.f (-1))
    (hC : Close s (-1) (Phi β m q N 0)) (hz : zh ∈ Icc 0 1) (hX : s.X.f (-1) zh ≤ 1 / 4) (hE : s.ε ≤ s.E) :
    |Phi β m q N 0 (1 / 4) - (∑ k ∈ Finset.range N, m k * (q (k + 1) - q k)) / 2 - s.W zh|
      ≤ 1 / 4 - s.X.f (-1) zh + 2 * s.L * s.E := by
  have hp := hS.pot 0
  --> hp : Pot β (Phi β m q N 0)
  obtain ⟨l, hl, hlβ, H⟩ := exists_rate hS.β_pos G.one_le_Λ (sol_Phi hS N.zero_le).nonneg (G.X_one neg_one_mem)
    (hq ▸ G.window _ neg_one_mem)
  --> l : ℝ;  hl : 0 < l;  hlβ : l ≤ 2 * β;  H : -l * s.X.f (-1) 1 + l ^ 2 * (q N - q 0) / 2 ≤ -s.Λ
  have ta := hS.tail N.zero_le hl hlβ
  --> ta : Tail l (q N - q 0) ((∑ j ∈ Finset.Ico 0 N, m j * (q (j + 1) - q j)) / 2) (Phi β m q N 0)
  rw [← Finset.range_eq_Ico] at ta
  --> ta : Tail l (q N - q 0) ((∑ j ∈ Finset.range N, m j * (q (j + 1) - q j)) / 2) (Phi β m q N 0)
  have h1 : 2 * Real.exp (-l * s.X.f (-1) 1 + l ^ 2 * (q N - q 0) / 2) / l ≤ s.E * s.X.f (-1) 1 := by
    have : 1 ≤ l * s.X.f (-1) 1 := by linarith [G.one_le_Λ, mul_nonneg (sq_nonneg l) (sol_Phi hS N.zero_le).nonneg]
    rw [div_le_iff₀ hl]
    --> ⊢ 2 * Real.exp (-l * s.X.f (-1) 1 + l ^ 2 * (q N - q 0) / 2) ≤ s.E * s.X.f (-1) 1 * l
    linarith only [Real.exp_le_exp.2 H, G.tail, hE, le_mul_of_one_le_right hC.nonneg this]
  have h2 := abs_int_sub_le (p := fun z => s.U.f (-1) z * s.X.z (-1) z) (by fun_prop)
    (fun z => (hp.hasDerivAt _).comp z (s.X.hz (-1) z)) (fun z => (s.X.hz (-1) z).const_mul s.E) hz.2 fun z h =>
    have hI := mem_of_mem zero_mem one_mem ⟨hz.1.trans h.1, h.2⟩
    abs_conv (abs_mul_of (hC z hI) (abs_self_of (G.Xz_pos _ neg_one_mem z hI).le))
  --> h2 : |(∫ (x : ℝ) in zh..1, s.U.f (-1) x * s.X.z (-1) x) - ((Phi β m q N 0 ∘ s.X.f (-1)) 1 - (Phi β m q N 0 ∘ s.X.f (-1)) zh)| ≤ s.E * s.X.f (-1) 1 - s.E * s.X.f (-1) zh
  have h3 := (hp.lip _ _).trans (abs_self_of (sub_nonneg.2 hX))
  --> h3 : |Phi β m q N 0 (1 / 4) - Phi β m q N 0 (s.X.f (-1) zh)| ≤ 1 / 4 - s.X.f (-1) zh
  have h4 := ta.lo (s.X.f (-1) 1)
  --> h4 : s.X.f (-1) 1 + (∑ j ∈ Finset.range N, m j * (q (j + 1) - q j)) / 2 ≤ Phi β m q N 0 (s.X.f (-1) 1)
  have h5 := ta.hi (s.X.f (-1) 1)
  --> h5 : Phi β m q N 0 (s.X.f (-1) 1) ≤ s.X.f (-1) 1 + (∑ j ∈ Finset.range N, m j * (q (j + 1) - q j)) / 2 + 2 * Real.exp (-l * s.X.f (-1) 1 + l ^ 2 * (q N - q 0) / 2) / l
  have h6 := mul_nonneg hC.nonneg (G.X_nonneg neg_one_mem hz)
  --> h6 : 0 ≤ s.E * s.X.f (-1) zh
  have h7 := mul_le_mul_of_nonneg_left (G.X_le _ neg_one_mem) hC.nonneg
  --> h7 : s.E * s.X.f (-1) 1 ≤ s.E * s.L
  simp only [Slab.W, abs_le, Function.comp] at h2 h3 ⊢
  --> h2 : -(s.E * s.X.f (-1) 1 - s.E * s.X.f (-1) zh) ≤ … - (Phi β m q N 0 (s.X.f (-1) 1) - Phi β m q N 0 (s.X.f (-1) zh)) ∧ (∫ (x : ℝ) in zh..1, s.U.f (-1) x * s.X.z (-1) x) - (Phi β m q N 0 (s.X.f (-1) 1) - Phi β m q N 0 (s.X.f (-1) zh)) ≤ …
  --> h3 : -(1 / 4 - s.X.f (-1) zh) ≤ … ∧ Phi β m q N 0 (1 / 4) - Phi β m q N 0 (s.X.f (-1) zh) ≤ 1 / 4 - s.X.f (-1) zh
  --> ⊢ -(1 / 4 - s.X.f (-1) zh + 2 * s.L * s.E) ≤ … - (s.X.f (-1) 1 - ∫ (z : ℝ) in zh..1, s.U.f (-1) z * s.X.z (-1) z) ∧ Phi β m q N 0 (1 / 4) - (∑ k ∈ Finset.range N, m k * (q (k + 1) - q k)) / 2 - (s.X.f (-1) 1 - ∫ (z : ℝ) in zh..1, s.U.f (-1) z * s.X.z (-1) z) ≤ …
  constructor <;> linarith

end SG.Cer

end

end

section -- SG.C.Species


/-! One species: chaining the slabs. -/

open Set Filter Topology

namespace SG.Cer

/-- For large `M`, the schedule `m M`, `q M` cuts each of the `S` slabs into `M` steps. -/
structure Fine (β T : ℝ) (S : ℕ) (γ Q : ℕ → Curve) (m q : ℕ → ℕ → ℝ) : Prop where
  one_lt : 1 < S
  γ_mem : ∀ i < S, ∀ τ ∈ II, (γ i).f τ ∈ Icc 0 ((γ i).f 1)
  γ_le : ∀ i < S, (γ i).f 1 ≤ β
  cut : ∀ i < S, ∀ᶠ M in atTop, Cut β T (m M) (q M) (S * M) (i * M) M (Q i)
  near : ∀ i < S, ∀ δ > 0, ∀ᶠ M in atTop, Near δ (m M) (i * M) M (γ i)
  m_init : ∀ M, ∀ k < M, m M k = 1 / M

variable {η β T zh : ℝ} {S i0 : ℕ} {γ Q r : ℕ → Curve} {s : ℕ → Slab} {m q : ℕ → ℕ → ℝ}

theorem Species.ab_nonneg (A : Species η β T S i0 γ Q r s zh) (F : Fine β T S γ Q m q) {i : ℕ} (hi : i ≤ S) :
    0 ≤ (s i).a ∧ 0 ≤ (s i).b := by
  induction hi using Nat.decreasingInduction with
  --> ⊢ 0 ≤ (s S).a ∧ 0 ≤ (s S).b
  | self => exact ⟨A.a_end, A.b_end⟩
  | of_succ i hi ih =>
    --> hi : i < S;  ih : 0 ≤ (s (i + 1)).a ∧ 0 ≤ (s (i + 1)).b
    have G := A.goodU i hi
    --> G : GoodU β T (γ i) (Q i) (s i)
    have hb : 0 ≤ (s i).b := by linarith [A.b_step i hi, G.ε_pos]
    exact ⟨by linarith [A.a_step i hi,
      mul_nonneg hb (mul_nonneg (F.γ_mem i hi 1 one_mem).1 (sub_nonneg.2 G.q_lt.le))], hb⟩

theorem Species.ε_le (A : Species η β T S i0 γ Q r s zh) (F : Fine β T S γ Q m q) {i : ℕ} (hi : i < S) :
    (s i).ε ≤ (s i).b := by
  linarith [A.b_step i hi, (A.goodU i hi).ε_pos, (A.ab_nonneg F (i := i + 1) hi).2]

theorem Species.levy (A : Species η β T S i0 γ Q r s zh) (F : Fine β T S γ Q m q) (i : ℕ) (hi : i < S) :
    ∀ᶠ M in atTop, Along β (m M) (q M) (S * M) (i * M) M (Q i) (Levy (s i) (s i).a (s i).b) := by
  have G := A.goodU i hi
  --> G : GoodU β T (γ i) (Q i) (s i)
  obtain ⟨ha, hb⟩ := A.ab_nonneg F (i := i + 1) hi
  --> ha : 0 ≤ (s (i + 1)).a;  hb : 0 ≤ (s (i + 1)).b
  obtain ⟨δ, hδ, H⟩ := levy_slab G (F.γ_mem i hi) ha hb (A.b_step i hi) (A.a_step i hi)
  --> δ : ℝ;  hδ : δ > 0
  --> H : ∀ {m q : ℕ → ℝ} {N k M : ℕ}, Cut β T m q N k M (Q i) → Near δ m k M (γ i) → Levy (s i) (s (i + 1)).a ((s (i + 1)).b + 5 / 2 * (s i).ε) 1 (Phi β m q N (k + M)) → Along β m q N k M (Q i) (Levy (s i) (s i).a (s i).b)
  by_cases h : i + 1 < S
  --> h : i + 1 < S
  · filter_upwards [F.cut i hi, F.near i hi δ hδ, F.cut _ h, A.levy F (i + 1) h] with M C hn C' ih
    --> M : ℕ;  C : Cut β T (m M) (q M) (S * M) (i * M) M (Q i);  hn : Near δ (m M) (i * M) M (γ i)
    --> C' : Cut β T (m M) (q M) (S * M) ((i + 1) * M) M (Q (i + 1))
    --> ih : Along β (m M) (q M) (S * M) ((i + 1) * M) M (Q (i + 1)) (Levy (s (i + 1)) (s (i + 1)).a (s (i + 1)).b)
    refine H C hn fun z hz => ?_
    --> z : ℝ;  hz : z ∈ II
    --> ⊢ (s i).U.f 1 z < deriv (Phi β (m M) (q M) (S * M) (i * M + M)) ((s i).X.f 1 z + (s (i + 1)).a) + ((s (i + 1)).b + 5 / 2 * (s i).ε)
    have := C'.node ih M.zero_le z hz
    --> this : (s (i + 1)).U.f (tau M 0) z < deriv (Phi β (m M) (q M) (S * M) ((i + 1) * M + 0)) ((s (i + 1)).X.f (tau M 0) z + (s (i + 1)).a) + (s (i + 1)).b
    rw [tau_zero, add_zero, add_one_mul, ← A.X_join i h] at this
    --> this : (s (i + 1)).U.f (-1) z < deriv (Phi β (m M) (q M) (S * M) (i * M + M)) ((s i).X.f 1 z + (s (i + 1)).a) + (s (i + 1)).b
    linarith [le_of_abs_le (A.U_join i h z hz), G.ε_pos]
  --> h : ¬i + 1 < S
  · obtain rfl : S = i + 1 := by omega
    --> ⊢ ∀ᶠ (M : ℕ) in atTop, Along β (m M) (q M) ((i + 1) * M) (i * M) M (Q i) (Levy (s i) (s i).a (s i).b)
    filter_upwards [F.cut i hi, F.near i hi δ hδ] with M C hn
    --> M : ℕ;  C : Cut β T (m M) (q M) ((i + 1) * M) (i * M) M (Q i);  hn : Near δ (m M) (i * M) M (γ i)
    refine H C hn ?_
    --> ⊢ Levy (s i) (s (i + 1)).a ((s (i + 1)).b + 5 / 2 * (s i).ε) 1 (Phi β (m M) (q M) ((i + 1) * M) (i * M + M))
    rw [add_one_mul, Phi_self]
    --> ⊢ Levy (s i) (s (i + 1)).a ((s (i + 1)).b + 5 / 2 * (s i).ε) 1 (lcosh β)
    exact (levy_terminal G C.sched.β_pos A.terminal).mono (pot_lcosh C.sched.β_pos) ha (by linarith)
termination_by S - i

theorem Species.close (A : Species η β T S i0 γ Q r s zh) (F : Fine β T S γ Q m q) (i : ℕ) (hi : i < S) :
    ∀ᶠ M in atTop, Along β (m M) (q M) (S * M) (i * M) M (Q i) (Close (s i)) := by
  filter_upwards [F.cut i hi, A.levy F i hi] with M C h j hj t ht
  --> M : ℕ;  C : Cut β T (m M) (q M) (S * M) (i * M) M (Q i)
  --> h : Along β (m M) (q M) (S * M) (i * M) M (Q i) (Levy (s i) (s i).a (s i).b);  j : ℕ;  hj : j < M
  --> t : ℝ;  ht : t ∈ Icc (tau M j) (tau M (j + 1))
  --> ⊢ Close (s i) t (ch (m M (i * M + j)) ((Q i).f (tau M (j + 1)) - (Q i).f t) (Phi β (m M) (q M) (S * M) (i * M + j + 1)))
  exact (h j hj t ht).close (A.goodU i hi) (tau_step_mem hj ht) (pot_ch (C.sched.pot _) (C.m_pos hj) (C.m_le hj))
    (A.ab_nonneg F hi.le).1 (A.ε_le F hi)

theorem Species.rep (A : Species η β T S i0 γ Q r s zh) (F : Fine β T S γ Q m q) (i : ℕ) (hi : i + 1 < S) :
    ∀ᶠ M in atTop, ∀ j ≤ M,
      Rep β (m M) (q M) (S * M) ((i + 1) * M + j) (s (i + 1)) (tau M j) ((s (i + 1)).c - 2 * (s (i + 1)).εR) := by
  have G := A.goodU _ hi
  --> G : GoodU β T (γ (i + 1)) (Q (i + 1)) (s (i + 1))
  obtain ⟨δ, hδ, H⟩ := dual_slab G (A.goodR _ hi (by omega)) (F.γ_mem _ hi) (F.γ_le _ hi) (A.c_step _ hi (by omega))
  --> δ : ℝ;  hδ : δ > 0
  --> H : ∀ {m q : ℕ → ℝ} {N k M : ℕ}, Cut β T m q N k M (Q (i + 1)) → Near δ m k M (γ (i + 1)) → Along β m q N k M (Q (i + 1)) (Close (s (i + 1))) → Rep β m q N k (s (i + 1)) (-1) (s (i + 1 - 1)).c → ∀ j ≤ M, Rep β m q N (k + j) (s (i + 1)) (tau M j) ((s (i + 1)).c - 2 * (s (i + 1)).εR)
  suffices h : ∀ᶠ M in atTop, Rep β (m M) (q M) (S * M) ((i + 1) * M) (s (i + 1)) (-1) (s i).c by
    --> h : ∀ᶠ (M : ℕ) in atTop, Rep β (m M) (q M) (S * M) ((i + 1) * M) (s (i + 1)) (-1) (s i).c
    filter_upwards [F.cut _ hi, F.near _ hi δ hδ, A.close F _ hi, h] with M using H
  match i with
  | 0 =>
    --> hi : 0 + 1 < S;  G : GoodU β T (γ (0 + 1)) (Q (0 + 1)) (s (0 + 1))
    --> H : ∀ {m q : ℕ → ℝ} {N k M : ℕ}, Cut β T m q N k M (Q (0 + 1)) → Near δ m k M (γ (0 + 1)) → Along β m q N k M (Q (0 + 1)) (Close (s (0 + 1))) → Rep β m q N k (s (0 + 1)) (-1) (s (0 + 1 - 1)).c → ∀ j ≤ M, Rep β m q N (k + j) (s (0 + 1)) (tau M j) ((s (0 + 1)).c - 2 * (s (0 + 1)).εR)
    --> ⊢ ∀ᶠ (M : ℕ) in atTop, Rep β (m M) (q M) (S * M) ((0 + 1) * M) (s (0 + 1)) (-1) (s 0).c
    obtain ⟨P, e, hP, hc⟩ := A.start
    --> P : Curve;  e : ℝ;  hP : Start ((Q 1).f (-1)) (s 1) P e
    --> hc : 2 * (s 1).L * e * (1 + Real.exp (1 / (32 * (Q 1).f (-1))) * (1 + 1 / (Q 1).f (-1))) + 2 * (s 1).ε < (s 0).c
    have h0 : 0 < S := by omega
    filter_upwards [hP.rep G (A.q_join 0 hi ▸ A.q_zero ▸ (A.goodU 0 h0).q_lt) hc, F.cut 0 h0, F.cut 1 hi]
      with M h C0 C1
    --> M : ℕ
    --> h : ∀ {m q : ℕ → ℝ} {N : ℕ}, Cut β T m q N M M (Q 1) → q 0 = 0 → (∀ j < M, m j = 1 / ↑M) → Rep β m q N M (s 1) (-1) (s 0).c
    --> C0 : Cut β T (m M) (q M) (S * M) (0 * M) M (Q 0);  C1 : Cut β T (m M) (q M) (S * M) (1 * M) M (Q 1)
    simp only [zero_add, one_mul] at C1 ⊢
    --> C1 : Cut β T (m M) (q M) (S * M) M M (Q 1)  ⊢ Rep β (m M) (q M) (S * M) M (s 1) (-1) (s 0).c
    exact h C1 (by simpa [A.q_zero] using C0.q_eq 0) (F.m_init M)
  | i + 1 =>
    --> hi : i + 1 + 1 < S;  G : GoodU β T (γ (i + 1 + 1)) (Q (i + 1 + 1)) (s (i + 1 + 1))
    --> H : ∀ {m q : ℕ → ℝ} {N k M : ℕ}, Cut β T m q N k M (Q (i + 1 + 1)) → Near δ m k M (γ (i + 1 + 1)) → Along β m q N k M (Q (i + 1 + 1)) (Close (s (i + 1 + 1))) → Rep β m q N k (s (i + 1 + 1)) (-1) (s (i + 1 + 1 - 1)).c → ∀ j ≤ M, Rep β m q N (k + j) (s (i + 1 + 1)) (tau M j) ((s (i + 1 + 1)).c - 2 * (s (i + 1 + 1)).εR)
    --> ⊢ ∀ᶠ (M : ℕ) in atTop, Rep β (m M) (q M) (S * M) ((i + 1 + 1) * M) (s (i + 1 + 1)) (-1) (s (i + 1)).c
    filter_upwards [A.rep F i (by omega), eventually_gt_atTop 0] with M h hM
    --> M : ℕ
    --> h : ∀ j ≤ M, Rep β (m M) (q M) (S * M) ((i + 1) * M + j) (s (i + 1)) (tau M j) ((s (i + 1)).c - 2 * (s (i + 1)).εR)
    --> hM : 0 < M
    rw [add_one_mul]
    --> ⊢ Rep β (m M) (q M) (S * M) ((i + 1) * M + M) (s (i + 1 + 1)) (-1) (s (i + 1)).c
    exact Rep.join (tau_self hM ▸ h M le_rfl) (A.X_join _ hi) (A.R_join _ hi (by omega))

theorem Species.at_zero (A : Species η β T S i0 γ Q r s zh) (F : Fine β T S γ Q m q) : ∀ᶠ M in atTop,
    1 / 100 ≤ ov β (m M) (q M) (S * M) 0 ∧ (r 0).f 1 ≤ ov β (m M) (q M) (S * M) 0 ∧
    |Phi β (m M) (q M) (S * M) 0 (1 / 4) - (∑ k ∈ Finset.range (S * M), m M k * (q M (k + 1) - q M k)) / 2
      - (s 0).W zh| ≤ η / 8 := by
  have h0 : 0 < S := one_pos.trans F.one_lt
  filter_upwards [F.cut 0 h0, A.close F 0 h0] with M C h
  --> M : ℕ;  C : Cut β T (m M) (q M) (S * M) (0 * M) M (Q 0)
  --> h : Along β (m M) (q M) (S * M) (0 * M) M (Q 0) (Close (s 0))
  have hC := C.node h M.zero_le
  --> hC : Close (s 0) (tau M 0) (Phi β (m M) (q M) (S * M) (0 * M + 0))
  have e := C.q_eq 0 M.zero_le
  --> e : q M (0 * M + 0) = (Q 0).f (tau M 0)
  simp only [zero_mul, add_zero, tau_zero] at hC e
  --> hC : Close (s 0) (-1) (Phi β (m M) (q M) (S * M) 0);  e : q M 0 = (Q 0).f (-1)
  have h1 := A.uh_ge
  --> h1 : 1 / 10 ≤ (s 0).U.f (-1) zh - (s 0).E
  have h2 : ((s 0).U.f (-1) zh - (s 0).E) ^ 2 ≤ ov β (m M) (q M) (S * M) 0 := by
    rw [ov_zero_eq]
    --> ⊢ ((s 0).U.f (-1) zh - (s 0).E) ^ 2 ≤ deriv (Phi β (m M) (q M) (S * M) 0) (1 / 4) ^ 2
    refine pow_le_pow_left₀ (by linarith) ?_ 2
    --> ⊢ (s 0).U.f (-1) zh - (s 0).E ≤ deriv (Phi β (m M) (q M) (S * M) 0) (1 / 4)
    linarith [le_of_abs_le (hC zh (mem_of_mem zero_mem one_mem A.zh_mem)), (C.sched.pot 0).d_mono A.zh_le]
  have G := A.goodU 0 h0
  --> G : GoodU β T (γ 0) (Q 0) (s 0)
  exact ⟨by nlinarith only [h1, h2], A.uh_sq.trans h2, (value_near G C.sched (by rw [e, C.q_end]) hC A.zh_mem A.zh_le
    (le_add_of_le_of_nonneg (A.ε_le F h0) (mul_nonneg (A.ab_nonneg F h0.le).1 G.K_nonneg))).trans A.zh_err⟩

theorem Species.ov_near (A : Species η β T S i0 γ Q r s zh) (F : Fine β T S γ Q m q) : ∀ᶠ M in atTop,
    ∀ i < S, 1 ≤ i → ∀ j ≤ M, |ov β (m M) (q M) (S * M) (i * M + j) - (s i).ov (tau M j)| ≤ (s i).err := by
  refine (eventually_all_finite (finite_lt_nat S)).2 ?_
  --> ⊢ ∀ i ∈ {i | i < S}, ∀ᶠ (x : ℕ) in atTop, 1 ≤ i → ∀ j ≤ x, |ov β (m x) (q x) (S * x) (i * x + j) - (s i).ov (tau x j)| ≤ (s i).err
  rintro (_ | i) hi
  --> hi : 0 ∈ {i | i < S}
  --> ⊢ ∀ᶠ (x : ℕ) in atTop, 1 ≤ 0 → ∀ j ≤ x, |ov β (m x) (q x) (S * x) (0 * x + j) - (s 0).ov (tau x j)| ≤ (s 0).err
  · simp
  --> i : ℕ;  hi : i + 1 ∈ {i | i < S}
  --> ⊢ ∀ᶠ (x : ℕ) in atTop, 1 ≤ i + 1 → ∀ j ≤ x, |ov β (m x) (q x) (S * x) ((i + 1) * x + j) - (s (i + 1)).ov (tau x j)| ≤ (s (i + 1)).err
  filter_upwards [F.cut _ hi, A.close F _ hi, A.rep F i hi] with M C h1 h2 h j hj
  --> M : ℕ;  C : Cut β T (m M) (q M) (S * M) ((i + 1) * M) M (Q (i + 1))
  --> h1 : Along β (m M) (q M) (S * M) ((i + 1) * M) M (Q (i + 1)) (Close (s (i + 1)))
  --> h2 : ∀ j ≤ M, Rep β (m M) (q M) (S * M) ((i + 1) * M + j) (s (i + 1)) (tau M j) ((s (i + 1)).c - 2 * (s (i + 1)).εR)
  --> h : 1 ≤ i + 1;  j : ℕ;  hj : j ≤ M
  --> ⊢ |ov β (m M) (q M) (S * M) ((i + 1) * M + j) - (s (i + 1)).ov (tau M j)| ≤ (s (i + 1)).err
  exact (h2 j hj).ov_near (A.goodU _ hi) (A.goodR _ hi h) (tau_mem hj) C.sched (C.node h1 hj)

end SG.Cer

end

section -- SG.C.Main



/-! From the abstract certificate to `Cert`, by sampling the slabs. -/

noncomputable section

open Set Filter Topology

namespace SG.Cer

/-- The Parisi parameter on step `k`. -/
def level (S : ℕ) (γ : ℕ → Curve) (M k : ℕ) : ℝ := samp S γ M k + 1 / M

variable {V η β β1 β2 d1 d2 T T1 T2 zh z1 z2 τ σ δ : ℝ} {S i0 i l M k : ℕ} {γ q1 q2 r1 r2 Q r : ℕ → Curve}
  {s s1 s2 : ℕ → Slab} (A : Abstract V η β1 β2 d1 d2 T1 T2 S i0 γ q1 q2 r1 r2 s1 s2 z1 z2)
include A

namespace Abstract

theorem S_pos : 0 < S := Nat.zero_lt_of_lt A.i0_lt

theorem γ_monoOn (hi : i < S) : MonotoneOn (γ i).f II := by
  obtain h | h := lt_or_ge i i0
  --> h : i < i0
  · simp [MonotoneOn, A.γ_zero i h]
  --> h : i0 ≤ i
  · exact monoOn_of_d (γ i).hd (A.γ_mono i hi h)

theorem γ_jump (hi : i + 1 < S) : (γ i).f 1 ≤ (γ (i + 1)).f (-1) := by
  obtain h | h := lt_or_ge (i + 1) i0
  --> h : i + 1 < i0
  · rw [A.γ_zero _ h, A.γ_zero i (by omega)]
  --> h : i0 ≤ i + 1
  · exact A.γ_join i hi h

theorem γ_le (h : i ≤ l) (hl : l < S) (hτ : τ ∈ II) : (γ i).f τ ≤ (γ l).f τ := by
  induction l, h using Nat.le_induction with
  --> hl : i < S  ⊢ (γ i).f τ ≤ (γ i).f τ
  | base => rfl
  | succ l _ ih =>
    --> ih : l < S → (γ i).f τ ≤ (γ l).f τ;  hl : l + 1 < S  ⊢ (γ i).f τ ≤ (γ (l + 1)).f τ
    have h : l < S := by omega
    linarith [ih h, A.γ_monoOn h hτ one_mem hτ.2, A.γ_jump hl, A.γ_monoOn hl neg_one_mem hτ hτ.1]

theorem γ_mem (hi : i < S) (hτ : τ ∈ II) : (γ i).f τ ∈ Icc 0 ((γ i).f 1) :=
  ⟨A.γ_zero 0 A.i0_pos τ ▸ A.γ_le i.zero_le hi hτ, A.γ_monoOn hi hτ one_mem hτ.2⟩

theorem level_init (hk : k < i0 * M) : level S γ M k = 1 / M := by
  obtain ⟨i, hi, j, hj, rfl⟩ := split_lt hk
  --> i : ℕ;  hi : i < i0;  j : ℕ;  hj : j < M;  hk : i * M + j < i0 * M
  --> ⊢ level S γ M (i * M + j) = 1 / ↑M
  rw [level, samp_lt (hi.trans A.i0_lt) hj, A.γ_zero i hi, zero_add]

theorem level_mono (hk : k + 1 < S * M) : level S γ M k ≤ level S γ M (k + 1) := by
  obtain ⟨i, hi, j, hj, rfl⟩ := split_lt (Nat.lt_of_succ_lt hk)
  --> i : ℕ;  hi : i < S;  j : ℕ;  hj : j < M;  hk : i * M + j + 1 < S * M
  --> ⊢ level S γ M (i * M + j) ≤ level S γ M (i * M + j + 1)
  rw [level, level, add_le_add_iff_right, samp_lt hi hj, add_assoc]
  --> ⊢ (γ i).f (tau M j) ≤ samp S γ M (i * M + (j + 1))
  obtain h | rfl := (Nat.add_one_le_of_lt hj).lt_or_eq
  --> h : j + 1 < M
  · rw [samp_lt hi h]
    --> ⊢ (γ i).f (tau M j) ≤ (γ i).f (tau M (j + 1))
    exact A.γ_monoOn hi (tau_mem hj.le) (tau_mem hj) tau_le
  --> hj : j < j + 1;  hk : i * (j + 1) + j + 1 < S * (j + 1)
  --> ⊢ (γ i).f (tau (j + 1) j) ≤ samp S γ (j + 1) (i * (j + 1) + (j + 1))
  · have h : i + 1 < S := by nlinarith
    rw [samp_join h j.succ_pos]
    --> ⊢ (γ i).f (tau (j + 1) j) ≤ (γ (i + 1)).f (-1)
    exact (A.γ_mem hi (tau_mem hj.le)).2.trans (A.γ_jump h)

variable (B : Species η β T S i0 γ Q r s zh) (hβ : β1 ≤ β)
include B hβ

theorem fine : Fine β T S γ Q (level S γ) (samp S Q) := by
  have hγ := A.γ_lt.trans_le hβ
  --> hγ : (γ (S - 1)).f 1 < β
  have top (i) (hi : i < S) : (γ i).f 1 ≤ (γ (S - 1)).f 1 := A.γ_le (by omega) (by omega) one_mem
  refine ⟨A.i0_pos.trans_lt A.i0_lt, fun i hi τ => A.γ_mem hi, fun i hi => (top i hi).trans hγ.le,
    fun i hi => ?_, fun i hi δ hδ => ?_, fun M k hk => A.level_init (by nlinarith [A.i0_pos])⟩
  --> i : ℕ;  hi : i < S  ⊢ ∀ᶠ (M : ℕ) in atTop, Cut β T (level S γ M) (samp S Q M) (S * M) (i * M) M (Q i)
  · filter_upwards [div_small 1 (sub_pos.2 hγ), eventually_gt_atTop 0] with M h hM
    --> M : ℕ;  h : 1 / ↑M ≤ β - (γ (S - 1)).f 1;  hM : 0 < M
    refine ⟨⟨by linarith [top i hi, (A.γ_mem hi one_mem).1], ?_, ?_, ?_⟩, samp_end.trans B.q_end, hM,
      by nlinarith, fun j => samp_le B.q_join hM hi⟩
    --> ⊢ ∀ k < S * M, 0 < level S γ M k
    all_goals
      intro k hk
      obtain ⟨i, hi, j, hj, rfl⟩ := split_lt hk
      have := A.γ_mem hi (tau_mem hj.le)
      simp only [level, samp_lt hi hj, samp_succ B.q_join hi hj]
    --> hi✝ : i✝ < S;  j : ℕ;  hj : j < M;  hk : i * M + j < S * M
    --> this : (γ i).f (tau M j) ∈ Icc 0 ((γ i).f 1)  ⊢ 0 < (γ i).f (tau M j) + 1 / ↑M
    · exact add_pos_of_nonneg_of_pos this.1 (by positivity)
    --> hi✝ : i✝ < S;  j : ℕ;  hj : j < M;  hk : i * M + j < S * M
    --> this : (γ i).f (tau M j) ∈ Icc 0 ((γ i).f 1)  ⊢ (γ i).f (tau M j) + 1 / ↑M ≤ β
    · linarith [this.2, top i hi]
    --> hi✝ : i✝ < S;  j : ℕ;  hj : j < M;  hk : i * M + j < S * M
    --> this : (γ i).f (tau M j) ∈ Icc 0 ((γ i).f 1)  ⊢ (Q i).f (tau M j) ≤ (Q i).f (tau M (j + 1))
    · exact (B.goodU i hi).q_mono (tau_mem hj.le) (tau_mem hj) tau_le
  --> i : ℕ;  hi : i < S;  δ : ℝ;  hδ : δ > 0  ⊢ ∀ᶠ (M : ℕ) in atTop, Near δ (level S γ M) (i * M) M (γ i)
  · filter_upwards [div_small 1 (half_pos hδ), (γ i).osc (half_pos hδ)] with M h1 h2 j hj τ hτ
    --> M : ℕ;  h1 : 1 / ↑M ≤ δ / 2
    --> h2 : ∀ j < M, ∀ τ ∈ Icc (tau M j) (tau M (j + 1)), |(γ i).f (tau M j) - (γ i).f τ| ≤ δ / 2;  j : ℕ
    --> hj : j < M;  τ : ℝ;  hτ : τ ∈ Icc (tau M j) (tau M (j + 1))
    --> ⊢ |level S γ M (i * M + j) - (γ i).f τ| ≤ δ
    have := abs_le.1 (h2 j hj τ hτ)
    --> this : -(δ / 2) ≤ (γ i).f (tau M j) - (γ i).f τ ∧ (γ i).f (tau M j) - (γ i).f τ ≤ δ / 2
    rw [level, samp_lt hi hj, abs_le]
    --> ⊢ -δ ≤ (γ i).f (tau M j) + 1 / ↑M - (γ i).f τ ∧ (γ i).f (tau M j) + 1 / ↑M - (γ i).f τ ≤ δ
    constructor <;> linarith [show (0 : ℝ) ≤ 1 / M by positivity]

theorem side (hr : ∀ i, i + 1 < S → (r i).f 1 = (r (i + 1)).f (-1))
    (hr0 : ∀ τ ∈ II, (r 0).f τ ≤ (r 0).f 1) (hδ : 0 < δ) :
    ∀ᶠ M in atTop, Side η β δ (S * M) (i0 * M) (level S γ M) (samp S Q M) (samp S r M) := by
  have F := A.fine B hβ
  --> F : Fine β T S γ Q (level S γ) (samp S Q)
  have t := tendsto_finsetSum (Finset.range S) fun i _ =>
    ((tendsto_const_div_atTop_nhds_zero_nat 1).const_add ((γ i).f 1)).mul_const ((Q i).f 1 - (Q i).f (-1))
  --> t : Tendsto (fun b => ∑ c ∈ Finset.range S, ((γ c).f 1 + 1 / ↑b) * ((Q c).f 1 - (Q c).f (-1))) atTop (𝓝 (∑ c ∈ Finset.range S, ((γ c).f 1 + 0) * ((Q c).f 1 - (Q c).f (-1))))
  simp only [add_zero] at t
  --> t : Tendsto … atTop (𝓝 (∑ x ∈ Finset.range S, (γ x).f 1 * ((Q x).f 1 - (Q x).f (-1))))
  filter_upwards [F.cut 0 A.S_pos, B.at_zero F, B.ov_near F, t.eventually_le_const B.mass,
    eventually_slabs (S := S) fun i _ => (Q i).osc hδ] with M C h0 hov hm hosc
  --> M : ℕ;  C : Cut β T (level S γ M) (samp S Q M) (S * M) (0 * M) M (Q 0)
  --> h0 : 1 / 100 ≤ ov β (level S γ M) (samp S Q M) (S * M) 0 ∧ (r 0).f 1 ≤ ov β (level S γ M) (samp S Q M) (S * M) 0 ∧ |Phi β (level S γ M) (samp S Q M) (S * M) 0 (1 / 4) - (∑ k ∈ Finset.range (S * M), level S γ M k * (samp S Q M (k + 1) - samp S Q M k)) / 2 - (s 0).W zh| ≤ η / 8
  --> hov : ∀ i < S, 1 ≤ i → ∀ j ≤ M, |ov β (level S γ M) (samp S Q M) (S * M) (i * M + j) - (s i).ov (tau M j)| ≤ (s i).err
  --> hm : ∑ c ∈ Finset.range S, ((γ c).f 1 + 1 / ↑M) * ((Q c).f 1 - (Q c).f (-1)) ≤ 4
  --> hosc : ∀ i < S, ∀ j < M, ∀ τ ∈ Icc (tau M j) (tau M (j + 1)), |(Q i).f (tau M j) - (Q i).f τ| ≤ δ
  refine ⟨C.sched, by simpa [B.q_zero] using C.q_eq 0, fun k hk => ?_, ?_, le_trans ?_ hm, h0.1,
    fun k hk => ?_, fun k hk h => ?_⟩
  --> k : ℕ;  hk : k < S * M  ⊢ samp S Q M (k + 1) - samp S Q M k ≤ δ
  · obtain ⟨i, hi, j, hj, rfl⟩ := split_lt hk
    --> i : ℕ;  hi : i < S;  j : ℕ;  hj : j < M;  hk : i * M + j < S * M
    --> ⊢ samp S Q M (i * M + j + 1) - samp S Q M (i * M + j) ≤ δ
    rw [samp_lt hi hj, samp_succ B.q_join hi hj]
    --> ⊢ (Q i).f (tau M (j + 1)) - (Q i).f (tau M j) ≤ δ
    exact (abs_sub_le_iff.1 (hosc i hi j hj _ ⟨tau_le, le_rfl⟩)).2
  --> ⊢ 1 / 8 ≤ samp S Q M (i0 * M)
  · have := samp_lt (r := Q) A.i0_lt C.M_pos
    --> this : samp S Q M (i0 * M + 0) = (Q i0).f (tau M 0)
    rw [add_zero, tau_zero] at this
    --> this : samp S Q M (i0 * M) = (Q i0).f (-1)
    linarith [B.q_i0]
  --> ⊢ ∑ k ∈ Finset.range (S * M), level S γ M k * (samp S Q M (k + 1) - samp S Q M k) ≤ ∑ c ∈ Finset.range S, ((γ c).f 1 + 1 / ↑M) * ((Q c).f 1 - (Q c).f (-1))
  · rw [sum_slabs]
    --> ⊢ ∑ i ∈ Finset.range S, ∑ j ∈ Finset.range M, level S γ M (i * M + j) * (samp S Q M (i * M + j + 1) - samp S Q M (i * M + j)) ≤ …
    gcongr with i hi
    --> i : ℕ;  hi : i ∈ Finset.range S  ⊢ … ≤ ((γ i).f 1 + 1 / ↑M) * ((Q i).f 1 - (Q i).f (-1))
    have e := Finset.sum_range_sub (fun j => (Q i).f (tau M j)) M
    --> e : ∑ i_1 ∈ Finset.range M, ((Q i).f (tau M (i_1 + 1)) - (Q i).f (tau M i_1)) = (Q i).f (tau M M) - (Q i).f (tau M 0)
    rw [tau_zero, tau_self C.M_pos] at e
    --> e : ∑ i_1 ∈ Finset.range M, ((Q i).f (tau M (i_1 + 1)) - (Q i).f (tau M i_1)) = (Q i).f 1 - (Q i).f (-1)
    rw [← e, Finset.mul_sum]
    --> ⊢ … ≤ ∑ i_1 ∈ Finset.range M, ((γ i).f 1 + 1 / ↑M) * ((Q i).f (tau M (i_1 + 1)) - (Q i).f (tau M i_1))
    refine Finset.sum_le_sum fun j hj => ?_
    --> j : ℕ;  hj : j ∈ Finset.range M
    --> ⊢ … ≤ ((γ i).f 1 + 1 / ↑M) * ((Q i).f (tau M (j + 1)) - (Q i).f (tau M j))
    rw [Finset.mem_range] at hi hj
    --> hi : i < S;  hj : j < M
    simp only [level, samp_lt hi hj, samp_succ B.q_join hi hj]
    --> ⊢ ((γ i).f (tau M j) + 1 / ↑M) * … ≤ ((γ i).f 1 + 1 / ↑M) * ((Q i).f (tau M (j + 1)) - (Q i).f (tau M j))
    gcongr
    --> ⊢ 0 ≤ (Q i).f (tau M (j + 1)) - (Q i).f (tau M j)
    exacts [sub_nonneg.2 ((B.goodU i hi).q_mono (tau_mem hj.le) (tau_mem hj) tau_le),
      (A.γ_mem hi (tau_mem hj.le)).2]
  --> k : ℕ;  hk : k ≤ S * M  ⊢ samp S r M k - η ≤ ov β (level S γ M) (samp S Q M) (S * M) k
  · obtain ⟨i, hi, j, hj, rfl, -⟩ := split_le A.S_pos hk
    --> i : ℕ;  hi : i < S;  j : ℕ;  hj : j ≤ M;  hk : i * M + j ≤ S * M
    --> ⊢ samp S r M (i * M + j) - η ≤ ov β (level S γ M) (samp S Q M) (S * M) (i * M + j)
    rw [samp_le hr C.M_pos hi hj]
    --> ⊢ (r i).f (tau M j) - η ≤ ov β (level S γ M) (samp S Q M) (S * M) (i * M + j)
    obtain rfl | h := i.eq_zero_or_pos
    --> hi : 0 < S;  hk : 0 * M + j ≤ S * M
    --> ⊢ (r 0).f (tau M j) - η ≤ ov β (level S γ M) (samp S Q M) (S * M) (0 * M + j)
    · linarith [h0.2.1, C.sched.ov_mono (Nat.zero_le _) hk, hr0 _ (tau_mem hj), A.η_pos]
    --> h : i > 0
    · linarith [(abs_le.1 (hov i hi h j hj)).1, B.ov_ge i hi h _ (tau_mem hj)]
  --> k : ℕ;  hk : k ≤ S * M;  h : i0 * M ≤ k
  --> ⊢ ov β (level S γ M) (samp S Q M) (S * M) k ≤ samp S r M k + η
  · obtain ⟨i, hi, j, hj, rfl, H⟩ := split_le A.S_pos hk
    --> i : ℕ;  hi : i < S;  j : ℕ;  hj : j ≤ M;  hk : i * M + j ≤ S * M;  h : i0 * M ≤ i * M + j
    --> H : ∀ l < S, l * M ≤ i * M + j → l ≤ i
    --> ⊢ ov β (level S γ M) (samp S Q M) (S * M) (i * M + j) ≤ samp S r M (i * M + j) + η
    have h := H i0 A.i0_lt h
    --> h : i0 ≤ i
    rw [samp_le hr C.M_pos hi hj]
    --> ⊢ ov β (level S γ M) (samp S Q M) (S * M) (i * M + j) ≤ (r i).f (tau M j) + η
    linarith [(abs_le.1 (hov i hi (A.i0_pos.trans h) j hj)).2, B.ov_le i hi h _ (tau_mem hj)]

end Abstract

theorem result : Cert V η β1 β2 d1 d2 := by
  refine ⟨A.V_le, A.η_pos, A.η_le, A.β_le, A.d1_nonneg, A.d2_nonneg, fun δ hδ => ?_⟩
  --> δ : ℝ;  hδ : δ > 0  ⊢ ∃ N k0 m r1 r2, Scheme V η β1 β2 d1 d2 δ N k0 m r1 r2
  have j1 := A.sp2.q_join
  --> j1 : ∀ (i : ℕ), i + 1 < S → (q2 i).f 1 = (q2 (i + 1)).f (-1)
  have j2 := A.sp1.q_join
  --> j2 : ∀ (i : ℕ), i + 1 < S → (q1 i).f 1 = (q1 (i + 1)).f (-1)
  have m1 (τ hτ) := (A.sp2.goodU 0 A.S_pos).q_mono (a := τ) hτ one_mem hτ.2
  --> m1 : ∀ τ ∈ II, (q2 0).f τ ≤ (q2 0).f 1
  have m2 (τ hτ) := (A.sp1.goodU 0 A.S_pos).q_mono (a := τ) hτ one_mem hτ.2
  --> m2 : ∀ τ ∈ II, (q1 0).f τ ≤ (q1 0).f 1
  simp only [A.link1, A.link2, mul_right_inj' (two_ne_zero' ℝ), mul_le_mul_iff_right₀ (zero_lt_two' ℝ)]
    at j1 j2 m1 m2
  --> j1 : ∀ (i : ℕ), i + 1 < S → (r1 i).f 1 = (r1 (i + 1)).f (-1)
  --> j2 : ∀ (i : ℕ), i + 1 < S → (r2 i).f 1 = (r2 (i + 1)).f (-1);  m1 : ∀ τ ∈ II, (r1 0).f τ ≤ (r1 0).f 1
  --> m2 : ∀ τ ∈ II, (r2 0).f τ ≤ (r2 0).f 1
  have e1 (M) : samp S q1 M = fun k => 2 * samp S r2 M k := by ext; /-> ⊢ samp S q1 M x✝ = 2 * samp S r2 M x✝ -/ simp [samp, A.link1]
  have e2 : samp S q2 = samp S r1 := by ext; /-> ⊢ samp S q2 x✝¹ x✝ = samp S r1 x✝¹ x✝ -/ simp [samp, A.link2]
  have F := A.fine A.sp1 le_rfl
  --> F : Fine β1 T1 S γ q1 (level S γ) (samp S q1)
  have t := tendsto_finsetSum (Finset.range S) fun i hi => riemann_sum
    (f' := fun τ => (r1 i).d τ * (1 - (r2 i).f τ) + (r2 i).d τ * (1 - (r1 i).f τ))
    (fun τ => ((((r1 i).hd τ).sub_const 1).fun_mul (((r2 i).hd τ).const_sub 1)).congr_deriv (by ring))
    (by fun_prop) (F.near i (Finset.mem_range.1 hi))
  --> t : Tendsto (fun b => ∑ c ∈ Finset.range S, ∑ j ∈ Finset.range b, level S γ b (c * b + j) * (((r1 c).f (tau b (j + 1)) - 1) * (1 - (r2 c).f (tau b (j + 1))) - ((r1 c).f (tau b j) - 1) * (1 - (r2 c).f (tau b j)))) atTop (𝓝 (∑ c ∈ Finset.range S, ∫ (τ : ℝ) in -1..1, (γ c).f τ * ((r1 c).d τ * (1 - (r2 c).f τ) + (r2 c).d τ * (1 - (r1 c).f τ))))
  suffices ∀ᶠ M in atTop,
      Scheme V η β1 β2 d1 d2 δ (S * M) (i0 * M) (level S γ M) (samp S r1 M) (samp S r2 M) from
    ⟨_, _, _, _, _, this.exists.choose_spec⟩
  --> ⊢ ∀ᶠ (M : ℕ) in atTop, Scheme V η β1 β2 d1 d2 δ (S * M) (i0 * M) (level S γ M) (samp S r1 M) (samp S r2 M)
  filter_upwards [A.side A.sp1 le_rfl j1 m1 hδ, A.side A.sp2 A.β_le j2 m2 hδ, A.sp1.at_zero F,
    A.sp2.at_zero (A.fine A.sp2 A.β_le), Metric.tendsto_nhds.1 t (η / 8) (by linarith [A.η_pos]),
    div_small 1 hδ, eventually_gt_atTop 0] with M S1 S2 ⟨_, _, v1⟩ ⟨_, _, v2⟩ v3 h hM
  --> M : ℕ;  S1 : Side η β1 δ (S * M) (i0 * M) (level S γ M) (samp S q1 M) (samp S r1 M)
  --> S2 : Side η β2 δ (S * M) (i0 * M) (level S γ M) (samp S q2 M) (samp S r2 M)
  --> left✝³ : 1 / 100 ≤ ov β1 (level S γ M) (samp S q1 M) (S * M) 0
  --> left✝² : (r1 0).f 1 ≤ ov β1 (level S γ M) (samp S q1 M) (S * M) 0
  --> v1 : |Phi β1 (level S γ M) (samp S q1 M) (S * M) 0 (1 / 4) - (∑ k ∈ Finset.range (S * M), level S γ M k * (samp S q1 M (k + 1) - samp S q1 M k)) / 2 - (s1 0).W z1| ≤ η / 8
  --> left✝¹ : 1 / 100 ≤ ov β2 (level S γ M) (samp S q2 M) (S * M) 0
  --> left✝ : (r2 0).f 1 ≤ ov β2 (level S γ M) (samp S q2 M) (S * M) 0
  --> v2 : |Phi β2 (level S γ M) (samp S q2 M) (S * M) 0 (1 / 4) - (∑ k ∈ Finset.range (S * M), level S γ M k * (samp S q2 M (k + 1) - samp S q2 M k)) / 2 - (s2 0).W z2| ≤ η / 8
  --> v3 : dist (∑ c ∈ Finset.range S, ∑ j ∈ Finset.range M, level S γ M (c * M + j) * (((r1 c).f (tau M (j + 1)) - 1) * (1 - (r2 c).f (tau M (j + 1))) - ((r1 c).f (tau M j) - 1) * (1 - (r2 c).f (tau M j)))) (∑ c ∈ Finset.range S, ∫ (τ : ℝ) in -1..1, (γ c).f τ * ((r1 c).d τ * (1 - (r2 c).f τ) + (r2 c).d τ * (1 - (r1 c).f τ))) < η / 8
  --> h : 1 / ↑M ≤ δ;  hM : 0 < M
  rw [e1] at S1 v1
  --> S1 : Side η β1 δ (S * M) (i0 * M) (level S γ M) (fun k => 2 * samp S r2 M k) (samp S r1 M)
  --> v1 : |Phi β1 (level S γ M) (fun k => 2 * samp S r2 M k) (S * M) 0 (1 / 4) - (∑ k ∈ Finset.range (S * M), level S γ M k * ((fun k => 2 * samp S r2 M k) (k + 1) - (fun k => 2 * samp S r2 M k) k)) / 2 - (s1 0).W z1| ≤ η / 8
  rw [e2] at S2 v2
  --> S2 : Side η β2 δ (S * M) (i0 * M) (level S γ M) (samp S r1 M) (samp S r2 M)
  --> v2 : |Phi β2 (level S γ M) (samp S r1 M) (S * M) 0 (1 / 4) - (∑ k ∈ Finset.range (S * M), level S γ M k * (samp S r1 M (k + 1) - samp S r1 M k)) / 2 - (s2 0).W z2| ≤ η / 8
  have h0 := A.level_init (Nat.mul_pos A.i0_pos hM)
  --> h0 : level S γ M 0 = 1 / ↑M
  refine ⟨Nat.mul_le_mul_right _ A.i0_lt.le, fun _ => A.level_mono,
    fun k hk => (A.level_init hk).trans h0.symm, h0.trans_le h, S1, S2, samp_end.trans A.r1_end,
    samp_end.trans A.r2_end, ?_⟩
  --> ⊢ |Phi β1 (level S γ M) (fun k => 2 * samp S r2 M k) (S * M) 0 (1 / 4) + 2 * Phi β2 (level S γ M) (samp S r1 M) (S * M) 0 (1 / 4) - ∑ k ∈ Finset.range (S * M), level S γ M k * (samp S r1 M (k + 1) * samp S r2 M (k + 1) - samp S r1 M k * samp S r2 M k) - V| ≤ η
  generalize e : ∑ i ∈ Finset.range S, ∑ j ∈ Finset.range M, (_ : ℝ) = x at v3
  --> x : ℝ
  --> e : ∑ i ∈ Finset.range S, ∑ j ∈ Finset.range M, level S γ M (i * M + j) * (((r1 i).f (tau M (j + 1)) - 1) * (1 - (r2 i).f (tau M (j + 1))) - ((r1 i).f (tau M j) - 1) * (1 - (r2 i).f (tau M j))) = x
  --> v3 : dist x … < η / 8
  have : (∑ k ∈ Finset.range (S * M), level S γ M k * (2 * samp S r2 M (k + 1) - 2 * samp S r2 M k)) / 2
      + ∑ k ∈ Finset.range (S * M), level S γ M k * (samp S r1 M (k + 1) - samp S r1 M k)
      - ∑ k ∈ Finset.range (S * M), level S γ M k *
        (samp S r1 M (k + 1) * samp S r2 M (k + 1) - samp S r1 M k * samp S r2 M k) = x := by
    rw [← e, Finset.sum_div, ← Finset.sum_add_distrib, ← Finset.sum_sub_distrib, sum_slabs]
    refine Finset.sum_congr rfl fun i hi => Finset.sum_congr rfl fun j hj => ?_
    --> i : ℕ;  hi : i ∈ Finset.range S;  j : ℕ;  hj : j ∈ Finset.range M  ⊢ (long)
    rw [Finset.mem_range] at hi hj
    --> hi : i < S;  hj : j < M  ⊢ (long)
    simp only [samp_lt hi hj, samp_succ j1 hi hj, samp_succ j2 hi hj]
    ring
  have v4 := A.value
  --> v4 : |((s1 0).W z1 + 2 * (s2 0).W z2 + ∑ i ∈ Finset.range S, ∫ (τ : ℝ) in -1..1, (γ i).f τ * ((r1 i).d τ * (1 - (r2 i).f τ) + (r2 i).d τ * (1 - (r1 i).f τ))) - V| ≤ η / 2
  simp only [Real.dist_eq, abs_le, abs_lt] at v1 v2 v3 v4 ⊢
  --> v1 : -(η / 8) ≤ … - (∑ x ∈ Finset.range (S * M), level S γ M x * (2 * samp S r2 M (x + 1) - 2 * samp S r2 M x)) / 2 - (s1 0).W z1 ∧ Phi β1 (level S γ M) (fun k => 2 * samp S r2 M k) (S * M) 0 (1 / 4) - (∑ x ∈ Finset.range (S * M), level S γ M x * (2 * samp S r2 M (x + 1) - 2 * samp S r2 M x)) / 2 - (s1 0).W z1 ≤ η / 8
  --> v2 : -(η / 8) ≤ … ∧ Phi β2 (level S γ M) (samp S r1 M) (S * M) 0 (1 / 4) - (∑ k ∈ Finset.range (S * M), level S γ M k * (samp S r1 M (k + 1) - samp S r1 M k)) / 2 - (s2 0).W z2 ≤ η / 8
  --> v3 : -(η / 8) < x - ∑ c ∈ Finset.range S, … ∧ x - ∑ c ∈ Finset.range S, ∫ (τ : ℝ) in -1..1, (γ c).f τ * ((r1 c).d τ * (1 - (r2 c).f τ) + (r2 c).d τ * (1 - (r1 c).f τ)) < η / 8
  --> v4 : -(η / 2) ≤ … ∧ ((s1 0).W z1 + 2 * (s2 0).W z2 + ∑ i ∈ Finset.range S, ∫ (τ : ℝ) in -1..1, (γ i).f τ * ((r1 i).d τ * (1 - (r2 i).f τ) + (r2 i).d τ * (1 - (r1 i).f τ))) - V ≤ η / 2
  --> ⊢ -η ≤ … ∧ Phi β1 (level S γ M) (fun k => 2 * samp S r2 M k) (S * M) 0 (1 / 4) + 2 * Phi β2 (level S γ M) (samp S r1 M) (S * M) 0 (1 / 4) - ∑ k ∈ Finset.range (S * M), level S γ M k * (samp S r1 M (k + 1) * samp S r2 M (k + 1) - samp S r1 M k * samp S r2 M k) - V ≤ η
  constructor <;> linarith only [this, v1, v2, v3, v4]

end SG.Cer

end

end

section -- SG.P.Main



/-! The numerical facts give the abstract certificate. -/

noncomputable section

namespace SG.Pol

open Finset Numerics SG.Cer

theorem abstract_of_facts (F : Facts) :
    Abstract centre eta (invTemp 0) (invTemp 1) defect1 defect2 (qEnd 0) (qEnd 1) slabs rsbSlab
      (fun i => rowCurve (gamRow i)) (fun i => rowCurve (qRow 0 i)) (fun i => rowCurve (qRow 1 i))
      (ownCurve 0) (ownCurve 1) (theSlab 0) (theSlab 1) (zh 0) (zh 1) := by
  obtain ⟨⟨i0_pos, i0_lt, β_le⟩, γ_zero, γ_mono, γ_join, γ_lt, pos, g_low, l_pos, l_low, l_join, dq_pos, q_ends,
    q_join, mass, room, tail, flux, edge, U_join, R_join, final, start, pde, ov, ends, ε_le, b_step, a_step, c_step,
    η_ov, slack, zh_mem, η_zh, uh, ⟨V_le, η_pos, η_le, d1_nonneg, d2_nonneg⟩, -⟩ := F
  --> i0_pos : 1 ≤ rsbSlab;  i0_lt : rsbSlab < slabs;  β_le : invTemp 0 ≤ invTemp 1
  --> γ_zero : ∀ i < rsbSlab, rowSize (gamRow i) = 0
  --> γ_mono : ∀ i < slabs, ∀ j < fineN, 0 ≤ curveLow (gamRow i) 1 j
  --> γ_join : ∀ i < slabs - 1, curve (gamRow i) 0 1 ≤ curve (gamRow (i + 1)) 0 (-1)
  --> γ_lt : curve (gamRow (slabs - 1)) 0 1 < invTemp 0;  pos : ∀ s < 2, 0 < invTemp s ∧ 0 < gLow s
  --> g_low : ∀ s < 2, ∀ j < fineN, gLow s ≤ seriesFine (gRow s) 2 1 1 j - stretchMax s 2 / ↑fineN
  --> l_pos : ∀ s < 2, ∀ i < slabs, 0 < ellLow s i
  --> l_low : ∀ s < 2, ∀ i < slabs, ∀ j < fineN, ellLow s i ≤ curveLow (ellRow s i) 0 j
  --> l_join : ∀ s < 2, ∀ i < slabs - 1, curve (ellRow s i) 0 1 = curve (ellRow s (i + 1)) 0 (-1)
  --> dq_pos : ∀ s < 2, ∀ i < slabs, ∀ j < fineN, 0 < curveLow (qRow s i) 1 j
  --> q_ends : ∀ s < 2, curve (qRow s 0) 0 (-1) = 0 ∧ 1 / 8 ≤ curve (qRow s rsbSlab) 0 (-1)
  --> q_join : ∀ s < 2, ∀ i < slabs - 1, curve (qRow s i) 0 1 = curve (qRow s (i + 1)) 0 (-1)
  --> mass : ∀ s < 2, ∑ i ∈ range slabs, slabMass s i < 4
  --> room : ∀ s < 2, ∀ i < slabs, ∀ j < fineN, 0 ≤ roomLow s i j
  --> tail : ∀ s < 2, ∀ i < slabs, excess 3 1 s i (2 * Real.exp (-tailExp s i)) ≤ 0
  --> flux : ∀ s < 2, ∀ i < slabs, excess 4 0 s i (fluxErr s i) ≤ 0
  --> edge : ∀ s < 2, ∀ i < slabs, excess 5 1 s i (edgeErr s i) ≤ 0
  --> U_join : ∀ s < 2, ∀ i < slabs - 1, excess 6 1 s i (joinErr s i 1) ≤ 0
  --> R_join : ∀ s < 2, ∀ i < slabs - 1, excess 7 0 s i (joinErr s i 0 * winMax s i 0 1) ≤ 0
  --> final : ∀ s < 2, excess 6 1 s (slabs - 1) (finalErr s (slabs - 1)) ≤ 0
  --> start : ∀ s < 2, excess 8 3 s 0 (startOdeErr s) ≤ 0 ∧ excess 9 3 s 0 (startZeroErr s) ≤ 0 ∧ excess 10 3 s 0 (startEvenErr s) ≤ 0
  --> pde : ∀ s < 2, ∀ i < slabs, pdeExcess s i ≤ 0
  --> ov : ∀ s < 2, ∀ i < slabs, i = 0 ∨ excess 2 2 s i (ovErr s i) ≤ 0
  --> ends : ∀ s < 2, 0 ≤ errB s slabs ∧ 0 ≤ errA s slabs ∧ errStart s < errC s 0
  --> ε_le : ∀ s < 2, ∀ i < slabs, tol 1 s i ≤ 1 / 100
  --> b_step : ∀ s < 2, ∀ i < slabs, errB s (i + 1) + 5 * tol 1 s i ≤ errB s i
  --> a_step : ∀ s < 2, ∀ i < slabs, errA s (i + 1) + errB s i * slabMass s i < errA s i
  --> c_step : ∀ s < 2, ∀ i < slabs, i = 0 ∨ errC s (i - 1) + 8 * tol 0 s i + 4 * solMax s i 0 0 * errU s i * slabMass s i < errC s i
  --> η_ov : ∀ s < 2, ∀ i < slabs, excess 11 4 0 0 (tol 2 s i + errOv s i) ≤ 0
  --> slack : ∀ s < 2, ∀ i < slabs, i < rsbSlab ∨ rowSize (slackRow s i) = 0
  --> zh_mem : ∀ s < 2, 0 ≤ zh s ∧ zh s ≤ 1 ∧ win s 0 0 0 (-1) (zh s) ≤ 1 / 4
  --> η_zh : ∀ s < 2, excess 12 4 0 0 (8 * (1 / 4 - win s 0 0 0 (-1) (zh s) + 2 * winMax s 0 0 0 * errU s 0)) ≤ 0
  --> uh : ∀ s < 2, 1 / 10 ≤ uhLow s ∧ own s 0 0 1 ≤ uhLow s ^ 2;  V_le : centre ≤ 3;  η_pos : 0 < eta
  --> η_le : eta ≤ 1 / 1000;  d1_nonneg : 0 ≤ defect1;  d2_nonneg : 0 ≤ defect2
  have m {x : ℝ} (hx : x ∈ II) : |x| ≤ 1 := abs_le.2 hx
  have sp (s : ℕ) (hs : s < 2) : Species eta (invTemp s) (qEnd s) slabs rsbSlab (fun i => rowCurve (gamRow i))
      (fun i => rowCurve (qRow s i)) (ownCurve s) (theSlab s) (zh s) :=
    have low {i t z} (hi : i < slabs) (ht : |t| ≤ 1) (hz : |z| ≤ 1) : Lows s i t z :=
      have ⟨j, hj, h⟩ := series_low (gRow s) 2 1 1 hz
      ⟨l_pos s hs i hi, (pos s hs).2, curve_ge (l_low s hs i hi) ht, (g_low s hs j hj).trans h⟩
    have hov {i t} (hi : i < slabs) (h1 : 1 ≤ i) (ht : t ∈ II) :=
      abs_le.1 ((ovErr_ge (m ht)).trans (le_tol ((ov s hs i hi).resolve_left (Nat.ne_of_gt h1))))
    { q_zero := (q_ends s hs).1
      q_join i hi := q_join s hs i (Nat.lt_sub_of_add_lt hi)
      q_end := rfl
      q_i0 := (q_ends s hs).2
      mass := mass s hs
      goodU i hi :=
        { dq_pos t ht := have ⟨j, hj, h⟩ := curve_low (qRow s i) 1 (m ht); (dq_pos s hs i hi j hj).trans_le h
          X_odd t z := show win s i 0 0 t (-z) = -win s i 0 0 t z by simp [win, stretch_neg]
          U_odd t z := show sol s i 1 0 0 t (-z) = -sol s i 1 0 0 t z by simp [sol_neg]
          Xz_pos t ht z hz := (low hi (m ht) (m hz)).pos
          X_le t ht := le_of_abs_le (win_abs_le s i 0 0 (m ht) abs_one.le)
          window t ht := (sub_nonneg.1 (room_nonneg (room s hs i hi) (m ht))).trans_eq (sq _).symm
          res t ht z hz := resU_le (low hi (m ht) (m hz)) (pde s hs i hi) (m ht) (m hz)
          edge t ht := (edge_le (m ht)).trans (le_tol (edge s hs i hi))
          slope t ht z hz := have h := low hi (m ht) (m hz)
            (div_le_iff₀ h.pos).1 (le_of_abs_le (h.slope (o := 1) (m ht) (m hz)))
          K_nonneg := (abs_nonneg _).trans ((low hi abs_one.le abs_one.le).slope (o := 1) abs_one.le abs_one.le)
          tail := le_tol (tail s hs i hi)
          ε_le := ε_le s hs i hi }
      X_join i hi z := congrArg (· * stretch s 0 z) (l_join s hs i (Nat.lt_sub_of_add_lt hi))
      U_join i hi z hz := (join_le (m hz)).trans (le_tol (U_join s hs i (Nat.lt_sub_of_add_lt hi)))
      terminal z hz := (final_le (m hz)).trans (le_tol (final s hs))
      b_end := (ends s hs).1
      a_end := (ends s hs).2.1
      b_step := b_step s hs
      a_step := a_step s hs
      goodR i hi _ :=
        { R_even t z := show sol s i 0 0 0 t (-z) = sol s i 0 0 0 t z by simp [sol_neg]
          R_le t ht z hz := sol_abs_le s i 0 0 (m ht) (m hz)
          res t ht z hz := resR_le (low hi (m ht) (m hz)) (pde s hs i hi) (m ht) (m hz)
          flux t ht := (flux_le (low hi (m ht) abs_one.le) (pos s hs).1 (m ht)).trans (le_tol (flux s hs i hi)) }
      R_join i hi _ z hz := (abs_mul_bound (join_le (m hz)) (win_abs_le s i 0 1 abs_one.le (m hz))).trans
        (le_tol (R_join s hs i (Nat.lt_sub_of_add_lt hi)))
      start := ⟨rowCurve (startRow s), tol 3 s 0, ⟨fun z hz => (startOde_le (m hz)).trans (le_tol (start s hs).1),
        le_tol (start s hs).2.1, fun z hz => (startEven_le (m hz)).trans (le_tol (start s hs).2.2)⟩, (ends s hs).2.2⟩
      c_step i hi h1 := (c_step s hs i hi).resolve_left (Nat.ne_of_gt h1)
      ov_ge i hi h1 t ht := show own s i 0 t - _ + errOv s i ≤ tol 4 0 0 by
        linarith only [(hov hi h1 ht).2, le_tol (η_ov s hs i hi), sq_nonneg (curve (slackRow s i) 0 t)]
      ov_le i hi h1 t ht := show _ - own s i 0 t + errOv s i ≤ tol 4 0 0 by
        have := (hov hi (i0_pos.trans h1) ht).1
        --> this : -tol 2 s i ≤ own s i 0 t + curve (slackRow s i) 0 t ^ 2 - (theSlab s i).ov t
        rw [curve_zero ((slack s hs i hi).resolve_left h1.not_gt)] at this
        --> this : -tol 2 s i ≤ own s i 0 t + 0 ^ 2 - (theSlab s i).ov t
        linarith only [this, le_tol (η_ov s hs i hi)]
      zh_mem := ⟨(zh_mem s hs).1, (zh_mem s hs).2.1⟩
      zh_le := (zh_mem s hs).2.2
      zh_err := (le_div_iff₀' (by norm_num)).2 (le_tol (η_zh s hs))
      uh_ge := (uh s hs).1
      uh_sq := (uh s hs).2 }
  exact
    { V_le, η_pos, η_le, β_le, d1_nonneg, d2_nonneg, i0_pos, i0_lt, γ_lt
      γ_zero i hi := curve_zero (γ_zero i hi)
      γ_mono i hi _ t ht := curve_ge (γ_mono i hi) (m ht)
      γ_join i hi _ := γ_join i (Nat.lt_sub_of_add_lt hi)
      link1 i t := show curve (qRow 0 i) 0 t = 2 * own 1 i 0 t by norm_num [own]; /-> ⊢ curve (qRow 0 i) 0 t = 2 * (curve (qRow 0 i) 0 t / 2) -/ ring
      link2 i t := show curve (qRow 1 i) 0 t = own 0 i 0 t by simp [own]
      r1_end := (sub_sub_cancel _ _).symm
      r2_end := (sub_sub_cancel _ _).symm
      sp1 := sp 0 two_pos
      sp2 := sp 1 one_lt_two
      value := by simpa [potential_eq, rowCurve, ownCurve, mkCurve, slabEnergy_eq, centre] using (half_pos η_pos).le }

theorem result (F : Facts) : ∃ V η β1 β2 d1 d2, Cert V η β1 β2 d1 d2 ∧
    V + 7 * η + β2 * (d1 + η) * (d2 + η) ≤ Numerics.upper ∧
    Numerics.lower ≤ V - 240 * η - (13 * (d1 + η) + 1 / 10 ^ 21) / β1 - 2 * ((13 * (d2 + η) + 1 / 10 ^ 21) / β2) := by
  refine ⟨_, _, _, _, _, _, Cer.result (abstract_of_facts F), ?_⟩
  --> ⊢ centre + 7 * eta + invTemp 1 * (defect1 + eta) * (defect2 + eta) ≤ upper ∧ lower ≤ centre - 240 * eta - (13 * (defect1 + eta) + 1 / 10 ^ 21) / invTemp 0 - 2 * ((13 * (defect2 + eta) + 1 / 10 ^ 21) / invTemp 1)
  iterate 35 replace F := F.2
  --> F : centre + 7 * eta + invTemp 1 * (defect1 + eta) * (defect2 + eta) ≤ upper ∧ lower ≤ centre - 240 * eta - (13 * (defect1 + eta) + 1 / 10 ^ 21) / invTemp 0 - 2 * ((13 * (defect2 + eta) + 1 / 10 ^ 21) / invTemp 1) ∧ True
  exact ⟨F.1, F.2.1⟩

end SG.Pol

end

end

section -- SG.Lower





theorem SG.lower_of_facts (F : Facts) : Lower Numerics.lower := by
  obtain ⟨V, η, β1, β2, d1, d2, cert, -, h⟩ := SG.Pol.result F
  --> V η β1 β2 d1 d2 : ℝ;  cert : Cert V η β1 β2 d1 d2
  --> h : Numerics.lower ≤ V - 240 * η - (13 * (d1 + η) + 1 / 10 ^ 21) / β1 - 2 * ((13 * (d2 + η) + 1 / 10 ^ 21) / β2)
  exact le_trans h (SG.Univ.lower _ (SG.L1.result SG.LND.result _ _ _ _ _ _ cert))

end

theorem main : Facts → Lower (2.68938687747723473182167932) :=
  SG.lower_of_facts
```

## Numerical facts for the upper bound

These assertions were checked in ball arithmetic. The proof assumes them, as the proposition `Facts` about exact real numbers, with their definitions in the namespace `Numerics`. A body of `...` stands for an array in the certificate.

```python
# Left out here: 442 repetitive lines, which define coefCount, coefBytes, coefTop, coefExp, lowByte, coefAt, twoTo, coef, rowStart, rowSize, sheetStart, sheetRows and more.
```

The certificate's arrays, by value or by size: slabCount = 59; rsbSlab = 9; invTemp = [4000000.0, 320000000000.0]; fineSteps = 4095; gamRow: 59; qRow: 2 × 59; ellRow: 2 × 59; curveCount = 295; fineTerms = 36; slackRow: 2 × 59; gRow = [413, 414]; startRow = [415, 416]; zhAt = [5663, 5664]; tol: 5 × 2 × 59; sheetOf: 2 × 59 × 2; sheetStart: 236; sheetRows: 236; sheetCols: 236; rowSize: 8647; rowStart: 8648; coefCount = 684752; coefBytes: 684752; coefTop: 684752; coefExp: 684752; lowByte: 3725375; gLow = [0.12370604633912444, 0.12370604633912444]; ellLow: 2 × 59; tailExp: 2 × 59.

The calls to `show` printed:

```text
[2.689386877477234731821821 +/- 3.35e-25]
[5.542960824307124249938114e-25 +/- 3.77e-50]
[7.555503764081695563063315e-24 +/- 2.52e-49]
[1.022575860031759988654130e-13 +/- 4.39e-38]
[2.689386877477234731821825 +/- 1.90e-25]
[2.689386877477234731821679 +/- 3.26e-25]
```

## Proof for the upper bound

What is the same as in the lower bound's proof, or nearly so, is left out.

```lean
-- Left out here: 466 repetitive declarations (stdG, piG, Cfg, …, tail).
section
noncomputable section
open Finset MeasureTheory
namespace SG.UND
variable {C ι : Type} [Fintype C] [Fintype ι]

/-- A Markov operator on functions of the landscape. -/
structure Mk (T : ((C → ℝ) → ℝ) → (C → ℝ) → ℝ) : Prop where
  eg : ∀ {g}, EG g → EG (T g)
  const : ∀ {c x}, T (fun _ => c) x = c
  const_mul : ∀ {c g x}, T (fun y => c * g y) x = c * T g x
  add' : ∀ {f g x}, EG f → EG g → T (fun y => f y + g y) x = T f x + T g x
  nonneg : ∀ {g x}, (∀ y, 0 ≤ g y) → 0 ≤ T g x

namespace Mk
variable {T S : ((C → ℝ) → ℝ) → (C → ℝ) → ℝ} {f g : (C → ℝ) → ℝ} {x : C → ℝ} (hT : Mk T)
include hT

theorem add (hf : EG f := by fun_prop) (hg : EG g := by fun_prop) : T (fun y => f y + g y) x = T f x + T g x :=
  hT.add' hf hg

theorem sub (hf : EG f := by fun_prop) (hg : EG g := by fun_prop) : T (fun y => f y - g y) x = T f x - T g x := by
  rw [eq_sub_iff_add_eq, ← hT.add]
  --> ⊢ T (fun y => f y - g y + g y) x = T f x
  simp

theorem sum {κ : Type} {s : Finset κ} {f : κ → (C → ℝ) → ℝ} (hf : ∀ i, EG (f i) := by fun_prop) :
    T (fun y => ∑ i ∈ s, f i y) x = ∑ i ∈ s, T (f i) x := by
  induction s using Finset.cons_induction with
  --> ⊢ T (fun y => ∑ i ∈ ∅, f i y) x = ∑ i ∈ ∅, T (f i) x
  | empty => simp [hT.const]
  --> a : κ;  h : a ∉ s;  ih : T (fun y => ∑ i ∈ s, f i y) x = ∑ i ∈ s, T (f i) x
  --> ⊢ T (fun y => ∑ i ∈ cons a s h, f i y) x = ∑ i ∈ cons a s h, T (f i) x
  | cons a s h ih => simp only [sum_cons]; /-> ⊢ T (fun y => f a y + ∑ i ∈ s, f i y) x = T (f a) x + ∑ i ∈ s, T (f i) x -/ rw [hT.add, ih]

theorem mono (h : ∀ y, f y ≤ g y) (hf : EG f := by fun_prop) (hg : EG g := by fun_prop) : T f x ≤ T g x := by
  rw [← sub_nonneg, ← hT.sub]
  --> ⊢ 0 ≤ T (fun y => g y - f y) x
  exact hT.nonneg fun y => sub_nonneg.2 (h y)

theorem comp (hS : Mk S) : Mk fun g => T (S g) where
  eg h := hT.eg (hS.eg h)
  const := by intro c x; /-> c : ℝ;  x : C → ℝ  ⊢ T (S fun x => c) x = c -/ rw [funext fun x => hS.const (c := c) (x := x), hT.const]
  const_mul := by intro c g x; /-> c : ℝ;  g : (C → ℝ) → ℝ;  x : C → ℝ  ⊢ T (S fun y => c * g y) x = c * T (S g) x -/ rw [funext fun x => hS.const_mul (c := c) (g := g) (x := x), hT.const_mul]
  add' hf hg := (congrArg (T · _) (funext fun x => hS.add' (x := x) hf hg)).trans (hT.add' (hS.eg hf) (hS.eg hg))
  nonneg h := hT.nonneg fun _ => hS.nonneg h

end Mk

def htN (A : ι → C → ℝ) (g : (C → ℝ) → ℝ) (y : C → ℝ) : ℝ := ∫ z, g (y + ∑ i, z i • A i) ∂piG ι

def chN (m : ℝ) (A : ι → C → ℝ) (Φ : (C → ℝ) → ℝ) (y : C → ℝ) : ℝ :=
  Real.log (htN A (fun y => Real.exp (m * Φ y)) y) / m

def tlN (m : ℝ) (A : ι → C → ℝ) (Φ g : (C → ℝ) → ℝ) (y : C → ℝ) : ℝ :=
  htN A (fun y => g y * Real.exp (m * Φ y)) y / htN A (fun y => Real.exp (m * Φ y)) y

variable {β m w : ℝ} {A : ι → C → ℝ} {Φ Φ' f f' g : (C → ℝ) → ℝ} {v y : C → ℝ}
  {P : C → (C → ℝ) → ℝ} {S : C → C → (C → ℝ) → ℝ}

theorem htN_pos (hΦ : LG Φ) : 0 < htN A (fun y => Real.exp (m * Φ y)) y :=
  eg_integral_pos fun _ => Real.exp_pos _

theorem lg_chN (hΦ : LG Φ) : LG (chN m A Φ) := by unfold chN htN; /-> ⊢ LG fun y => Real.log (∫ (z : ι → ℝ), (fun y => Real.exp (m * Φ y)) (y + ∑ i, z i • A i) ∂piG ι) / m -/ fun_prop

theorem mk_tlN (m : ℝ) (A : ι → C → ℝ) (hΦ : LG Φ) : Mk (tlN m A Φ) where
  eg h := by unfold tlN htN; /-> ⊢ EG fun y => (∫ (z : ι → ℝ), (fun y => g✝ y * Real.exp (m * Φ y)) (y + ∑ i, z i • A i) ∂piG ι) / ∫ (z : ι → ℝ), (fun y => Real.exp (m * Φ y)) (y + ∑ i, z i • A i) ∂piG ι -/ fun_prop
  const := by intro c x; rw [tlN, div_eq_iff (htN_pos hΦ).ne']; /-> c : ℝ;  x : C → ℝ  ⊢ htN A (fun y => c * Real.exp (m * Φ y)) x = c * htN A (fun y => Real.exp (m * Φ y)) x -/ exact integral_const_mul _ _
  const_mul := by simp [tlN, htN, mul_assoc, integral_const_mul, mul_div_assoc]
  add' hf hg := by simp only [tlN, htN, add_mul]; rw [eg_integral_add, add_div]
  nonneg h := div_nonneg (integral_nonneg fun _ => mul_nonneg (h _) (Real.exp_pos _).le) (htN_pos hΦ).le

/-- Directional derivative. -/
def Dir (v : C → ℝ) (f f' : (C → ℝ) → ℝ) : Prop :=
  ∀ y t, HasDerivAt (fun t : ℝ => f (y + t • v)) (f' (y + t • v)) t

theorem Dir.ht (h : Dir v f f') (A : ι → C → ℝ) (hf : EG f := by fun_prop) (hf' : EG f' := by fun_prop) :
    Dir v (htN A f) (htN A f') := by
  intro y t
  --> y : C → ℝ;  t : ℝ  ⊢ HasDerivAt (fun t => htN A f (y + t • v)) (htN A f' (y + t • v)) t
  simp only [htN, add_right_comm y (_ • v)]
  --> ⊢ HasDerivAt (fun t => ∫ (z : ι → ℝ), f (y + ∑ i, z i • A i + t • v) ∂piG ι) (∫ (z : ι → ℝ), f' (y + ∑ i, z i • A i + t • v) ∂piG ι) t
  exact eg_hasDerivAt_integral (F := fun s (z : ι → ℝ) => f (y + ∑ i, z i • A i + s • v))
    (F' := fun s z => f' (y + ∑ i, z i • A i + s • v)) fun s z => h _ s

theorem Dir.stein {i : ι} (h : Dir (A i) f f') (y : C → ℝ) (hf : EG f) (hf' : EG f') :
    ∫ z, z i * f (y + ∑ i, z i • A i) ∂piG ι = htN A f' y := by
  classical
  have := piG_stein_dir (g := fun z => f (y + ∑ i, z i • A i)) (g' := fun z => f' (y + ∑ i, z i • A i))
    (Pi.single i 1) fun z => by
      --> z : ι → ℝ
      --> ⊢ HasDerivAt (fun t => f (y + ∑ i_1, (z + t • Pi.single i 1) i_1 • A i_1)) (f' (y + ∑ i, z i • A i)) 0
      simpa [add_smul, sum_add_distrib, Pi.single_apply, add_assoc] using h (y + ∑ i, z i • A i) 0
  --> this : ∫ (z : ι → ℝ), (∑ i_1, Pi.single i 1 i_1 * z i_1) * f (y + ∑ i, z i • A i) ∂piG ι = ∫ (z : ι → ℝ), f' (y + ∑ i, z i • A i) ∂piG ι
  simpa [Pi.single_apply, htN] using this

/-- Jensen's inequality for the power `w / m ≤ 1`. -/
theorem jensen_pow (hw : 0 < w) (hm : w ≤ m) {F F' : (ι → ℝ) → ℝ} (hF : LG F) (hF' : LG F') (κ : ℝ) :
    (∫ z, Real.exp (w * (F' z - F z - κ)) * Real.exp (m * F z) ∂piG ι) / (∫ z, Real.exp (m * F z) ∂piG ι) ≤
      Real.exp (w * (Real.log (∫ z, Real.exp (m * F' z) ∂piG ι) / m -
        Real.log (∫ z, Real.exp (m * F z) ∂piG ι) / m - κ)) := by
  have m0 := hw.trans_le hm
  --> m0 : 0 < m
  have ex {F : (ι → ℝ) → ℝ} (hF : LG F) : ∃ a, ∫ z, Real.exp (m * F z) ∂piG ι = Real.exp a :=
    ⟨_, (Real.exp_log (eg_integral_pos fun _ => Real.exp_pos _)).symm⟩
  obtain ⟨a, ha⟩ := ex hF
  --> a : ℝ;  ha : ∫ (z : ι → ℝ), Real.exp (m * F z) ∂piG ι = Real.exp a
  obtain ⟨a', ha'⟩ := ex hF'
  --> a' : ℝ;  ha' : ∫ (z : ι → ℝ), Real.exp (m * F' z) ∂piG ι = Real.exp a'
  rw [ha, ha', Real.log_exp, Real.log_exp, div_le_iff₀ (Real.exp_pos _)]
  --> ⊢ ∫ (z : ι → ℝ), … ∂piG ι ≤ Real.exp (w * (a' / m - a / m - κ)) * Real.exp a
  have key (z) : Real.exp (w * (F' z - F z - κ)) * Real.exp (m * F z) ≤ Real.exp (w * (a' / m - a / m - κ)) *
      (w / m * (Real.exp (a - a') * Real.exp (m * F' z)) + (1 - w / m) * Real.exp (m * F z)) := by
    simp only [← Real.exp_add]
    --> ⊢ Real.exp (w * (F' z - F z - κ) + m * F z) ≤ Real.exp (w * (a' / m - a / m - κ)) * (w / m * Real.exp (a - a' + m * F' z) + (1 - w / m) * Real.exp (m * F z))
    refine le_trans (le_of_eq ?_) (mul_le_mul_of_nonneg_left (convexOn_exp.2 trivial trivial (by positivity)
      (sub_nonneg.2 ((div_le_one m0).2 hm)) (by ring)) (Real.exp_pos _).le)
    --> ⊢ … = Real.exp (w * (a' / m - a / m - κ)) * Real.exp ((w / m) • (a - a' + m * F' z) + (1 - w / m) • (m * F z))
    rw [← Real.exp_add, smul_eq_mul, smul_eq_mul]
    --> ⊢ … = Real.exp (w * (a' / m - a / m - κ) + (w / m * (a - a' + m * F' z) + (1 - w / m) * (m * F z)))
    congr 1
    --> ⊢ w * (F' z - F z - κ) + m * F z = w * (a' / m - a / m - κ) + …
    field_simp
    --> ⊢ m * (w * (F' z - F z - κ) + F z * m) = w * (a' - a - κ * m) + (w * (a - a' + F' z * m) + F z * m * (m - w))
    ring
  refine (eg_integral_mono key).trans_eq ?_
  --> ⊢ ∫ (z : ι → ℝ), Real.exp (w * (a' / m - a / m - κ)) * (w / m * (Real.exp (a - a') * Real.exp (m * F' z)) + (1 - w / m) * Real.exp (m * F z)) ∂piG ι = …
  rw [integral_const_mul, eg_integral_add]
  --> ⊢ Real.exp (w * (a' / m - a / m - κ)) * (∫ (z : ι → ℝ), … ∂piG ι + ∫ (z : ι → ℝ), (1 - w / m) * Real.exp (m * F z) ∂piG ι) = …
  simp only [integral_const_mul, ha, ha']
  --> ⊢ Real.exp (w * (a' / m - a / m - κ)) * (w / m * (Real.exp (a - a') * Real.exp a') + (1 - w / m) * Real.exp a) = …
  rw [← Real.exp_add, sub_add_cancel]
  --> ⊢ Real.exp (w * (a' / m - a / m - κ)) * (w / m * Real.exp a + (1 - w / m) * Real.exp a) = …
  ring

theorem tlN_exp_le (hw : 0 < w) (hm : w ≤ m) (hΦ : LG Φ) (hΦ' : LG Φ') (κ : ℝ) :
    tlN m A Φ (fun y => Real.exp (w * (Φ' y - Φ y - κ))) y ≤ Real.exp (w * (chN m A Φ' y - chN m A Φ y - κ)) :=
  jensen_pow hw hm (by fun_prop) (by fun_prop) κ

/-- `P` is the gradient of `Φ`, and `β diag P - m P Pᵀ - S` its Hessian. -/
structure Node (β w m : ℝ) (Φ : (C → ℝ) → ℝ) (P : C → (C → ℝ) → ℝ) (S : C → C → (C → ℝ) → ℝ) : Prop where
  lg : LG Φ
  egP : ∀ c, EG (P c)
  egS : ∀ c d, EG (S c d)
  P0 : ∀ c y, 0 ≤ P c y
  dΦ : ∀ v, Dir v Φ fun y => ∑ d, v d * P d y
  dP : ∀ v c, Dir v (P c) fun y => β * v c * P c y - ∑ d, v d * S c d y - m * P c y * ∑ d, v d * P d y
  exp : ∀ y v, ∑ c, Real.exp (w * v c) * P c y ≤ Real.exp (w * (Φ (y + v) - Φ y))

theorem Node.dW (h : Node β w m Φ P S) (v : C → ℝ) (c : C) : Dir v (fun y => P c y * Real.exp (m * Φ y))
    fun y => (β * v c * P c y - ∑ d, v d * S c d y) * Real.exp (m * Φ y) := fun y t =>
  ((h.dP v c y t).fun_mul ((h.dΦ v y t).const_mul m).exp).congr_deriv (by ring)

theorem Node.lower (h : Node β w (m + w) Φ P S) : Node β w m Φ P fun c d y => w * (P c y * P d y) + S c d y := by
  have h1 := h.egP
  --> h1 : ∀ (c : C), EG (P c)
  have h2 := h.egS
  --> h2 : ∀ (c d : C), EG (S c d)
  refine ⟨h.lg, h1, by fun_prop, h.P0, h.dΦ, fun v c y t => (h.dP v c y t).congr_deriv ?_, h.exp⟩
  --> v : C → ℝ;  c : C;  y : C → ℝ;  t : ℝ
  --> ⊢ (fun y => β * v c * P c y - ∑ d, v d * S c d y - (m + w) * P c y * ∑ d, v d * P d y) (y + t • v) = (fun y => β * v c * P c y - ∑ d, v d * (w * (P c y * P d y) + S c d y) - m * P c y * ∑ d, v d * P d y) (y + t • v)
  simp only [mul_sum, sub_sub, ← sum_add_distrib]
  --> ⊢ β * v c * P c (y + t • v) - ∑ x, (v x * S c x (y + t • v) + (m + w) * P c (y + t • v) * (v x * P x (y + t • v))) = β * v c * P c (y + t • v) - ∑ x, (v x * (w * (P c (y + t • v) * P x (y + t • v)) + S c x (y + t • v)) + m * P c (y + t • v) * (v x * P x (y + t • v)))
  congr 1
  --> ⊢ ∑ x, (v x * S c x (y + t • v) + (m + w) * P c (y + t • v) * (v x * P x (y + t • v))) = ∑ x, (v x * (w * (P c (y + t • v) * P x (y + t • v)) + S c x (y + t • v)) + m * P c (y + t • v) * (v x * P x (y + t • v)))
  exact sum_congr rfl fun _ _ => by ring

theorem Node.step (h : Node β w m Φ P S) (hw : 0 < w) (hm : w ≤ m) (A : ι → C → ℝ) :
    Node β w m (chN m A Φ) (fun c => tlN m A Φ (P c)) fun c d => tlN m A Φ (S c d) := by
  have h0 := h.lg
  --> h0 : LG Φ
  have h1 := h.egP
  --> h1 : ∀ (c : C), EG (P c)
  have h2 := h.egS
  --> h2 : ∀ (c d : C), EG (S c d)
  have hT := mk_tlN m A h0
  --> hT : Mk (tlN m A Φ)
  have m0 := hw.trans_le hm
  --> m0 : 0 < m
  have dZ (v) : Dir v (fun y => Real.exp (m * Φ y)) fun y => (m * ∑ d, v d * P d y) * Real.exp (m * Φ y) :=
    fun y t => ((h.dΦ v y t).const_mul m).exp.congr_deriv (by ring)
  have Z0 (y) := (htN_pos (A := A) (m := m) (y := y) h0).ne'
  --> Z0 : ∀ (y : C → ℝ), htN A (fun y => Real.exp (m * Φ y)) y ≠ 0
  have e (g y) : htN A (fun y => g y * Real.exp (m * Φ y)) y =
      tlN m A Φ g y * htN A (fun y => Real.exp (m * Φ y)) y := (div_mul_cancel₀ _ (Z0 y)).symm
  refine ⟨lg_chN h0, fun c => hT.eg (h1 c), fun c d => hT.eg (h2 c d), fun c y => hT.nonneg (h.P0 c),
    fun v y t => ((((dZ v).ht A) y t).log (Z0 _) |>.div_const m).congr_deriv ?_,
    fun v c y t => ((((h.dW v c).ht A) y t).fun_div (((dZ v).ht A) y t) (Z0 _)).congr_deriv ?_, fun y v => ?_⟩
  --> v y : C → ℝ;  t : ℝ
  --> ⊢ htN A (fun y => (m * ∑ d, v d * P d y) * Real.exp (m * Φ y)) (y + t • v) / htN A (fun y => Real.exp (m * Φ y)) (y + t • v) / m = (fun y => ∑ d, v d * tlN m A Φ (P d) y) (y + t • v)
  · have := Z0 (y + t • v)
    --> this : htN A (fun y => Real.exp (m * Φ y)) (y + t • v) ≠ 0
    simp (disch := fun_prop) only [e, hT.const_mul, hT.sum _]
    --> ⊢ (m * ∑ x, v x * tlN m A Φ (P x) (y + t • v)) * … / htN A (fun y => Real.exp (m * Φ y)) (y + t • v) / m = ∑ x, v x * tlN m A Φ (P x) (y + t • v)
    field_simp
  --> v : C → ℝ;  c : C;  y : C → ℝ;  t : ℝ  ⊢ (long)
  · have := Z0 (y + t • v)
    --> this : htN A (fun y => Real.exp (m * Φ y)) (y + t • v) ≠ 0  ⊢ (long)
    simp (disch := fun_prop) only [e, hT.const_mul, hT.sum _, hT.sub _ _]
    field_simp
  --> y v : C → ℝ
  --> ⊢ ∑ c, Real.exp (w * v c) * tlN m A Φ (P c) y ≤ Real.exp (w * (chN m A Φ (y + v) - chN m A Φ y))
  · have h3 := tlN_exp_le (A := A) (y := y) (Φ' := fun y => Φ (y + v)) hw hm h0 (by fun_prop) 0
    --> h3 : tlN m A Φ (fun y => Real.exp (w * (Φ (y + v) - Φ y - 0))) y ≤ Real.exp (w * (chN m A (fun y => Φ (y + v)) y - chN m A Φ y - 0))
    have h4 := hT.mono (x := y) (h.exp · v)
    --> h4 : tlN m A Φ (fun x => ∑ c, Real.exp (w * v c) * P c x) y ≤ tlN m A Φ (fun x => Real.exp (w * (Φ (x + v) - Φ x))) y
    simp only [sub_zero] at h3
    --> h3 : tlN m A Φ (fun y => Real.exp (w * (Φ (y + v) - Φ y))) y ≤ Real.exp (w * (chN m A (fun y => Φ (y + v)) y - chN m A Φ y))
    simp (disch := fun_prop) only [hT.const_mul, hT.sum _] at h4
    --> h4 : ∑ x, Real.exp (w * v x) * tlN m A Φ (P x) y ≤ tlN m A Φ (fun x => Real.exp (w * (Φ (x + v) - Φ x))) y
    refine (h4.trans h3).trans_eq ?_
    --> ⊢ Real.exp (w * (chN m A (fun y => Φ (y + v)) y - chN m A Φ y)) = …
    simp only [chN, htN, add_right_comm y v]

/-- The conditional mean of `1 + w (Δ - κ)` on `{c}`, for a Gaussian perturbation `Δ` whose covariance
with the landscape is `R`. -/
def lin (β w κ : ℝ) (R : C → C → ℝ) (P : C → (C → ℝ) → ℝ) (S : C → C → (C → ℝ) → ℝ) (c : C) (y : C → ℝ) : ℝ :=
  (1 - w * κ + w * β * R c c) * P c y - w * ∑ d, R c d * S c d y

theorem Node.ibp (h : Node β w m Φ P S) (A B : ι → C → ℝ) (κ : ℝ) (c : C) (y : C → ℝ) :
    lin β w κ (fun c d => ∑ i, B i c * A i d) (fun c => tlN m A Φ (P c)) (fun c d => tlN m A Φ (S c d)) c y =
      (∫ z, (w * (∑ i, z i * B i c - κ) + 1) *
        (P c (y + ∑ i, z i • A i) * Real.exp (m * Φ (y + ∑ i, z i • A i))) ∂piG ι) /
        htN A (fun y => Real.exp (m * Φ y)) y := by
  have h0 := h.lg
  --> h0 : LG Φ
  have h1 := h.egP
  --> h1 : ∀ (c : C), EG (P c)
  have h2 := h.egS
  --> h2 : ∀ (c d : C), EG (S c d)
  have hT := mk_tlN m A h0
  --> hT : Mk (tlN m A Φ)
  have e (z : ι → ℝ) (x) : (w * (∑ i, z i * B i c - κ) + 1) * x = (1 - w * κ) * x + w * ∑ i, B i c * (z i * x) := by
    simp only [← mul_assoc, ← sum_mul, mul_comm (B _ c) (z _)]
    --> ⊢ (w * (∑ i, z i * B i c - κ) + 1) * x = (1 - w * κ) * x + (w * ∑ i, z i * B i c) * x
    ring
  have st (i) := (h.dW (A i) c).stein y (by fun_prop) (by fun_prop)
  --> st : ∀ (i : ι), ∫ (z : ι → ℝ), z i * (P c (y + ∑ i, z i • A i) * Real.exp (m * Φ (y + ∑ i, z i • A i))) ∂piG ι = htN A (fun y => (β * A i c * P c y - ∑ d, A i d * S c d y) * Real.exp (m * Φ y)) y
  simp only [e]
  --> ⊢ … = (∫ (z : ι → ℝ), (1 - w * κ) * … + w * ∑ i, B i c * (z i * (P c (y + ∑ i, z i • A i) * Real.exp (m * Φ (y + ∑ i, z i • A i)))) ∂piG ι) / …
  rw [eg_integral_add, integral_const_mul, integral_const_mul, eg_integral_sum]
  --> ⊢ … = ((1 - w * κ) * ∫ (a : ι → ℝ), P c (y + ∑ i, a i • A i) * Real.exp (m * Φ (y + ∑ i, a i • A i)) ∂piG ι + w * ∑ i, ∫ (z : ι → ℝ), … ∂piG ι) / …
  simp only [integral_const_mul, st, add_div, mul_div_assoc, sum_div]
  --> ⊢ … = (1 - w * κ) * ((∫ (a : ι → ℝ), … ∂piG ι) / …) + w * ∑ x, B x c * (htN A (fun y => (β * A x c * P c y - ∑ d, A x d * S c d y) * Real.exp (m * Φ y)) y / htN A (fun y => Real.exp (m * Φ y)) y)
  change _ = _ * tlN m A Φ (P c) y + w * ∑ i, B i c * tlN m A Φ (fun y => β * A i c * P c y - ∑ d, A i d * S c d y) y
  --> ⊢ … = (1 - w * κ) * tlN m A Φ (P c) y + w * ∑ i, B i c * tlN m A Φ (fun y => β * A i c * P c y - ∑ d, A i d * S c d y) y
  simp (disch := fun_prop) only [hT.const_mul, hT.sum _, hT.sub _ _]
  --> ⊢ … = (1 - w * κ) * tlN m A Φ (P c) y + w * ∑ x, B x c * (β * A x c * tlN m A Φ (P c) y - ∑ x_1, A x x_1 * tlN m A Φ (S c x_1) y)
  simp only [lin, add_mul, mul_sub, sum_sub_distrib, sum_mul, mul_sum, add_sub_assoc]
  --> ⊢ (1 - w * κ) * tlN m A Φ (P c) y + (∑ i, w * β * (B i c * A i c) * tlN m A Φ (P c) y - ∑ x, ∑ i, w * (B i c * A i x * tlN m A Φ (S c x) y)) = (1 - w * κ) * tlN m A Φ (P c) y + (∑ i, w * (B i c * (β * A i c * tlN m A Φ (P c) y)) - ∑ x, ∑ i, w * (B x c * (A x i * tlN m A Φ (S c i) y)))
  rw [sum_comm]
  --> ⊢ (1 - w * κ) * tlN m A Φ (P c) y + (… - ∑ y_1, ∑ x, w * (B y_1 c * A y_1 x * tlN m A Φ (S c x) y)) = …
  simp only [mul_assoc, mul_left_comm _ β]

theorem Node.key (h : Node β w m Φ P S) (hw : 0 < w) (hm : w ≤ m) (A B : ι → C → ℝ) (κ : ℝ) {g : C → ℝ}
    (g0 : ∀ c, 0 ≤ g c) (g1 : ∀ c, g c ≤ 1) (y : C → ℝ) :
    ∑ c, g c * lin β w κ (fun c d => ∑ i, B i c * A i d) (fun c => tlN m A Φ (P c)) (fun c d => tlN m A Φ (S c d)) c y ≤
      Real.exp (w * (chN m (A + B) Φ y - chN m A Φ y - κ)) := by
  have h0 := h.lg
  --> h0 : LG Φ
  have h1 := h.egP
  --> h1 : ∀ (c : C), EG (P c)
  refine le_trans ?_ (jensen_pow hw hm (by fun_prop) (by fun_prop) κ)
  --> ⊢ … ≤ (∫ (z : ι → ℝ), Real.exp (w * (Φ (y + ∑ i, z i • (A + B) i) - Φ (y + ∑ i, z i • A i) - κ)) * Real.exp (m * Φ (y + ∑ i, z i • A i)) ∂piG ι) / ∫ (z : ι → ℝ), Real.exp (m * Φ (y + ∑ i, z i • A i)) ∂piG ι
  simp only [h.ibp, ← mul_div_assoc, ← sum_div, ← integral_const_mul]
  --> ⊢ (∑ i, ∫ (a : ι → ℝ), g i * ((w * (∑ i_1, a i_1 * B i_1 i - κ) + 1) * (P i (y + ∑ i, a i • A i) * Real.exp (m * Φ (y + ∑ i, a i • A i)))) ∂piG ι) / htN A (fun y => Real.exp (m * Φ y)) y ≤ …
  refine div_le_div_of_nonneg_right ?_ (htN_pos h0).le
  --> ⊢ ∑ i, … ≤ ∫ (z : ι → ℝ), … ∂piG ι
  rw [← eg_integral_sum]
  --> ⊢ ∫ (z : ι → ℝ), ∑ i, g i * ((w * (∑ i_1, z i_1 * B i_1 i - κ) + 1) * (P i (y + ∑ i, z i • A i) * …)) ∂piG ι ≤ ∫ (z : ι → ℝ), Real.exp (w * (Φ (y + ∑ i, z i • (A + B) i) - Φ (y + ∑ i, z i • A i) - κ)) * Real.exp (m * Φ (y + ∑ i, z i • A i)) ∂piG ι
  refine eg_integral_mono fun z => ?_
  --> z : ι → ℝ
  --> ⊢ ∑ i, g i * ((w * (∑ i_1, z i_1 * B i_1 i - κ) + 1) * (P i (y + ∑ i, z i • A i) * Real.exp (m * Φ (y + ∑ i, z i • A i)))) ≤ Real.exp (w * (Φ (y + ∑ i, z i • (A + B) i) - Φ (y + ∑ i, z i • A i) - κ)) * Real.exp (m * Φ (y + ∑ i, z i • A i))
  simp only [Pi.add_apply, smul_add, sum_add_distrib, ← add_assoc, ← mul_assoc, ← sum_mul]
  --> ⊢ (∑ i, g i * … * P i (y + ∑ i, z i • A i)) * … ≤ Real.exp (w * (Φ (y + ∑ x, z x • A x + ∑ x, z x • B x) - Φ (y + ∑ i, z i • A i) - κ)) * …
  generalize y + ∑ i, z i • A i = x
  --> x : C → ℝ
  --> ⊢ (∑ i, … * P i x) * Real.exp (m * Φ x) ≤ Real.exp (w * (Φ (x + ∑ x, z x • B x) - Φ x - κ)) * Real.exp (m * Φ x)
  gcongr
  --> ⊢ ∑ i, g i * (w * (∑ i_1, z i_1 * B i_1 i - κ) + 1) * P i x ≤ Real.exp (w * (Φ (x + ∑ x, z x • B x) - Φ x - κ))
  rw [mul_sub w _ κ, Real.exp_sub]
  --> ⊢ … ≤ Real.exp (w * (Φ (x + ∑ x, z x • B x) - Φ x)) / Real.exp (w * κ)
  refine le_trans ?_ (div_le_div_of_nonneg_right (h.exp x _) (Real.exp_pos _).le)
  --> ⊢ … ≤ (∑ c, Real.exp (w * (∑ x, z x • B x) c) * P c x) / Real.exp (w * κ)
  rw [sum_div]
  --> ⊢ … ≤ ∑ i, Real.exp (w * (∑ x, z x • B x) i) * P i x / Real.exp (w * κ)
  refine sum_le_sum fun c _ => ?_
  --> c : C;  x✝ : c ∈ univ
  --> ⊢ g c * (w * (∑ i, z i * B i c - κ) + 1) * P c x ≤ Real.exp (w * (∑ x, z x • B x) c) * P c x / Real.exp (w * κ)
  rw [mul_div_right_comm, ← Real.exp_sub, ← mul_sub, Finset.sum_apply]
  --> ⊢ g c * (w * (∑ i, z i * B i c - κ) + 1) * P c x ≤ Real.exp (w * (∑ c_1, (z c_1 • B c_1) c - κ)) * P c x
  exact mul_le_mul_of_nonneg_right ((mul_le_mul_of_nonneg_left (Real.add_one_le_exp _) (g0 c)).trans
    (mul_le_of_le_one_left (Real.exp_pos _).le (g1 c))) (h.P0 _ _)

def lse (β : ℝ) (y : C → ℝ) : ℝ := Real.log (∑ c, Real.exp (β * y c)) / β

def gibbs (β : ℝ) (c : C) (y : C → ℝ) : ℝ := Real.exp (β * (y c - lse β y))

@[fun_prop] theorem lg_lse : LG (lse (C := C) β) := by unfold lse; /-> ⊢ LG fun y => Real.log (∑ c, Real.exp (β * y c)) / β -/ fun_prop

@[fun_prop] theorem eg_gibbs (c : C) : EG (gibbs β c) := by unfold gibbs; /-> ⊢ EG fun y => Real.exp (β * (y c - lse β y)) -/ fun_prop

variable [Nonempty C]

theorem exp_lse (hβ : 0 < β) (y : C → ℝ) : Real.exp (β * lse β y) = ∑ c, Real.exp (β * y c) := by
  rw [lse, mul_div_cancel₀ _ hβ.ne', Real.exp_log (by positivity)]

theorem gibbs_eq (hβ : 0 < β) (c : C) (y : C → ℝ) : gibbs β c y = Real.exp (β * y c) / ∑ c, Real.exp (β * y c) := by
  rw [gibbs, mul_sub, Real.exp_sub, exp_lse hβ]

theorem sum_gibbs (hβ : 0 < β) (y : C → ℝ) : ∑ c, gibbs β c y = 1 := by
  simp only [gibbs_eq hβ, ← sum_div]
  --> ⊢ (∑ c, Real.exp (β * y c)) / ∑ c, Real.exp (β * y c) = 1
  exact div_self (by positivity)

theorem node_lse (hw : 0 < w) (hm : w ≤ β) : Node (C := C) β w β (lse β) (gibbs β) fun _ _ _ => 0 := by
  have hβ := hw.trans_le hm
  --> hβ : 0 < β
  have d0 (y v : C → ℝ) (t : ℝ) (c) : HasDerivAt (fun t : ℝ => (y + t • v) c) (v c) t :=
    (hasDerivAt_mul_const _).const_add _
  have d1 (v : C → ℝ) : Dir v (lse β) fun y => ∑ d, v d * gibbs β d y := by
    refine fun y t => (((HasDerivAt.fun_sum fun c _ => ((d0 y v t c).const_mul β).exp).log
      (by positivity)).div_const β).congr_deriv ?_
    --> y : C → ℝ;  t : ℝ
    --> ⊢ ((∑ i, Real.exp (β * (y + t • v) i) * (β * v i)) / ∑ i, Real.exp (β * (y + t • v) i)) / β = (fun y => ∑ d, v d * gibbs β d y) (y + t • v)
    simp only [gibbs_eq hβ, sum_div]
    --> ⊢ ∑ i, (… / ∑ i, Real.exp (β * (y + t • v) i)) / β = ∑ x, v x * (Real.exp (β * (y + t • v) x) / ∑ c, Real.exp (β * (y + t • v) c))
    exact sum_congr rfl fun _ _ => by field_simp
  refine ⟨lg_lse, eg_gibbs, by fun_prop, fun _ _ => (Real.exp_pos _).le, d1,
    fun v c y t => (((d0 y v t c).fun_sub (d1 v y t)).const_mul β).exp.congr_deriv ?_, fun y v => ?_⟩
  --> v : C → ℝ;  c : C;  y : C → ℝ;  t : ℝ
  --> ⊢ Real.exp (β * ((y + t • v) c - lse β (y + t • v))) * (β * (v c - (fun y => ∑ d, v d * gibbs β d y) (y + t • v))) = (fun y => β * v c * gibbs β c y - ∑ d, v d * 0 - β * gibbs β c y * ∑ d, v d * gibbs β d y) (y + t • v)
  · simp only [mul_zero, sum_const_zero, gibbs]
    --> ⊢ … * (β * (v c - ∑ d, v d * Real.exp (β * ((y + t • v) d - lse β (y + t • v))))) = β * v c * Real.exp (β * ((y + t • v) c - lse β (y + t • v))) - 0 - β * Real.exp (β * ((y + t • v) c - lse β (y + t • v))) * ∑ d, v d * Real.exp (β * ((y + t • v) d - lse β (y + t • v)))
    ring
  --> y v : C → ℝ  ⊢ ∑ c, Real.exp (w * v c) * gibbs β c y ≤ Real.exp (w * (lse β (y + v) - lse β y))
  have key (c) : Real.exp (w * v c) * gibbs β c y ≤ Real.exp (w * (lse β (y + v) - lse β y)) *
      (w / β * gibbs β c (y + v) + (1 - w / β) * gibbs β c y) := by
    refine le_trans (le_of_eq ?_) (mul_le_mul_of_nonneg_left (convexOn_exp.2 trivial trivial (by positivity)
      (sub_nonneg.2 ((div_le_one hβ).2 hm)) (by ring)) (Real.exp_pos _).le)
    --> ⊢ Real.exp (w * v c) * gibbs β c y = … * Real.exp ((w / β) • (β * ((y + v) c - lse β (y + v))) + (1 - w / β) • (β * (y c - lse β y)))
    simp only [gibbs, ← Real.exp_add, smul_eq_mul, Pi.add_apply]
    --> ⊢ Real.exp (w * v c + β * (y c - lse β y)) = Real.exp (w * (lse β (y + v) - lse β y) + (w / β * (β * (y c + v c - lse β (y + v))) + (1 - w / β) * (β * (y c - lse β y))))
    congr 1
    --> ⊢ w * v c + β * (y c - lse β y) = w * (lse β (y + v) - lse β y) + …
    field_simp
    --> ⊢ w * v c + β * (y c - lse β y) = w * (lse β (y + v) - lse β y) + (w * (y c + v c - lse β (y + v)) + (y c - lse β y) * (β - w))
    ring
  refine (sum_le_sum fun c _ => key c).trans_eq ?_
  --> ⊢ ∑ i, … * (w / β * gibbs β i (y + v) + (1 - w / β) * gibbs β i y) = Real.exp (w * (lse β (y + v) - lse β y))
  simp [← mul_sum, sum_add_distrib, sum_gibbs hβ]

end SG.UND

end

end

section -- SG.UND.Iso


/-! Elementary inequalities for the maximum principle. -/

open Finset Filter Topology

namespace SG.UND

/-- The tail-sum order. -/
def Dom (K : ℕ) (f g : ℕ → ℝ) : Prop := ∀ j ≤ K, ∑ l ∈ Ico j K, f l ≤ ∑ l ∈ Ico j K, g l

theorem Dom.mul {K : ℕ} {f g h : ℕ → ℝ} (d : Dom K f g) (hm : ∀ j, j + 1 < K → h j ≤ h (j + 1))
    (h0 : 0 ≤ h 0) : ∑ l ∈ range K, f l * h l ≤ ∑ l ∈ range K, g l * h l := by
  have key : ∀ j ≤ K, (∑ l ∈ Ico j K, g l - ∑ l ∈ Ico j K, f l) * h j ≤
      ∑ l ∈ Ico j K, g l * h l - ∑ l ∈ Ico j K, f l * h l := by
    intro j hj
    --> j : ℕ;  hj : j ≤ K
    induction hj using Nat.decreasingInduction with
    --> ⊢ (∑ l ∈ Ico K K, g l - ∑ l ∈ Ico K K, f l) * h K ≤ ∑ l ∈ Ico K K, g l * h l - ∑ l ∈ Ico K K, f l * h l
    | self => simp
    | of_succ k hk ih =>
      --> k : ℕ;  hk : k < K
      --> ih : (∑ l ∈ Ico (k + 1) K, g l - ∑ l ∈ Ico (k + 1) K, f l) * h (k + 1) ≤ ∑ l ∈ Ico (k + 1) K, g l * h l - ∑ l ∈ Ico (k + 1) K, f l * h l
      --> ⊢ (∑ l ∈ Ico k K, g l - ∑ l ∈ Ico k K, f l) * h k ≤ ∑ l ∈ Ico k K, g l * h l - ∑ l ∈ Ico k K, f l * h l
      simp only [sum_eq_sum_Ico_succ_bot hk]
      --> ⊢ (g k + ∑ l ∈ Ico (k + 1) K, g l - (f k + ∑ l ∈ Ico (k + 1) K, f l)) * h k ≤ g k * h k + ∑ l ∈ Ico (k + 1) K, g l * h l - (f k * h k + ∑ l ∈ Ico (k + 1) K, f l * h l)
      rcases (Nat.succ_le_of_lt hk).eq_or_lt with e | lt
      --> e : k.succ = K
      · subst e
        --> d : Dom k.succ f g;  hm : ∀ (j : ℕ), j + 1 < k.succ → h j ≤ h (j + 1);  hk : k < k.succ
        --> ih : (∑ l ∈ Ico (k + 1) k.succ, g l - ∑ l ∈ Ico (k + 1) k.succ, f l) * h (k + 1) ≤ ∑ l ∈ Ico (k + 1) k.succ, g l * h l - ∑ l ∈ Ico (k + 1) k.succ, f l * h l
        --> ⊢ (g k + ∑ l ∈ Ico (k + 1) k.succ, g l - (f k + ∑ l ∈ Ico (k + 1) k.succ, f l)) * h k ≤ g k * h k + ∑ l ∈ Ico (k + 1) k.succ, g l * h l - (f k * h k + ∑ l ∈ Ico (k + 1) k.succ, f l * h l)
        simp [sub_mul]
      --> lt : k.succ < K
      · nlinarith [d (k + 1) hk, hm k lt]
  simp only [range_eq_Ico]
  --> ⊢ ∑ x ∈ Ico 0 K, f x * h x ≤ ∑ x ∈ Ico 0 K, g x * h x
  nlinarith [key 0 K.zero_le, d 0 K.zero_le]

/-- Isotonic regression, by Skorokhod reflection. -/
theorem exists_iso {K : ℕ} {r p P : ℕ → ℝ} (hr : ∀ j, j + 1 < K → r j ≤ r (j + 1)) (hp : Monotone p)
    (hP : ∀ l, p l ≤ P l) (d : Dom K P r) :
    ∃ b : ℕ → ℝ, (∀ j, j + 1 < K → b j ≤ b (j + 1)) ∧ (∀ l, p l ≤ b l) ∧ Dom K P b ∧ Dom K b r := by
  obtain ⟨s, s0, ss⟩ : ∃ s : ℕ → ℝ, s 0 = 0 ∧ ∀ j, s (j + 1) = max 0 (s j - r j + p j) :=
    ⟨fun n => Nat.rec 0 (fun j x => max 0 (x - r j + p j)) n, rfl, fun _ => rfl⟩
  have h0 : ∀ j, 0 ≤ s j := by rintro (_ | j) <;> simp [s0, ss]
  have h1 : ∀ j, s j - r j + p j ≤ s (j + 1) := fun j => by simp [ss]
  have h2 : ∀ j ≤ K, s j + ∑ l ∈ Ico j K, P l ≤ ∑ l ∈ Ico j K, r l := by
    intro j hj
    --> j : ℕ;  hj : j ≤ K
    induction j with
    --> hj : 0 ≤ K  ⊢ s 0 + ∑ l ∈ Ico 0 K, P l ≤ ∑ l ∈ Ico 0 K, r l
    | zero => linarith [d 0 hj]
    | succ j ih =>
      --> ih : j ≤ K → s j + ∑ l ∈ Ico j K, P l ≤ ∑ l ∈ Ico j K, r l;  hj : j + 1 ≤ K
      --> ⊢ s (j + 1) + ∑ l ∈ Ico (j + 1) K, P l ≤ ∑ l ∈ Ico (j + 1) K, r l
      have := ih (by omega)
      --> this : s j + ∑ l ∈ Ico j K, P l ≤ ∑ l ∈ Ico j K, r l
      simp only [sum_eq_sum_Ico_succ_bot (show j < K from hj)] at this
      --> this : s j + (P j + ∑ l ∈ Ico (j + 1) K, P l) ≤ r j + ∑ l ∈ Ico (j + 1) K, r l
      rcases max_choice 0 (s j - r j + p j) with e | e <;> linarith [ss j, d _ hj, hP j]
  have sK : s K = 0 := le_antisymm (by simpa using h2 K le_rfl) (h0 K)
  have h3 : ∀ j ≤ K, ∑ l ∈ Ico j K, (r l + (s (l + 1) - s l)) = ∑ l ∈ Ico j K, r l - s j := by
    intro j hj
    --> j : ℕ;  hj : j ≤ K
    rw [sum_add_distrib, sum_Ico_sub s hj, sK]
    --> ⊢ ∑ x ∈ Ico j K, r x + (0 - s j) = ∑ l ∈ Ico j K, r l - s j
    ring
  refine ⟨fun l => r l + (s (l + 1) - s l), fun j hj => ?_, fun l => by linarith [h1 l],
    fun j hj => by linarith [h2 j hj, h3 j hj], fun j hj => by linarith [h0 j, h3 j hj]⟩
  --> j : ℕ;  hj : j + 1 < K
  --> ⊢ (fun l => r l + (s (l + 1) - s l)) j ≤ (fun l => r l + (s (l + 1) - s l)) (j + 1)
  rcases max_choice 0 (s j - r j + p j) with e | e <;>
    linarith [ss j, hr j hj, h0 j, h0 (j + 1 + 1), h1 (j + 1), hp (Nat.le_add_right j 1)]

theorem iso_ineq {K : ℕ} {r1 r2 p1 p2 P1 P2 : ℕ → ℝ} (hr1 : ∀ j, j + 1 < K → r1 j ≤ r1 (j + 1))
    (hr2 : ∀ j, j + 1 < K → r2 j ≤ r2 (j + 1)) (hp1 : Monotone p1) (hp2 : Monotone p2)
    (r0 : 0 ≤ r2 0) (p10 : 0 ≤ p1 0) (p20 : 0 ≤ p2 0) (hP1 : ∀ l, p1 l ≤ P1 l) (hP2 : ∀ l, p2 l ≤ P2 l)
    (d1 : Dom K P1 r1) (d2 : Dom K P2 r2) :
    ∑ l ∈ range K, P1 l * p2 l + ∑ l ∈ range K, P2 l * p1 l ≤
      ∑ l ∈ range K, r1 l * r2 l + ∑ l ∈ range K, p1 l * p2 l := by
  obtain ⟨b, hb, pb, Pb, br⟩ := exists_iso hr1 hp1 hP1 d1
  --> b : ℕ → ℝ;  hb : ∀ (j : ℕ), j + 1 < K → b j ≤ b (j + 1);  pb : ∀ (l : ℕ), p1 l ≤ b l;  Pb : Dom K P1 b
  --> br : Dom K b r1
  have a1 := br.mul hr2 r0
  --> a1 : ∑ l ∈ range K, b l * r2 l ≤ ∑ l ∈ range K, r1 l * r2 l
  have a2 := d2.mul hb (p10.trans (pb 0))
  --> a2 : ∑ l ∈ range K, P2 l * b l ≤ ∑ l ∈ range K, r2 l * b l
  have a3 := Pb.mul (fun j _ => hp2 (Nat.le_add_right j 1)) p20
  --> a3 : ∑ l ∈ range K, P1 l * p2 l ≤ ∑ l ∈ range K, b l * p2 l
  have a4 : ∑ l ∈ range K, (b l * p2 l + P2 l * p1 l + r2 l * b l) ≤
      ∑ l ∈ range K, (P2 l * b l + p1 l * p2 l + b l * r2 l) :=
    sum_le_sum fun l _ => by nlinarith [pb l, hP2 l]
  simp only [sum_add_distrib] at a4
  --> a4 : ∑ x ∈ range K, b x * p2 x + ∑ x ∈ range K, P2 x * p1 x + ∑ x ∈ range K, r2 x * b x ≤ ∑ x ∈ range K, P2 x * b x + ∑ x ∈ range K, p1 x * p2 x + ∑ x ∈ range K, b x * r2 x
  linarith

/-- The Hamiltonian inequality at a contact point. -/
theorem ham_ineq {K : ℕ} {η : ℝ} {r p P : Fin 2 → ℕ → ℝ} {c : ℕ → ℝ} (hη : 0 ≤ η)
    (hr : ∀ s, ∀ j < K, r s j ≤ r s (j + 1)) (r0 : ∀ s j, 0 ≤ r s j) (r1 : ∀ s j, r s j ≤ 1)
    (hp : ∀ s, Monotone (p s)) (p0 : ∀ s l, 0 ≤ p s l) (hP : ∀ s l, p s l ≤ P s l)
    (d : ∀ s, Dom K (P s) fun l => r s (l + 1))
    (hc : ∀ l < K, r 0 (l + 1) * r 1 l - 1 / K ≤ c (l + 1)) :
    ∑ l ∈ range K, P 0 l * (p 1 l + η) + ∑ l ∈ range K, P 1 l * (p 0 l + η) ≤
      ∑ l ∈ range K, c (l + 1) + ∑ l ∈ range K, (p 0 l * p 1 l + 2 * η) + 2 := by
  have a1 := iso_ineq (fun j hj => hr 0 _ hj) (fun j hj => hr 1 _ hj) (hp 0) (hp 1) (r0 1 _) (p0 0 0)
    (p0 1 0) (hP 0) (hP 1) (d 0) (d 1)
  --> a1 : ∑ l ∈ range K, P 0 l * p 1 l + ∑ l ∈ range K, P 1 l * p 0 l ≤ ∑ l ∈ range K, r 0 (l + 1) * r 1 (l + 1) + ∑ l ∈ range K, p 0 l * p 1 l
  have a2 (s) : ∑ l ∈ range K, P s l * η ≤ K * η :=
    ((d s).mul (h := fun _ => η) (fun _ _ => le_rfl) hη).trans
      ((sum_le_sum fun l _ => mul_le_of_le_one_left hη (r1 _ _)).trans (by simp))
  have a3 : ∑ l ∈ range K, r 0 (l + 1) * r 1 (l + 1) ≤
      ∑ l ∈ range K, (c (l + 1) + 1 / K + (r 1 (l + 1) - r 1 l)) :=
    sum_le_sum fun l hl => by nlinarith [hc l (mem_range.1 hl), hr 1 l (mem_range.1 hl), r1 0 (l + 1)]
  have a4 : (K : ℝ) * (1 / K) ≤ 1 := by rw [mul_one_div]; /-> ⊢ ↑K / ↑K ≤ 1 -/ exact div_self_le_one _
  simp only [mul_add, sum_add_distrib, sum_range_sub, sum_const, card_range, nsmul_eq_mul] at a3 ⊢
  --> a3 : ∑ l ∈ range K, r 0 (l + 1) * r 1 (l + 1) ≤ ∑ x ∈ range K, c (x + 1) + ↑K * (1 / ↑K) + (r 1 K - r 1 0)
  --> ⊢ ∑ x ∈ range K, P 0 x * p 1 x + ∑ x ∈ range K, P 0 x * η + (∑ x ∈ range K, P 1 x * p 0 x + ∑ x ∈ range K, P 1 x * η) ≤ ∑ l ∈ range K, c (l + 1) + (∑ x ∈ range K, p 0 x * p 1 x + ↑K * (2 * η)) + 2
  linarith [a2 0, a2 1, r0 1 0, r1 1 K]

theorem le_of_right {f : ℝ → ℝ} {f' D : ℝ} (hf : HasDerivAt f f' 0) {R : ℝ} (hR : 0 < R)
    (h : ∀ t, 0 < t → t < R → t * D ≤ f t - f 0) : D ≤ f' := by
  refine ge_of_tendsto hf.tendsto_slope_zero_right ?_
  --> ⊢ ∀ᶠ (c : ℝ) in 𝓝[>] 0, D ≤ c⁻¹ • (f (0 + c) - f 0)
  filter_upwards [Ioo_mem_nhdsGT hR] with t ht
  --> t : ℝ;  ht : t ∈ Set.Ioo 0 R  ⊢ D ≤ t⁻¹ • (f (0 + t) - f 0)
  simpa [le_inv_mul_iff₀ ht.1] using h t ht.1 ht.2

theorem le_of_left {f : ℝ → ℝ} {f' D : ℝ} (hf : HasDerivAt f f' 0) {R : ℝ} (hR : R < 0)
    (h : ∀ t, R < t → t < 0 → t * D ≤ f t - f 0) : f' ≤ D := by
  refine le_of_tendsto hf.tendsto_slope_zero_left ?_
  --> ⊢ ∀ᶠ (c : ℝ) in 𝓝[<] 0, c⁻¹ • (f (0 + c) - f 0) ≤ D
  filter_upwards [Ioo_mem_nhdsLT hR] with t ht
  --> t : ℝ;  ht : t ∈ Set.Ioo R 0  ⊢ t⁻¹ • (f (0 + t) - f 0) ≤ D
  rw [zero_add, smul_eq_mul, inv_mul_eq_div, div_le_iff_of_neg' ht.2]
  --> ⊢ t * D ≤ f t - f 0
  exact h t ht.1 ht.2

/-- A continuously differentiable family is uniformly differentiable on a compact set. -/
theorem uniform_deriv {X : Type*} [TopologicalSpace X] {S : Set X} (hS : IsCompact S) {f f' : X → ℝ → ℝ}
    (hf : ∀ x t, HasDerivAt (f x) (f' x t) t) (hc : Continuous fun p : ℝ × X => f' p.2 p.1)
    {ε : ℝ} (hε : 0 < ε) : ∀ᶠ t in 𝓝 0, ∀ x ∈ S, f x t - f x 0 - t * f' x 0 ≤ ε * |t| := by
  have h : ∀ᶠ t in 𝓝 0, ∀ x ∈ S, |f' x t - f' x 0| < ε := by
    refine hS.eventually_forall_of_forall_eventually fun x _ => ?_
    --> x : X;  x✝ : x ∈ S  ⊢ ∀ᶠ (z : ℝ × X) in 𝓝 (0, x), |f' z.2 z.1 - f' z.2 0| < ε
    have : Continuous fun p : ℝ × X => |f' p.2 p.1 - f' p.2 0| :=
      (hc.sub (hc.comp (continuous_const.prodMk continuous_snd))).abs
    exact this.continuousAt.eventually_lt continuousAt_const (by simpa using hε)
  obtain ⟨δ, hδ, h⟩ := Metric.eventually_nhds_iff_ball.1 h
  --> δ : ℝ;  hδ : δ > 0;  h : ∀ y ∈ Metric.ball 0 δ, ∀ x ∈ S, |f' x y - f' x 0| < ε
  refine Metric.eventually_nhds_iff_ball.2 ⟨δ, hδ, fun t ht x hx => ?_⟩
  --> t : ℝ;  ht : t ∈ Metric.ball 0 δ;  x : X;  hx : x ∈ S
  have := (convex_ball (0 : ℝ) δ).norm_image_sub_le_of_norm_hasDerivWithin_le
    (f := fun t => f x t - t * f' x 0) (fun t _ => ((hf x t).sub (hasDerivAt_mul_const _)).hasDerivWithinAt)
    (fun t ht => (h t ht x hx).le) (Metric.mem_ball_self hδ) ht
  --> this : ‖f x t - t * f' x 0 - (f x 0 - 0 * f' x 0)‖ ≤ ε * ‖t - 0‖
  simp only [Real.norm_eq_abs, sub_zero] at this
  --> this : |f x t - t * f' x 0 - (f x 0 - 0 * f' x 0)| ≤ ε * |t|
  linarith [(abs_le.1 this).2]

end SG.UND

end

section -- SG.UND.Test



/-! The test function of the maximum principle, and what is needed of the enriched free energy. -/

noncomputable section

open Finset Filter Topology

namespace SG.UND

def lam (s : Fin 2) : ℝ := s.val + 1

theorem lam_zero : lam 0 = 1 := by simp [lam]
theorem lam_one : lam 1 = 2 := by norm_num [lam]
theorem one_le_lam (s : Fin 2) : 1 ≤ lam s := by simp [lam]

/-- The variance accumulated by the amplitudes before node `l`. -/
def cum (a : ℕ → ℝ) (l : ℕ) : ℝ := ∑ j ∈ range l, a j ^ 2

/-- Adds `t` to one amplitude. -/
def bump {S : Type} [DecidableEq S] (a : S → ℕ → ℝ) (s : S) (j : ℕ) (t : ℝ) : S → ℕ → ℝ :=
  fun s' l => a s' l + t * if s' = s then if l = j then 1 else 0 else 0

theorem bump_zero {S : Type} [DecidableEq S] (a : S → ℕ → ℝ) (s : S) (j : ℕ) : bump a s j 0 = a := by
  ext; /-> ⊢ bump a s j 0 x✝¹ x✝ = a x✝¹ x✝ -/ simp [bump]

def susc (K : ℕ) (w : ℝ) (r : ℕ → ℝ) (j : ℕ) : ℝ := (K + 1) * w - w * ∑ l ∈ Ico j K, r l

/-- What the overlaps `r` and their product moments `c` satisfy at the point `(b, a)`. -/
structure Local (K : ℕ) (w : ℝ) (n : ℕ) (F : ℝ → (Fin 2 → ℕ → ℝ) → ℝ) (b : ℝ) (a r : Fin 2 → ℕ → ℝ)
    (c : ℕ → ℝ) : Prop where
  r_mono : ∀ s, ∀ j < K, r s j ≤ r s (j + 1)
  r_nonneg : ∀ s j, 0 ≤ r s j
  r_le : ∀ s j, r s j ≤ 1
  sub_b : ∀ t, t * (2 * b * susc K w (fun l => c (l + 1)) 0) ≤ F (b + t) a - F b a
  sub_a : ∀ s, ∀ j < K, ∀ t,
    t * (lam s * a s j * susc K w (fun l => r s (l + 1)) j) ≤ F b (bump a s j t) - F b a
  sync : ∀ k < K, ∃ E : ℕ → ℝ, E K = 0 ∧ r 0 (k + 1) * r 1 k - 6 * (E k - E (k + 1)) ≤ c (k + 1) ∧
    ∀ j, k ≤ j → j < K → ∀ t, w ^ 2 * n * t * a 0 j * E j ≤
      Real.exp (w * n * (F b (bump a 0 j t) - F b a - t * (lam 0 * a 0 j * susc K w (fun l => r 0 (l + 1)) j)))

/-- The free energy over `n`, with coupling amplitude `b` and field amplitudes `a`. -/
structure Model (K : ℕ) (w : ℝ) (n : ℕ) (F : ℝ → (Fin 2 → ℕ → ℝ) → ℝ) : Prop where
  cont : Continuous fun θ : ℝ × (Fin 2 → ℕ → ℝ) => F θ.1 θ.2
  top : gaussBest n / n ≤ F 1 0
  zero : ∀ a, (∀ s l, 0 ≤ a s l) →
    F 0 a = ∑ s, lam s * Phi ((K + 1) * w) (fun j => (j + 1) * w) (cum (a s)) K 0 (1 / 4)
  apriori : ∀ b a, F b a ≤
    1 + 3 * (K + 1) / w + w * b ^ 2 + ∑ s, lam s / 2 * ∑ j ∈ range K, a s j ^ 2 * ((j + 1) * w)
  loc : ∀ b a, ∃ r c, Local K w n F b a r c

variable (K : ℕ) (w ε : ℝ)

def gap (qs : ℕ → ℝ) (b : ℝ) (a : ℕ → ℝ) (l : ℕ) : ℝ := (1 - b ^ 2) * qs l - cum a (l + 1)

def pen (p qs : ℕ → ℝ) (b : ℝ) (a : ℕ → ℝ) (l : ℕ) : ℝ := p l + Real.exp (K * gap qs b a l)

def tst1 (p qs : ℕ → ℝ) (b : ℝ) (a : ℕ → ℝ) : ℝ :=
  (K + 1) * w * cum a K + w * ∑ l ∈ range K, (p l * gap qs b a l + Real.exp (K * gap qs b a l) / K) -
    2 * ε * ∑ j ∈ range K, a j

def tst (D : ℝ) (p qs : Fin 2 → ℕ → ℝ) (b : ℝ) (a : Fin 2 → ℕ → ℝ) : ℝ :=
  ∑ s, lam s / 2 * tst1 K w ε (p s) (qs s) b (a s) + b ^ 2 * D

theorem sum_susc (P v : ℕ → ℝ) : ∑ j ∈ range K, v j * susc K w P j =
    (K + 1) * w * ∑ j ∈ range K, v j - w * ∑ l ∈ range K, P l * ∑ j ∈ range (l + 1), v j := by
  simp only [susc, mul_sub, sum_sub_distrib, mul_sum, range_eq_Ico]
  --> ⊢ ∑ x ∈ Ico 0 K, v x * ((↑K + 1) * w) - ∑ x ∈ Ico 0 K, ∑ i ∈ Ico x K, v x * (w * P i) = ∑ i ∈ Ico 0 K, (↑K + 1) * w * v i - ∑ x ∈ Ico 0 K, ∑ i ∈ Ico 0 (x + 1), w * (P x * v i)
  rw [sum_Ico_Ico_comm]
  --> ⊢ ∑ x ∈ Ico 0 K, v x * ((↑K + 1) * w) - ∑ j ∈ Ico 0 K, ∑ i ∈ Ico 0 (j + 1), v i * (w * P j) = …
  congr 1
  --> ⊢ ∑ x ∈ Ico 0 K, v x * ((↑K + 1) * w) = ∑ i ∈ Ico 0 K, (↑K + 1) * w * v i
  · exact sum_congr rfl fun _ _ => by ring
  --> ⊢ ∑ j ∈ Ico 0 K, ∑ i ∈ Ico 0 (j + 1), v i * (w * P j) = ∑ x ∈ Ico 0 K, ∑ i ∈ Ico 0 (x + 1), w * (P x * v i)
  · exact sum_congr rfl fun _ _ => sum_congr rfl fun _ _ => by ring

variable {K}

theorem hasDerivAt_tst1 (hK : 0 < K) (p qs : ℕ → ℝ) {b : ℝ → ℝ} {a : ℝ → ℕ → ℝ} {b' t : ℝ} {a' : ℕ → ℝ}
    (hb : HasDerivAt b b' t) (ha : ∀ l, HasDerivAt (a · l) (a' l) t) :
    HasDerivAt (fun t => tst1 K w ε p qs (b t) (a t))
      (2 * ∑ j ∈ range K, a' j * (a t j * susc K w (pen K p qs (b t) (a t)) j - ε) -
        2 * b t * b' * w * ∑ l ∈ range K, pen K p qs (b t) (a t) l * qs l) t := by
  have h1 (l) : HasDerivAt (fun t => cum (a t) l) (∑ j ∈ range l, 2 * a t j * a' j) t :=
    HasDerivAt.fun_sum fun j _ => ((ha j).fun_pow 2).congr_deriv (by simp)
  have h2 (l) : HasDerivAt (fun t => gap qs (b t) (a t) l)
      (-(2 * b t * b') * qs l - ∑ j ∈ range (l + 1), 2 * a t j * a' j) t :=
    ((((hb.fun_pow 2).const_sub 1).mul_const _).fun_sub (h1 _)).congr_deriv (by simp)
  have h3 (l) : HasDerivAt (fun t => p l * gap qs (b t) (a t) l + Real.exp (K * gap qs (b t) (a t) l) / K)
      (-(2 * b t * b') * (pen K p qs (b t) (a t) l * qs l) -
        pen K p qs (b t) (a t) l * ∑ j ∈ range (l + 1), 2 * a t j * a' j) t :=
    (((h2 l).const_mul _).fun_add (((h2 l).const_mul _).exp.div_const _)).congr_deriv
      (by unfold pen; /-> l : ℕ  ⊢ p l * (-(2 * b t * b') * qs l - ∑ j ∈ range (l + 1), 2 * a t j * a' j) + Real.exp (↑K * gap qs (b t) (a t) l) * (↑K * (-(2 * b t * b') * qs l - ∑ j ∈ range (l + 1), 2 * a t j * a' j)) / ↑K = -(2 * b t * b') * ((p l + Real.exp (↑K * gap qs (b t) (a t) l)) * qs l) - (p l + Real.exp (↑K * gap qs (b t) (a t) l)) * ∑ j ∈ range (l + 1), 2 * a t j * a' j -/ field_simp)
  refine ((((h1 K).const_mul _).fun_add ((HasDerivAt.fun_sum fun l _ => h3 l).const_mul w)).fun_sub
    ((HasDerivAt.fun_sum fun j _ => ha j).const_mul _)).congr_deriv ?_
  --> ⊢ (↑K + 1) * w * ∑ j ∈ range K, 2 * a t j * a' j + w * ∑ i ∈ range K, (-(2 * b t * b') * (pen K p qs (b t) (a t) i * qs i) - pen K p qs (b t) (a t) i * ∑ j ∈ range (i + 1), 2 * a t j * a' j) - 2 * ε * ∑ i ∈ range K, a' i = … - …
  have h4 : 2 * ∑ j ∈ range K, a' j * (a t j * susc K w (pen K p qs (b t) (a t)) j - ε) =
      ∑ j ∈ range K, 2 * a t j * a' j * susc K w (pen K p qs (b t) (a t)) j - 2 * ε * ∑ j ∈ range K, a' j := by
    rw [mul_sum, mul_sum, ← sum_sub_distrib]
    --> ⊢ ∑ i ∈ range K, 2 * (a' i * (a t i * susc K w (pen K p qs (b t) (a t)) i - ε)) = ∑ x ∈ range K, (2 * a t x * a' x * susc K w (pen K p qs (b t) (a t)) x - 2 * ε * a' x)
    exact sum_congr rfl fun _ _ => by ring
  rw [h4, sum_susc, sum_sub_distrib, ← mul_sum]
  --> ⊢ … + w * (-(2 * b t * b') * ∑ i ∈ range K, pen K p qs (b t) (a t) i * qs i - ∑ x ∈ range K, pen K p qs (b t) (a t) x * ∑ j ∈ range (x + 1), 2 * a t j * a' j) - 2 * ε * ∑ i ∈ range K, a' i = (↑K + 1) * w * ∑ j ∈ range K, 2 * a t j * a' j - w * ∑ l ∈ range K, pen K p qs (b t) (a t) l * ∑ j ∈ range (l + 1), 2 * a t j * a' j - 2 * ε * ∑ j ∈ range K, a' j - …
  ring

theorem hasDerivAt_tst_a (hK : 0 < K) (D : ℝ) (p qs : Fin 2 → ℕ → ℝ) (b : ℝ) (a : Fin 2 → ℕ → ℝ) (s : Fin 2)
    {j : ℕ} (hj : j < K) (t : ℝ) :
    HasDerivAt (fun t => tst K w ε D p qs b (bump a s j t))
      (lam s * ((a s j + t) * susc K w (pen K (p s) (qs s) b (bump a s j t s)) j - ε)) t := by
  have h (s') := (hasDerivAt_tst1 w ε hK (p s') (qs s') (a := fun t => bump a s j t s') (hasDerivAt_const t b)
    fun l => (hasDerivAt_mul_const _).const_add _).const_mul (lam s' / 2)
  --> h : ∀ (s' : Fin 2), HasDerivAt (fun y => lam s' / 2 * tst1 K w ε (p s') (qs s') b (bump a s j y s')) (lam s' / 2 * (2 * ∑ j_1 ∈ range K, (if s' = s then if j_1 = j then 1 else 0 else 0) * (bump a s j t s' j_1 * susc K w (pen K (p s') (qs s') b (bump a s j t s')) j_1 - ε) - 2 * b * 0 * w * ∑ l ∈ range K, pen K (p s') (qs s') b (bump a s j t s') l * qs s' l)) t
  refine ((HasDerivAt.fun_sum fun s' _ => h s').add_const _).congr_deriv ?_
  --> ⊢ ∑ i, lam i / 2 * (2 * ∑ j_1 ∈ range K, (if i = s then if j_1 = j then 1 else 0 else 0) * (bump a s j t i j_1 * susc K w (pen K (p i) (qs i) b (bump a s j t i)) j_1 - ε) - 2 * b * 0 * w * ∑ l ∈ range K, pen K (p i) (qs i) b (bump a s j t i) l * qs i l) = lam s * …
  rw [Fintype.sum_eq_single s fun s' hs' => by simp [hs']]
  --> ⊢ lam s / 2 * (2 * ∑ j_1 ∈ range K, (if s = s then if j_1 = j then 1 else 0 else 0) * (bump a s j t s j_1 * susc K w … j_1 - ε) - 2 * b * 0 * w * ∑ l ∈ range K, pen K (p s) (qs s) b (bump a s j t s) l * qs s l) = lam s * ((a s j + t) * susc K w (pen K (p s) (qs s) b (bump a s j t s)) j - ε)
  simp [hj, bump]
  --> ⊢ lam s / 2 * (2 * …) = lam s * ((a s j + t) * susc K w (pen K (p s) (qs s) b (bump a s j t s)) j - ε)
  ring

theorem hasDerivAt_tst_b (hK : 0 < K) (D : ℝ) (p qs : Fin 2 → ℕ → ℝ) (b : ℝ) (a : Fin 2 → ℕ → ℝ) :
    HasDerivAt (fun t => tst K w ε D p qs (b + t) a)
      (2 * b * (D - ∑ s, lam s / 2 * w * ∑ l ∈ range K, pen K (p s) (qs s) b (a s) l * qs s l)) 0 := by
  have hb := (hasDerivAt_id' (0 : ℝ)).const_add b
  --> hb : HasDerivAt (fun x => b + x) 1 0
  have h (s) := (hasDerivAt_tst1 w ε hK (p s) (qs s) (a := fun _ => a s) hb
    fun l => hasDerivAt_const _ _).const_mul (lam s / 2)
  --> h : ∀ (s : Fin 2), HasDerivAt (fun y => lam s / 2 * tst1 K w ε (p s) (qs s) (b + y) (a s)) (lam s / 2 * (2 * ∑ j ∈ range K, 0 * (a s j * susc K w (pen K (p s) (qs s) (b + 0) (a s)) j - ε) - 2 * (b + 0) * 1 * w * ∑ l ∈ range K, pen K (p s) (qs s) (b + 0) (a s) l * qs s l)) 0
  refine ((HasDerivAt.fun_sum fun s _ => h s).fun_add ((hb.fun_pow 2).mul_const D)).congr_deriv ?_
  --> ⊢ ∑ i, lam i / 2 * (2 * ∑ j ∈ range K, 0 * (a i j * susc K w (pen K (p i) (qs i) (b + 0) (a i)) j - ε) - 2 * (b + 0) * 1 * w * ∑ l ∈ range K, pen K (p i) (qs i) (b + 0) (a i) l * qs i l) + ↑2 * (b + 0) ^ (2 - 1) * 1 * D = 2 * b * …
  simp
  --> ⊢ -(lam 1 / 2 * (2 * b * w * ∑ x ∈ range K, pen K (p 1) (qs 1) b (a 1) x * qs 1 x)) + -(lam 0 / 2 * (2 * b * w * ∑ x ∈ range K, pen K (p 0) (qs 0) b (a 0) x * qs 0 x)) + 2 * b * D = 2 * b * (D - (lam 0 / 2 * w * ∑ x ∈ range K, pen K (p 0) (qs 0) b (a 0) x * qs 0 x + lam 1 / 2 * w * ∑ x ∈ range K, pen K (p 1) (qs 1) b (a 1) x * qs 1 x))
  ring

theorem tst_top (hK : 0 < K) (D : ℝ) (p qs : Fin 2 → ℕ → ℝ) : tst K w ε D p qs 1 0 = D + 3 / 2 * w := by
  simp [tst, tst1, gap, cum, lam_zero, lam_one, hK.ne']
  --> ⊢ 2⁻¹ * w + w + D = D + 3 / 2 * w
  ring

variable {w ε}

theorem tst1_zero (hK : 0 < K) (hw : 0 < w) {p qs : ℕ → ℝ} {C : ℝ} (hp : ∀ l, 0 ≤ p l ∧ p l < 1)
    (h : Tangent K w qs p C) (a : ℕ → ℝ) :
    Phi ((K + 1) * w) (fun j => (j + 1) * w) (cum a) K 0 (1 / 4) ≤
      C + tst1 K w ε p qs 0 a / 2 + ε * ∑ j ∈ range K, a j := by
  have h1 := h (cum a) (by simp [cum]) (monotone_nat_of_le_succ fun l => by simp [cum, sum_range_succ, sq_nonneg])
  --> h1 : Phi ((↑K + 1) * w) (fun j => (↑j + 1) * w) (cum a) K 0 (1 / 4) - (↑K + 1) * w * cum a K / 2 ≤ C + w / 2 * ∑ l ∈ range K, max (p l * (qs l - cum a (l + 1))) (qs l - cum a (l + 1))
  have h2 : ∑ l ∈ range K, max (p l * (qs l - cum a (l + 1))) (qs l - cum a (l + 1)) ≤
      ∑ l ∈ range K, (p l * gap qs 0 a l + Real.exp (K * gap qs 0 a l) / K) := by
    refine sum_le_sum fun l _ => ?_
    --> l : ℕ;  x✝ : l ∈ range K  ⊢ … ≤ p l * gap qs 0 a l + Real.exp (↑K * gap qs 0 a l) / ↑K
    rw [show qs l - cum a (l + 1) = gap qs 0 a l by simp [gap]]
    --> ⊢ max (p l * gap qs 0 a l) (gap qs 0 a l) ≤ p l * gap qs 0 a l + Real.exp (↑K * gap qs 0 a l) / ↑K
    generalize gap qs 0 a l = x
    --> x : ℝ  ⊢ max (p l * x) x ≤ p l * x + Real.exp (↑K * x) / ↑K
    have e0 : 0 ≤ Real.exp (K * x) / K := by positivity
    have e1 : x ≤ Real.exp (K * x) / K := by
      rw [le_div_iff₀ (by positivity)]
      --> ⊢ x * ↑K ≤ Real.exp (↑K * x)
      linarith [Real.add_one_le_exp (K * x)]
    refine max_le (by linarith) ?_
    --> ⊢ x ≤ p l * x + Real.exp (↑K * x) / ↑K
    rcases le_total 0 x with hx | hx <;> nlinarith [hp l]
  unfold tst1
  --> ⊢ … ≤ C + ((↑K + 1) * w * cum a K + w * ∑ l ∈ range K, (p l * gap qs 0 a l + Real.exp (↑K * gap qs 0 a l) / ↑K) - 2 * ε * ∑ j ∈ range K, a j) / 2 + ε * ∑ j ∈ range K, a j
  nlinarith

theorem tst1_coercive (hw : 0 < w) (hε : ε ≤ 1) {p qs a : ℕ → ℝ} {b κ : ℝ} (hκ : 0 < κ) (hp : ∀ l, 0 ≤ p l)
    (hpκ : ∀ l < K, κ ≤ w * (1 - p l)) (hq : ∀ l, 0 ≤ qs l) (hb : b ^ 2 ≤ 1) (ha : ∀ l, 0 ≤ a l) :
    ∑ j ∈ range K, a j ^ 2 * ((j + 1) * w) + 2 * ∑ j ∈ range K, a j ≤ tst1 K w ε p qs b a + K * (4 / κ) := by
  have h1 : ∑ j ∈ range K, a j ^ 2 * ((j + 1) * w) = ∑ j ∈ range K, a j ^ 2 * susc K w (fun _ => 1) j := by
    refine sum_congr rfl fun j hj => ?_
    --> j : ℕ;  hj : j ∈ range K  ⊢ a j ^ 2 * ((↑j + 1) * w) = a j ^ 2 * susc K w (fun x => 1) j
    rw [susc, sum_const, Nat.card_Ico, nsmul_eq_mul, Nat.cast_sub (mem_range.1 hj).le]
    --> ⊢ a j ^ 2 * ((↑j + 1) * w) = a j ^ 2 * ((↑K + 1) * w - w * ((↑K - ↑j) * 1))
    ring
  --> h1 : ∑ j ∈ range K, a j ^ 2 * ((↑j + 1) * w) = ∑ j ∈ range K, a j ^ 2 * susc K w (fun x => 1) j
  have h2 : ∑ l ∈ range K, (2 + 2 * ε) * a l ≤ ∑ l ∈ range K,
      (w * (p l * gap qs b a l + Real.exp (K * gap qs b a l) / K) + w * (1 * cum a (l + 1)) + 4 / κ) := by
    refine sum_le_sum fun l hl => ?_
    --> l : ℕ;  hl : l ∈ range K  ⊢ (2 + 2 * ε) * a l ≤ … + 4 / κ
    have e0 : 0 ≤ w * (Real.exp (K * gap qs b a l) / K) := by positivity
    have e1 : a l ^ 2 ≤ cum a (l + 1) := single_le_sum (fun j _ => sq_nonneg (a j)) (self_mem_range_succ l)
    have e2 := mul_le_mul (hpκ l (mem_range.1 hl)) e1 (sq_nonneg _) (hκ.le.trans (hpκ l (mem_range.1 hl)))
    --> e2 : κ * a l ^ 2 ≤ w * (1 - p l) * cum a (l + 1)
    have e3 := mul_nonneg (mul_nonneg hw.le (hp l)) (mul_nonneg (sub_nonneg.2 hb) (hq l))
    --> e3 : 0 ≤ w * p l * ((1 - b ^ 2) * qs l)
    have e4 : 4 * a l - κ * a l ^ 2 ≤ 4 / κ := by
      rw [le_div_iff₀ hκ]
      --> ⊢ (4 * a l - κ * a l ^ 2) * κ ≤ 4
      nlinarith [sq_nonneg (κ * a l - 2)]
    have e5 := mul_le_of_le_one_left (ha l) hε
    --> e5 : ε * a l ≤ a l
    unfold gap at *
    --> e0 : 0 ≤ w * (Real.exp (↑K * ((1 - b ^ 2) * qs l - cum a (l + 1))) / ↑K)
    --> ⊢ (2 + 2 * ε) * a l ≤ w * (p l * ((1 - b ^ 2) * qs l - cum a (l + 1)) + Real.exp (↑K * ((1 - b ^ 2) * qs l - cum a (l + 1))) / ↑K) + w * (1 * cum a (l + 1)) + 4 / κ
    linarith
  rw [sum_add_distrib, sum_add_distrib, ← mul_sum, ← mul_sum, ← mul_sum, sum_const, card_range, nsmul_eq_mul] at h2
  --> h2 : (2 + 2 * ε) * ∑ i ∈ range K, a i ≤ w * ∑ i ∈ range K, (p i * gap qs b a i + Real.exp (↑K * gap qs b a i) / ↑K) + w * ∑ i ∈ range K, 1 * cum a (i + 1) + ↑K * (4 / κ)
  rw [h1, sum_susc]
  --> ⊢ (↑K + 1) * w * ∑ j ∈ range K, a j ^ 2 - w * ∑ l ∈ range K, 1 * ∑ j ∈ range (l + 1), a j ^ 2 + 2 * ∑ j ∈ range K, a j ≤ tst1 K w ε p qs b a + ↑K * (4 / κ)
  unfold tst1
  --> ⊢ … ≤ (↑K + 1) * w * cum a K + w * ∑ l ∈ range K, (p l * gap qs b a l + Real.exp (↑K * gap qs b a l) / ↑K) - 2 * ε * ∑ j ∈ range K, a j + ↑K * (4 / κ)
  unfold cum at *
  --> h2 : (2 + 2 * ε) * ∑ i ∈ range K, a i ≤ … + w * ∑ i ∈ range K, 1 * ∑ j ∈ range (i + 1), a j ^ 2 + ↑K * (4 / κ)
  --> ⊢ … ≤ (↑K + 1) * w * ∑ j ∈ range K, a j ^ 2 + … - 2 * ε * ∑ j ∈ range K, a j + ↑K * (4 / κ)
  linarith

end SG.UND

end

end

section -- SG.UND.Tower



/-! The nested free energy: subgradients, and synchronization of two overlaps. -/

noncomputable section

open Finset MeasureTheory

namespace SG.UND

variable {C ι : Type} [Fintype C] [Fintype ι]

def PhiN (K : ℕ) (w : ℝ) (A : ℕ → ι → C → ℝ) (j : ℕ) : (C → ℝ) → ℝ :=
  if j < K then chN ((j + 1) * w) (A j) (PhiN K w A (j + 1)) else lse ((K + 1) * w)
termination_by K - j

def TN (K : ℕ) (w : ℝ) (A : ℕ → ι → C → ℝ) (j k : ℕ) (g : (C → ℝ) → ℝ) : (C → ℝ) → ℝ :=
  if j < k then tlN ((j + 1) * w) (A j) (PhiN K w A (j + 1)) (TN K w A (j + 1) k g) else g
termination_by k - j

def quad (R : C → C → ℝ) (p : C → ℝ) : ℝ := ∑ c, ∑ d, R c d * (p c * p d)

section
variable (K : ℕ) (w : ℝ) (A : ℕ → ι → C → ℝ)

/-- The conditional law of the configuration at node `j`. -/
def pr (j : ℕ) (c : C) : (C → ℝ) → ℝ := TN K w A j K (gibbs ((K + 1) * w) c)

/-- The conditional law, at node `k`, of two replicas that split at node `l`. -/
def two (k l : ℕ) (c d : C) : (C → ℝ) → ℝ := TN K w A k l fun y => pr K w A l c y * pr K w A l d y

def hess (k j : ℕ) (c d : C) (y : C → ℝ) : ℝ := w * ∑ l ∈ Ico j K, two K w A k (l + 1) c d y

def ovN (x : C → ℝ) (R : C → C → ℝ) (l : ℕ) : ℝ := TN K w A 0 l (fun y => quad R fun c => pr K w A l c y) x
end

/-- `A'` differs from `A` at level `j` only, by something with covariance `ρ R` against `A`. -/
structure Pert (A A' : ℕ → ι → C → ℝ) (j : ℕ) (ρ : ℝ) (R : C → C → ℝ) : Prop where
  other : ∀ l, l ≠ j → A' l = A l
  cov : ∀ c d, ∑ i, (A' j i c - A j i c) * A j i d = ρ * R c d
  diag : ∀ c, R c c = 1

variable {K i j k l : ℕ} {w ρ : ℝ} {A A' : ℕ → ι → C → ℝ} {g : (C → ℝ) → ℝ} {x y : C → ℝ} {c d : C}
  {R R1 R2 : C → C → ℝ}

theorem PhiN_step (h : j < K) : PhiN K w A j = chN ((j + 1) * w) (A j) (PhiN K w A (j + 1)) := by
  rw [PhiN, if_pos h]

theorem PhiN_self : PhiN K w A K = lse ((K + 1) * w) := by rw [PhiN, if_neg (lt_irrefl _)]

theorem TN_step (h : j < k) :
    TN K w A j k = fun g => tlN ((j + 1) * w) (A j) (PhiN K w A (j + 1)) (TN K w A (j + 1) k g) := by
  funext g; /-> g : (C → ℝ) → ℝ  ⊢ TN K w A j k g = tlN ((↑j + 1) * w) (A j) (PhiN K w A (j + 1)) (TN K w A (j + 1) k g) -/ rw [TN, if_pos h]

theorem TN_self : TN K w A k k g = g := by rw [TN, if_neg (lt_irrefl _)]

theorem TN_one : tlN ((j + 1) * w) (A j) (PhiN K w A (j + 1)) = TN K w A j (j + 1) := by
  simp only [TN_step j.lt_succ_self, TN_self]

@[fun_prop] theorem lg_PhiN : LG (PhiN K w A j) := by
  fun_induction PhiN K w A j with
  --> h✝ : j < K;  ih : LG (PhiN K w A (j + 1))  ⊢ LG (chN ((↑j + 1) * w) (A j) (PhiN K w A (j + 1)))
  | case1 j _ ih => exact lg_chN ih
  --> h✝ : ¬x✝ < K  ⊢ LG (lse ((↑K + 1) * w))
  | case2 => exact lg_lse

theorem mk_TN (K : ℕ) (w : ℝ) (A : ℕ → ι → C → ℝ) (j k : ℕ) : Mk (TN K w A j k) := by
  by_cases h : j < k
  --> h : j < k
  · rw [TN_step h]
    --> ⊢ Mk fun g => tlN ((↑j + 1) * w) (A j) (PhiN K w A (j + 1)) (TN K w A (j + 1) k g)
    exact (mk_tlN _ _ lg_PhiN).comp (mk_TN K w A (j + 1) k)
  --> h : ¬j < k
  · rw [show TN K w A j k = fun g => g from funext fun g => by rw [TN, if_neg h]]
    --> ⊢ Mk fun g => g
    exact ⟨id, rfl, rfl, fun _ _ => rfl, fun h => h _⟩
termination_by k - j

@[fun_prop] theorem eg_TN (h : EG g) : EG (TN K w A j k g) := (mk_TN ..).eg h
@[fun_prop] theorem eg_pr : EG (pr K w A j c) := eg_TN (eg_gibbs c)
@[fun_prop] theorem eg_two : EG (two K w A k l c d) := eg_TN (by fun_prop)
@[fun_prop] theorem eg_hess : EG (hess K w A k j c d) := by unfold hess; /-> ⊢ EG fun y => w * ∑ l ∈ Ico j K, two K w A k (l + 1) c d y -/ fun_prop

theorem TN_TN (hij : i ≤ j) (hjk : j ≤ k) : TN K w A i j (TN K w A j k g) = TN K w A i k g := by
  induction hij using Nat.decreasingInduction with
  --> ⊢ TN K w A j j (TN K w A j k g) = TN K w A j k g
  | self => exact TN_self
  --> hi : i < j;  ih : TN K w A (i + 1) j (TN K w A j k g) = TN K w A (i + 1) k g
  | of_succ i hi ih => simp only [TN_step hi, ih, TN_step (hi.trans_le hjk)]

theorem TN_pr (hij : i ≤ j) (hj : j ≤ K) : TN K w A i j (pr K w A j c) = pr K w A i c := TN_TN hij hj

theorem TN_hess (hki : k ≤ i) (hi : i ≤ j + 1) : TN K w A k i (hess K w A i j c d) = hess K w A k j c d := by
  ext y
  --> y : C → ℝ  ⊢ TN K w A k i (hess K w A i j c d) y = hess K w A k j c d y
  unfold hess
  --> ⊢ TN K w A k i (fun y => w * ∑ l ∈ Ico j K, two K w A i (l + 1) c d y) y = w * ∑ l ∈ Ico j K, two K w A k (l + 1) c d y
  rw [(mk_TN K w A k i).const_mul, (mk_TN K w A k i).sum]
  --> ⊢ w * ∑ i_1 ∈ Ico j K, TN K w A k i (two K w A i (i_1 + 1) c d) y = w * ∑ l ∈ Ico j K, two K w A k (l + 1) c d y
  congr 1
  --> ⊢ ∑ i_1 ∈ Ico j K, TN K w A k i (two K w A i (i_1 + 1) c d) y = ∑ l ∈ Ico j K, two K w A k (l + 1) c d y
  exact sum_congr rfl fun l hl => congrFun (TN_TN hki (by have := mem_Ico.1 hl; omega)) y

theorem TN_quad : TN K w A k l (fun y => quad R fun c => pr K w A l c y) y = ∑ c, ∑ d, R c d * two K w A k l c d y := by
  simp (disch := fun_prop) only [quad, (mk_TN K w A k l).sum _, (mk_TN K w A k l).const_mul, two]

theorem pr_nonneg : 0 ≤ pr K w A j c y := (mk_TN ..).nonneg fun _ => (Real.exp_pos _).le

theorem le_level (hw : 0 < w) (j : ℕ) : w ≤ (j + 1) * w := le_mul_of_one_le_left hw.le (by simp)

theorem TN_le_exp (hw : 0 < w) (hkj : k ≤ j) (hj : j ≤ K) (hA : ∀ l < j, A' l = A l) (κ : ℝ) (hg : EG g)
    (h : ∀ y, g y ≤ Real.exp (w * (PhiN K w A' j y - PhiN K w A j y - κ))) (y : C → ℝ) :
    TN K w A k j g y ≤ Real.exp (w * (PhiN K w A' k y - PhiN K w A k y - κ)) := by
  induction hkj using Nat.decreasingInduction generalizing y with
  --> ⊢ TN K w A j j g y ≤ Real.exp (w * (PhiN K w A' j y - PhiN K w A j y - κ))
  | self => rw [TN_self]; /-> ⊢ g y ≤ Real.exp (w * (PhiN K w A' j y - PhiN K w A j y - κ)) -/ exact h y
  | of_succ i hi ih =>
    --> i : ℕ;  hi : i < j
    --> ih : ∀ (y : C → ℝ), TN K w A (i + 1) j g y ≤ Real.exp (w * (PhiN K w A' (i + 1) y - PhiN K w A (i + 1) y - κ))
    --> ⊢ TN K w A i j g y ≤ Real.exp (w * (PhiN K w A' i y - PhiN K w A i y - κ))
    rw [TN_step hi, PhiN_step (hi.trans_le hj), PhiN_step (hi.trans_le hj), hA i hi]
    --> ⊢ (fun g => tlN ((↑i + 1) * w) (A i) (PhiN K w A (i + 1)) (TN K w A (i + 1) j g)) g y ≤ Real.exp (w * (chN ((↑i + 1) * w) (A i) (PhiN K w A' (i + 1)) y - chN ((↑i + 1) * w) (A i) (PhiN K w A (i + 1)) y - κ))
    exact ((mk_tlN _ _ lg_PhiN).mono ih).trans (tlN_exp_le hw (le_level hw i) lg_PhiN lg_PhiN κ)

theorem PhiN_congr (hj : j ≤ K) (hA : ∀ l, j ≤ l → A' l = A l) : PhiN K w A' j = PhiN K w A j := by
  induction hj using Nat.decreasingInduction with
  --> hA : ∀ (l : ℕ), K ≤ l → A' l = A l  ⊢ PhiN K w A' K = PhiN K w A K
  | self => simp only [PhiN_self]
  --> i : ℕ;  hi : i < K
  --> ih : (∀ (l : ℕ), i + 1 ≤ l → A' l = A l) → PhiN K w A' (i + 1) = PhiN K w A (i + 1)
  --> hA : ∀ (l : ℕ), i ≤ l → A' l = A l  ⊢ PhiN K w A' i = PhiN K w A i
  | of_succ i hi ih => rw [PhiN_step hi, PhiN_step hi, hA i le_rfl, ih fun l hl => hA l (by omega)]

theorem ovN_nonneg (h : ∀ p, 0 ≤ quad R p) : 0 ≤ ovN K w A x R l := (mk_TN ..).nonneg fun _ => h _

theorem ovN_mono (h : ∀ p, 0 ≤ quad R p) (hl : l < K) : ovN K w A x R l ≤ ovN K w A x R (l + 1) := by
  rw [ovN, ovN, ← TN_TN l.zero_le (l.le_add_right 1)]
  --> ⊢ TN K w A 0 l (fun y => quad R fun c => pr K w A l c y) x ≤ TN K w A 0 l (TN K w A l (l + 1) fun y => quad R fun c => pr K w A (l + 1) c y) x
  refine (mk_TN ..).mono (fun y => ?_) (by unfold quad; fun_prop) (by unfold quad; /-> ⊢ EG (TN K w A l (l + 1) fun y => ∑ c, ∑ d, R c d * ((fun c => pr K w A (l + 1) c y) c * (fun c => pr K w A (l + 1) c y) d)) -/ fun_prop)
  --> y : C → ℝ
  --> ⊢ (quad R fun c => pr K w A l c y) ≤ TN K w A l (l + 1) (fun y => quad R fun c => pr K w A (l + 1) c y) y
  have hT := mk_TN K w A l (l + 1)
  --> hT : Mk (TN K w A l (l + 1))
  rw [← sub_nonneg, TN_quad]
  --> ⊢ 0 ≤ ∑ c, ∑ d, R c d * two K w A l (l + 1) c d y - quad R fun c => pr K w A l c y
  refine (hT.nonneg (x := y) fun z => h fun c => pr K w A (l + 1) c z - pr K w A l c y).trans_eq ?_
  --> ⊢ TN K w A l (l + 1) (fun z => quad R fun c => pr K w A (l + 1) c z - pr K w A l c y) y = …
  have e (a b c d : ℝ) : (a - b) * (c - d) = a * c - d * a - b * (c - d) := by ring
  have e' (c) : TN K w A l (l + 1) (fun z => pr K w A (l + 1) c z) = pr K w A l c := TN_pr (l.le_add_right 1) hl
  simp (disch := fun_prop) only [quad, e, hT.sum _, hT.sub _ _, hT.const_mul, hT.const, e', ← sum_sub_distrib, two]
  --> ⊢ ∑ x, ∑ x_1, R x x_1 * (TN K w A l (l + 1) (fun y => pr K w A (l + 1) x y * pr K w A (l + 1) x_1 y) y - pr K w A l x_1 y * pr K w A l x y - pr K w A l x y * (pr K w A l x_1 y - pr K w A l x_1 y)) = ∑ x, ∑ x_1, (R x x_1 * TN K w A l (l + 1) (fun y => pr K w A (l + 1) x y * pr K w A (l + 1) x_1 y) y - R x x_1 * (pr K w A l x y * pr K w A l x_1 y))
  exact sum_congr rfl fun _ _ => sum_congr rfl fun _ _ => by ring

theorem abs_mean_le {f p : C → ℝ} (h0 : ∀ c, 0 ≤ p c) (h1 : ∑ c, p c = 1) (hf : ∀ c, |f c| ≤ 1) :
    |∑ c, f c * p c| ≤ 1 := by
  refine (abs_sum_le_sum_abs _ _).trans ((sum_le_sum fun c _ => ?_).trans h1.le)
  --> c : C;  x✝ : c ∈ univ  ⊢ |f c * p c| ≤ p c
  rw [abs_mul, abs_of_nonneg (h0 c)]
  --> ⊢ |f c| * p c ≤ p c
  exact mul_le_of_le_one_left (h0 c) (hf c)

theorem abs_quad_le {p : C → ℝ} (h0 : ∀ c, 0 ≤ p c) (h1 : ∑ c, p c = 1) (hR : ∀ c d, |R c d| ≤ 1) :
    |quad R p| ≤ 1 := by
  refine le_of_eq_of_le (congrArg _ ?_) (abs_mean_le h0 h1 fun c => abs_mean_le h0 h1 (hR c))
  --> ⊢ quad R p = ∑ c, (∑ c_1, R c c_1 * p c_1) * p c
  simp only [sum_mul]
  --> ⊢ quad R p = ∑ x, ∑ i, R x i * p i * p x
  exact sum_congr rfl fun _ _ => sum_congr rfl fun _ _ => by ring

variable [Nonempty C]

theorem sum_pr (hw : 0 < w) : ∑ c, pr K w A j c y = 1 := by
  unfold pr
  --> ⊢ ∑ c, TN K w A j K (gibbs ((↑K + 1) * w) c) y = 1
  rw [← (mk_TN K w A j K).sum]
  --> ⊢ TN K w A j K (fun y => ∑ i, gibbs ((↑K + 1) * w) i y) y = 1
  simp only [sum_gibbs (show 0 < (K + 1) * w by positivity), (mk_TN K w A j K).const]

theorem ovN_le_one (hw : 0 < w) (hR : ∀ c d, |R c d| ≤ 1) : ovN K w A x R l ≤ 1 :=
  ((mk_TN K w A 0 l).mono (g := fun _ => 1) (fun _ => le_of_abs_le (abs_quad_le (fun _ => pr_nonneg) (sum_pr hw) hR))
    (by unfold quad; fun_prop)).trans_eq (mk_TN ..).const

theorem node_succ (hj : j < K)
    (h : Node ((K + 1) * w) w ((↑(j + 1) + 1) * w) (PhiN K w A (j + 1)) (pr K w A (j + 1)) (hess K w A (j + 1) (j + 1))) :
    Node ((K + 1) * w) w ((j + 1) * w) (PhiN K w A (j + 1)) (pr K w A (j + 1)) (hess K w A (j + 1) j) := by
  rw [Nat.cast_succ, add_one_mul ((j : ℝ) + 1)] at h
  --> h : Node ((↑K + 1) * w) w ((↑j + 1) * w + w) (PhiN K w A (j + 1)) (pr K w A (j + 1)) (hess K w A (j + 1) (j + 1))
  convert h.lower using 1
  --> ⊢ hess K w A (j + 1) j = fun c d y => w * (pr K w A (j + 1) c y * pr K w A (j + 1) d y) + hess K w A (j + 1) (j + 1) c d y
  ext c d y
  --> c d : C;  y : C → ℝ  ⊢ hess K w A (j + 1) j c d y = …
  simp only [hess, sum_eq_sum_Ico_succ_bot hj, mul_add, two, TN_self]

theorem node_PhiN (hw : 0 < w) (hj : j ≤ K) :
    Node ((K + 1) * w) w ((j + 1) * w) (PhiN K w A j) (pr K w A j) (hess K w A j j) := by
  induction hj using Nat.decreasingInduction with
  | self =>
    --> ⊢ Node ((↑K + 1) * w) w ((↑K + 1) * w) (PhiN K w A K) (pr K w A K) (hess K w A K K)
    unfold pr hess
    --> ⊢ Node ((↑K + 1) * w) w ((↑K + 1) * w) (PhiN K w A K) (fun c => TN K w A K K (gibbs ((↑K + 1) * w) c)) fun c d y => w * ∑ l ∈ Ico K K, two K w A K (l + 1) c d y
    simpa [PhiN_self, TN_self] using node_lse (C := C) hw (le_level hw K)
  | of_succ j hj ih =>
    --> hj : j < K
    --> ih : Node ((↑K + 1) * w) w ((↑(j + 1) + 1) * w) (PhiN K w A (j + 1)) (pr K w A (j + 1)) (hess K w A (j + 1) (j + 1))
    simpa only [TN_one, TN_pr (j.le_add_right 1) hj, TN_hess (j.le_add_right 1) le_rfl, ← PhiN_step hj] using
      (node_succ hj ih).step hw (le_level hw j) (A j)

theorem Pert.key (h : Pert A A' j ρ R) (hw : 0 < w) (hkj : k ≤ j) (hj : j < K) (κ : ℝ) {g : C → ℝ}
    (g0 : ∀ c, 0 ≤ g c) (g1 : ∀ c, g c ≤ 1) (y : C → ℝ) :
    (1 - w * κ + w * ((K + 1) * w) * ρ) * ∑ c, g c * pr K w A k c y -
      w ^ 2 * ρ * ∑ l ∈ Ico j K, ∑ c, ∑ d, g c * R c d * two K w A k (l + 1) c d y ≤
        Real.exp (w * (PhiN K w A' k y - PhiN K w A k y - κ)) := by
  have h1 := (node_succ hj (node_PhiN (A := A) hw hj)).key hw (le_level hw j) (A j) (A' j - A j) κ g0 g1
  --> h1 : ∀ (y : C → ℝ), ∑ c, g c * lin ((↑K + 1) * w) w κ (fun c d => ∑ i, (A' j - A j) i c * A j i d) (fun c => tlN ((↑j + 1) * w) (A j) (PhiN K w A (j + 1)) (pr K w A (j + 1) c)) (fun c d => tlN ((↑j + 1) * w) (A j) (PhiN K w A (j + 1)) (hess K w A (j + 1) j c d)) c y ≤ Real.exp (w * (chN ((↑j + 1) * w) (A j + (A' j - A j)) (PhiN K w A (j + 1)) y - chN ((↑j + 1) * w) (A j) (PhiN K w A (j + 1)) y - κ))
  have e : chN ((j + 1) * w) (A' j) (PhiN K w A (j + 1)) = PhiN K w A' j := by
    rw [PhiN_step hj, PhiN_congr (A' := A') hj fun l hl => h.other l (by omega)]
  simp only [TN_one, TN_pr (j.le_add_right 1) hj, TN_hess (j.le_add_right 1) le_rfl, ← PhiN_step hj,
    add_sub_cancel, e, Pi.sub_apply, h.cov, lin, h.diag] at h1
  --> h1 : ∀ (y : C → ℝ), ∑ x, g x * ((1 - w * κ + w * ((↑K + 1) * w) * (ρ * 1)) * pr K w A j x y - w * ∑ x_1, ρ * R x x_1 * hess K w A j j x x_1 y) ≤ Real.exp (w * (PhiN K w A' j y - PhiN K w A j y - κ))
  refine le_of_eq_of_le ?_ (TN_le_exp hw hkj hj.le (fun l hl => h.other l hl.ne) κ (by fun_prop) h1 y)
  --> ⊢ … = TN K w A k j (fun y => ∑ x, g x * ((1 - w * κ + w * ((↑K + 1) * w) * (ρ * 1)) * pr K w A j x y - w * ∑ x_1, ρ * R x x_1 * hess K w A j j x x_1 y)) y
  have hT := mk_TN K w A k j
  --> hT : Mk (TN K w A k j)
  simp (disch := fun_prop) only [hT.sum _, hT.sub _ _, hT.const_mul, TN_pr hkj hj.le, TN_hess hkj (j.le_add_right 1)]
  --> ⊢ … = ∑ x, g x * (… * pr K w A k x y - w * ∑ x_1, ρ * R x x_1 * hess K w A k j x x_1 y)
  rw [sum_comm, mul_sum, mul_sum, ← sum_sub_distrib]
  --> ⊢ ∑ x, (… * (g x * pr K w A k x y) - w ^ 2 * ρ * ∑ x_1 ∈ Ico j K, ∑ d, g x * R x d * two K w A k (x_1 + 1) x d y) = …
  refine sum_congr rfl fun c _ => ?_
  --> c : C;  x✝ : c ∈ univ
  --> ⊢ … * (g c * pr K w A k c y) - w ^ 2 * ρ * ∑ x ∈ Ico j K, ∑ d, g c * R c d * two K w A k (x + 1) c d y = g c * (… * pr K w A k c y - w * ∑ x, ρ * R c x * hess K w A k j c x y)
  rw [sum_comm, mul_sub]
  --> ⊢ … - w ^ 2 * ρ * ∑ y_1, ∑ x ∈ Ico j K, g c * R c y_1 * two K w A k (x + 1) c y_1 y = g c * (… * pr K w A k c y) - g c * (w * …)
  congr 1
  --> ⊢ (1 - w * κ + w * ((↑K + 1) * w) * ρ) * (g c * pr K w A k c y) = g c * ((1 - w * κ + w * ((↑K + 1) * w) * (ρ * 1)) * pr K w A k c y)
  · ring
  --> ⊢ w ^ 2 * ρ * ∑ y_1, ∑ x ∈ Ico j K, g c * R c y_1 * two K w A k (x + 1) c y_1 y = g c * (w * ∑ x, ρ * R c x * hess K w A k j c x y)
  simp only [hess, mul_sum]
  --> ⊢ ∑ x, ∑ i ∈ Ico j K, w ^ 2 * ρ * (g c * R c x * two K w A k (i + 1) c x y) = ∑ x, ∑ i ∈ Ico j K, g c * (w * (ρ * R c x * (w * two K w A k (i + 1) c x y)))
  exact sum_congr rfl fun _ _ => sum_congr rfl fun _ _ => by ring

theorem Pert.subgrad (h : Pert A A' j ρ R) (hw : 0 < w) (hj : j < K) (x : C → ℝ) :
    ρ * susc K w (fun l => ovN K w A x R (l + 1)) j ≤ PhiN K w A' 0 x - PhiN K w A 0 x := by
  have := h.key hw j.zero_le hj (PhiN K w A' 0 x - PhiN K w A 0 x) (g := fun _ => 1) (by simp) (by simp) x
  --> this : (1 - w * (PhiN K w A' 0 x - PhiN K w A 0 x) + w * ((↑K + 1) * w) * ρ) * ∑ c, 1 * pr K w A 0 c x - w ^ 2 * ρ * ∑ l ∈ Ico j K, ∑ c, ∑ d, 1 * R c d * two K w A 0 (l + 1) c d x ≤ Real.exp (w * (PhiN K w A' 0 x - PhiN K w A 0 x - (PhiN K w A' 0 x - PhiN K w A 0 x)))
  simp only [one_mul, sum_pr hw, sub_self, mul_zero, Real.exp_zero] at this
  --> this : … * 1 - w ^ 2 * ρ * ∑ x_1 ∈ Ico j K, ∑ x_2, ∑ x_3, R x_2 x_3 * two K w A 0 (x_1 + 1) x_2 x_3 x ≤ 1
  simp only [susc, ovN, TN_quad]
  --> ⊢ ρ * ((↑K + 1) * w - w * ∑ l ∈ Ico j K, ∑ c, ∑ d, R c d * two K w A 0 (l + 1) c d x) ≤ PhiN K w A' 0 x - PhiN K w A 0 x
  exact le_of_mul_le_mul_left (by linarith) hw

theorem sync (hw : 0 < w) (hk : k < K) (A : ℕ → ι → C → ℝ) (x : C → ℝ) (hR : ∀ c d, |R2 c d| ≤ 1)
    (hs : ∀ p p', quad (fun c d => (2 * ∑ e, R2 c e * p' e - quad R2 p') * R1 c d) p ≤
      quad (fun c d => R1 c d * R2 c d) p) :
    ∃ E : ℕ → ℝ, E K = 0 ∧
      ovN K w A x R1 (k + 1) * ovN K w A x R2 k - 6 * (E k - E (k + 1)) ≤
        ovN K w A x (fun c d => R1 c d * R2 c d) (k + 1) ∧
      ∀ j, k ≤ j → j < K → ∀ A' ρ, Pert A A' j ρ R1 → w ^ 2 * ρ * E j ≤
        Real.exp (w * (PhiN K w A' 0 x - PhiN K w A 0 x - ρ * susc K w (fun l => ovN K w A x R1 (l + 1)) j)) := by
  have hT := mk_TN K w A 0 k
  --> hT : Mk (TN K w A 0 k)
  obtain ⟨g, hg⟩ : ∃ g : C → (C → ℝ) → ℝ, g = fun c y =>
    (2 * ∑ e, R2 c e * pr K w A k e y - quad R2 (fun e => pr K w A k e y) + 3) / 6 := ⟨_, rfl⟩
  have eg (c) : EG (g c) := by rw [hg]; unfold quad; /-> ⊢ EG ((fun c y => (2 * ∑ e, R2 c e * pr K w A k e y - ∑ c, ∑ d, R2 c d * ((fun e => pr K w A k e y) c * (fun e => pr K w A k e y) d) + 3) / 6) c) -/ fun_prop
  have g01 (c y) : 0 ≤ g c y ∧ g c y ≤ 1 := by
    have h1 := abs_le.1 (abs_mean_le (p := fun e => pr K w A k e y) (fun _ => pr_nonneg) (sum_pr hw) (hR c))
    --> h1 : -1 ≤ ∑ c_1, R2 c c_1 * pr K w A k c_1 y ∧ ∑ c_1, R2 c c_1 * pr K w A k c_1 y ≤ 1
    have h2 := abs_le.1 (abs_quad_le (p := fun e => pr K w A k e y) (fun _ => pr_nonneg) (sum_pr hw) hR)
    --> h2 : (-1 ≤ quad R2 fun e => pr K w A k e y) ∧ (quad R2 fun e => pr K w A k e y) ≤ 1
    rw [hg]
    --> ⊢ 0 ≤ (fun c y => ((2 * ∑ e, R2 c e * pr K w A k e y - quad R2 fun e => pr K w A k e y) + 3) / 6) c y ∧ (fun c y => ((2 * ∑ e, R2 c e * pr K w A k e y - quad R2 fun e => pr K w A k e y) + 3) / 6) c y ≤ 1
    constructor <;> linarith [h1.1, h1.2, h2.1, h2.2]
  set G := TN K w A 0 k (fun y => ∑ c, g c y * pr K w A k c y) x with hG
  have G0 : 0 ≤ G := hT.nonneg fun y => sum_nonneg fun c _ => mul_nonneg (g01 c y).1 pr_nonneg
  have G1 : G = 1 / 6 * (ovN K w A x R2 k + 3) := by
    have e (y) : ∑ c, g c y * pr K w A k c y = 1 / 6 * (quad R2 (fun e => pr K w A k e y) + 3) := by
      have : ∑ c, (∑ e, R2 c e * pr K w A k e y) * pr K w A k c y = quad R2 (fun e => pr K w A k e y) := by
        simp only [sum_mul]
        --> ⊢ ∑ x, ∑ i, R2 x i * pr K w A k i y * pr K w A k x y = quad R2 fun e => pr K w A k e y
        exact sum_congr rfl fun _ _ => sum_congr rfl fun _ _ => by ring
      simp only [hg, div_mul_eq_mul_div, ← sum_div, add_mul, sub_mul, sum_add_distrib, sum_sub_distrib, mul_assoc,
        ← mul_sum, sum_pr hw, this]
      --> ⊢ ((2 * quad R2 fun e => pr K w A k e y) - (quad R2 fun e => pr K w A k e y) * 1 + 3 * 1) / 6 = 1 * … / 6
      ring
    simp only [hG, e]
    --> ⊢ TN K w A 0 k (fun y => 1 / 6 * ((quad R2 fun e => pr K w A k e y) + 3)) x = 1 / 6 * (ovN K w A x R2 k + 3)
    rw [hT.const_mul, hT.add (by unfold quad; fun_prop), hT.const, ovN]
  refine ⟨fun j => G * ∑ l ∈ Ico j K, ovN K w A x R1 (l + 1) -
    ∑ l ∈ Ico j K, TN K w A 0 k (fun y => ∑ c, ∑ d, g c y * R1 c d * two K w A k (l + 1) c d y) x,
    by simp, ?_, fun j hkj hj A' ρ h => ?_⟩
  --> ⊢ … - 6 * ((fun j => G * ∑ l ∈ Ico j K, ovN K w A x R1 (l + 1) - ∑ l ∈ Ico j K, TN K w A 0 k (fun y => ∑ c, ∑ d, g c y * R1 c d * two K w A k (l + 1) c d y) x) k - (fun j => G * ∑ l ∈ Ico j K, ovN K w A x R1 (l + 1) - ∑ l ∈ Ico j K, TN K w A 0 k (fun y => ∑ c, ∑ d, g c y * R1 c d * two K w A k (l + 1) c d y) x) (k + 1)) ≤ …
  · have h1 (y) : 6 * ∑ c, ∑ d, g c y * R1 c d * two K w A k (k + 1) c d y -
        3 * TN K w A k (k + 1) (fun y => quad R1 fun c => pr K w A (k + 1) c y) y ≤
        TN K w A k (k + 1) (fun y => quad (fun c d => R1 c d * R2 c d) fun c => pr K w A (k + 1) c y) y := by
      refine le_of_eq_of_le ?_ ((mk_TN ..).mono (fun z => hs _ fun e => pr K w A k e y)
        (by unfold quad; fun_prop) (by unfold quad; /-> ⊢ EG fun y => ∑ c, ∑ d, (fun c d => R1 c d * R2 c d) c d * ((fun c => pr K w A (k + 1) c y) c * (fun c => pr K w A (k + 1) c y) d) -/ fun_prop))
      --> ⊢ … = TN K w A k (k + 1) (fun z => quad (fun c d => (2 * ∑ e, R2 c e * pr K w A k e y - quad R2 fun e => pr K w A k e y) * R1 c d) fun c => pr K w A (k + 1) c z) y
      rw [TN_quad, TN_quad]
      --> ⊢ … - 3 * ∑ c, ∑ d, R1 c d * two K w A k (k + 1) c d y = ∑ c, ∑ d, … * two K w A k (k + 1) c d y
      simp only [mul_sum _ _ (6 : ℝ), mul_sum _ _ (3 : ℝ), ← sum_sub_distrib, hg]
      --> ⊢ ∑ x, ∑ x_1, (6 * (((2 * ∑ e, R2 x e * pr K w A k e y - quad R2 fun e => pr K w A k e y) + 3) / 6 * R1 x x_1 * two K w A k (k + 1) x x_1 y) - 3 * (R1 x x_1 * two K w A k (k + 1) x x_1 y)) = …
      exact sum_congr rfl fun _ _ => sum_congr rfl fun _ _ => by ring
    have h2 := hT.mono (x := x) h1 (by unfold quad; fun_prop) (by unfold quad; /-> ⊢ EG (TN K w A k (k + 1) fun y => ∑ c, ∑ d, (fun c d => R1 c d * R2 c d) c d * ((fun c => pr K w A (k + 1) c y) c * (fun c => pr K w A (k + 1) c y) d)) -/ fun_prop)
    --> h2 : TN K w A 0 k (fun y => 6 * ∑ c, ∑ d, g c y * R1 c d * two K w A k (k + 1) c d y - 3 * TN K w A k (k + 1) (fun y => quad R1 fun c => pr K w A (k + 1) c y) y) x ≤ TN K w A 0 k (TN K w A k (k + 1) fun y => quad (fun c d => R1 c d * R2 c d) fun c => pr K w A (k + 1) c y) x
    rw [hT.sub (by fun_prop) (by unfold quad; fun_prop), hT.const_mul, hT.const_mul] at h2
    --> h2 : 6 * TN K w A 0 k (fun y => …) x - 3 * TN K w A 0 k (TN K w A k (k + 1) fun y => …) x ≤ …
    simp only [TN_TN k.zero_le (k.le_add_right 1)] at h2
    --> h2 : … - 3 * TN K w A 0 (k + 1) (fun y => …) x ≤ TN K w A 0 (k + 1) (fun y => …) x
    simp only [sum_eq_sum_Ico_succ_bot hk, G1, ovN]
    linarith
  --> j : ℕ;  hkj : k ≤ j;  hj : j < K;  A' : ℕ → ι → C → ℝ;  ρ : ℝ;  h : Pert A A' j ρ R1
  --> ⊢ w ^ 2 * ρ * (fun j => G * ∑ l ∈ Ico j K, ovN K w A x R1 (l + 1) - ∑ l ∈ Ico j K, TN K w A 0 k (fun y => ∑ c, ∑ d, g c y * R1 c d * two K w A k (l + 1) c d y) x) j ≤ …
  · have h1 := TN_le_exp hw k.zero_le hk.le (fun l hl => h.other l (by omega)) _ (by fun_prop)
      (fun y => h.key hw hkj hj (ρ * susc K w (fun l => ovN K w A x R1 (l + 1)) j)
        (fun c => (g01 c y).1) (fun c => (g01 c y).2) y) x
    --> h1 : TN K w A 0 k (fun y => (1 - w * (ρ * susc K w (fun l => ovN K w A x R1 (l + 1)) j) + w * ((↑K + 1) * w) * ρ) * ∑ c, g c y * pr K w A k c y - w ^ 2 * ρ * ∑ l ∈ Ico j K, ∑ c, ∑ d, g c y * R1 c d * two K w A k (l + 1) c d y) x ≤ Real.exp (w * (PhiN K w A' 0 x - PhiN K w A 0 x - ρ * susc K w (fun l => ovN K w A x R1 (l + 1)) j))
    refine le_trans ?_ h1
    --> ⊢ … ≤ TN K w A 0 k (fun y => (1 - w * (ρ * …) + w * ((↑K + 1) * w) * ρ) * ∑ c, g c y * pr K w A k c y - w ^ 2 * ρ * ∑ l ∈ Ico j K, ∑ c, ∑ d, g c y * R1 c d * two K w A k (l + 1) c d y) x
    rw [hT.sub, hT.const_mul, hT.const_mul, ← hG, hT.sum, susc]
    --> ⊢ … ≤ (1 - w * (ρ * ((↑K + 1) * w - w * ∑ l ∈ Ico j K, ovN K w A x R1 (l + 1))) + w * ((↑K + 1) * w) * ρ) * G - w ^ 2 * ρ * ∑ i ∈ Ico j K, TN K w A 0 k (fun y => ∑ c, ∑ d, g c y * R1 c d * two K w A k (i + 1) c d y) x
    linarith

end SG.UND

end

end

section -- SG.UND.Bound


/-! The annealed bound, and continuity in the amplitudes. -/

noncomputable section

open Finset MeasureTheory

namespace SG.UND

variable {C ι X : Type} [Fintype C] [Fintype ι] [TopologicalSpace X] [FirstCountableTopology X]

theorem continuous_integral_exp {f : X → (ι → ℝ) → ℝ} (hf : Continuous fun p : X × (ι → ℝ) => f p.1 p.2)
    {B D : X → ℝ} (h : ∀ x z, f x z ≤ B x + D x * ‖z‖) (hB : Continuous B) (hD : Continuous D) :
    Continuous fun x => ∫ z, Real.exp (f x z) ∂piG ι := by
  refine continuous_iff_continuousAt.2 fun x => continuousAt_of_dominated
    (bound := fun z => Real.exp (B x + 1 + (D x + 1) * ‖z‖))
    (.of_forall fun y => Continuous.aestronglyMeasurable (by fun_prop)) ?_ eg_integrable
    (.of_forall fun z => Continuous.continuousAt (by fun_prop))
  --> x : X
  --> ⊢ ∀ᶠ (x_1 : X) in nhds x, ∀ᵐ (a : ι → ℝ) ∂piG ι, ‖Real.exp (f x_1 a)‖ ≤ Real.exp (B x + 1 + (D x + 1) * ‖a‖)
  filter_upwards [(hB.tendsto x).eventually_le_const (lt_add_one _),
    (hD.tendsto x).eventually_le_const (lt_add_one _)] with y h1 h2
  --> y : X;  h1 : B y ≤ B x + 1;  h2 : D y ≤ D x + 1
  --> ⊢ ∀ᵐ (a : ι → ℝ) ∂piG ι, ‖Real.exp (f y a)‖ ≤ Real.exp (B x + 1 + (D x + 1) * ‖a‖)
  refine .of_forall fun z => ?_
  --> z : ι → ℝ  ⊢ ‖Real.exp (f y z)‖ ≤ Real.exp (B x + 1 + (D x + 1) * ‖z‖)
  rw [Real.norm_eq_abs, Real.abs_exp, Real.exp_le_exp]
  --> ⊢ f y z ≤ B x + 1 + (D x + 1) * ‖z‖
  exact (h y z).trans (by gcongr)

variable [Nonempty C] {K j : ℕ} {m w : ℝ}

theorem le_lse (hm : 0 < m) (y : C → ℝ) (c : C) : y c ≤ lse m y := by
  rw [← mul_le_mul_iff_right₀ hm, ← Real.exp_le_exp, exp_lse hm]
  --> ⊢ Real.exp (m * y c) ≤ ∑ c, Real.exp (m * y c)
  exact single_le_sum (f := fun c => Real.exp (m * y c)) (fun _ _ => (Real.exp_pos _).le) (mem_univ c)

theorem lse_le (hw : 0 < w) (hm : w ≤ m) (y : C → ℝ) : ∃ c, lse m y ≤ y c + Real.log (Fintype.card C) / w := by
  obtain ⟨c, hc⟩ := Finite.exists_max y
  --> c : C;  hc : ∀ (x : C), y x ≤ y c
  have m0 := hw.trans_le hm
  --> m0 : 0 < m
  refine ⟨c, le_trans (b := y c + Real.log (Fintype.card C) / m) ?_ (by gcongr)⟩
  --> ⊢ lse m y ≤ y c + Real.log ↑(Fintype.card C) / m
  rw [← mul_le_mul_iff_right₀ m0, ← Real.exp_le_exp, exp_lse m0, mul_add, mul_div_cancel₀ _ m0.ne', Real.exp_add,
    Real.exp_log (by positivity)]
  --> ⊢ ∑ c, Real.exp (m * y c) ≤ Real.exp (m * y c) * ↑(Fintype.card C)
  refine (sum_le_sum (g := fun _ => Real.exp (m * y c)) fun d _ => by gcongr; exact hc d).trans ?_
  --> ⊢ ∑ i, Real.exp (m * y c) ≤ Real.exp (m * y c) * ↑(Fintype.card C)
  simp [mul_comm]

theorem chN_le (hm : 0 < m) {A : ι → C → ℝ} {Φ : (C → ℝ) → ℝ} {B v : ℝ} (hΦ : LG Φ)
    (h : ∀ y, Φ y ≤ lse m y + B) (hv : ∀ c, ∑ i, A i c ^ 2 = v) (y : C → ℝ) :
    chN m A Φ y ≤ lse m y + B + m * v / 2 := by
  rw [chN, div_le_iff₀' hm, Real.log_le_iff_le_exp (htN_pos hΦ), htN]
  --> ⊢ ∫ (z : ι → ℝ), Real.exp (m * Φ (y + ∑ i, z i • A i)) ∂piG ι ≤ Real.exp (m * (lse m y + B + m * v / 2))
  have h1 (z : ι → ℝ) : Real.exp (m * Φ (y + ∑ i, z i • A i)) ≤
      ∑ c, Real.exp (m * y c) * Real.exp (m * B) * Real.exp (∑ i, m * A i c * z i) := by
    refine (Real.exp_le_exp.2 (mul_le_mul_of_nonneg_left (h _) hm.le)).trans_eq ?_
    --> ⊢ Real.exp (m * (lse m (y + ∑ i, z i • A i) + B)) = …
    rw [mul_add, Real.exp_add, exp_lse hm, sum_mul]
    --> ⊢ ∑ i, Real.exp (m * (y + ∑ i, z i • A i) i) * Real.exp (m * B) = …
    refine sum_congr rfl fun c _ => ?_
    --> c : C;  x✝ : c ∈ univ  ⊢ Real.exp (m * (y + ∑ i, z i • A i) c) * Real.exp (m * B) = …
    simp only [← Real.exp_add, Pi.add_apply, Finset.sum_apply, Pi.smul_apply, smul_eq_mul, mul_assoc, ← mul_sum,
      mul_comm (z _)]
    --> ⊢ Real.exp (m * (y c + ∑ x, A x c * z x) + m * B) = Real.exp (m * y c + m * B + m * ∑ i, A i c * z i)
    congr 1
    --> ⊢ m * (y c + ∑ x, A x c * z x) + m * B = m * y c + m * B + m * ∑ i, A i c * z i
    ring
  refine (eg_integral_mono h1).trans_eq ?_
  --> ⊢ ∫ (z : ι → ℝ), ∑ c, Real.exp (m * y c) * Real.exp (m * B) * Real.exp (∑ i, m * A i c * z i) ∂piG ι = …
  rw [eg_integral_sum]
  --> ⊢ ∑ i, ∫ (z : ι → ℝ), Real.exp (m * y i) * Real.exp (m * B) * Real.exp (∑ i_1, m * A i_1 i * z i_1) ∂piG ι = …
  simp only [integral_const_mul, piG_exp, mul_pow, ← mul_sum, hv, ← sum_mul, ← exp_lse hm]
  --> ⊢ Real.exp (m * lse m y) * Real.exp (m * B) * Real.exp (m ^ 2 * v / 2) = …
  simp only [← Real.exp_add]
  --> ⊢ Real.exp (m * lse m y + m * B + m ^ 2 * v / 2) = Real.exp (m * (lse m y + B + m * v / 2))
  congr 1
  --> ⊢ m * lse m y + m * B + m ^ 2 * v / 2 = m * (lse m y + B + m * v / 2)
  ring

theorem PhiN_le (hw : 0 < w) {A : ℕ → ι → C → ℝ} {v : ℕ → ℝ} (hv : ∀ l c, ∑ i, A l i c ^ 2 = v l) (hj : j ≤ K)
    (y : C → ℝ) : ∃ c, PhiN K w A j y ≤
      y c + ((K + 1 - j) * (Real.log (Fintype.card C) / w) + ∑ l ∈ Ico j K, (l + 1) * w * v l / 2) := by
  induction hj using Nat.decreasingInduction generalizing y with
  --> ⊢ ∃ c, PhiN K w A K y ≤ y c + ((↑K + 1 - ↑K) * (Real.log ↑(Fintype.card C) / w) + ∑ l ∈ Ico K K, (↑l + 1) * w * v l / 2)
  | self => simpa [PhiN_self] using lse_le hw (le_level hw K) y
  | of_succ j hj ih =>
    --> hj : j < K
    --> ih : ∀ (y : C → ℝ), ∃ c, PhiN K w A (j + 1) y ≤ y c + ((↑K + 1 - ↑(j + 1)) * (Real.log ↑(Fintype.card C) / w) + ∑ l ∈ Ico (j + 1) K, (↑l + 1) * w * v l / 2)
    have m0 := hw.trans_le (le_level hw j)
    --> m0 : 0 < (↑j + 1) * w
    have h := chN_le m0 lg_PhiN (fun y => (ih y).elim fun c hc => hc.trans (add_le_add (le_lse m0 y c) le_rfl)) (hv j) y
    --> h : chN ((↑j + 1) * w) (A j) (PhiN K w A (j + 1)) y ≤ lse ((↑j + 1) * w) y + ((↑K + 1 - ↑(j + 1)) * (Real.log ↑(Fintype.card C) / w) + ∑ l ∈ Ico (j + 1) K, (↑l + 1) * w * v l / 2) + (↑j + 1) * w * v j / 2
    obtain ⟨c, hc⟩ := lse_le hw (le_level hw j) y
    --> c : C;  hc : lse ((↑j + 1) * w) y ≤ y c + Real.log ↑(Fintype.card C) / w
    refine ⟨c, ?_⟩
    --> ⊢ PhiN K w A j y ≤ y c + ((↑K + 1 - ↑j) * (Real.log ↑(Fintype.card C) / w) + ∑ l ∈ Ico j K, (↑l + 1) * w * v l / 2)
    rw [PhiN_step hj, sum_eq_sum_Ico_succ_bot hj]
    --> ⊢ chN ((↑j + 1) * w) (A j) (PhiN K w A (j + 1)) y ≤ y c + (… + ((↑j + 1) * w * v j / 2 + ∑ k ∈ Ico (j + 1) K, (↑k + 1) * w * v k / 2))
    push_cast at h
    --> h : … ≤ lse ((↑j + 1) * w) y + ((↑K + 1 - (↑j + 1)) * (Real.log ↑(Fintype.card C) / w) + …) + (↑j + 1) * w * v j / 2
    linarith

theorem continuous_PhiN (hw : 0 < w) {A : X → ℕ → ι → C → ℝ} {v : X → ℕ → ℝ} (hA : ∀ l i, Continuous fun x => A x l i)
    (hv : ∀ x l c, ∑ i, A x l i c ^ 2 = v x l) (cv : ∀ l, Continuous fun x => v x l) (hj : j ≤ K) :
    Continuous fun p : X × (C → ℝ) => PhiN K w (A p.1) j p.2 := by
  induction hj using Nat.decreasingInduction with
  --> ⊢ Continuous fun p => PhiN K w (A p.1) K p.2
  | self => simp only [PhiN_self]; /-> ⊢ Continuous fun p => lse ((↑K + 1) * w) p.2 -/ exact lg_lse.cont.comp continuous_snd
  | of_succ j hj ih =>
    --> hj : j < K;  ih : Continuous fun p => PhiN K w (A p.1) (j + 1) p.2
    simp only [PhiN_step hj]
    --> ⊢ Continuous fun p => chN ((↑j + 1) * w) (A p.1 j) (PhiN K w (A p.1) (j + 1)) p.2
    refine (Continuous.log ?_ fun _ => (htN_pos lg_PhiN).ne').div_const _
    --> ⊢ Continuous fun x => htN (A x.1 j) (fun y => Real.exp ((↑j + 1) * w * PhiN K w (A x.1) (j + 1) y)) x.2
    have h1 : Continuous fun p : (X × (C → ℝ)) × (ι → ℝ) => (p.1.1, p.1.2 + ∑ i, p.2 i • A p.1.1 j i) := by fun_prop
    refine continuous_integral_exp (continuous_const.mul (ih.comp h1))
      (B := fun p => (j + 1) * w * (‖p.2‖ + ((K + 1 - ↑(j + 1)) * (Real.log (Fintype.card C) / w) +
        ∑ l ∈ Ico (j + 1) K, (l + 1) * w * v p.1 l / 2)))
      (D := fun p => (j + 1) * w * ∑ i, ‖A p.1 j i‖) (fun p z => ?_) (by fun_prop) (by fun_prop)
    --> p : X × (C → ℝ);  z : ι → ℝ
    --> ⊢ (↑j + 1) * w * PhiN K w (A p.1) (j + 1) (p.2 + ∑ i, z i • A p.1 j i) ≤ (↑j + 1) * w * (‖p.2‖ + ((↑K + 1 - ↑(j + 1)) * (Real.log ↑(Fintype.card C) / w) + ∑ l ∈ Ico (j + 1) K, (↑l + 1) * w * v p.1 l / 2)) + ((↑j + 1) * w * ∑ i, ‖A p.1 j i‖) * ‖z‖
    rw [mul_assoc (_ * w), ← mul_add]
    --> ⊢ … ≤ (↑j + 1) * w * (‖p.2‖ + … + (∑ i, ‖A p.1 j i‖) * ‖z‖)
    refine mul_le_mul_of_nonneg_left ?_ (by positivity)
    --> ⊢ … ≤ … + (∑ i, ‖A p.1 j i‖) * ‖z‖
    obtain ⟨c, hc⟩ := PhiN_le hw (hv p.1) hj (p.2 + ∑ i, z i • A p.1 j i)
    --> c : C
    --> hc : PhiN K w (A p.1) j.succ (p.2 + ∑ i, z i • A p.1 j i) ≤ (p.2 + ∑ i, z i • A p.1 j i) c + ((↑K + 1 - ↑j.succ) * (Real.log ↑(Fintype.card C) / w) + ∑ l ∈ Ico j.succ K, (↑l + 1) * w * v p.1 l / 2)
    have h2 : ‖∑ i, z i • A p.1 j i‖ ≤ (∑ i, ‖A p.1 j i‖) * ‖z‖ := by
      rw [sum_mul]
      --> ⊢ ‖∑ i, z i • A p.1 j i‖ ≤ ∑ i, ‖A p.1 j i‖ * ‖z‖
      refine norm_sum_le_of_le _ fun i _ => ?_
      --> i : ι;  x✝ : i ∈ univ  ⊢ ‖z i • A p.1 j i‖ ≤ ‖A p.1 j i‖ * ‖z‖
      rw [norm_smul, mul_comm]
      --> ⊢ ‖A p.1 j i‖ * ‖z i‖ ≤ ‖A p.1 j i‖ * ‖z‖
      gcongr
      --> ⊢ ‖z i‖ ≤ ‖z‖
      exact norm_le_pi_norm z i
    linarith [(Real.le_norm_self _).trans ((norm_le_pi_norm _ c).trans (norm_add_le p.2 (∑ i, z i • A p.1 j i)))]

theorem le_PhiN (hw : 0 < w) {A : ℕ → ι → C → ℝ} (hj : j ≤ K) (hA : ∀ l, j ≤ l → A l = 0) (y : C → ℝ) (c : C) :
    y c ≤ PhiN K w A j y := by
  induction hj using Nat.decreasingInduction with
  --> hA : ∀ (l : ℕ), K ≤ l → A l = 0  ⊢ y c ≤ PhiN K w A K y
  | self => rw [PhiN_self]; /-> ⊢ y c ≤ lse ((↑K + 1) * w) y -/ exact le_lse (by positivity) y c
  | of_succ j hj ih =>
    --> hj : j < K;  ih : (∀ (l : ℕ), j + 1 ≤ l → A l = 0) → y c ≤ PhiN K w A (j + 1) y
    have m0 := hw.trans_le (le_level hw j)
    --> m0 : 0 < (↑j + 1) * w
    simpa [PhiN_step hj, chN, htN, hA j le_rfl, mul_div_cancel_left₀ _ m0.ne'] using ih fun l hl => hA l (by omega)

theorem integral_le_PhiN (hw : 0 < w) (hK : 0 < K) {A : ℕ → ι → C → ℝ} (hA : ∀ l, 1 ≤ l → A l = 0) (y : C → ℝ) :
    ∫ z, ⨆ c, y c + ∑ i, z i * A 0 i c ∂piG ι ≤ PhiN K w A 0 y := by
  rw [PhiN_step hK, chN, le_div_iff₀' (by positivity), Real.le_log_iff_exp_le (htN_pos lg_PhiN), ← integral_const_mul]
  --> ⊢ Real.exp (∫ (a : ι → ℝ), (↑0 + 1) * w * ⨆ c, y c + ∑ i, a i * A 0 i c ∂piG ι) ≤ htN (A 0) (fun y => Real.exp ((↑0 + 1) * w * PhiN K w A (0 + 1) y)) y
  refine le_trans eg_exp_integral_le (eg_integral_mono fun z => ?_)
  --> z : ι → ℝ  ⊢ Real.exp ((↑0 + 1) * w * ⨆ c, y c + ∑ i, z i * A 0 i c) ≤ … (y + ∑ i, z i • A 0 i)
  refine Real.exp_le_exp.2 (mul_le_mul_of_nonneg_left ?_ (by positivity))
  --> ⊢ ⨆ c, y c + ∑ i, z i * A 0 i c ≤ PhiN K w A (0 + 1) (y + ∑ i, z i • A 0 i)
  exact ciSup_le fun c => by simpa using le_PhiN hw hK hA (y + ∑ i, z i • A 0 i) c

end SG.UND

end

end

section -- SG.UND.Max


/-! The maximum principle. -/

noncomputable section

open Finset Filter Topology

namespace SG.UND

def box (R : ℝ) : Set (ℝ × (Fin 2 → ℕ → ℝ)) := Set.Icc (0, 0) (1, fun _ _ => R)

theorem mem_box {R b : ℝ} {a : Fin 2 → ℕ → ℝ} :
    (b, a) ∈ box R ↔ (0 ≤ b ∧ ∀ s l, 0 ≤ a s l) ∧ b ≤ 1 ∧ ∀ s l, a s l ≤ R := Iff.rfl

theorem bump_mem_box {R b t : ℝ} {a : Fin 2 → ℕ → ℝ} (h : (b, a) ∈ box R) {s : Fin 2} {j : ℕ}
    (h0 : 0 ≤ a s j + t) (h1 : a s j + t ≤ R) : (b, bump a s j t) ∈ box R := by
  rw [mem_box] at h ⊢
  --> h : (0 ≤ b ∧ ∀ (s : Fin 2) (l : ℕ), 0 ≤ a s l) ∧ b ≤ 1 ∧ ∀ (s : Fin 2) (l : ℕ), a s l ≤ R
  --> ⊢ (0 ≤ b ∧ ∀ (s_1 : Fin 2) (l : ℕ), 0 ≤ bump a s j t s_1 l) ∧ b ≤ 1 ∧ ∀ (s_1 : Fin 2) (l : ℕ), bump a s j t s_1 l ≤ R
  simp only [bump, mul_ite, mul_one, mul_zero]
  --> ⊢ (0 ≤ b ∧ ∀ (s_1 : Fin 2) (l : ℕ), 0 ≤ a s_1 l + if s_1 = s then if l = j then t else 0 else 0) ∧ b ≤ 1 ∧ ∀ (s_1 : Fin 2) (l : ℕ), (a s_1 l + if s_1 = s then if l = j then t else 0 else 0) ≤ R
  grind

variable {K n : ℕ} {w ε η D R b : ℝ} {p qs a r : Fin 2 → ℕ → ℝ} {c : ℕ → ℝ} {F : ℝ → (Fin 2 → ℕ → ℝ) → ℝ}

theorem Local.stationary (L : Local K w n F b a r c) (hK : 0 < K) (hw : 0 < w) (hε : 0 < ε)
    (hp : ∀ s l, 0 ≤ p s l) (hθ : (b, a) ∈ box R)
    (hmax : ∀ b' a', (b', a') ∈ box R → F b' a' - tst K w ε D p qs b' a' ≤ F b a - tst K w ε D p qs b a)
    (s : Fin 2) {j : ℕ} (hj : j < K) (hR : a s j < R) :
    lam s * (a s j * susc K w (pen K (p s) (qs s) b (a s)) j - ε) =
      lam s * a s j * susc K w (fun l => r s (l + 1)) j ∧ ε ≤ a s j * w * K ∧
      ∑ l ∈ Ico j K, pen K (p s) (qs s) b (a s) l ≤ ∑ l ∈ Ico j K, r s (l + 1) := by
  have a0 : 0 ≤ a s j := hθ.1.2 s j
  have hl := one_le_lam s
  --> hl : 1 ≤ lam s
  have hd := hasDerivAt_tst_a w ε hK D p qs b a s hj 0
  --> hd : HasDerivAt (fun t => tst K w ε D p qs b (bump a s j t)) (lam s * ((a s j + 0) * susc K w (pen K (p s) (qs s) b (bump a s j 0 s)) j - ε)) 0
  rw [bump_zero, add_zero] at hd
  --> hd : HasDerivAt … (lam s * (a s j * susc K w (pen K (p s) (qs s) b (a s)) j - ε)) 0
  have h (t) (h0 : 0 ≤ a s j + t) (h1 : a s j + t ≤ R) :
      t * (lam s * a s j * susc K w (fun l => r s (l + 1)) j) ≤
        tst K w ε D p qs b (bump a s j t) - tst K w ε D p qs b (bump a s j 0) := by
    rw [bump_zero]
    --> ⊢ … ≤ tst K w ε D p qs b (bump a s j t) - tst K w ε D p qs b a
    linarith [L.sub_a s j hj t, hmax _ _ (bump_mem_box hθ h0 h1)]
  have h1 := le_of_right hd (sub_pos.2 hR) fun t _ _ => h t (by linarith) (by linarith)
  --> h1 : lam s * a s j * susc K w (fun l => r s (l + 1)) j ≤ lam s * (a s j * susc K w (pen K (p s) (qs s) b (a s)) j - ε)
  have a1 : 0 < a s j := a0.lt_of_ne fun e => by rw [← e] at h1; /-> h1 : lam s * 0 * susc K w (fun l => r s (l + 1)) j ≤ lam s * (0 * susc K w (pen K (p s) (qs s) b (a s)) j - ε);  e : 0 = a s j  ⊢ False -/ nlinarith
  have h2 := (le_of_left hd (neg_neg_of_pos a1) fun t _ _ => h t (by linarith) (by linarith)).antisymm h1
  --> h2 : lam s * (a s j * susc K w (pen K (p s) (qs s) b (a s)) j - ε) = lam s * a s j * susc K w (fun l => r s (l + 1)) j
  have h3 : a s j * w * (∑ l ∈ Ico j K, r s (l + 1) - ∑ l ∈ Ico j K, pen K (p s) (qs s) b (a s) l) = ε := by
    apply mul_left_cancel₀ (show lam s ≠ 0 by linarith)
    --> ⊢ lam s * (a s j * w * (∑ l ∈ Ico j K, r s (l + 1) - ∑ l ∈ Ico j K, pen K (p s) (qs s) b (a s) l)) = lam s * ε
    unfold susc at h2
    --> h2 : lam s * (a s j * ((↑K + 1) * w - w * ∑ l ∈ Ico j K, pen K (p s) (qs s) b (a s) l) - ε) = lam s * a s j * ((↑K + 1) * w - w * ∑ l ∈ Ico j K, (fun l => r s (l + 1)) l)
    linarith
  have aw := mul_pos a1 hw
  --> aw : 0 < a s j * w
  refine ⟨h2, ?_, by nlinarith⟩
  --> ⊢ ε ≤ a s j * w * ↑K
  rw [← h3, ← sum_sub_distrib]
  --> ⊢ a s j * w * ∑ x ∈ Ico j K, (r s (x + 1) - pen K (p s) (qs s) b (a s) x) ≤ a s j * w * ↑K
  refine mul_le_mul_of_nonneg_left ((sum_le_sum (g := fun _ => 1) fun l _ => ?_).trans (by simp)) aw.le
  --> l : ℕ;  x✝ : l ∈ Ico j K  ⊢ r s (l + 1) - pen K (p s) (qs s) b (a s) l ≤ 1
  unfold pen
  --> ⊢ r s (l + 1) - (p s l + Real.exp (↑K * gap (qs s) b (a s) l)) ≤ 1
  linarith [L.r_le s (l + 1), hp s l, Real.exp_pos (K * gap (qs s) b (a s) l)]

theorem Local.synced (L : Local K w n F b a r c) (hK : 0 < K) (hn : 0 < n) (hw : 0 < w) {M : ℝ} (hM : 0 < M)
    (ha : ∀ j < K, 36 * K ≤ w ^ 2 * M * a 0 j)
    (h : ∀ j < K, ∀ t, |t| = M / n →
      F b (bump a 0 j t) - F b a - t * (lam 0 * a 0 j * susc K w (fun l => r 0 (l + 1)) j) ≤ 1 / (w * M) * |t|) :
    ∀ k < K, r 0 (k + 1) * r 1 k - 1 / K ≤ c (k + 1) := by
  intro k hk
  --> k : ℕ;  hk : k < K
  obtain ⟨E, EK, hc, hE⟩ := L.sync k hk
  --> E : ℕ → ℝ;  EK : E K = 0;  hc : r 0 (k + 1) * r 1 k - 6 * (E k - E (k + 1)) ≤ c (k + 1)
  --> hE : ∀ (j : ℕ), k ≤ j → j < K → ∀ (t : ℝ), w ^ 2 * ↑n * t * a 0 j * E j ≤ Real.exp (w * ↑n * (F b (bump a 0 j t) - F b a - t * (lam 0 * a 0 j * susc K w (fun l => r 0 (l + 1)) j)))
  have K0 : (0 : ℝ) < K := by positivity
  have h1 (j) (hkj : k ≤ j) (hj : j ≤ K) : 12 * |E j| ≤ 1 / K := by
    rcases hj.eq_or_lt with rfl | hj
    --> L : Local j w n F b a r c;  hK : 0 < j;  ha : ∀ j_1 < j, 36 * ↑j ≤ w ^ 2 * M * a 0 j_1
    --> h : ∀ j_1 < j, ∀ (t : ℝ), |t| = M / ↑n → F b (bump a 0 j_1 t) - F b a - t * (lam 0 * a 0 j_1 * susc j w (fun l => r 0 (l + 1)) j_1) ≤ 1 / (w * M) * |t|
    --> hk : k < j;  EK : E j = 0
    --> hE : ∀ (j_1 : ℕ), k ≤ j_1 → j_1 < j → ∀ (t : ℝ), w ^ 2 * ↑n * t * a 0 j_1 * E j_1 ≤ Real.exp (w * ↑n * (F b (bump a 0 j_1 t) - F b a - t * (lam 0 * a 0 j_1 * susc j w (fun l => r 0 (l + 1)) j_1)))
    --> K0 : 0 < ↑j;  hj : j ≤ j  ⊢ 12 * |E j| ≤ 1 / ↑j
    · simp [EK]
    --> hj : j < K
    have h2 (x : ℝ) (hx : |x| = 1) : w ^ 2 * M * a 0 j * (x * E j) ≤ 3 := by
      have e : |x * (M / n)| = M / n := by rw [abs_mul, hx, one_mul, abs_of_pos (by positivity)]
      refine le_trans (le_of_eq (by field_simp)) (((hE j hkj hj (x * (M / n))).trans
        (Real.exp_le_exp.2 ?_)).trans Real.exp_one_lt_three.le)
      --> ⊢ w * ↑n * (F b (bump a 0 j (x * (M / ↑n))) - F b a - x * (M / ↑n) * (lam 0 * a 0 j * susc K w (fun l => r 0 (l + 1)) j)) ≤ 1
      refine (mul_le_mul_of_nonneg_left (h j hj _ e) (by positivity)).trans_eq ?_
      --> ⊢ w * ↑n * (1 / (w * M) * |x * (M / ↑n)|) = 1
      rw [e]
      --> ⊢ w * ↑n * (1 / (w * M) * (M / ↑n)) = 1
      field_simp
    have h3 : w ^ 2 * M * a 0 j * |E j| ≤ 3 := by
      rcases abs_choice (E j) with e | e <;> rw [e]
      --> e : |E j| = E j  ⊢ w ^ 2 * M * a 0 j * E j ≤ 3
      · simpa using h2 1 (by simp)
      --> e : |E j| = -E j  ⊢ w ^ 2 * M * a 0 j * -E j ≤ 3
      · simpa using h2 (-1) (by simp)
    rw [le_div_iff₀ K0]
    --> ⊢ 12 * |E j| * ↑K ≤ 1
    nlinarith [ha j hj, abs_nonneg (E j)]
  linarith [h1 k le_rfl hk.le, h1 (k + 1) (by omega) hk, le_abs_self (E k), neg_abs_le (E (k + 1))]

theorem Local.time (L : Local K w n F b a r c) (hK : 0 < K) (hθ : (b, a) ∈ box R) (hb : 0 < b)
    (hmax : ∀ b' a', (b', a') ∈ box R → F b' a' - tst K w ε D p qs b' a' ≤ F b a - tst K w ε D p qs b a) :
    D - ∑ s, lam s / 2 * w * ∑ l ∈ range K, pen K (p s) (qs s) b (a s) l * qs s l ≤
      susc K w (fun l => c (l + 1)) 0 := by
  refine le_of_mul_le_mul_left (le_of_left (hasDerivAt_tst_b w ε hK D p qs b a) (neg_neg_of_pos hb)
    fun t h0 h1 => ?_) (by positivity)
  --> t : ℝ;  h0 : -b < t;  h1 : t < 0
  --> ⊢ t * (2 * b * susc K w (fun l => c (l + 1)) 0) ≤ tst K w ε D p qs (b + t) a - tst K w ε D p qs (b + 0) a
  rw [add_zero]
  --> ⊢ t * (2 * b * susc K w (fun l => c (l + 1)) 0) ≤ tst K w ε D p qs (b + t) a - tst K w ε D p qs b a
  have b1 : b ≤ 1 := hθ.2.1
  linarith [L.sub_b t, hmax (b + t) a (mem_box.2 ⟨⟨by linarith, hθ.1.2⟩, by linarith, hθ.2.2⟩)]

theorem tst_uniform (hK : 0 < K) (w ε D R M : ℝ) (p qs : Fin 2 → ℕ → ℝ) {e : ℝ} (he : 0 < e) :
    ∀ᶠ n : ℕ in atTop, ∀ j ∈ range K, ∀ t : ℝ, |t| = M / n → ∀ b a, (b, a) ∈ box R →
      tst K w ε D p qs b (bump a 0 j t) - tst K w ε D p qs b a -
        t * (lam 0 * (a 0 j * susc K w (pen K (p 0) (qs 0) b (a 0)) j - ε)) ≤ e * |t| := by
  rw [eventually_all_finset]
  --> ⊢ ∀ i ∈ range K, ∀ᶠ (x : ℕ) in atTop, ∀ (t : ℝ), |t| = M / ↑x → ∀ (b : ℝ) (a : Fin 2 → ℕ → ℝ), (b, a) ∈ box R → tst K w ε D p qs b (bump a 0 i t) - tst K w ε D p qs b a - t * (lam 0 * (a 0 i * susc K w (pen K (p 0) (qs 0) b (a 0)) i - ε)) ≤ e * |t|
  intro j hj
  --> j : ℕ;  hj : j ∈ range K
  --> ⊢ ∀ᶠ (x : ℕ) in atTop, ∀ (t : ℝ), |t| = M / ↑x → ∀ (b : ℝ) (a : Fin 2 → ℕ → ℝ), (b, a) ∈ box R → tst K w ε D p qs b (bump a 0 j t) - tst K w ε D p qs b a - t * (lam 0 * (a 0 j * susc K w (pen K (p 0) (qs 0) b (a 0)) j - ε)) ≤ e * |t|
  have h := uniform_deriv (S := box R) isCompact_Icc
    (fun θ t => hasDerivAt_tst_a w ε hK D p qs θ.1 θ.2 0 (mem_range.1 hj) t)
    (by unfold susc pen gap cum bump; fun_prop) he
  --> h : ∀ᶠ (t : ℝ) in 𝓝 0, ∀ x ∈ box R, tst K w ε D p qs x.1 (bump x.2 0 j t) - tst K w ε D p qs x.1 (bump x.2 0 j 0) - t * (lam 0 * ((x.2 0 j + 0) * susc K w (pen K (p 0) (qs 0) x.1 (bump x.2 0 j 0 0)) j - ε)) ≤ e * |t|
  obtain ⟨δ, hδ, h⟩ := Metric.eventually_nhds_iff.1 h
  --> δ : ℝ;  hδ : δ > 0
  --> h : ∀ ⦃y : ℝ⦄, dist y 0 < δ → ∀ x ∈ box R, tst K w ε D p qs x.1 (bump x.2 0 j y) - … - y * … ≤ e * |y|
  filter_upwards [(tendsto_const_div_atTop_nhds_zero_nat M).eventually_lt_const hδ] with n hn t ht b a hθ
  --> n : ℕ;  hn : M / ↑n < δ;  t : ℝ;  ht : |t| = M / ↑n;  b : ℝ;  a : Fin 2 → ℕ → ℝ;  hθ : (b, a) ∈ box R
  simpa only [bump_zero, add_zero] using @h t (by simpa [ht] using hn) _ hθ

theorem max_principle {C : Fin 2 → ℝ} (hK : 0 < K) (hw : 0 < w) (hη : 0 ≤ η) (hm : ∀ s, Monotone (p s))
    (hp : ∀ s l, 0 ≤ p s l ∧ p s l < 1) (q0 : ∀ l, qs 0 l = 2 * (p 1 l + η)) (q1 : ∀ l, qs 1 l = p 0 l + η)
    (hT : ∀ s, Tangent K w (qs s) (p s) (C s)) (model : ∀ n, 0 < n → ∃ F, Model K w n F) :
    ∀ᶠ n : ℕ in atTop,
      gaussBest n / n ≤ C 0 + 2 * C 1 + (K + 10) * w + w * ∑ l ∈ range K, (p 0 l * p 1 l + 2 * η) := by
  have p0 (s l) := (hp s l).1
  --> p0 : ∀ (s : Fin 2) (l : ℕ), 0 ≤ p s l
  have hq : ∀ s l, 0 ≤ qs s l :=
    Fin.forall_fin_two.2 ⟨fun l => by linarith [q0 l, p0 1 l], fun l => by linarith [q1 l, p0 0 l]⟩
  obtain ⟨D, hD⟩ : ∃ D, D = (K + 4) * w + w * ∑ l ∈ range K, (p 0 l * p 1 l + 2 * η) := ⟨_, rfl⟩
  have D0 : 0 ≤ D := hD ▸ add_nonneg (by positivity) (mul_nonneg hw.le
    (sum_nonneg fun l _ => by nlinarith [p0 0 l, p0 1 l]))
  obtain ⟨κ, hκ, hpκ⟩ : ∃ κ > 0, ∀ s, ∀ l < K, κ ≤ w * (1 - p s l) := by
    refine ⟨w * (1 - max (p 0 K) (p 1 K)), mul_pos hw (by simp [hp]), fun s l hl => ?_⟩
    --> s : Fin 2;  l : ℕ;  hl : l < K  ⊢ w * (1 - max (p 0 K) (p 1 K)) ≤ w * (1 - p s l)
    gcongr
    --> ⊢ p s l ≤ max (p 0 K) (p 1 K)
    refine (hm s hl.le).trans ?_
    --> ⊢ p s K ≤ max (p 0 K) (p 1 K)
    fin_cases s <;> simp
  obtain ⟨R, R0, hR⟩ : ∃ R > w, 2 + 3 * (K + 1) / w + 3 / 2 * (K * (4 / κ)) - C 0 - 2 * C 1 < R :=
    ((eventually_gt_atTop _).and (eventually_gt_atTop _)).exists
  have R1 := hw.trans R0
  --> R1 : 0 < R
  obtain ⟨ε, ε0, ε1, εR⟩ : ∃ ε > 0, ε ≤ 1 ∧ ε * R = w :=
    ⟨w / R, by positivity, (div_le_one R1).2 R0.le, by field_simp⟩
  obtain ⟨M, M0, hM⟩ : ∃ M > 0, w * M * ε = 36 * K ^ 2 := ⟨36 * K ^ 2 / (w * ε), by positivity, by field_simp⟩
  have lim := tendsto_const_div_atTop_nhds_zero_nat M
  --> lim : Tendsto (fun n => M / ↑n) atTop (𝓝 0)
  filter_upwards [eventually_gt_atTop 0, tst_uniform hK w ε D R M p qs (e := 1 / (w * M)) (by positivity),
    lim.eventually_lt_const one_pos, lim.eventually_lt_const (show 0 < ε / (w * K) by positivity)]
    with n hn hu hn1 hn2
  --> n : ℕ;  hn : 0 < n
  --> hu : ∀ j ∈ range K, ∀ (t : ℝ), |t| = M / ↑n → ∀ (b : ℝ) (a : Fin 2 → ℕ → ℝ), (b, a) ∈ box R → tst K w ε D p qs b (bump a 0 j t) - tst K w ε D p qs b a - t * (lam 0 * (a 0 j * susc K w (pen K (p 0) (qs 0) b (a 0)) j - ε)) ≤ 1 / (w * M) * |t|
  --> hn1 : M / ↑n < 1;  hn2 : M / ↑n < ε / (w * ↑K)
  obtain ⟨F, hF⟩ := model n hn
  --> F : ℝ → (Fin 2 → ℕ → ℝ) → ℝ;  hF : Model K w n F
  by_contra! hgt
  --> hgt : C 0 + 2 * C 1 + (↑K + 10) * w + w * ∑ l ∈ range K, (p 0 l * p 1 l + 2 * η) < gaussBest n / ↑n
  --> ⊢ False
  have h10 : (1, 0) ∈ box R := mem_box.2 (by simp [R1.le])
  obtain ⟨⟨b, a⟩, hθ, hmax⟩ := IsCompact.exists_isMaxOn (s := box R) isCompact_Icc ⟨_, h10⟩
    (f := fun θ => F θ.1 θ.2 - tst K w ε D p qs θ.1 θ.2)
    (hF.cont.sub (by unfold tst tst1 gap cum; fun_prop)).continuousOn
  --> b : ℝ;  a : Fin 2 → ℕ → ℝ;  hθ : (b, a) ∈ box R
  --> hmax : IsMaxOn (fun θ => F θ.1 θ.2 - tst K w ε D p qs θ.1 θ.2) (box R) (b, a)
  replace hmax : ∀ b' a', (b', a') ∈ box R → F b' a' - tst K w ε D p qs b' a' ≤ F b a - tst K w ε D p qs b a :=
    fun _ _ h => hmax h
  obtain ⟨⟨b0, a0⟩, b1, -⟩ := mem_box.1 hθ
  --> b0 : 0 ≤ b;  a0 : ∀ (s : Fin 2) (l : ℕ), 0 ≤ a s l;  b1 : b ≤ 1
  have big : C 0 + 2 * C 1 + w < F b a - tst K w ε D p qs b a := by
    linarith [hmax _ _ h10, hF.top, tst_top w ε hK D p qs]
  simp only [tst, Fin.sum_univ_two, lam_zero, lam_one] at big
  --> big : C 0 + 2 * C 1 + w < F b a - (1 / 2 * tst1 K w ε (p 0) (qs 0) b (a 0) + 2 / 2 * tst1 K w ε (p 1) (qs 1) b (a 1) + b ^ 2 * D)
  have small : ∑ j ∈ range K, a 0 j + 2 * ∑ j ∈ range K, a 1 j < R - 1 := by
    have b2 : b ^ 2 ≤ 1 := pow_le_one₀ b0 b1
    have h1 (s) := tst1_coercive hw ε1 hκ (p0 s) (hpκ s) (hq s) b2 (a0 s)
    --> h1 : ∀ (s : Fin 2), ∑ j ∈ range K, a s j ^ 2 * ((↑j + 1) * w) + 2 * ∑ j ∈ range K, a s j ≤ tst1 K w ε (p s) (qs s) b (a s) + ↑K * (4 / κ)
    have h2 := hF.apriori b a
    --> h2 : F b a ≤ 1 + 3 * (↑K + 1) / w + w * b ^ 2 + ∑ s, lam s / 2 * ∑ j ∈ range K, a s j ^ 2 * ((↑j + 1) * w)
    simp only [Fin.sum_univ_two, lam_zero, lam_one] at h2
    --> h2 : F b a ≤ 1 + 3 * (↑K + 1) / w + w * b ^ 2 + (1 / 2 * ∑ j ∈ range K, a 0 j ^ 2 * ((↑j + 1) * w) + 2 / 2 * ∑ j ∈ range K, a 1 j ^ 2 * ((↑j + 1) * w))
    linarith [h1 0, h1 1, mul_nonneg (sq_nonneg b) D0, mul_le_of_le_one_right hw.le b2]
  have aR (s j) (hj : j < K) : a s j < R - 1 := by
    have h (s) : a s j ≤ ∑ j ∈ range K, a s j := single_le_sum (fun j _ => a0 s j) (mem_range.2 hj)
    revert s
    --> ⊢ ∀ (s : Fin 2), a s j < R - 1
    refine Fin.forall_fin_two.2 ⟨?_, ?_⟩ <;> linarith [h 0, h 1, a0 0 j, a0 1 j]
  rcases b0.eq_or_lt with rfl | bpos
  --> hθ : (0, a) ∈ box R
  --> hmax : ∀ (b' : ℝ) (a' : Fin 2 → ℕ → ℝ), (b', a') ∈ box R → F b' a' - tst K w ε D p qs b' a' ≤ F 0 a - tst K w ε D p qs 0 a
  --> b0 : 0 ≤ 0;  b1 : 0 ≤ 1
  --> big : C 0 + 2 * C 1 + w < F 0 a - (1 / 2 * tst1 K w ε (p 0) (qs 0) 0 (a 0) + 2 / 2 * tst1 K w ε (p 1) (qs 1) 0 (a 1) + 0 ^ 2 * D)
  · have h1 (s) := tst1_zero (ε := ε) hK hw (hp s) (hT s) (a s)
    --> h1 : ∀ (s : Fin 2), Phi ((↑K + 1) * w) (fun j => (↑j + 1) * w) (cum (a s)) K 0 (1 / 4) ≤ C s + tst1 K w ε (p s) (qs s) 0 (a s) / 2 + ε * ∑ j ∈ range K, a s j
    simp only [hF.zero a a0, Fin.sum_univ_two, lam_zero, lam_one] at big
    --> big : C 0 + 2 * C 1 + w < 1 * Phi ((↑K + 1) * w) (fun j => (↑j + 1) * w) (cum (a 0)) K 0 (1 / 4) + 2 * Phi ((↑K + 1) * w) (fun j => (↑j + 1) * w) (cum (a 1)) K 0 (1 / 4) - …
    linarith [h1 0, h1 1, mul_lt_mul_of_pos_left small ε0]
  --> bpos : 0 < b
  obtain ⟨r, c, L⟩ := hF.loc b a
  --> r : Fin 2 → ℕ → ℝ;  c : ℕ → ℝ;  L : Local K w n F b a r c
  have st (s j) (hj : j < K) := L.stationary hK hw ε0 p0 hθ hmax s hj (by linarith [aR s j hj])
  --> st : ∀ (s : Fin 2), ∀ j < K, lam s * (a s j * susc K w (pen K (p s) (qs s) b (a s)) j - ε) = lam s * a s j * susc K w (fun l => r s (l + 1)) j ∧ ε ≤ a s j * w * ↑K ∧ ∑ l ∈ Ico j K, pen K (p s) (qs s) b (a s) l ≤ ∑ l ∈ Ico j K, r s (l + 1)
  have sy := L.synced hK hn hw M0
    (fun j hj => le_of_mul_le_mul_right (a := (K : ℝ))
      (by linarith [mul_le_mul_of_nonneg_left (st 0 j hj).2.1 (mul_pos hw M0).le]) (by positivity))
    (fun j hj t ht => by
      --> j : ℕ;  hj : j < K;  t : ℝ;  ht : |t| = M / ↑n
      --> ⊢ F b (bump a 0 j t) - F b a - t * (lam 0 * a 0 j * susc K w (fun l => r 0 (l + 1)) j) ≤ 1 / (w * M) * |t|
      have h1 := hu j (mem_range.2 hj) t ht b a hθ
      --> h1 : tst K w ε D p qs b (bump a 0 j t) - tst K w ε D p qs b a - t * (lam 0 * (a 0 j * susc K w (pen K (p 0) (qs 0) b (a 0)) j - ε)) ≤ 1 / (w * M) * |t|
      rw [(st 0 j hj).1] at h1
      --> h1 : … - t * (lam 0 * a 0 j * susc K w (fun l => r 0 (l + 1)) j) ≤ 1 / (w * M) * |t|
      have h2 : ε / (w * K) ≤ a 0 j := by
        rw [div_le_iff₀ (by positivity)]
        --> ⊢ ε ≤ a 0 j * (w * ↑K)
        linarith [(st 0 j hj).2.1]
      have h3 := abs_le.1 ht.le
      --> h3 : -(M / ↑n) ≤ t ∧ t ≤ M / ↑n
      linarith [hmax b (bump a 0 j t) (bump_mem_box hθ (by linarith) (by linarith [aR 0 j hj]))])
  --> sy : ∀ k < K, r 0 (k + 1) * r 1 k - 1 / ↑K ≤ c (k + 1)
  have h1 := ham_ineq (P := fun s => pen K (p s) (qs s) b (a s)) hη L.r_mono L.r_nonneg L.r_le hm p0
    (fun s l => le_add_of_nonneg_right (Real.exp_pos _).le)
    (fun s j hj => hj.eq_or_lt.elim (fun e => by simp [e]) fun hj => (st s j hj).2.2) sy
  --> h1 : ∑ l ∈ range K, pen K (p 0) (qs 0) b (a 0) l * (p 1 l + η) + ∑ l ∈ range K, pen K (p 1) (qs 1) b (a 1) l * (p 0 l + η) ≤ ∑ l ∈ range K, c (l + 1) + ∑ l ∈ range K, (p 0 l * p 1 l + 2 * η) + 2
  have h2 := L.time hK hθ bpos hmax
  --> h2 : D - ∑ s, lam s / 2 * w * ∑ l ∈ range K, pen K (p s) (qs s) b (a s) l * qs s l ≤ susc K w (fun l => c (l + 1)) 0
  simp only [Fin.sum_univ_two, lam_zero, lam_one, q0, q1, susc, ← range_eq_Ico, mul_left_comm _ (2 : ℝ),
    ← mul_sum] at h2
  --> h2 : D - (2 * (1 / 2 * w * ∑ i ∈ range K, pen K (p 0) (qs 0) b (a 0) i * (p 1 i + η)) + 2 / 2 * w * ∑ x ∈ range K, pen K (p 1) (qs 1) b (a 1) x * (p 0 x + η)) ≤ (↑K + 1) * w - w * ∑ x ∈ range K, c (x + 1)
  linarith [mul_le_mul_of_nonneg_left h1 hw.le]

end SG.UND

end

end

section -- SG.UND.Main




/-! The enriched free energy of the bipartite model, and the upper bound. -/

noncomputable section

open Finset MeasureTheory

namespace SG.UND

open Problem (sign)

def ker {N : ℕ} (σ σ' : Fin N → Bool) : ℝ := (∑ i, sign (σ i) * sign (σ' i)) / N

section ker
variable {C : Type} [Fintype C] {N M : ℕ}

theorem ker_self (hN : 0 < N) (σ : Fin N → Bool) : ker σ σ = 1 := by
  have (b : Bool) : sign b * sign b = 1 := by cases b <;> simp [sign]
  simp [ker, this, hN.ne']

theorem ker_comm (σ σ' : Fin N → Bool) : ker σ σ' = ker σ' σ := by simp only [ker, mul_comm]

theorem abs_ker (σ σ' : Fin N → Bool) : |ker σ σ'| ≤ 1 := by
  have (b : Bool) : |sign b| = 1 := by cases b <;> simp [sign]
  rw [ker, abs_div]
  --> ⊢ |∑ i, sign (σ i) * sign (σ' i)| / |↑N| ≤ 1
  exact div_le_one_of_le₀ ((abs_sum_le_sum_abs _ _).trans (by simp [this])) (abs_nonneg _)

theorem quad_ker (σ : C → Fin N → Bool) (p : C → ℝ) :
    quad (fun c d => ker (σ c) (σ d)) p = (∑ i, (∑ c, sign (σ c i) * p c) ^ 2) / N := by
  simp only [sq, sum_mul_sum]
  --> ⊢ quad (fun c d => ker (σ c) (σ d)) p = (∑ x, ∑ i, ∑ j, sign (σ i x) * p i * (sign (σ j x) * p j)) / ↑N
  simp only [quad, ker, sum_div, sum_mul]
  --> ⊢ ∑ x, ∑ x_1, ∑ i, sign (σ x i) * sign (σ x_1 i) / ↑N * (p x * p x_1) = ∑ x, ∑ x_1, ∑ i, sign (σ x_1 x) * p x_1 * (sign (σ i x) * p i) / ↑N
  rw [sum_comm_cycle]
  --> ⊢ ∑ z, ∑ x, ∑ y, sign (σ x z) * sign (σ y z) / ↑N * (p x * p y) = …
  exact sum_congr rfl fun _ _ => sum_congr rfl fun _ _ => sum_congr rfl fun _ _ => by ring

theorem quad_ker_nonneg (σ : C → Fin N → Bool) (p : C → ℝ) : 0 ≤ quad (fun c d => ker (σ c) (σ d)) p := by
  rw [quad_ker]
  --> ⊢ 0 ≤ (∑ i, (∑ c, sign (σ c i) * p c) ^ 2) / ↑N
  positivity

theorem ker_sync (σ : C → Fin N → Bool) (τ : C → Fin M → Bool) (p p' : C → ℝ) :
    quad (fun c d => (2 * ∑ e, ker (τ c) (τ e) * p' e - quad (fun c d => ker (τ c) (τ d)) p') * ker (σ c) (σ d)) p ≤
      quad (fun c d => ker (σ c) (σ d) * ker (τ c) (τ d)) p := by
  obtain ⟨b, hb⟩ : ∃ b : Fin M → ℝ, ∀ j, ∑ e, sign (τ e j) * p' e = b j := ⟨_, fun _ => rfl⟩
  obtain ⟨x, hx⟩ : ∃ x : C → ℝ, ∀ c, ∑ e, ker (τ c) (τ e) * p' e = x c := ⟨_, fun _ => rfl⟩
  have e1 (c) : x c = (∑ j, sign (τ c j) * b j) / M := by
    simp only [← hx, ← hb, ker, sum_div, sum_mul, mul_sum]
    --> ⊢ ∑ x, ∑ i, sign (τ c i) * sign (τ x i) / ↑M * p' x = ∑ x, ∑ i, sign (τ c x) * (sign (τ i x) * p' i) / ↑M
    rw [sum_comm]
    --> ⊢ ∑ y, ∑ x, sign (τ c y) * sign (τ x y) / ↑M * p' x = ∑ x, ∑ i, sign (τ c x) * (sign (τ i x) * p' i) / ↑M
    exact sum_congr rfl fun _ _ => sum_congr rfl fun _ _ => by ring
  simp only [hx, quad_ker, hb]
  --> ⊢ quad (fun c d => (2 * x c - (∑ x, b x ^ 2) / ↑M) * ker (σ c) (σ d)) p ≤ …
  have h1 : 0 ≤ quad (fun c d => ker (σ c) (σ d) * (ker (τ c) (τ d) - x c - x d + (∑ j, b j ^ 2) / M)) p := by
    refine (sum_nonneg (s := univ) fun j _ => div_nonneg
      (quad_ker_nonneg σ fun c => (sign (τ c j) - b j) * p c) M.cast_nonneg).trans_eq ?_
    --> ⊢ ∑ i, (quad (fun c d => ker (σ c) (σ d)) fun c => (sign (τ c i) - b i) * p c) / ↑M = …
    simp only [quad, e1, ker.eq_1 (τ _), sum_div, ← sum_sub_distrib, ← sum_add_distrib, mul_sum, sum_mul]
    --> ⊢ ∑ x, ∑ x_1, ∑ i, ker (σ x_1) (σ i) * ((sign (τ x_1 x) - b x) * p x_1 * ((sign (τ i x) - b x) * p i)) / ↑M = ∑ x, ∑ x_1, ∑ i, ker (σ x) (σ x_1) * (sign (τ x i) * sign (τ x_1 i) / ↑M - sign (τ x i) * b i / ↑M - sign (τ x_1 i) * b i / ↑M + b i ^ 2 / ↑M) * (p x * p x_1)
    rw [← sum_comm_cycle]
    --> ⊢ ∑ x, ∑ y, ∑ z, ker (σ x) (σ y) * ((sign (τ x z) - b z) * p x * ((sign (τ y z) - b z) * p y)) / ↑M = …
    exact sum_congr rfl fun _ _ => sum_congr rfl fun _ _ => sum_congr rfl fun _ _ => by ring
  have h2 : quad (fun c d => ker (σ c) (σ d) * x c) p = quad (fun c d => ker (σ c) (σ d) * x d) p :=
    sum_comm.trans (sum_congr rfl fun c _ => sum_congr rfl fun d _ => by simp only [ker_comm (σ d)]; /-> c : C;  x✝¹ : c ∈ univ;  d : C;  x✝ : d ∈ univ  ⊢ ker (σ c) (σ d) * x d * (p d * p c) = ker (σ c) (σ d) * x d * (p c * p d) -/ ring)
  rw [← sub_nonneg]
  --> ⊢ 0 ≤ … - quad (fun c d => (2 * x c - (∑ x, b x ^ 2) / ↑M) * ker (σ c) (σ d)) p
  refine (add_nonneg h1 (sub_nonneg.2 h2.le)).trans_eq ?_
  --> ⊢ quad (fun c d => ker (σ c) (σ d) * (ker (τ c) (τ d) - x c - x d + (∑ j, b j ^ 2) / ↑M)) p + (quad (fun c d => ker (σ c) (σ d) * x d) p - quad (fun c d => ker (σ c) (σ d) * x c) p) = …
  simp only [quad, ← sum_sub_distrib, ← sum_add_distrib]
  --> ⊢ ∑ x_1, ∑ x_2, (ker (σ x_1) (σ x_2) * (ker (τ x_1) (τ x_2) - x x_1 - x x_2 + (∑ j, b j ^ 2) / ↑M) * (p x_1 * p x_2) + (ker (σ x_1) (σ x_2) * x x_2 * (p x_1 * p x_2) - ker (σ x_1) (σ x_2) * x x_1 * (p x_1 * p x_2))) = ∑ x_1, ∑ x_2, (ker (σ x_1) (σ x_2) * ker (τ x_1) (τ x_2) * (p x_1 * p x_2) - (2 * x x_1 - (∑ j, b j ^ 2) / ↑M) * ker (σ x_1) (σ x_2) * (p x_1 * p x_2))
  exact sum_congr rfl fun _ _ => sum_congr rfl fun _ _ => by ring

end ker

variable {n K j : ℕ} {w : ℝ}

abbrev Site (n : ℕ) := Fin n ⊕ Fin (2 * n)

def spin (i : Site n) (c : Cfg n) : ℝ := sign (Sum.elim c.1 c.2 i)

def spec : Site n → Fin 2 := Sum.elim (fun _ => 0) fun _ => 1

def feat (n : ℕ) (b : ℝ) (a : Fin 2 → ℕ → ℝ) (l : ℕ) : Site n ⊕ Fin n × Fin (2 * n) → Cfg n → ℝ
  | .inl i => fun c => a (spec i) l * spin i c
  | .inr p => fun c => (if l = 0 then b else 0) / √n * (sign (c.1 p.1) * sign (c.2 p.2))

def field (x : Site n → ℝ) (c : Cfg n) : ℝ := ∑ i, x i * spin i c

def kers (n : ℕ) : Fin 2 → Cfg n → Cfg n → ℝ := ![fun c d => ker c.1 d.1, fun c d => ker c.2 d.2]

theorem kers_self (hn : 0 < n) (s : Fin 2) (c : Cfg n) : kers n s c c = 1 := by
  fin_cases s
  --> ⊢ kers n ((fun i => i) ⟨0, ⋯⟩) c c = 1
  exacts [ker_self hn _, ker_self (by omega) c.2]

theorem abs_kers (s : Fin 2) (c d : Cfg n) : |kers n s c d| ≤ 1 := by fin_cases s <;> exact abs_ker _ _

theorem kers_psd (s : Fin 2) (p : Cfg n → ℝ) : 0 ≤ quad (kers n s) p := by
  fin_cases s
  --> ⊢ 0 ≤ quad (kers n ((fun i => i) ⟨0, ⋯⟩)) p
  exacts [quad_ker_nonneg Prod.fst p, quad_ker_nonneg Prod.snd p]

theorem feat_cov (hn : 0 < n) (b' b : ℝ) (a' a : Fin 2 → ℕ → ℝ) (l : ℕ) (c d : Cfg n) :
    ∑ i, feat n b' a' l i c * feat n b a l i d = n * (∑ s, lam s * a' s l * a s l * kers n s c d +
      2 * (if l = 0 then b' else 0) * (if l = 0 then b else 0) * (kers n 0 c d * kers n 1 c d)) := by
  have e {N} (hN : 0 < N) (σ σ' : Fin N → Bool) (x y : ℝ) :
      ∑ i, x * sign (σ i) * (y * sign (σ' i)) = x * y * (N * ker σ σ') := by
    rw [ker, mul_div_cancel₀ _ (by positivity), mul_sum]
    --> ⊢ ∑ i, x * sign (σ i) * (y * sign (σ' i)) = ∑ i, x * y * (sign (σ i) * sign (σ' i))
    exact sum_congr rfl fun _ _ => by ring
  simp only [Fintype.sum_sum_type, Fintype.sum_prod_type, feat, spec, spin, Sum.elim_inl, Sum.elim_inr,
    ← mul_assoc (_ / √n), e hn, e (show 0 < 2 * n by omega), ← sum_mul, div_mul_div_comm,
    Real.mul_self_sqrt n.cast_nonneg, Fin.sum_univ_two, kers, lam_zero, lam_one, Matrix.cons_val]
  --> ⊢ a' 0 l * a 0 l * (↑n * ker c.1 d.1) + a' 1 l * a 1 l * (↑(2 * n) * ker c.2 d.2) + ((if l = 0 then b' else 0) * if l = 0 then b else 0) / ↑n * (↑n * ker c.1 d.1) * (↑(2 * n) * ker c.2 d.2) = ↑n * (1 * a' 0 l * a 0 l * ker c.1 d.1 + 2 * a' 1 l * a 1 l * ker c.2 d.2 + … * (ker c.1 d.1 * ker c.2 d.2))
  push_cast
  --> ⊢ a' 0 l * a 0 l * (↑n * ker c.1 d.1) + a' 1 l * a 1 l * (2 * ↑n * ker c.2 d.2) + … * (2 * ↑n * ker c.2 d.2) = …
  field_simp

theorem feat_var (hn : 0 < n) (b : ℝ) (a : Fin 2 → ℕ → ℝ) (l : ℕ) (c : Cfg n) :
    ∑ i, feat n b a l i c ^ 2 = n * (∑ s, lam s * a s l ^ 2 + 2 * b ^ 2 * if l = 0 then 1 else 0) := by
  simp only [sq, feat_cov hn, kers_self hn]
  --> ⊢ ↑n * (∑ x, lam x * a x l * a x l * 1 + ((2 * if l = 0 then b else 0) * if l = 0 then b else 0) * (1 * 1)) = ↑n * (∑ x, lam x * (a x l * a x l) + 2 * (b * b) * if l = 0 then 1 else 0)
  split_ifs <;> simp [mul_assoc]

theorem pert_a (hn : 0 < n) (b : ℝ) (a : Fin 2 → ℕ → ℝ) (s : Fin 2) (j : ℕ) (t : ℝ) :
    Pert (feat n b a) (feat n b (bump a s j t)) j (n * t * (lam s * a s j)) (kers n s) := by
  refine ⟨fun l hl => ?_, fun c d => ?_, kers_self hn s⟩
  --> l : ℕ;  hl : l ≠ j  ⊢ feat n b (bump a s j t) l = feat n b a l
  · ext (i | i) c <;> simp [feat, bump, hl]
  --> c d : Cfg n
  --> ⊢ ∑ i, (feat n b (bump a s j t) j i c - feat n b a j i c) * feat n b a j i d = ↑n * t * (lam s * a s j) * kers n s c d
  · simp only [sub_mul, sum_sub_distrib, feat_cov hn]
    --> ⊢ ↑n * (∑ s_1, lam s_1 * bump a s j t s_1 j * a s_1 j * kers n s_1 c d + ((2 * if j = 0 then b else 0) * if j = 0 then b else 0) * (kers n 0 c d * kers n 1 c d)) - ↑n * (∑ s, lam s * a s j * a s j * kers n s c d + ((2 * if j = 0 then b else 0) * if j = 0 then b else 0) * (kers n 0 c d * kers n 1 c d)) = …
    fin_cases s <;> simp [bump] <;> ring

theorem pert_b (hn : 0 < n) (b : ℝ) (a : Fin 2 → ℕ → ℝ) (t : ℝ) :
    Pert (feat n b a) (feat n (b + t) a) 0 (n * t * (2 * b)) fun c d => kers n 0 c d * kers n 1 c d := by
  refine ⟨fun l hl => ?_, fun c d => ?_, by simp [kers_self hn]⟩
  --> l : ℕ;  hl : l ≠ 0  ⊢ feat n (b + t) a l = feat n b a l
  · ext (i | i) c <;> simp [feat, hl]
  --> c d : Cfg n
  --> ⊢ ∑ i, (feat n (b + t) a 0 i c - feat n b a 0 i c) * feat n b a 0 i d = ↑n * t * (2 * b) * (kers n 0 c d * kers n 1 c d)
  · simp only [sub_mul, sum_sub_distrib, feat_cov hn, if_true]
    --> ⊢ ↑n * (∑ s, lam s * a s 0 * a s 0 * kers n s c d + 2 * (b + t) * b * (kers n 0 c d * kers n 1 c d)) - ↑n * (∑ s, lam s * a s 0 * a s 0 * kers n s c d + 2 * b * b * (kers n 0 c d * kers n 1 c d)) = …
    ring

theorem integral_piG_sum {α β : Type} [Fintype α] [Fintype β] (f : (α → ℝ) → ℝ) (g : (β → ℝ) → ℝ) :
    ∫ z, f (fun i => z (.inl i)) * g (fun i => z (.inr i)) ∂piG (α ⊕ β) = (∫ z, f z ∂piG α) * ∫ z, g z ∂piG β := by
  rw [← integral_prod_mul, ← (measurePreserving_sumPiEquivProdPi fun _ : α ⊕ β => stdG).integral_comp']
  --> ⊢ … = ∫ (x : α ⊕ β → ℝ), f ((MeasurableEquiv.sumPiEquivProdPi fun x => ℝ) x).1 * g ((MeasurableEquiv.sumPiEquivProdPi fun x => ℝ) x).2 ∂Measure.pi fun x => stdG
  rfl

theorem lse_field (β : ℝ) (x : Site n → ℝ) : lse β (field x) = ∑ i, lcosh β (x i) := by
  have e (y) : 2 * Real.cosh (β * y) = ∑ b, Real.exp (β * (y * sign b)) := by simp [sign, Real.cosh_eq]; /-> ⊢ 2 * ((Real.exp (β * y) + Real.exp (-(β * y))) / 2) = Real.exp (β * y) + Real.exp (-(β * y)) -/ ring
  simp only [lse, lcosh, ← sum_div]
  --> ⊢ Real.log (∑ c, Real.exp (β * field x c)) / β = (∑ i, Real.log (2 * Real.cosh (β * x i))) / β
  rw [← Real.log_prod fun _ _ => by positivity]
  --> ⊢ Real.log (∑ c, Real.exp (β * field x c)) / β = Real.log (∏ i, 2 * Real.cosh (β * x i)) / β
  simp only [e, Fintype.prod_sum, field, mul_sum, Real.exp_sum]
  --> ⊢ Real.log (∑ x_1, ∏ x_2, Real.exp (β * (x x_2 * spin x_2 x_1))) / β = Real.log (∑ x_1, ∏ i, Real.exp (β * (x i * sign (x_1 i)))) / β
  congr 2
  --> ⊢ ∑ x_1, ∏ x_2, Real.exp (β * (x x_2 * spin x_2 x_1)) = ∑ x_1, ∏ i, Real.exp (β * (x i * sign (x_1 i)))
  exact Fintype.sum_equiv (Equiv.sumArrowEquivProdArrow _ _ _).symm _ _ fun _ => rfl

theorem PhiN_field {a : Fin 2 → ℕ → ℝ} (ha : ∀ s l, 0 ≤ a s l) (hj : j ≤ K) (x : Site n → ℝ) :
    PhiN K w (feat n 0 a) j (field x) =
      ∑ i, Phi ((K + 1) * w) (fun j => (j + 1) * w) (cum (a (spec i))) K j (x i) := by
  induction hj using Nat.decreasingInduction generalizing x with
  --> ⊢ PhiN K w (feat n 0 a) K (field x) = ∑ i, Phi ((↑K + 1) * w) (fun j => (↑j + 1) * w) (cum (a (spec i))) K K (x i)
  | self => simp only [PhiN_self, Phi_self, lse_field]
  | of_succ j hj ih =>
    --> hj : j < K
    --> ih : ∀ (x : Site n → ℝ), PhiN K w (feat n 0 a) (j + 1) (field x) = ∑ i, Phi ((↑K + 1) * w) (fun j => (↑j + 1) * w) (cum (a (spec i))) K (j + 1) (x i)
    have e (z : _ → ℝ) : field x + ∑ i, z i • feat n 0 a j i = field fun i => x i + a (spec i) j * z (.inl i) := by
      ext c
      --> c : Cfg n
      --> ⊢ (field x + ∑ i, z i • feat n 0 a j i) c = field (fun i => x i + a (spec i) j * z (Sum.inl i)) c
      rw [Fintype.sum_sum_type]
      --> ⊢ (field x + (∑ a₁, z (Sum.inl a₁) • feat n 0 a j (Sum.inl a₁) + ∑ a₂, z (Sum.inr a₂) • feat n 0 a j (Sum.inr a₂))) c = …
      simp [-Fintype.sum_sum_type, field, feat, ← sum_add_distrib]
      --> ⊢ ∑ x_1, (x x_1 * spin x_1 c + z (Sum.inl x_1) * (a (spec x_1) j * spin x_1 c)) = ∑ x_1, (x x_1 + a (spec x_1) j * z (Sum.inl x_1)) * spin x_1 c
      exact sum_congr rfl fun _ _ => by ring
    simp only [PhiN_step hj, Phi_step hj, chN, htN, e, ih, ch, ← sum_div]
    rw [← Real.log_prod fun _ _ => (heat_exp_pos).ne']
    have e' (s) : √(cum (a s) (j + 1) - cum (a s) j) = a s j := by simp [cum, sum_range_succ, ha]
    simp only [heat, e', mul_sum, Real.exp_sum, ← integral_fintype_prod_eq_prod]
    congr 2
    --> ⊢ ∫ (z : Site n ⊕ Fin n × Fin (2 * n) → ℝ), ∏ x_1, Real.exp ((↑j + 1) * w * Phi ((↑K + 1) * w) (fun j => (↑j + 1) * w) (cum (a (spec x_1))) K (j + 1) (x x_1 + a (spec x_1) j * z (Sum.inl x_1))) ∂piG (Site n ⊕ Fin n × Fin (2 * n)) = ∫ (x_1 : Site n → ℝ), ∏ i, Real.exp ((↑j + 1) * w * Phi ((↑K + 1) * w) (fun j => (↑j + 1) * w) (cum (a (spec i))) K (j + 1) (x i + a (spec i) j * x_1 i)) ∂Measure.pi fun i => stdG
    have h (f : (Site n → ℝ) → ℝ) := integral_piG_sum (β := Fin n × Fin (2 * n)) f fun _ => 1
    --> h : ∀ (f : (Site n → ℝ) → ℝ), ∫ (z : Site n ⊕ Fin n × Fin (2 * n) → ℝ), (f fun i => z (Sum.inl i)) * 1 ∂piG (Site n ⊕ Fin n × Fin (2 * n)) = (∫ (z : Site n → ℝ), f z ∂piG (Site n)) * ∫ (z : Fin n × Fin (2 * n) → ℝ), 1 ∂piG (Fin n × Fin (2 * n))
    simp only [mul_one, integral_const, probReal_univ, smul_eq_mul] at h
    --> h : ∀ (f : (Site n → ℝ) → ℝ), ∫ (z : Site n ⊕ Fin n × Fin (2 * n) → ℝ), f fun i => z (Sum.inl i) ∂piG (Site n ⊕ Fin n × Fin (2 * n)) = ∫ (z : Site n → ℝ), f z ∂piG (Site n)
    rw [← h]

def free (K : ℕ) (w : ℝ) (n : ℕ) (b : ℝ) (a : Fin 2 → ℕ → ℝ) : ℝ :=
  PhiN K w (feat n b a) 0 (field fun _ => 1 / 4) / n

theorem free_local (hK : 0 < K) (hw : 0 < w) (hn : 0 < n) (b : ℝ) (a : Fin 2 → ℕ → ℝ) :
    Local K w n (free K w n) b a (fun s => ovN K w (feat n b a) (field fun _ => 1 / 4) (kers n s))
      (ovN K w (feat n b a) (field fun _ => 1 / 4) fun c d => kers n 0 c d * kers n 1 c d) where
  r_mono s _ hj := ovN_mono (kers_psd s) hj
  r_nonneg s _ := ovN_nonneg (kers_psd s)
  r_le s _ := ovN_le_one hw (abs_kers s)
  sub_b t := by
    --> ⊢ t * (2 * b * susc K w (fun l => ovN K w (feat n b a) (field fun x => 1 / 4) (fun c d => kers n 0 c d * kers n 1 c d) (l + 1)) 0) ≤ free K w n (b + t) a - free K w n b a
    rw [free, free, ← sub_div, le_div_iff₀ (by positivity)]
    --> ⊢ … * ↑n ≤ PhiN K w (feat n (b + t) a) 0 (field fun x => 1 / 4) - PhiN K w (feat n b a) 0 (field fun x => 1 / 4)
    linarith [(pert_b hn b a t).subgrad hw hK (field fun _ => 1 / 4)]
  sub_a s j hj t := by
    --> ⊢ t * (lam s * a s j * susc K w (fun l => ovN K w (feat n b a) (field fun x => 1 / 4) (kers n s) (l + 1)) j) ≤ free K w n b (bump a s j t) - free K w n b a
    rw [free, free, ← sub_div, le_div_iff₀ (by positivity)]
    --> ⊢ … * ↑n ≤ PhiN K w (feat n b (bump a s j t)) 0 (field fun x => 1 / 4) - PhiN K w (feat n b a) 0 (field fun x => 1 / 4)
    linarith [(pert_a hn b a s j t).subgrad hw hj (field fun _ => 1 / 4)]
  sync k hk := by
    obtain ⟨E, h1, h2, h3⟩ := sync (R1 := kers n 0) hw hk (feat n b a) (field fun _ => 1 / 4) (abs_kers 1)
      (ker_sync Prod.fst Prod.snd)
    --> E : ℕ → ℝ;  h1 : E K = 0
    --> h2 : ovN K w (feat n b a) (field fun x => 1 / 4) (kers n 0) (k + 1) * ovN K w (feat n b a) (field fun x => 1 / 4) (kers n 1) k - 6 * (E k - E (k + 1)) ≤ ovN K w (feat n b a) (field fun x => 1 / 4) (fun c d => kers n 0 c d * kers n 1 c d) (k + 1)
    --> h3 : ∀ (j : ℕ), k ≤ j → j < K → ∀ (A' : ℕ → Site n ⊕ Fin n × Fin (2 * n) → Cfg n → ℝ) (ρ : ℝ), Pert (feat n b a) A' j ρ (kers n 0) → w ^ 2 * ρ * E j ≤ Real.exp (w * (PhiN K w A' 0 (field fun x => 1 / 4) - PhiN K w (feat n b a) 0 (field fun x => 1 / 4) - ρ * susc K w (fun l => ovN K w (feat n b a) (field fun x => 1 / 4) (kers n 0) (l + 1)) j))
    --> ⊢ (long)
    refine ⟨E, h1, h2, fun j hkj hj t => le_of_eq_of_le ?_ ((h3 j hkj hj _ _ (pert_a hn b a 0 j t)).trans_eq ?_)⟩
    --> j : ℕ;  hkj : k ≤ j;  hj : j < K;  t : ℝ
    --> ⊢ w ^ 2 * ↑n * t * a 0 j * E j = w ^ 2 * (↑n * t * (lam 0 * a 0 j)) * E j
    · rw [lam_zero]
      --> ⊢ w ^ 2 * ↑n * t * a 0 j * E j = w ^ 2 * (↑n * t * (1 * a 0 j)) * E j
      ring
    --> j : ℕ;  hkj : k ≤ j;  hj : j < K;  t : ℝ
    --> ⊢ Real.exp (w * (PhiN K w (feat n b (bump a 0 j t)) 0 (field fun x => 1 / 4) - PhiN K w (feat n b a) 0 (field fun x => 1 / 4) - ↑n * t * (lam 0 * a 0 j) * susc K w (fun l => ovN K w (feat n b a) (field fun x => 1 / 4) (kers n 0) (l + 1)) j)) = Real.exp (w * ↑n * (free K w n b (bump a 0 j t) - free K w n b a - t * (lam 0 * a 0 j * susc K w (fun l => ovN K w (feat n b a) (field fun x => 1 / 4) (kers n 0) (l + 1)) j)))
    · congr 1
      --> ⊢ w * … = w * ↑n * …
      unfold free
      --> ⊢ … = w * ↑n * (PhiN K w (feat n b (bump a 0 j t)) 0 (field fun x => 1 / 4) / ↑n - PhiN K w (feat n b a) 0 (field fun x => 1 / 4) / ↑n - …)
      field_simp

theorem free_model (hK : 0 < K) (hw : 0 < w) (hn : 0 < n) : Model K w n (free K w n) where
  cont := by
    --> ⊢ Continuous fun θ => free K w n θ.1 θ.2
    refine ((continuous_PhiN (A := fun θ : ℝ × (Fin 2 → ℕ → ℝ) => feat n θ.1 θ.2) hw ?_
      (fun θ => feat_var hn θ.1 θ.2) (by fun_prop) K.zero_le).comp (Continuous.prodMk_left _)).div_const _
    --> ⊢ ∀ (l : ℕ) (i : Site n ⊕ Fin n × Fin (2 * n)), Continuous fun x => feat n x.1 x.2 l i
    rintro l (i | i) <;> simp only [feat]
    --> l : ℕ;  i : Site n  ⊢ Continuous fun x c => x.2 (spec i) l * spin i c
    · fun_prop
    --> l : ℕ;  i : Fin n × Fin (2 * n)
    --> ⊢ Continuous fun x c => (if l = 0 then x.1 else 0) / √↑n * (sign (c.1 i.1) * sign (c.2 i.2))
    · split_ifs <;> fun_prop
  top := by
    --> ⊢ gaussBest n / ↑n ≤ free K w n 1 0
    refine div_le_div_of_nonneg_right (le_of_eq_of_le ?_ (integral_le_PhiN hw hK (fun l hl => ?_) _)) n.cast_nonneg
    --> ⊢ gaussBest n = ∫ (z : Site n ⊕ Fin n × Fin (2 * n) → ℝ), ⨆ c, field (fun x => 1 / 4) c + ∑ i, z i * feat n 1 0 0 i c ∂piG (Site n ⊕ Fin n × Fin (2 * n))
    · have h (g : (Fin n × Fin (2 * n) → ℝ) → ℝ) := integral_piG_sum (α := Site n) (fun _ => 1) g
      --> h : ∀ (g : (Fin n × Fin (2 * n) → ℝ) → ℝ), ∫ (z : Site n ⊕ Fin n × Fin (2 * n) → ℝ), 1 * g fun i => z (Sum.inr i) ∂piG (Site n ⊕ Fin n × Fin (2 * n)) = (∫ (z : Site n → ℝ), 1 ∂piG (Site n)) * ∫ (z : Fin n × Fin (2 * n) → ℝ), g z ∂piG (Fin n × Fin (2 * n))
      simp only [one_mul, integral_const, probReal_univ, smul_eq_mul] at h
      --> h : ∀ (g : (Fin n × Fin (2 * n) → ℝ) → ℝ), ∫ (z : Site n ⊕ Fin n × Fin (2 * n) → ℝ), g fun i => z (Sum.inr i) ∂piG (Site n ⊕ Fin n × Fin (2 * n)) = …
      rw [gaussBest, ← h]
      --> ⊢ ∫ (z : Site n ⊕ Fin n × Fin (2 * n) → ℝ), ⨆ c, gainR (fun i => z (Sum.inr i)) c ∂piG (Site n ⊕ Fin n × Fin (2 * n)) = …
      refine integral_congr_ae (.of_forall fun z => iSup_congr fun c => ?_)
      --> z : Site n ⊕ Fin n × Fin (2 * n) → ℝ;  c : Cfg n
      --> ⊢ gainR (fun i => z (Sum.inr i)) c = field (fun x => 1 / 4) c + ∑ i, z i * feat n 1 0 0 i c
      rw [gainR, add_comm]
      --> ⊢ (∑ i, sign (c.1 i) + ∑ j, sign (c.2 j)) / 4 + (∑ i, ∑ j, z (Sum.inr (i, j)) * sign (c.1 i) * sign (c.2 j)) / √↑n = …
      congr 1
      --> ⊢ (∑ i, sign (c.1 i) + ∑ j, sign (c.2 j)) / 4 = field (fun x => 1 / 4) c
      · simp [field, spin, ← mul_sum]
        --> ⊢ (∑ i, sign (c.1 i) + ∑ j, sign (c.2 j)) / 4 = 4⁻¹ * (∑ i, sign (c.1 i) + ∑ j, sign (c.2 j))
        ring
      --> ⊢ (∑ i, ∑ j, z (Sum.inr (i, j)) * sign (c.1 i) * sign (c.2 j)) / √↑n = ∑ i, z i * feat n 1 0 0 i c
      · simp [feat, Fintype.sum_prod_type, sum_div]
        --> ⊢ ∑ x, ∑ i, z (Sum.inr (x, i)) * sign (c.1 x) * sign (c.2 i) / √↑n = ∑ x, ∑ x_1, z (Sum.inr (x, x_1)) * ((√↑n)⁻¹ * (sign (c.1 x) * sign (c.2 x_1)))
        exact sum_congr rfl fun _ _ => sum_congr rfl fun _ _ => by ring
    --> l : ℕ;  hl : 1 ≤ l  ⊢ feat n 1 0 l = 0
    · ext (i | i) c <;> simp [feat, show l ≠ 0 by omega]
  zero a ha := by
    --> ⊢ free K w n 0 a = ∑ s, lam s * Phi ((↑K + 1) * w) (fun j => (↑j + 1) * w) (cum (a s)) K 0 (1 / 4)
    rw [free, PhiN_field ha K.zero_le, div_eq_iff (by positivity)]
    --> ⊢ ∑ i, Phi ((↑K + 1) * w) (fun j => (↑j + 1) * w) (cum (a (spec i))) K 0 (1 / 4) = (∑ s, …) * ↑n
    simp [spec, lam_zero, lam_one]
    --> ⊢ ↑n * Phi ((↑K + 1) * w) (fun j => (↑j + 1) * w) (cum (a 0)) K 0 4⁻¹ + 2 * ↑n * Phi ((↑K + 1) * w) (fun j => (↑j + 1) * w) (cum (a 1)) K 0 4⁻¹ = (Phi ((↑K + 1) * w) (fun j => (↑j + 1) * w) (cum (a 0)) K 0 4⁻¹ + 2 * Phi ((↑K + 1) * w) (fun j => (↑j + 1) * w) (cum (a 1)) K 0 4⁻¹) * ↑n
    ring
  apriori b a := by
    --> ⊢ free K w n b a ≤ 1 + 3 * (↑K + 1) / w + w * b ^ 2 + ∑ s, lam s / 2 * ∑ j ∈ range K, a s j ^ 2 * ((↑j + 1) * w)
    obtain ⟨c, hc⟩ := PhiN_le hw (feat_var hn b a) K.zero_le (field fun _ => 1 / 4)
    --> c : Cfg n
    --> hc : PhiN K w (feat n b a) 0 (field fun x => 1 / 4) ≤ field (fun x => 1 / 4) c + ((↑K + 1 - ↑0) * (Real.log ↑(Fintype.card (Cfg n)) / w) + ∑ l ∈ Ico 0 K, (↑l + 1) * w * (↑n * (∑ s, lam s * a s l ^ 2 + 2 * b ^ 2 * if l = 0 then 1 else 0)) / 2)
    have n0 : (0 : ℝ) < n := by positivity
    have h1 : field (fun _ => 1 / 4) c ≤ n := by
      refine (sum_le_sum (g := fun _ => 1 / 4) fun i _ => ?_).trans (by simp; /-> ⊢ (↑n + 2 * ↑n) * 4⁻¹ ≤ ↑n -/ linarith)
      --> i : Site n;  x✝ : i ∈ univ  ⊢ (fun x => 1 / 4) i * spin i c ≤ 1 / 4
      unfold spin sign
      --> ⊢ ((fun x => 1 / 4) i * if Sum.elim c.1 c.2 i = true then 1 else -1) ≤ 1 / 4
      split_ifs <;> norm_num
    --> h1 : field (fun x => 1 / 4) c ≤ ↑n
    have h2 : (K + 1) * (Real.log (Fintype.card (Cfg n)) / w) ≤ (K + 1) * (3 * n / w) := by
      gcongr
      --> ⊢ Real.log ↑(Fintype.card (Cfg n)) ≤ 3 * ↑n
      simp [← pow_add]
      --> ⊢ (↑n + 2 * ↑n) * Real.log 2 ≤ 3 * ↑n
      nlinarith [Real.log_two_lt_d9]
    have h3 (l : ℕ) : (l + 1) * w * (n * (∑ s, lam s * a s l ^ 2 + 2 * b ^ 2 * if l = 0 then 1 else 0)) / 2 =
        n * (∑ s, lam s / 2 * (a s l ^ 2 * ((l + 1) * w)) + if l = 0 then w * b ^ 2 else 0) := by
      split_ifs with h <;> simp [h] <;> ring
    simp only [h3, ← mul_sum, sum_add_distrib, ← range_eq_Ico, sum_ite_eq', mem_range, hK, if_true, Nat.cast_zero,
      sum_comm (s := range K)] at hc
    --> hc : … ≤ field (fun x => 1 / 4) c + ((↑K + 1 - 0) * … + ↑n * (∑ x, lam x / 2 * ∑ i ∈ range K, a x i ^ 2 * ((↑i + 1) * w) + w * b ^ 2))
    rw [free, div_le_iff₀ n0]
    --> ⊢ PhiN K w (feat n b a) 0 (field fun x => 1 / 4) ≤ (1 + 3 * (↑K + 1) / w + w * b ^ 2 + …) * ↑n
    linear_combination hc + h1 + h2
  loc b a := ⟨_, _, free_local hK hw hn b a⟩

theorem result : StmtUND := by
  intro K w η C1 C2 p1 p2 hK hw hη m1 m2 h1 h2 T1 T2 ε hε
  --> K : ℕ;  w η C1 C2 : ℝ;  p1 p2 : ℕ → ℝ;  hK : 0 < K;  hw : 0 < w;  hη : 0 ≤ η;  m1 : Monotone p1
  --> m2 : Monotone p2;  h1 : ∀ (l : ℕ), 0 ≤ p1 l ∧ p1 l < 1;  h2 : ∀ (l : ℕ), 0 ≤ p2 l ∧ p2 l < 1
  --> T1 : Tangent K w (fun l => 2 * (p2 l + η)) p1 C1;  T2 : Tangent K w (fun l => p1 l + η) p2 C2;  ε : ℝ
  --> hε : ε > 0
  --> ⊢ ∀ᶠ (n : ℕ) in Filter.atTop, gaussBest n / ↑n ≤ C1 + 2 * C2 + (↑K + 10) * w + w * ∑ l ∈ range K, (p1 l * p2 l + 2 * η) + ε
  filter_upwards [max_principle (p := ![p1, p2]) (qs := ![fun l => 2 * (p2 l + η), fun l => p1 l + η]) (C := ![C1, C2])
    hK hw hη (Fin.forall_fin_two.2 ⟨m1, m2⟩) (Fin.forall_fin_two.2 ⟨h1, h2⟩) (fun _ => rfl) (fun _ => rfl)
    (Fin.forall_fin_two.2 ⟨T1, T2⟩) fun n hn => ⟨_, free_model hK hw hn⟩] with n h
  --> n : ℕ
  --> h : gaussBest n / ↑n ≤ ![C1, C2] 0 + 2 * ![C1, C2] 1 + (↑K + 10) * w + w * ∑ l ∈ range K, (![p1, p2] 0 l * ![p1, p2] 1 l + 2 * η)
  exact h.trans (le_add_of_nonneg_right hε.le)

end SG.UND

end

end

section -- SG.U1.Order


/-! Partitions of a half-line, and Abel summation. -/

noncomputable section

open Finset

namespace SG.U1

/-- `[s, t]` lies in piece `j` of the partition `q 0 ≤ … ≤ q N`, whose last piece is unbounded. -/
structure Piece (q : ℕ → ℝ) (N j : ℕ) (s t : ℝ) : Prop where
  idx : j ≤ N
  left : q j ≤ s
  le : s ≤ t
  right : j < N → t ≤ q (j + 1)

variable {q m : ℕ → ℝ} {N j : ℕ} {s t w : ℝ} {κ : ℕ → ℕ}

lemma Piece.fst (h : Piece q N j s t) : Piece q N j s s :=
  ⟨h.idx, h.left, le_rfl, fun hj => h.le.trans (h.right hj)⟩

lemma Piece.snd (h : Piece q N j s t) : Piece q N j t t :=
  ⟨h.idx, h.left.trans h.le, le_rfl, h.right⟩

lemma Piece.node_le (h : Piece q N j s t) (hq : Monotone q) {l : ℕ} (hl : l ≤ j) : q l ≤ s :=
  (hq hl).trans h.left

lemma Piece.le_node (h : Piece q N j s t) (hq : Monotone q) {l : ℕ} (hl : j < l) (hN : l ≤ N) :
    t ≤ q l :=
  (h.right (hl.trans_le hN)).trans (hq hl)

lemma exists_piece (N : ℕ) (ht : q 0 ≤ t) : ∃ j, Piece q N j t t :=
  ⟨Nat.findGreatest (q · ≤ t) N, Nat.findGreatest_le N,
    Nat.findGreatest_spec (P := (q · ≤ t)) N.zero_le ht, le_rfl,
    fun h => le_of_not_ge (Nat.findGreatest_is_greatest (P := (q · ≤ t)) (Nat.lt_succ_self _) h)⟩

/-- Backward induction over the pieces of a partition. -/
lemma piece_induction (q : ℕ → ℝ) (N : ℕ) (P : ℝ → Prop) {a b : ℝ} (ha : q 0 ≤ a) (hab : a ≤ b)
    (hb : P b) (step : ∀ j s t, a ≤ s → s < t → t ≤ b → Piece q N j s t → P t → P s) : P a := by
  have step' j s t (h1 : a ≤ s) (h2 : t ≤ b) (h : Piece q N j s t) (ht : P t) : P s :=
    h.le.eq_or_lt.elim (fun e => e ▸ ht) fun hst => step j s t h1 hst h2 h ht
  suffices ∀ n ≤ N, ∀ t, a ≤ t → t ≤ b → (n < N → t ≤ q (n + 1)) → P t → P a from
    this N le_rfl b hab le_rfl (by simp) hb
  intro n
  --> n : ℕ  ⊢ n ≤ N → ∀ (t : ℝ), a ≤ t → t ≤ b → (n < N → t ≤ q (n + 1)) → P t → P a
  induction n with
  --> ⊢ 0 ≤ N → ∀ (t : ℝ), a ≤ t → t ≤ b → (0 < N → t ≤ q (0 + 1)) → P t → P a
  | zero => exact fun hn t h1 h2 h3 => step' 0 a t le_rfl h2 ⟨hn, ha, h1, h3⟩
  | succ n ih =>
    --> ih : n ≤ N → ∀ (t : ℝ), a ≤ t → t ≤ b → (n < N → t ≤ q (n + 1)) → P t → P a
    --> ⊢ n + 1 ≤ N → ∀ (t : ℝ), a ≤ t → t ≤ b → (n + 1 < N → t ≤ q (n + 1 + 1)) → P t → P a
    intro hn t h1 h2 h3 ht
    --> hn : n + 1 ≤ N;  t : ℝ;  h1 : a ≤ t;  h2 : t ≤ b;  h3 : n + 1 < N → t ≤ q (n + 1 + 1);  ht : P t
    rcases le_total t (q (n + 1)) with h | h
    --> h : t ≤ q (n + 1)
    · exact ih (by omega) t h1 h2 (fun _ => h) ht
    --> h : q (n + 1) ≤ t
    rcases le_total (q (n + 1)) a with h' | h'
    --> h' : q (n + 1) ≤ a
    · exact step' _ a t le_rfl h2 ⟨hn, h', h1, h3⟩ ht
    --> h' : a ≤ q (n + 1)
    · exact ih (by omega) _ h' (h.trans h2) (fun _ => le_rfl)
        (step' _ _ t h' h2 ⟨hn, le_rfl, h, h3⟩ ht)

/-- Functions on the pieces that agree at the nodes can be glued. -/
lemma glue {α : Type*} (hq : Monotone q) (N : ℕ) (f : ℕ → ℝ → α)
    (hf : ∀ j < N, f j (q (j + 1)) = f (j + 1) (q (j + 1))) :
    ∃ F : ℝ → α, ∀ j t, Piece q N j t t → F t = f j t := by
  induction N with
  --> hf : ∀ j < 0, f j (q (j + 1)) = f (j + 1) (q (j + 1))
  --> ⊢ ∃ F, ∀ (j : ℕ) (t : ℝ), Piece q 0 j t t → F t = f j t
  | zero => exact ⟨f 0, fun j t h => by rw [Nat.le_zero.1 h.idx]⟩
  | succ N ih =>
    --> ih : (∀ j < N, f j (q (j + 1)) = f (j + 1) (q (j + 1))) → ∃ F, ∀ (j : ℕ) (t : ℝ), Piece q N j t t → F t = f j t
    --> hf : ∀ j < N + 1, f j (q (j + 1)) = f (j + 1) (q (j + 1))
    --> ⊢ ∃ F, ∀ (j : ℕ) (t : ℝ), Piece q (N + 1) j t t → F t = f j t
    obtain ⟨F, hF⟩ := ih fun j hj => hf j (by omega)
    --> F : ℝ → α;  hF : ∀ (j : ℕ) (t : ℝ), Piece q N j t t → F t = f j t
    refine ⟨fun t => if t ≤ q (N + 1) then F t else f (N + 1) t, fun j t h => ?_⟩
    --> j : ℕ;  t : ℝ;  h : Piece q (N + 1) j t t
    --> ⊢ (fun t => if t ≤ q (N + 1) then F t else f (N + 1) t) t = f j t
    beta_reduce
    --> ⊢ (if t ≤ q (N + 1) then F t else f (N + 1) t) = f j t
    rcases h.idx.eq_or_lt with rfl | hj
    --> h : Piece q (N + 1) (N + 1) t t  ⊢ (if t ≤ q (N + 1) then F t else f (N + 1) t) = f (N + 1) t
    · split_ifs with ht
      --> ht : t ≤ q (N + 1)  ⊢ F t = f (N + 1) t
      · obtain rfl := ht.antisymm h.left
        --> h : Piece q (N + 1) (N + 1) (q (N + 1)) (q (N + 1));  ht : q (N + 1) ≤ q (N + 1)
        --> ⊢ F (q (N + 1)) = f (N + 1) (q (N + 1))
        rw [hF N _ ⟨le_rfl, hq N.le_succ, le_rfl, by simp⟩, hf N N.lt_succ_self]
      --> ht : ¬t ≤ q (N + 1)  ⊢ f (N + 1) t = f (N + 1) t
      · rfl
    --> hj : j < N + 1
    · rw [if_pos (h.le_node hq hj le_rfl)]
      --> ⊢ F t = f j t
      exact hF j t ⟨by omega, h.left, le_rfl, fun _ => h.right hj⟩

lemma le_of_le_succ (h : ∀ k < N, q k ≤ q (k + 1)) {i k : ℕ} (hik : i ≤ k) (hk : k ≤ N) :
    q i ≤ q k := by
  induction k, hik using Nat.le_induction with
  --> hk : i ≤ N  ⊢ q i ≤ q i
  | base => rfl
  --> ih : k ≤ N → q i ≤ q k;  hk : k + 1 ≤ N  ⊢ q i ≤ q (k + 1)
  | succ k _ ih => exact (ih (by omega)).trans (h k hk)

/-- `κ l` is the number of steps whose parameter is at most `(l + 1) * w`. -/
structure Cut (w : ℝ) (m : ℕ → ℝ) (N : ℕ) (κ : ℕ → ℕ) : Prop where
  mono : Monotone κ
  le : ∀ l, κ l ≤ N
  lt_iff : ∀ l, ∀ k < N, k < κ l ↔ m k ≤ (l + 1) * w

lemma exists_cut (hw : 0 ≤ w) (hm : ∀ k, k + 1 < N → m k ≤ m (k + 1)) : ∃ κ, Cut w m N κ := by
  have H (l : ℕ) : ∃ k, k < N → (l + 1) * w < m k := ⟨N, by simp⟩
  refine ⟨fun l => Nat.find (H l), fun l l' h => Nat.find_mono fun k hk hN => ?_,
    fun l => Nat.find_le (by simp), fun l k hk => ?_⟩
  --> l l' : ℕ;  h : l ≤ l';  k : ℕ;  hk : k < N → (↑l' + 1) * w < m k;  hN : k < N  ⊢ (↑l + 1) * w < m k
  · exact lt_of_le_of_lt (by gcongr) (hk hN)
  --> l k : ℕ;  hk : k < N  ⊢ k < Nat.find ⋯ ↔ m k ≤ (↑l + 1) * w
  · simp only [Nat.lt_find_iff, Classical.not_imp, not_lt]
    --> ⊢ (∀ m_1 ≤ k, m_1 < N ∧ m m_1 ≤ (↑l + 1) * w) ↔ m k ≤ (↑l + 1) * w
    exact ⟨fun h => (h k le_rfl).2, fun h i hi => ⟨by omega,
      (le_of_le_succ (N := k) (fun i _ => hm i (by omega)) hi le_rfl).trans h⟩⟩

lemma sum_levels_le (hw : 0 ≤ w) {x : ℝ} (hx : 0 ≤ x) (K : ℕ) :
    ∑ l ∈ range K, (if (l + 1) * w < x then w else 0) ≤ min x (K * w) := by
  induction K with
  --> ⊢ (∑ l ∈ range 0, if (↑l + 1) * w < x then w else 0) ≤ min x (↑0 * w)
  | zero => simpa
  | succ K ih =>
    --> ih : (∑ l ∈ range K, if (↑l + 1) * w < x then w else 0) ≤ min x (↑K * w)
    --> ⊢ (∑ l ∈ range (K + 1), if (↑l + 1) * w < x then w else 0) ≤ min x (↑(K + 1) * w)
    rw [le_min_iff] at ih ⊢
    --> ih : … ≤ x ∧ (∑ l ∈ range K, if (↑l + 1) * w < x then w else 0) ≤ ↑K * w
    --> ⊢ … ≤ x ∧ (∑ l ∈ range (K + 1), if (↑l + 1) * w < x then w else 0) ≤ ↑(K + 1) * w
    rw [sum_range_succ]
    --> ⊢ ((∑ x_1 ∈ range K, if (↑x_1 + 1) * w < x then w else 0) + if (↑K + 1) * w < x then w else 0) ≤ x ∧ ((∑ x_1 ∈ range K, if (↑x_1 + 1) * w < x then w else 0) + if (↑K + 1) * w < x then w else 0) ≤ ↑(K + 1) * w
    push_cast
    --> ⊢ … ∧ … ≤ (↑K + 1) * w
    split_ifs <;> constructor <;> linarith

/-- Abel summation. -/
lemma Cut.abel (hκ : Cut w m N κ) (hw : 0 ≤ w) (hm : ∀ k < N, 0 ≤ m k) (K : ℕ) (F : ℕ → ℝ)
    (hF : ∀ k < N, F (k + 1) ≤ F k) :
    ∑ l ∈ range K, w * (F (κ l) - F N) ≤ ∑ k ∈ range N, m k * (F k - F (k + 1)) := by
  have h (l : ℕ) : w * (F (κ l) - F N) =
      ∑ k ∈ range N, (if (l + 1) * w < m k then w else 0) * (F k - F (k + 1)) := by
    have : {k ∈ range N | (l + 1) * w < m k} = Ico (κ l) N := by
      ext k
      --> k : ℕ  ⊢ k ∈ {k ∈ range N | (↑l + 1) * w < m k} ↔ k ∈ Ico (κ l) N
      have := hκ.lt_iff l k
      --> this : k < N → (k < κ l ↔ m k ≤ (↑l + 1) * w)
      grind
    simp only [ite_mul, zero_mul]
    --> ⊢ w * (F (κ l) - F N) = ∑ x ∈ range N, if (↑l + 1) * w < m x then w * (F x - F (x + 1)) else 0
    rw [← sum_filter, this, ← mul_sum, ← neg_sub, ← sum_Ico_sub F (hκ.le l), ← sum_neg_distrib]
    --> ⊢ w * ∑ x ∈ Ico (κ l) N, -(F (x + 1) - F x) = w * ∑ i ∈ Ico (κ l) N, (F i - F (i + 1))
    simp only [neg_sub]
  simp only [h]
  --> ⊢ ∑ x ∈ range K, ∑ k ∈ range N, (if (↑x + 1) * w < m k then w else 0) * (F k - F (k + 1)) ≤ …
  rw [sum_comm]
  --> ⊢ ∑ y ∈ range N, ∑ x ∈ range K, (if (↑x + 1) * w < m y then w else 0) * (F y - F (y + 1)) ≤ …
  refine sum_le_sum fun k hk => ?_
  --> k : ℕ;  hk : k ∈ range N
  --> ⊢ ∑ x ∈ range K, (if (↑x + 1) * w < m k then w else 0) * (F k - F (k + 1)) ≤ m k * (F k - F (k + 1))
  rw [mem_range] at hk
  --> hk : k < N
  rw [← sum_mul]
  --> ⊢ (∑ i ∈ range K, if (↑i + 1) * w < m k then w else 0) * (F k - F (k + 1)) ≤ m k * (F k - F (k + 1))
  exact mul_le_mul_of_nonneg_right ((sum_levels_le hw (hm k hk) K).trans (min_le_left _ _))
    (sub_nonneg.2 (hF k hk))

end SG.U1

end

end

section -- SG.U1.Step


/-! Comparison of single Cole–Hopf steps. -/

noncomputable section

open MeasureTheory Real

namespace SG.U1

variable {φ ψ g : ℝ → ℝ} {β m m' v v' x x' : ℝ}

/-! ### Monotone likelihood ratios -/

lemma chebyshev_density {a b : ℝ → ℝ} (ha : Integrable a) (hb : Integrable b)
    (hga : Integrable fun y => g y * a y) (hgb : Integrable fun y => g y * b y)
    (h : ∀ x y, 0 ≤ (g y - g x) * (a x * b y - a y * b x)) :
    (∫ y, g y * a y) * ∫ y, b y ≤ (∫ y, g y * b y) * ∫ y, a y := by
  have key (c1 c2 c3 c4 : ℝ) (H : ∀ y, c1 * (g y * a y) + c2 * b y ≤ c3 * (g y * b y) + c4 * a y) :
      c1 * (∫ y, g y * a y) + c2 * ∫ y, b y ≤ c3 * (∫ y, g y * b y) + c4 * ∫ y, a y := by
    simp only [← integral_const_mul]
    --> ⊢ (∫ (a_1 : ℝ), c1 * (g a_1 * a a_1)) + ∫ (a : ℝ), c2 * b a ≤ (∫ (a : ℝ), c3 * (g a * b a)) + ∫ (a_1 : ℝ), c4 * a a_1
    rw [← integral_add (hga.const_mul _) (hb.const_mul _),
      ← integral_add (hgb.const_mul _) (ha.const_mul _)]
    --> ⊢ ∫ (a_1 : ℝ), c1 * (g a_1 * a a_1) + c2 * b a_1 ≤ ∫ (a_1 : ℝ), c3 * (g a_1 * b a_1) + c4 * a a_1
    exact integral_mono ((hga.const_mul _).add (hb.const_mul _))
      ((hgb.const_mul _).add (ha.const_mul _)) H
  linarith [key (∫ y, b y) (∫ y, g y * a y) (∫ y, a y) (∫ y, g y * b y) fun x => by
    --> x : ℝ
    --> ⊢ (∫ (y : ℝ), b y) * (g x * a x) + (∫ (y : ℝ), g y * a y) * b x ≤ (∫ (y : ℝ), a y) * (g x * b x) + (∫ (y : ℝ), g y * b y) * a x
    linarith [key (b x) (g x * a x) (a x) (g x * b x) fun y => by linarith [h x y]]]

lemma heat_fold (hv : 0 < v) (G : ℝ → ℝ) (hG : ∀ y,
    G y = (g y * exp (x / v * y) + g (-y) * exp (-(x / v * y))) / 2 * exp (-y ^ 2 / (2 * v)))
    (hg : EG g := by fun_prop) : Integrable G ∧ heat v g x = gpdf x v 0 * ∫ y, G y := by
  have h0 : 0 < gpdf x v 0 := by unfold gpdf; /-> ⊢ 0 < (√(2 * π * v))⁻¹ * rexp (-(0 - x) ^ 2 / (2 * v)) -/ positivity
  have e (y : ℝ) : gpdf x v y = gpdf x v 0 * (exp (x / v * y) * exp (-y ^ 2 / (2 * v))) := by
    simp only [gpdf, mul_assoc, ← exp_add]
    --> ⊢ (√(2 * (π * v)))⁻¹ * rexp (-(y - x) ^ 2 / (2 * v)) = (√(2 * (π * v)))⁻¹ * rexp (-(0 - x) ^ 2 / (2 * v) + (x / v * y + -y ^ 2 / (2 * v)))
    congr 2
    --> ⊢ -(y - x) ^ 2 / (2 * v) = -(0 - x) ^ 2 / (2 * v) + (x / v * y + -y ^ 2 / (2 * v))
    ring
  have e' (y : ℝ) : G y = (gpdf x v y * g y + gpdf x v (-y) * g (-y)) / (2 * gpdf x v 0) := by
    rw [hG, e y, e (-y), mul_neg, neg_sq]
    --> ⊢ (g y * rexp (x / v * y) + g (-y) * rexp (-(x / v * y))) / 2 * rexp (-y ^ 2 / (2 * v)) = (gpdf x v 0 * (rexp (x / v * y) * rexp (-y ^ 2 / (2 * v))) * g y + gpdf x v 0 * (rexp (-(x / v * y)) * rexp (-y ^ 2 / (2 * v))) * g (-y)) / (2 * gpdf x v 0)
    field_simp
  have I : Integrable fun y => gpdf x v y * g y := integrable_gpdf_mul hv
  rw [funext e']
  --> ⊢ Integrable (fun x_1 => (gpdf x v x_1 * g x_1 + gpdf x v (-x_1) * g (-x_1)) / (2 * gpdf x v 0)) volume ∧ heat v g x = gpdf x v 0 * ∫ (y : ℝ), (fun x_1 => (gpdf x v x_1 * g x_1 + gpdf x v (-x_1) * g (-x_1)) / (2 * gpdf x v 0)) y
  refine ⟨(I.add I.comp_neg).div_const _, ?_⟩
  --> ⊢ heat v g x = gpdf x v 0 * ∫ (y : ℝ), (fun x_1 => (gpdf x v x_1 * g x_1 + gpdf x v (-x_1) * g (-x_1)) / (2 * gpdf x v 0)) y
  rw [heat_eq_gpdf hv, integral_div, integral_add I I.comp_neg,
    integral_neg_eq_self fun y => gpdf x v y * g y]
  --> ⊢ ∫ (y : ℝ), gpdf x v y * g y = gpdf x v 0 * (((∫ (a : ℝ), gpdf x v a * g a) + ∫ (x_1 : ℝ), gpdf x v x_1 * g x_1 ∂volume) / (2 * gpdf x v 0))
  field_simp
  --> ⊢ (∫ (y : ℝ), gpdf x v y * g y) * 2 = (∫ (y : ℝ), gpdf x v y * g y) * (1 + 1)
  ring

/-- The logarithm of the symmetrized kernel of `tilt m v φ · x`, up to a constant. -/
def logKer (m v : ℝ) (φ : ℝ → ℝ) (x y : ℝ) : ℝ :=
  m * φ y + log (cosh (x / v * y)) + -y ^ 2 / (2 * v)

lemma heat_logKer (m x : ℝ) (hv : 0 < v) (hφ : Pot β φ) (he : EI g) (hg : EG g := by fun_prop) :
    Integrable (fun y => g y * exp (logKer m v φ x y)) ∧
      heat v (fun y => g y * exp (m * φ y)) x = gpdf x v 0 * ∫ y, g y * exp (logKer m v φ x y) := by
  refine heat_fold hv _ fun y => ?_
  --> y : ℝ
  --> ⊢ g y * rexp (logKer m v φ x y) = (g y * rexp (m * φ y) * rexp (x / v * y) + g (-y) * rexp (m * φ (-y)) * rexp (-(x / v * y))) / 2 * rexp (-y ^ 2 / (2 * v))
  rw [logKer, exp_add, exp_add, exp_log (cosh_pos _), cosh_eq, he.even, hφ.even]
  --> ⊢ g y * (rexp (m * φ y) * ((rexp (x / v * y) + rexp (-(x / v * y))) / 2) * rexp (-y ^ 2 / (2 * v))) = (… + g y * rexp (m * φ y) * rexp (-(x / v * y))) / 2 * rexp (-y ^ 2 / (2 * v))
  ring

lemma hasDerivAt_logKer (m v x : ℝ) (hφ : Pot β φ) (y : ℝ) :
    HasDerivAt (logKer m v φ x) (m * deriv φ y + x / v * tanh (x / v * y) - y / v) y := by
  refine ((((hφ.hasDerivAt y).const_mul m).add
    (((hasDerivAt_id' y).const_mul (x / v)).cosh.log (cosh_pos _).ne')).add
    ((hasDerivAt_pow 2 y).neg.div_const (2 * v))).congr_deriv ?_
  --> ⊢ m * deriv φ y + sinh (x / v * y) * (x / v * 1) / cosh (x / v * y) + -(↑2 * y ^ (2 - 1)) / (2 * v) = … - y / v
  rw [tanh_eq_sinh_div_cosh]
  --> ⊢ … = m * deriv φ y + x / v * (sinh (x / v * y) / cosh (x / v * y)) - y / v
  ring

lemma tilt_mlr (hv : 0 < v) (hv' : 0 < v') (hφ : Pot β φ) (hψ : Pot β ψ) (he : EI g) (hg : EG g)
    (h : ∀ y, 0 ≤ y → m * deriv φ y + x / v * tanh (x / v * y) - y / v ≤
      m' * deriv ψ y + x' / v' * tanh (x' / v' * y) - y / v') :
    tilt m v φ g x ≤ tilt m' v' ψ g x' := by
  have hH : EI fun y => logKer m' v' ψ x' y - logKer m v φ x y :=
    ei_of_deriv (fun y => by simp [logKer, hφ.even, hψ.even])
      (fun y => (hasDerivAt_logKer m' v' x' hψ y).sub (hasDerivAt_logKer m v x hφ y))
      fun y hy => sub_nonneg.2 (h y hy)
  have h1 : EI fun _ => 1 := fun _ _ _ => le_rfl
  --> h1 : EI fun x => 1
  obtain ⟨ha, ea⟩ := heat_logKer m x hv hφ h1
  --> ha : Integrable (fun y => 1 * rexp (logKer m v φ x y)) volume
  --> ea : heat v (fun y => 1 * rexp (m * φ y)) x = gpdf x v 0 * ∫ (y : ℝ), 1 * rexp (logKer m v φ x y)
  obtain ⟨hb, eb⟩ := heat_logKer m' x' hv' hψ h1
  --> hb : Integrable (fun y => 1 * rexp (logKer m' v' ψ x' y)) volume
  --> eb : heat v' (fun y => 1 * rexp (m' * ψ y)) x' = gpdf x' v' 0 * ∫ (y : ℝ), 1 * rexp (logKer m' v' ψ x' y)
  obtain ⟨hga, ega⟩ := heat_logKer m x hv hφ he
  --> hga : Integrable (fun y => g y * rexp (logKer m v φ x y)) volume
  --> ega : heat v (fun y => g y * rexp (m * φ y)) x = gpdf x v 0 * ∫ (y : ℝ), g y * rexp (logKer m v φ x y)
  obtain ⟨hgb, egb⟩ := heat_logKer m' x' hv' hψ he
  --> hgb : Integrable (fun y => g y * rexp (logKer m' v' ψ x' y)) volume
  --> egb : heat v' (fun y => g y * rexp (m' * ψ y)) x' = gpdf x' v' 0 * ∫ (y : ℝ), g y * rexp (logKer m' v' ψ x' y)
  simp only [one_mul] at ha ea hb eb
  --> ha : Integrable (fun y => rexp (logKer m v φ x y)) volume
  --> ea : heat v (fun y => rexp (m * φ y)) x = gpdf x v 0 * ∫ (y : ℝ), rexp (logKer m v φ x y)
  --> hb : Integrable (fun y => rexp (logKer m' v' ψ x' y)) volume
  --> eb : heat v' (fun y => rexp (m' * ψ y)) x' = gpdf x' v' 0 * ∫ (y : ℝ), rexp (logKer m' v' ψ x' y)
  rw [tilt, tilt, ea, eb, ega, egb, mul_div_mul_left _ _ (by unfold gpdf; /-> ⊢ (√(2 * π * v))⁻¹ * rexp (-(0 - x) ^ 2 / (2 * v)) ≠ 0 -/ positivity),
    mul_div_mul_left _ _ (by unfold gpdf; /-> ⊢ (√(2 * π * v'))⁻¹ * rexp (-(0 - x') ^ 2 / (2 * v')) ≠ 0 -/ positivity),
    div_le_div_iff₀ (integral_exp_pos ha) (integral_exp_pos hb)]
  --> ⊢ (∫ (y : ℝ), g y * rexp (logKer m v φ x y)) * ∫ (x : ℝ), rexp (logKer m' v' ψ x' x) ≤ (∫ (y : ℝ), g y * rexp (logKer m' v' ψ x' y)) * ∫ (x_1 : ℝ), rexp (logKer m v φ x x_1)
  refine chebyshev_density ha hb hga hgb fun y z => ?_
  --> y z : ℝ
  --> ⊢ 0 ≤ (g z - g y) * (rexp (logKer m v φ x y) * rexp (logKer m' v' ψ x' z) - rexp (logKer m v φ x z) * rexp (logKer m' v' ψ x' y))
  simp only [← exp_add]
  --> ⊢ 0 ≤ (g z - g y) * (rexp (logKer m v φ x y + logKer m' v' ψ x' z) - rexp (logKer m v φ x z + logKer m' v' ψ x' y))
  rcases le_total |y| |z| with h | h
  --> h : |y| ≤ |z|
  · exact mul_nonneg (sub_nonneg.2 (he _ _ h)) (sub_nonneg.2 (exp_le_exp.2 (by linarith [hH _ _ h])))
  --> h : |z| ≤ |y|
  · exact mul_nonneg_of_nonpos_of_nonpos (sub_nonpos.2 (he _ _ h))
      (sub_nonpos.2 (exp_le_exp.2 (by linarith [hH _ _ h])))

lemma tanh_nonneg' (hx : 0 ≤ x) : 0 ≤ tanh x := tanh_zero ▸ tanh_mono hx

lemma tanh_sub_le (h : x ≤ x') : tanh x' - tanh x ≤ x' - x := by
  have := monotone_of_hasDerivAt_nonneg (fun x => (hasDerivAt_id' x).fun_sub (hasDerivAt_tanh x))
    (fun x => by simpa using sq_nonneg _) h
  --> this : (fun i => i - tanh i) x ≤ (fun i => i - tanh i) x'
  linarith

lemma ei_tilt (hv : 0 ≤ v) (hφ : Pot β φ) (he : EI g) (hg : EG g) : EI (tilt m v φ g) := by
  rcases hv.eq_or_lt with rfl | hv
  --> hv : 0 ≤ 0  ⊢ EI (tilt m 0 φ g)
  · rwa [tilt_zero]
  --> hv : 0 < v
  refine ei_of_monotoneOn (tilt_even hφ.even he.even) fun x (hx : 0 ≤ x) x' (hx' : 0 ≤ x') h =>
    tilt_mlr hv hv hφ hφ he hg fun y hy => ?_
  --> x : ℝ;  hx : 0 ≤ x;  x' : ℝ;  hx' : 0 ≤ x';  h : x ≤ x';  y : ℝ;  hy : 0 ≤ y
  --> ⊢ m * deriv φ y + x / v * tanh (x / v * y) - y / v ≤ m * deriv φ y + x' / v * tanh (x' / v * y) - y / v
  have : x / v * tanh (x / v * y) ≤ x' / v * tanh (x' / v * y) :=
    mul_le_mul (by gcongr) (tanh_mono (by gcongr)) (tanh_nonneg' (by positivity)) (by positivity)
  linarith

lemma tilt_mono_var (hv : 1 / 8 ≤ v) (hvv : v ≤ v') (hφ : Pot β φ) (he : EI g) (hg : EG g) :
    tilt m v φ g (1 / 4) ≤ tilt m v' φ g (1 / 4) := by
  have h0 : 0 < v := by linarith
  have h0' : 0 < v' := by linarith
  refine tilt_mlr h0 h0' hφ hφ he hg fun y hy => ?_
  --> y : ℝ;  hy : 0 ≤ y
  --> ⊢ m * deriv φ y + 1 / 4 / v * tanh (1 / 4 / v * y) - y / v ≤ m * deriv φ y + 1 / 4 / v' * tanh (1 / 4 / v' * y) - y / v'
  have key {a b : ℝ} (hb : 0 ≤ b) (hab : b ≤ a) (ha : a ≤ 2) :
      a * tanh (a * y) - b * tanh (b * y) ≤ 4 * ((a - b) * y) := by
    have h1 := tanh_sub_le (mul_nonneg (hb.trans hab) hy)
    --> h1 : tanh (a * y) - tanh 0 ≤ a * y - 0
    have h2 := tanh_sub_le (mul_le_mul_of_nonneg_right hab hy)
    --> h2 : tanh (a * y) - tanh (b * y) ≤ a * y - b * y
    have h3 := sub_nonneg.2 hab
    --> h3 : 0 ≤ a - b
    rw [tanh_zero] at h1
    --> h1 : tanh (a * y) - 0 ≤ a * y - 0
    linarith [mul_le_mul_of_nonneg_left h1 h3, mul_le_mul_of_nonneg_left h2 hb,
      mul_le_mul_of_nonneg_left (show a + b ≤ 4 by linarith) (mul_nonneg h3 hy)]
  linear_combination key (a := 1 / 4 / v) (b := 1 / 4 / v') (by positivity) (by gcongr)
    (by rw [div_le_iff₀ h0]; /-> ⊢ 1 / 4 ≤ 2 * v -/ linarith)

lemma tilt_deriv_eq (hv : 0 < v) (hφ : Pot β φ) :
    tilt m v φ (deriv φ) x = tilt m v φ (fun y => deriv φ y * tanh (x / v * y)) x := by
  unfold tilt
  --> ⊢ heat v (fun y => deriv φ y * rexp (m * φ y)) x / heat v (fun y => rexp (m * φ y)) x = heat v (fun y => … y * rexp (m * φ y)) x / heat v (fun y => rexp (m * φ y)) x
  congr 1
  --> ⊢ heat v (fun y => deriv φ y * rexp (m * φ y)) x = heat v (fun y => (fun y => deriv φ y * tanh (x / v * y)) y * rexp (m * φ y)) x
  refine (heat_fold hv _ fun _ => rfl).2.trans (heat_fold hv _ fun y => ?_).2.symm
  --> y : ℝ
  --> ⊢ (deriv φ y * rexp (m * φ y) * rexp (x / v * y) + deriv φ (-y) * rexp (m * φ (-y)) * rexp (-(x / v * y))) / 2 * rexp (-y ^ 2 / (2 * v)) = (… * rexp (x / v * y) + (fun y => deriv φ y * tanh (x / v * y)) (-y) * rexp (m * φ (-y)) * rexp (-(x / v * y))) / 2 * rexp (-y ^ 2 / (2 * v))
  beta_reduce
  --> ⊢ … = (deriv φ y * tanh (x / v * y) * rexp (m * φ y) * rexp (x / v * y) + deriv φ (-y) * tanh (x / v * -y) * rexp (m * φ (-y)) * rexp (-(x / v * y))) / 2 * rexp (-y ^ 2 / (2 * v))
  rw [mul_neg, tanh_neg, hφ.d_odd, hφ.even, tanh_eq]
  --> ⊢ (… + -deriv φ y * rexp (m * φ y) * rexp (-(x / v * y))) / 2 * rexp (-y ^ 2 / (2 * v)) = (deriv φ y * ((rexp (x / v * y) - rexp (-(x / v * y))) / (rexp (x / v * y) + rexp (-(x / v * y)))) * rexp (m * φ y) * rexp (x / v * y) + -deriv φ y * -((rexp (x / v * y) - rexp (-(x / v * y))) / (rexp (x / v * y) + rexp (-(x / v * y)))) * rexp (m * φ y) * rexp (-(x / v * y))) / 2 * rexp (-y ^ 2 / (2 * v))
  field_simp
  --> ⊢ deriv φ y * (rexp (x * y / v) + -rexp (-(x * y / v))) = deriv φ y * (rexp (x * y / v) - rexp (-(x * y / v)))
  ring

/-! ### The order on potentials -/

/-- `φ` is flatter than `ψ`. -/
structure Flatter (β : ℝ) (φ ψ : ℝ → ℝ) : Prop where
  left : Pot β φ
  right : Pot β ψ
  le : ∀ x, 0 ≤ x → deriv φ x ≤ deriv ψ x

lemma Flatter.ei (h : Flatter β φ ψ) : EI fun x => ψ x - φ x :=
  ei_of_deriv (fun y => by rw [h.left.even, h.right.even])
    (fun y => (h.right.hasDerivAt y).sub (h.left.hasDerivAt y)) fun y hy => sub_nonneg.2 (h.le y hy)

lemma Flatter.sq_le (h : Flatter β φ ψ) (x : ℝ) : deriv φ x ^ 2 ≤ deriv ψ x ^ 2 := by
  wlog hx : 0 ≤ x generalizing x
  --> this : ∀ (x : ℝ), 0 ≤ x → deriv φ x ^ 2 ≤ deriv ψ x ^ 2;  hx : ¬0 ≤ x
  · simpa [h.left.d_odd, h.right.d_odd] using this (-x) (by linarith)
  --> hx : 0 ≤ x
  exact pow_le_pow_left₀ (h.left.d_nonneg hx) (h.le x hx) 2

lemma Flatter.tilt_le (h : Flatter β φ ψ) (hv : 0 < v) (hm : 0 < m) (hmm : m ≤ m') (he : EI g)
    (hg : EG g) (x : ℝ) : tilt m v φ g x ≤ tilt m' v ψ g x :=
  tilt_mlr hv hv h.left h.right he hg fun y hy => by
    --> ⊢ m * deriv φ y + x / v * tanh (x / v * y) - y / v ≤ m' * deriv ψ y + x / v * tanh (x / v * y) - y / v
    linarith [mul_le_mul hmm (h.le y hy) (h.left.d_nonneg hy) (hm.le.trans hmm)]

lemma Flatter.step (h : Flatter β φ ψ) (hv : 0 < v) (hm : 0 < m) (hmm : m ≤ m') (hβ : m' ≤ β) :
    Flatter β (ch m v φ) (ch m' v ψ) := by
  have hφ := h.left
  --> hφ : Pot β φ
  have hψ := h.right
  --> hψ : Pot β ψ
  have hm' := hm.trans_le hmm
  --> hm' : 0 < m'
  refine ⟨pot_ch hφ hm (hmm.trans hβ), pot_ch hψ hm' hβ, fun x hx => ?_⟩
  --> x : ℝ;  hx : 0 ≤ x  ⊢ deriv (ch m v φ) x ≤ deriv (ch m' v ψ) x
  rw [deriv_ch hm.ne', deriv_ch hm'.ne', tilt_deriv_eq hv hφ, tilt_deriv_eq hv hψ]
  --> ⊢ tilt m v φ (fun y => deriv φ y * tanh (x / v * y)) x ≤ tilt m' v ψ (fun y => deriv ψ y * tanh (x / v * y)) x
  refine (h.tilt_le hv hm hmm ?_ (by fun_prop) x).trans ((markov_tilt m' v ψ).mono fun y => ?_)
  --> ⊢ EI fun y => deriv φ y * tanh (x / v * y)
  · refine ei_of_monotoneOn (fun y => by simp [hφ.d_odd]) fun y (hy : 0 ≤ y) z hz hyz => ?_
    --> y : ℝ;  hy : 0 ≤ y;  z : ℝ;  hz : z ∈ Set.Ici 0;  hyz : y ≤ z
    --> ⊢ deriv φ y * tanh (x / v * y) ≤ deriv φ z * tanh (x / v * z)
    exact mul_le_mul (hφ.d_mono hyz) (tanh_mono (by gcongr)) (tanh_nonneg' (by positivity))
      (hφ.d_nonneg hz)
  --> y : ℝ  ⊢ deriv φ y * tanh (x / v * y) ≤ deriv ψ y * tanh (x / v * y)
  · wlog hy : 0 ≤ y generalizing y
    --> this : ∀ (y : ℝ), 0 ≤ y → deriv φ y * tanh (x / v * y) ≤ deriv ψ y * tanh (x / v * y);  hy : ¬0 ≤ y
    · simpa [hφ.d_odd, hψ.d_odd] using this (-y) (by linarith)
    --> hy : 0 ≤ y
    exact mul_le_mul_of_nonneg_right (h.le y hy) (tanh_nonneg' (by positivity))

/-! ### Quantitative estimates -/

lemma ch_mono_param (hm : 0 < m) (hmm : m ≤ m') (hφ : LG φ) : ch m v φ x ≤ ch m' v φ x := by
  have hm' := hm.trans_le hmm
  --> hm' : 0 < m'
  have hT := markov_heat v
  --> hT : Markov (heat v)
  have e : exp (m' * ch m' v φ x) = _ := exp_ch
  --> e : rexp (m' * ch m' v φ x) = heat v (fun y => rexp (m' * φ y)) x
  generalize ch m' v φ x = c at e
  --> c : ℝ;  e : rexp (m' * c) = heat v (fun y => rexp (m' * φ y)) x  ⊢ ch m v φ x ≤ c
  rw [← mul_le_mul_iff_right₀ hm, ← exp_le_exp, exp_ch]
  --> ⊢ heat v (fun y => rexp (m * φ y)) x ≤ rexp (m * c)
  refine (hT.mono (g := fun y => m / m' * (exp ((m - m') * c) * exp (m' * φ y)) +
    (1 - m / m') * exp (m * c)) fun y => ?_).trans ?_
  --> y : ℝ
  --> ⊢ rexp (m * φ y) ≤ m / m' * (rexp ((m - m') * c) * rexp (m' * φ y)) + (1 - m / m') * rexp (m * c)
  · rw [← exp_add]
    --> ⊢ rexp (m * φ y) ≤ m / m' * rexp ((m - m') * c + m' * φ y) + (1 - m / m') * rexp (m * c)
    refine le_trans (le_of_eq ?_) (convexOn_exp.2 trivial trivial (div_pos hm hm').le
      (sub_nonneg.2 ((div_le_one hm').2 hmm)) (by ring))
    --> ⊢ rexp (m * φ y) = rexp ((m / m') • ((m - m') * c + m' * φ y) + (1 - m / m') • (m * c))
    simp only [smul_eq_mul, exp_eq_exp]
    --> ⊢ m * φ y = m / m' * ((m - m') * c + m' * φ y) + (1 - m / m') * (m * c)
    field_simp
    --> ⊢ φ y * m' = (m - m') * c + φ y * m' + c * (m' - m)
    ring
  --> ⊢ heat v (fun y => m / m' * (rexp ((m - m') * c) * rexp (m' * φ y)) + (1 - m / m') * rexp (m * c)) x ≤ rexp (m * c)
  · rw [hT.add, hT.const, hT.const_mul, hT.const_mul, ← e, ← exp_add, ← add_mul, sub_add_cancel]
    --> ⊢ m / m' * rexp (m * c) + (1 - m / m') * rexp (m * c) ≤ rexp (m * c)
    linarith

lemma ch_sub_linear (hm : m ≠ 0) (hv : 0 ≤ v) (hφ : LG φ) (c : ℝ) :
    ch m v (fun y => φ y - c * y) x = ch m v φ (x - m * c * v) - c * x + m * c ^ 2 * v / 2 := by
  have e (y : ℝ) : exp (m * (φ y - c * y)) = exp (m * φ y) * exp (-(m * c) * y) := by
    rw [← exp_add]; congr 1; /-> ⊢ m * (φ y - c * y) = m * φ y + -(m * c) * y -/ ring
  simp only [ch, e]
  --> ⊢ log (heat v (fun y => rexp (m * φ y) * rexp (-(m * c) * y)) x) / m = log (heat v (fun y => rexp (m * φ y)) (x - m * c * v)) / m - c * x + m * c ^ 2 * v / 2
  rw [heat_mul_exp hv, log_mul (exp_pos _).ne' (heat_exp_pos hφ).ne', log_exp, neg_mul _ v,
    ← sub_eq_add_neg]
  --> ⊢ (-(m * c) * x + (-(m * c)) ^ 2 * v / 2 + …) / m = log (heat v (fun y => rexp (m * φ y)) (x - m * c * v)) / m - c * x + m * c ^ 2 * v / 2
  field_simp
  --> ⊢ m * c * (-(x * 2) + m * c * v) + 2 * … = 2 * (… - m * c * x) + m ^ 2 * c ^ 2 * v
  ring

/-- Raising the Parisi parameter gains at least the linear prediction. -/
lemma ch_gain (hφ : Pot β φ) (hv : 0 ≤ v) (hm : 0 < m) (hmm : m ≤ m') (hβ : m ≤ β) (x : ℝ) :
    ch m v φ x + (m' - m) * v / 2 * deriv (ch m v φ) x ^ 2 ≤ ch m' v φ x := by
  have h1 := (pot_ch (v := v) hφ hm hβ).tangent_le x
  --> h1 : ∀ (y : ℝ), ch m v φ x + deriv (ch m v φ) x * (y - x) ≤ ch m v φ y
  generalize deriv (ch m v φ) x = c at h1
  --> c : ℝ;  h1 : ∀ (y : ℝ), ch m v φ x + c * (y - x) ≤ ch m v φ y
  --> ⊢ ch m v φ x + (m' - m) * v / 2 * c ^ 2 ≤ ch m' v φ x
  have h2 := ch_mono_param (φ := fun y => φ y - c * y) (v := v) (x := x + m' * c * v) hm hmm
    (by fun_prop)
  --> h2 : ch m v (fun y => φ y - c * y) (x + m' * c * v) ≤ ch m' v (fun y => φ y - c * y) (x + m' * c * v)
  rw [ch_sub_linear hm.ne' hv hφ.lg, ch_sub_linear (hm.trans_le hmm).ne' hv hφ.lg,
    add_sub_cancel_right] at h2
  --> h2 : ch m v φ (x + m' * c * v - m * c * v) - c * (x + m' * c * v) + m * c ^ 2 * v / 2 ≤ ch m' v φ x - c * (x + m' * c * v) + m' * c ^ 2 * v / 2
  linarith [h1 (x + m' * c * v - m * c * v)]

lemma Flatter.gain (h : Flatter β φ ψ) (hv : 0 < v) (hm : 0 < m) (hmm : m ≤ m') (hβ : m ≤ β) (x : ℝ) :
    tilt m v φ (fun y => ψ y - φ y) x + (m' - m) * v / 2 * deriv (ch m v φ) x ^ 2 ≤
      ch m' v ψ x - ch m v φ x := by
  have := sub_nonneg.2 hmm
  --> this : 0 ≤ m' - m
  grw [(h.step hv hm le_rfl hβ).sq_le x, ch_jensen hm h.left.lg h.right.lg]
  --> ⊢ ch m v ψ x - ch m v φ x + (m' - m) * v / 2 * deriv (ch m v ψ) x ^ 2 ≤ ch m' v ψ x - ch m v φ x
  linarith [ch_gain h.right hv.le hm hmm hβ x]

lemma tilt_sq_le (hφ : Pot β φ) (hv : 0 ≤ v) (hm : 0 < m) (hβ : m ≤ β) (x : ℝ) :
    tilt m v φ (fun y => deriv φ y ^ 2) x ≤ deriv (ch m v φ) x ^ 2 + 3 * β ^ 2 * v := by
  have hT := markov_tilt m v φ
  --> hT : Markov (tilt m v φ)
  have h1 : tilt m v φ (fun y => (y - x) * (deriv φ y - deriv φ x)) x ≤ v * (3 * β) := by
    rw [tilt_stein hv fun y => (hφ.bs.hasDerivAt y).sub_const (deriv φ x)]
    --> ⊢ v * tilt m v φ (fun y => deriv (deriv φ) y + m * (deriv φ y * (deriv φ y - deriv φ x))) x ≤ v * (3 * β)
    refine mul_le_mul_of_nonneg_left (hT.le_const fun y => ?_) hv
    --> y : ℝ  ⊢ deriv (deriv φ) y + m * (deriv φ y * (deriv φ y - deriv φ x)) ≤ 3 * β
    have : deriv φ y * (deriv φ y - deriv φ x) ≤ 2 := by
      linarith [hφ.d_sq_le x, hφ.d_sq_le y, sq_nonneg (deriv φ x + deriv φ y)]
    grw [this]
    --> ⊢ deriv (deriv φ) y + m * 2 ≤ 3 * β
    linarith [hφ.dd_le_β y]
  have h2 (y : ℝ) : deriv φ y ^ 2 ≤
      β * ((y - x) * (deriv φ y - deriv φ x)) + 2 * deriv φ x * deriv φ y - deriv φ x ^ 2 := by
    clear h1
    wlog h : x ≤ y generalizing x y
    --> this : ∀ (x y : ℝ), x ≤ y → deriv φ y ^ 2 ≤ β * ((y - x) * (deriv φ y - deriv φ x)) + 2 * deriv φ x * deriv φ y - deriv φ x ^ 2
    --> h : ¬x ≤ y
    · linarith [this y x (le_of_not_ge h)]
    --> h : x ≤ y
    have h0 := sub_nonneg.2 (hφ.d_mono h)
    --> h0 : 0 ≤ deriv φ y - deriv φ x
    have := hφ.d_lip y x
    --> this : |deriv φ y - deriv φ x| ≤ β * |y - x|
    rw [abs_of_nonneg h0, abs_of_nonneg (sub_nonneg.2 h)] at this
    --> this : deriv φ y - deriv φ x ≤ β * (y - x)
    linarith [mul_le_mul_of_nonneg_left this h0]
  refine (hT.mono h2).trans ?_
  --> ⊢ tilt m v φ (fun y => β * ((y - x) * (deriv φ y - deriv φ x)) + 2 * deriv φ x * deriv φ y - deriv φ x ^ 2) x ≤ …
  rw [hT.sub, hT.add, hT.const, hT.const_mul, hT.const_mul, deriv_ch hm.ne']
  --> ⊢ β * tilt m v φ (fun y => (y - x) * (deriv φ y - deriv φ x)) x + 2 * deriv φ x * tilt m v φ (deriv φ) x - deriv φ x ^ 2 ≤ tilt m v φ (deriv φ) x ^ 2 + 3 * β ^ 2 * v
  linarith [mul_le_mul_of_nonneg_left h1 hφ.β_pos.le, sq_nonneg (tilt m v φ (deriv φ) x - deriv φ x)]

end SG.U1

end

end

section -- SG.U1.Flow



/-! The Parisi solution in continuous time, and the gain from lowering its nodes. -/

noncomputable section

open Finset

namespace SG.U1

/-- The one-spin functional, normalized so that prolonging the top level `μ K` does not change it. -/
def psi (μ Q : ℕ → ℝ) (K : ℕ) (x : ℝ) : ℝ := Phi (μ K) μ Q K 0 x - μ K * Q K / 2

/-- Increasing levels `μ` and nodes `Q`. -/
structure Stairs (μ Q : ℕ → ℝ) : Prop where
  μ_pos : ∀ j, 0 < μ j
  μ_mono : Monotone μ
  Q_zero : Q 0 = 0
  Q_mono : Monotone Q

/-- `Φ t` is the solution at time `t` for the parameter `μ j` on piece `j`, and `E t g = E[g(X_t) | X_0 = ·]`. -/
structure Flow (μ Q : ℕ → ℝ) (K : ℕ) (Φ : ℝ → ℝ → ℝ) (E : ℝ → (ℝ → ℝ) → ℝ → ℝ) : Prop
    extends Stairs μ Q where
  pot : ∀ {t}, 0 ≤ t → Pot (μ K) (Φ t)
  markov : ∀ {t}, 0 ≤ t → Markov (E t)
  Φ_zero : Φ 0 = psi μ Q K
  E_zero : ∀ g, E 0 g = g
  Φ_end : ∀ {t}, Q K ≤ t → Φ t = fun x => lcosh (μ K) x + -(μ K * t / 2)
  back : ∀ {j s t}, Piece Q K j s t → Φ s = ch (μ j) (t - s) (Φ t)
  fwd : ∀ {j s t g}, Piece Q K j s t → EG g → E t g = E s (tilt (μ j) (t - s) (Φ t) g)

variable {μ Q Q' : ℕ → ℝ} {K : ℕ} {Φ Φ' : ℝ → ℝ → ℝ} {E E' : ℝ → (ℝ → ℝ) → ℝ → ℝ} {a b : ℝ}

lemma Stairs.sched (h : Stairs μ Q) (K : ℕ) : Sched (μ K) μ Q K :=
  ⟨h.μ_pos K, fun k _ => h.μ_pos k, fun _ hk => h.μ_mono hk.le, fun k _ => h.Q_mono k.le_succ⟩

lemma Stairs.nonneg (h : Stairs μ Q) (j : ℕ) : 0 ≤ Q j := h.Q_zero ▸ h.Q_mono j.zero_le

lemma Stairs.piece (h : Stairs μ Q) {j : ℕ} (hj : j ≤ K) : Piece Q K j (Q j) (Q j) :=
  ⟨hj, le_rfl, le_rfl, fun _ => h.Q_mono j.le_succ⟩

lemma Stairs.exists_flow (h : Stairs μ Q) (K : ℕ) : ∃ Φ E, Flow μ Q K Φ E := by
  have hμ (j : ℕ) := (h.μ_pos j).ne'
  --> hμ : ∀ (j : ℕ), μ j ≠ 0
  let P (j : ℕ) (t : ℝ) : ℝ → ℝ :=
    if j < K then ch (μ j) (Q (j + 1) - t) fun x => Phi (μ K) μ Q K (j + 1) x + -(μ K * Q K / 2)
    else fun x => lcosh (μ K) x + -(μ K * t / 2)
  have node {j : ℕ} (hj : j ≤ K) : P j (Q j) = fun x => Phi (μ K) μ Q K j x + -(μ K * Q K / 2) := by
    rcases hj.eq_or_lt with rfl | hj
    --> hj : j ≤ j  ⊢ P j (Q j) = fun x => Phi (μ j) μ Q j j x + -(μ j * Q j / 2)
    · simp [P]
    --> hj : j < K
    · rw [Phi_step hj, ← ch_add_const (hμ j) _]
      --> ⊢ P j (Q j) = ch (μ j) (Q (j + 1) - Q j) fun y => Phi (μ K) μ Q K (j + 1) y + -(μ K * Q K / 2)
      exact if_pos hj
  obtain ⟨Φ, hΦ⟩ := glue h.Q_mono K P fun j hj => by
    --> j : ℕ;  hj : j < K  ⊢ P j (Q (j + 1)) = P (j + 1) (Q (j + 1))
    rw [node hj]
    --> ⊢ P j (Q (j + 1)) = fun x => Phi (μ K) μ Q K j.succ x + -(μ K * Q K / 2)
    simp only [P, if_pos hj, sub_self, ch_zero (hμ j)]
  --> Φ : ℝ → ℝ → ℝ;  hΦ : ∀ (j : ℕ) (t : ℝ), Piece Q K j t t → Φ t = P j t
  have node' {j : ℕ} (hj : j ≤ K) := (hΦ _ _ (h.piece hj)).trans (node hj)
  --> node' : ∀ {j : ℕ}, j ≤ K → Φ (Q j) = fun x => Phi (μ K) μ Q K j x + -(μ K * Q K / 2)
  obtain ⟨E, hE⟩ := glue h.Q_mono K (fun j t g => Tr (μ K) μ Q K 0 j (tilt (μ j) (t - Q j) (Φ t) g))
    fun j hj => by simp only [node' hj, tilt_pot_add_const, sub_self, tilt_zero, Tr_succ j.zero_le hj]
  --> E : ℝ → (ℝ → ℝ) → ℝ → ℝ
  --> hE : ∀ (j : ℕ) (t : ℝ), Piece Q K j t t → E t = fun g => Tr (μ K) μ Q K 0 j (tilt (μ j) (t - Q j) (Φ t) g)
  have pot {t : ℝ} (ht : 0 ≤ t) : Pot (μ K) (Φ t) := by
    obtain ⟨j, hj⟩ := exists_piece K (h.Q_zero.trans_le ht)
    --> j : ℕ;  hj : Piece Q K j t t
    simp only [hΦ _ _ hj, P]
    --> ⊢ Pot (μ K) (if j < K then ch (μ j) (Q (j + 1) - t) fun x => Phi (μ K) μ Q K (j + 1) x + -(μ K * Q K / 2) else fun x => lcosh (μ K) x + -(μ K * t / 2))
    split_ifs
    --> h✝ : j < K
    --> ⊢ Pot (μ K) (ch (μ j) (Q (j + 1) - t) fun x => Phi (μ K) μ Q K (j + 1) x + -(μ K * Q K / 2))
    · exact pot_ch (((h.sched K).pot _).add_const _) (h.μ_pos j) (h.μ_mono hj.idx)
    --> h✝ : ¬j < K  ⊢ Pot (μ K) fun x => lcosh (μ K) x + -(μ K * t / 2)
    · exact (pot_lcosh (h.μ_pos K)).add_const _
  refine ⟨Φ, E, h, pot, fun ht => ?_, h.Q_zero ▸ node' K.zero_le, fun g => ?_, fun ht => ?_,
    fun {j s t} hj => ?_, fun {j s t g} hj hg => ?_⟩
  --> t✝ : ℝ;  ht : 0 ≤ t✝  ⊢ Markov (E t✝)
  · obtain ⟨j, hj⟩ := exists_piece K (h.Q_zero.trans_le ht)
    --> j : ℕ;  hj : Piece Q K j t✝ t✝
    rw [hE _ _ hj]
    --> ⊢ Markov fun g => Tr (μ K) μ Q K 0 j (tilt (μ j) (t✝ - Q j) (Φ t✝) g)
    exact (markov_Tr ..).comp (markov_tilt _ _ _ (pot ht).lg)
  --> g : ℝ → ℝ  ⊢ E 0 g = g
  · rw [← h.Q_zero, hE _ _ (h.piece K.zero_le)]
    --> ⊢ (fun g => Tr (μ K) μ Q K 0 0 (tilt (μ 0) (Q 0 - Q 0) (Φ (Q 0)) g)) g = g
    simp
  --> t✝ : ℝ;  ht : Q K ≤ t✝  ⊢ Φ t✝ = fun x => lcosh (μ K) x + -(μ K * t✝ / 2)
  · exact (hΦ K _ ⟨le_rfl, ht, le_rfl, by simp⟩).trans (if_neg (lt_irrefl K))
  --> j : ℕ;  s t : ℝ;  hj : Piece Q K j s t  ⊢ Φ s = ch (μ j) (t - s) (Φ t)
  all_goals
    have back : Φ s = ch (μ j) (t - s) (Φ t) := by
      simp only [hΦ _ _ hj.fst, hΦ _ _ hj.snd, P]
      split_ifs with hK
      · rw [ch_ch (sub_nonneg.2 hj.le) (sub_nonneg.2 (hj.right hK)), sub_add_sub_cancel']
      · rw [hj.idx.antisymm (not_lt.1 hK), ch_add_const (hμ K) _,
          ch_lcosh (h.μ_pos K) (sub_nonneg.2 hj.le)]
        ext x
        ring
  --> back : Φ s = ch (μ j) (t - s) (Φ t)
  · exact back
  --> g : ℝ → ℝ;  hg : EG g;  back : Φ s = ch (μ j) (t - s) (Φ t)
  --> ⊢ E t g = E s (tilt (μ j) (t - s) (Φ t) g)
  · simp only [hE _ _ hj.fst, hE _ _ hj.snd]
    --> ⊢ Tr (μ K) μ Q K 0 j (tilt (μ j) (t - Q j) (Φ t) g) = Tr (μ K) μ Q K 0 j (tilt (μ j) (s - Q j) (Φ s) (tilt (μ j) (t - s) (Φ t) g))
    rw [back, tilt_tilt (sub_nonneg.2 hj.left) (sub_nonneg.2 hj.le) hg
      (pot ((h.nonneg j).trans hj.snd.left)).lg, sub_add_sub_cancel']

/-- A flow dominates a single step with a smaller parameter. -/
lemma Flow.dom_step (hF : Flow μ Q K Φ E) {m : ℝ} {φ : ℝ → ℝ} (ha : 0 ≤ a) (hab : a ≤ b) (hm : 0 < m)
    (hμ : ∀ j ≤ K, (j < K → a < Q (j + 1)) → m ≤ μ j) (h : Flatter (μ K) φ (Φ b)) :
    Flatter (μ K) (ch m (b - a) φ) (Φ a) ∧
      ∀ g x, EI g → EG g → E a (tilt m (b - a) φ g) x ≤ E b g x := by
  refine piece_induction Q K (fun a => Flatter (μ K) (ch m (b - a) φ) (Φ a) ∧
    ∀ g x, EI g → EG g → E a (tilt m (b - a) φ g) x ≤ E b g x) (hF.Q_zero.trans_le ha) hab
    (by simpa [ch_zero hm.ne']) fun j s t has hst htb hj ⟨h1, h2⟩ => ?_
  --> j : ℕ;  s t : ℝ;  has : a ≤ s;  hst : s < t;  htb : t ≤ b;  hj : Piece Q K j s t
  --> x✝ : Flatter (μ K) (ch m (b - t) φ) (Φ t) ∧ ∀ (g : ℝ → ℝ) (x : ℝ), EI g → EG g → E t (tilt m (b - t) φ g) x ≤ E b g x
  --> h1 : Flatter (μ K) (ch m (b - t) φ) (Φ t)
  --> h2 : ∀ (g : ℝ → ℝ) (x : ℝ), EI g → EG g → E t (tilt m (b - t) φ g) x ≤ E b g x
  --> ⊢ Flatter (μ K) (ch m (b - s) φ) (Φ s) ∧ ∀ (g : ℝ → ℝ) (x : ℝ), EI g → EG g → E s (tilt m (b - s) φ g) x ≤ E b g x
  have hφ := h.left
  --> hφ : Pot (μ K) φ
  have hΦ := h1.right
  --> hΦ : Pot (μ K) (Φ t)
  have hmj := hμ j hj.idx fun hK => (has.trans_lt hst).trans_le (hj.right hK)
  --> hmj : m ≤ μ j
  rw [← sub_pos] at hst
  --> hst : 0 < t - s
  rw [← sub_nonneg] at htb
  --> htb : 0 ≤ b - t
  rw [← sub_add_sub_cancel' t s b]
  --> ⊢ Flatter (μ K) (ch m (t - s + (b - t)) φ) (Φ s) ∧ ∀ (g : ℝ → ℝ) (x : ℝ), EI g → EG g → E s (tilt m (t - s + (b - t)) φ g) x ≤ E b g x
  refine ⟨?_, fun g x he hg => le_trans ?_ (h2 g x he hg)⟩
  --> ⊢ Flatter (μ K) (ch m (t - s + (b - t)) φ) (Φ s)
  · rw [hF.back hj, ← ch_ch hst.le htb]
    --> ⊢ Flatter (μ K) (ch m (t - s) (ch m (b - t) φ)) (ch (μ j) (t - s) (Φ t))
    exact h1.step hst hm hmj (hF.μ_mono hj.idx)
  --> g : ℝ → ℝ;  x : ℝ;  he : EI g;  hg : EG g
  --> ⊢ E s (tilt m (t - s + (b - t)) φ g) x ≤ E t (tilt m (b - t) φ g) x
  · rw [hF.fwd hj (by fun_prop), ← tilt_tilt hst.le htb]
    --> ⊢ E s (tilt m (t - s) (ch m (b - t) φ) (tilt m (b - t) φ g)) x ≤ E s (tilt (μ j) (t - s) (Φ t) (tilt m (b - t) φ g)) x
    exact (hF.markov (ha.trans has)).mono (h1.tilt_le hst hm hmj (ei_tilt htb hφ he hg) (by fun_prop))

/-- The overlap at time `t`. -/
def ovAt (Φ : ℝ → ℝ → ℝ) (E : ℝ → (ℝ → ℝ) → ℝ → ℝ) (t : ℝ) : ℝ :=
  E t (fun x => deriv (Φ t) x ^ 2) (1 / 4)

lemma Flow.ovAt_le (hF : Flow μ Q K Φ E) (ha : 0 ≤ a) (hab : a ≤ b) :
    ovAt Φ E b ≤ ovAt Φ E a + 3 * μ K ^ 2 * (b - a) := by
  refine piece_induction Q K (fun a => ovAt Φ E b ≤ ovAt Φ E a + 3 * μ K ^ 2 * (b - a))
    (hF.Q_zero.trans_le ha) hab (by simp) fun j s t has hst htb hj ih => ?_
  --> j : ℕ;  s t : ℝ;  has : a ≤ s;  hst : s < t;  htb : t ≤ b;  hj : Piece Q K j s t
  --> ih : ovAt Φ E b ≤ ovAt Φ E t + 3 * μ K ^ 2 * (b - t)
  --> ⊢ ovAt Φ E b ≤ ovAt Φ E s + 3 * μ K ^ 2 * (b - s)
  have hT := hF.markov (ha.trans has)
  --> hT : Markov (E s)
  have hs := hF.pot (ha.trans has)
  --> hs : Pot (μ K) (Φ s)
  have ht := hF.pot ((ha.trans has).trans hj.le)
  --> ht : Pot (μ K) (Φ t)
  have h := tilt_sq_le ht (sub_nonneg.2 hj.le) (hF.μ_pos j) (hF.μ_mono hj.idx)
  --> h : ∀ (x : ℝ), tilt (μ j) (t - s) (Φ t) (fun y => deriv (Φ t) y ^ 2) x ≤ deriv (ch (μ j) (t - s) (Φ t)) x ^ 2 + 3 * μ K ^ 2 * (t - s)
  rw [← hF.back hj] at h
  --> h : ∀ (x : ℝ), tilt (μ j) (t - s) (Φ t) (fun y => deriv (Φ t) y ^ 2) x ≤ deriv (Φ s) x ^ 2 + 3 * μ K ^ 2 * (t - s)
  have := hT.mono (x := 1 / 4) h
  --> this : E s (tilt (μ j) (t - s) (Φ t) fun y => deriv (Φ t) y ^ 2) (1 / 4) ≤ E s (fun y => deriv (Φ s) y ^ 2 + 3 * μ K ^ 2 * (t - s)) (1 / 4)
  rw [hT.add, hT.const, ← hF.fwd hj (by fun_prop)] at this
  --> this : E t (fun y => deriv (Φ t) y ^ 2) (1 / 4) ≤ E s (fun y => deriv (Φ s) y ^ 2) (1 / 4) + 3 * μ K ^ 2 * (t - s)
  unfold ovAt at ih ⊢
  --> ih : E b (fun x => deriv (Φ b) x ^ 2) (1 / 4) ≤ E t (fun x => deriv (Φ t) x ^ 2) (1 / 4) + 3 * μ K ^ 2 * (b - t)
  --> ⊢ E b (fun x => deriv (Φ b) x ^ 2) (1 / 4) ≤ E s (fun x => deriv (Φ s) x ^ 2) (1 / 4) + 3 * μ K ^ 2 * (b - s)
  linarith

/-- Lowering the nodes gains at least the integral of the overlap over the swept times. -/
lemma Flow.gain (hF : Flow μ Q K Φ E) (hF' : Flow μ Q' K Φ' E') (hQ : ∀ j, Q' j ≤ Q j) (p : ℕ → ℝ)
    (hp : ∀ l t, Q' (l + 1) ≤ t → t < Q (l + 1) → p l ≤ ovAt Φ E t) :
    ∑ l ∈ range K, (μ (l + 1) - μ l) * (p l * (Q (l + 1) - Q' (l + 1))) ≤
      2 * (psi μ Q' K (1 / 4) - psi μ Q K (1 / 4)) := by
  let S (t : ℝ) := ∑ l ∈ range K, (μ (l + 1) - μ l) * (p l * (max t (Q (l + 1)) - max t (Q' (l + 1))))
  let P (t : ℝ) := Flatter (μ K) (Φ t) (Φ' t) ∧ S t ≤ 2 * E t (fun x => Φ' t x - Φ t x) (1 / 4)
  suffices P 0 by
    --> this : P 0
    simpa only [S, max_eq_right (hF.nonneg _), max_eq_right (hF'.nonneg _), hF.E_zero, hF.Φ_zero,
      hF'.Φ_zero] using this.2
  refine piece_induction Q K P hF.Q_zero.le (hF.nonneg K) ?_ fun j a b ha _ _ hab hb => ?_
  --> ⊢ P (Q K)
  · have e : Φ' (Q K) = Φ (Q K) := by rw [hF.Φ_end le_rfl, hF'.Φ_end (hQ K)]
    have hpot := hF.pot (hF.nonneg K)
    --> hpot : Pot (μ K) (Φ (Q K))
    simp only [P, e, sub_self, (hF.markov (hF.nonneg K)).const, mul_zero]
    --> ⊢ Flatter (μ K) (Φ (Q K)) (Φ (Q K)) ∧ S (Q K) ≤ 0
    refine ⟨⟨hpot, hpot, fun _ _ => le_rfl⟩, sum_nonpos fun l hl => ?_⟩
    --> l : ℕ;  hl : l ∈ range K
    --> ⊢ (μ (l + 1) - μ l) * (p l * (max (Q K) (Q (l + 1)) - max (Q K) (Q' (l + 1)))) ≤ 0
    have : Q (l + 1) ≤ Q K := hF.Q_mono (mem_range.1 hl)
    simp [this, (hQ _).trans this]
  --> j : ℕ;  a b : ℝ;  ha : 0 ≤ a;  x✝¹ : a < b;  x✝ : b ≤ Q K;  hab : Piece Q K j a b;  hb : P b  ⊢ P a
  refine piece_induction Q' K P (hF'.Q_zero.trans_le ha) hab.le hb
    fun j' s t has hst htb hj' ⟨h1, h2⟩ => ?_
  --> j' : ℕ;  s t : ℝ;  has : a ≤ s;  hst : s < t;  htb : t ≤ b;  hj' : Piece Q' K j' s t;  x✝ : P t
  --> h1 : Flatter (μ K) (Φ t) (Φ' t);  h2 : S t ≤ 2 * E t (fun x => Φ' t x - Φ t x) (1 / 4)  ⊢ P s
  have hj : Piece Q K j s t := ⟨hab.idx, hab.left.trans has, hst.le, fun h => htb.trans (hab.right h)⟩
  have hjj : j ≤ j' := not_lt.1 fun h => by
    --> h : j' < j  ⊢ False
    linarith [hj'.le_node hF'.Q_mono h hj.idx, hQ j, hj.left]
  have hv := sub_pos.2 hst
  --> hv : 0 < t - s
  have hT := hF.markov (ha.trans has)
  --> hT : Markov (E s)
  have hs := hF.pot (ha.trans has)
  --> hs : Pot (μ K) (Φ s)
  have hs' := hF'.pot (ha.trans has)
  --> hs' : Pot (μ K) (Φ' s)
  have ht := h1.left
  --> ht : Pot (μ K) (Φ t)
  have ht' := h1.right
  --> ht' : Pot (μ K) (Φ' t)
  have h3 := h1.step hv (hF.μ_pos j) (hF.μ_mono hjj) (hF.μ_mono hj'.idx)
  --> h3 : Flatter (μ K) (ch (μ j) (t - s) (Φ t)) (ch (μ j') (t - s) (Φ' t))
  have h4 := h1.gain hv (hF.μ_pos j) (hF.μ_mono hjj) (hF.μ_mono hj.idx)
  --> h4 : ∀ (x : ℝ), tilt (μ j) (t - s) (Φ t) (fun y => Φ' t y - Φ t y) x + (μ j' - μ j) * (t - s) / 2 * deriv (ch (μ j) (t - s) (Φ t)) x ^ 2 ≤ ch (μ j') (t - s) (Φ' t) x - ch (μ j) (t - s) (Φ t) x
  rw [← hF.back hj, ← hF'.back hj'] at h3 h4
  --> h3 : Flatter (μ K) (Φ s) (Φ' s)
  --> h4 : ∀ (x : ℝ), … + (μ j' - μ j) * (t - s) / 2 * deriv (Φ s) x ^ 2 ≤ Φ' s x - Φ s x
  have h5 := hT.mono (x := 1 / 4) h4
  --> h5 : E s (fun y => tilt (μ j) (t - s) (Φ t) (fun y => Φ' t y - Φ t y) y + (μ j' - μ j) * (t - s) / 2 * deriv (Φ s) y ^ 2) (1 / 4) ≤ E s (fun y => Φ' s y - Φ s y) (1 / 4)
  rw [hT.add, hT.const_mul, ← hF.fwd hj (by fun_prop), ← ovAt.eq_1 Φ E] at h5
  --> h5 : E t (fun y => Φ' t y - Φ t y) (1 / 4) + (μ j' - μ j) * (t - s) / 2 * ovAt Φ E s ≤ …
  suffices S s - S t ≤ (μ j' - μ j) * (ovAt Φ E s * (t - s)) from ⟨h3, by linarith⟩
  have hsub : Ico j j' ⊆ range K := fun l hl => mem_range.2 ((mem_Ico.1 hl).2.trans_le hj'.idx)
  rw [← sum_sub_distrib, ← sum_Ico_sub μ hjj, sum_mul, ← sum_subset hsub]
  --> ⊢ ∑ x ∈ Ico j j', ((μ (x + 1) - μ x) * (p x * (max s (Q (x + 1)) - max s (Q' (x + 1)))) - (μ (x + 1) - μ x) * (p x * (max t (Q (x + 1)) - max t (Q' (x + 1))))) ≤ ∑ i ∈ Ico j j', (μ (i + 1) - μ i) * (ovAt Φ E s * (t - s))
  · refine sum_le_sum fun l hl => ?_
    --> l : ℕ;  hl : l ∈ Ico j j'
    --> ⊢ (μ (l + 1) - μ l) * (p l * (max s (Q (l + 1)) - max s (Q' (l + 1)))) - (μ (l + 1) - μ l) * (p l * (max t (Q (l + 1)) - max t (Q' (l + 1)))) ≤ (μ (l + 1) - μ l) * (ovAt Φ E s * (t - s))
    have e : t ≤ Q (l + 1) := hj.le_node hF.Q_mono (by grind) (mem_range.1 (hsub hl))
    have e' : Q' (l + 1) ≤ s := hj'.node_le hF'.Q_mono (mem_Ico.1 hl).2
    have := sub_nonneg.2 (hF.μ_mono l.le_succ)
    --> this : 0 ≤ μ l.succ - μ l
    grw [← hp l s e' (hst.trans_le e)]
    --> ⊢ … ≤ (μ (l + 1) - μ l) * (p l * (t - s))
    rw [max_eq_right e, max_eq_right (hst.le.trans e), max_eq_left e', max_eq_left (e'.trans hst.le)]
    --> ⊢ (μ (l + 1) - μ l) * (p l * (Q (l + 1) - s)) - (μ (l + 1) - μ l) * (p l * (Q (l + 1) - t)) ≤ (μ (l + 1) - μ l) * (p l * (t - s))
    linarith
  --> ⊢ ∀ x ∈ range K, x ∉ Ico j j' → (μ (x + 1) - μ x) * (p x * (max s (Q (x + 1)) - max s (Q' (x + 1)))) - (μ (x + 1) - μ x) * (p x * (max t (Q (x + 1)) - max t (Q' (x + 1)))) = 0
  · intro l hK hl
    --> l : ℕ;  hK : l ∈ range K;  hl : l ∉ Ico j j'
    --> ⊢ (μ (l + 1) - μ l) * (p l * (max s (Q (l + 1)) - max s (Q' (l + 1)))) - (μ (l + 1) - μ l) * (p l * (max t (Q (l + 1)) - max t (Q' (l + 1)))) = 0
    obtain hl | hl : l + 1 ≤ j ∨ j' < l + 1 := by rw [mem_Ico] at hl; /-> hl : ¬(j ≤ l ∧ l < j') -/ omega
    · have e := hj.node_le hF.Q_mono hl
      --> e : Q (l + 1) ≤ s
      have e' := (hQ _).trans e
      --> e' : Q' (l + 1) ≤ s
      simp [e, e', e.trans hst.le, e'.trans hst.le]
    · have e' := hj'.le_node hF'.Q_mono hl (mem_range.1 hK)
      --> e' : t ≤ Q' (l + 1)
      have e := e'.trans (hQ _)
      --> e : t ≤ Q (l + 1)
      simp [e, e', hst.le.trans e, hst.le.trans e']

end SG.U1

end

end

section -- SG.U1.Total


/-! From the two tangent cones to the upper bound. -/

noncomputable section

open Finset

namespace SG.U1

/-- The Parisi solution at the origin, less its offset at infinity. -/
def excess (β : ℝ) (m q : ℕ → ℝ) (N : ℕ) : ℝ :=
  Phi β m q N 0 (1 / 4) - (∑ k ∈ range N, m k * (q (k + 1) - q k)) / 2

variable {V η β1 β2 d1 d2 w : ℝ} {N k0 K : ℕ} {m r1 r2 : ℕ → ℝ} {κ : ℕ → ℕ}

lemma k0_le_cut (hS : Scheme V η β1 β2 d1 d2 w N k0 m r1 r2) (hκ : Cut w m N κ) (l : ℕ) :
    k0 ≤ κ l := by
  refine le_trans (not_lt.1 fun h => lt_irrefl (κ 0) ?_) (hκ.mono l.zero_le)
  --> h : κ 0 < k0  ⊢ κ 0 < κ 0
  rw [hκ.lt_iff 0 _ (h.trans_le hS.k0_le), hS.m_init _ h]
  --> ⊢ m 0 ≤ (↑0 + 1) * w
  simpa using hS.m_small

lemma total_le (hC : Cert V η β1 β2 d1 d2) (hS : Scheme V η β1 β2 d1 d2 w N k0 m r1 r2)
    (hκ : Cut w m N κ) (hw : 0 < w) (hK : K * w = β2) :
    excess β1 m (fun k => 2 * r2 k) N - w / 2 * ∑ l ∈ range K, 2 * r2 (κ l) +
      2 * (excess β2 m r1 N - w / 2 * ∑ l ∈ range K, r1 (κ l)) + (K + 10) * w +
      w * ∑ l ∈ range K, ((r1 (κ l) - η) * (r2 (κ l) - η) + 2 * η) ≤
    V + 7 * η + β2 * (d1 + η) * (d2 + η) + 10 * w := by
  have hη := hC.η_pos
  --> hη : 0 < η
  have abel := hκ.abel hw.le (fun k hk => (hS.side1.sched.m_pos k hk).le) K
    (fun k => (1 + η - r1 k) * (1 + η - r2 k)) fun k hk => by
      --> k : ℕ;  hk : k < N  ⊢ (1 + η - r1 (k + 1)) * (1 + η - r2 (k + 1)) ≤ (1 + η - r1 k) * (1 + η - r2 k)
      have a1 := hS.side1.sched.q_le k hk
      --> a1 : 2 * r2 k ≤ 2 * r2 (k + 1)
      have a2 := hS.side2.sched.q_le k hk
      --> a2 : r1 k ≤ r1 (k + 1)
      have b1 := le_of_le_succ hS.side1.sched.q_le (i := k + 1) hk le_rfl
      --> b1 : 2 * r2 (k + 1) ≤ 2 * r2 N
      have b2 := le_of_le_succ hS.side2.sched.q_le hk.le le_rfl
      --> b2 : r1 k ≤ r1 N
      apply mul_le_mul <;> linarith [hS.r1_end, hS.r2_end, hC.d1_nonneg, hC.d2_nonneg]
  --> abel : ∑ l ∈ range K, w * ((1 + η - r1 (κ l)) * (1 + η - r2 (κ l)) - (1 + η - r1 N) * (1 + η - r2 N)) ≤ ∑ k ∈ range N, m k * ((1 + η - r1 k) * (1 + η - r2 k) - (1 + η - r1 (k + 1)) * (1 + η - r2 (k + 1)))
  have e1 : ∑ k ∈ range N, m k * ((1 + η - r1 k) * (1 + η - r2 k) -
      (1 + η - r1 (k + 1)) * (1 + η - r2 (k + 1))) =
      (1 + η) / 2 * ∑ k ∈ range N, m k * (2 * r2 (k + 1) - 2 * r2 k) +
      (1 + η) * ∑ k ∈ range N, m k * (r1 (k + 1) - r1 k) -
      ∑ k ∈ range N, m k * (r1 (k + 1) * r2 (k + 1) - r1 k * r2 k) := by
    simp only [mul_sum, ← sum_add_distrib, ← sum_sub_distrib]
    --> ⊢ … = ∑ x ∈ range N, ((1 + η) / 2 * (m x * (2 * r2 (x + 1) - 2 * r2 x)) + (1 + η) * (m x * (r1 (x + 1) - r1 x)) - m x * (r1 (x + 1) * r2 (x + 1) - r1 x * r2 x))
    exact sum_congr rfl fun k _ => by ring
  have e2 : ∑ l ∈ range K, w * ((1 + η - r1 (κ l)) * (1 + η - r2 (κ l)) -
      (1 + η - r1 N) * (1 + η - r2 N)) =
      w * ∑ l ∈ range K, ((r1 (κ l) - η) * (r2 (κ l) - η) + 2 * η) -
      w / 2 * ∑ l ∈ range K, 2 * r2 (κ l) - w * ∑ l ∈ range K, r1 (κ l) +
      ∑ l ∈ range K, w * (1 - (d1 + η) * (d2 + η)) := by
    simp only [mul_sum, ← sum_add_distrib, ← sum_sub_distrib, hS.r1_end, hS.r2_end]
    --> ⊢ ∑ x ∈ range K, w * ((1 + η - r1 (κ x)) * (1 + η - r2 (κ x)) - (1 + η - (1 - d1)) * (1 + η - (1 - d2))) = ∑ x ∈ range K, (w * ((r1 (κ x) - η) * (r2 (κ x) - η) + 2 * η) - w / 2 * (2 * r2 (κ x)) - w * r1 (κ x) + w * (1 - (d1 + η) * (d2 + η)))
    exact sum_congr rfl fun k _ => by ring
  rw [e1, e2, sum_const, card_range, nsmul_eq_mul] at abel
  --> abel : w * ∑ l ∈ range K, ((r1 (κ l) - η) * (r2 (κ l) - η) + 2 * η) - w / 2 * ∑ l ∈ range K, 2 * r2 (κ l) - w * ∑ l ∈ range K, r1 (κ l) + ↑K * (w * (1 - (d1 + η) * (d2 + η))) ≤ (1 + η) / 2 * ∑ k ∈ range N, m k * (2 * r2 (k + 1) - 2 * r2 k) + (1 + η) * ∑ k ∈ range N, m k * (r1 (k + 1) - r1 k) - ∑ k ∈ range N, m k * (r1 (k + 1) * r2 (k + 1) - r1 k * r2 k)
  have m1 := mul_le_mul_of_nonneg_left hS.side1.mass hη.le
  --> m1 : η * ∑ k ∈ range N, m k * (2 * r2 (k + 1) - 2 * r2 k) ≤ η * 4
  have m2 := mul_le_mul_of_nonneg_left hS.side2.mass hη.le
  --> m2 : η * ∑ k ∈ range N, m k * (r1 (k + 1) - r1 k) ≤ η * 4
  have hV := (abs_le.1 hS.value).2
  --> hV : Phi β1 m (fun k => 2 * r2 k) N 0 (1 / 4) + 2 * Phi β2 m r1 N 0 (1 / 4) - ∑ k ∈ range N, m k * (r1 (k + 1) * r2 (k + 1) - r1 k * r2 k) - V ≤ η
  subst hK
  --> hC : Cert V η β1 (↑K * w) d1 d2;  hS : Scheme V η β1 (↑K * w) d1 d2 w N k0 m r1 r2
  --> hV : … + 2 * Phi (↑K * w) m r1 N 0 (1 / 4) - … - V ≤ η
  --> ⊢ … + 2 * (excess (↑K * w) m r1 N - w / 2 * ∑ l ∈ range K, r1 (κ l)) + (↑K + 10) * w + … ≤ V + 7 * η + ↑K * w * (d1 + η) * (d2 + η) + 10 * w
  simp only [excess]
  --> ⊢ Phi β1 m (fun k => 2 * r2 k) N 0 (1 / 4) - (∑ x ∈ range N, m x * (2 * r2 (x + 1) - 2 * r2 x)) / 2 - w / 2 * ∑ l ∈ range K, 2 * r2 (κ l) + 2 * (Phi (↑K * w) m r1 N 0 (1 / 4) - (∑ k ∈ range N, m k * (r1 (k + 1) - r1 k)) / 2 - w / 2 * ∑ l ∈ range K, r1 (κ l)) + (↑K + 10) * w + … ≤ …
  linarith

lemma upper_of_tangent (und : StmtUND) (hC : Cert V η β1 β2 d1 d2)
    (tangent : ∀ {β w : ℝ} {N k0 K : ℕ} {m q r : ℕ → ℝ} {κ : ℕ → ℕ}, Side η β w N k0 m q r →
      (∀ k < k0, m k = m 0) → Cut w m N κ → (∀ l, k0 ≤ κ l) → 0 < w → β ≤ (K + 1) * w →
      Tangent K w (fun l => q (κ l)) (fun l => r (κ l) - η)
        (excess β m q N - w / 2 * ∑ l ∈ range K, q (κ l))) :
    GUpper (V + 7 * η + β2 * (d1 + η) * (d2 + η)) := by
  intro ε hε
  --> ε : ℝ;  hε : ε > 0
  --> ⊢ ∀ᶠ (n : ℕ) in Filter.atTop, gaussBest n / ↑n ≤ V + 7 * η + β2 * (d1 + η) * (d2 + η) + ε
  have hβ : 0 < β2 := by
    obtain ⟨_, _, _, _, _, hS⟩ := hC.scheme 1 one_pos
    --> w✝⁴ w✝³ : ℕ;  w✝² w✝¹ w✝ : ℕ → ℝ;  hS : Scheme V η β1 β2 d1 d2 1 w✝⁴ w✝³ w✝² w✝¹ w✝
    exact hS.side2.sched.β_pos
  obtain ⟨K, w, hK0, hw, hK, hwε⟩ : ∃ (K : ℕ) (w : ℝ), 0 < K ∧ 0 < w ∧ K * w = β2 ∧ w < ε / 20 := by
    obtain ⟨K, hK, h⟩ := ((Filter.eventually_gt_atTop 0).and
      ((tendsto_const_div_atTop_nhds_zero_nat β2).eventually_lt_const
        (show 0 < ε / 20 by positivity))).exists
    --> K : ℕ;  hK : 0 < K;  h : β2 / ↑K < ε / 20
    exact ⟨K, β2 / K, hK, by positivity, by field_simp, h⟩
  obtain ⟨N, k0, m, r1, r2, hS⟩ := hC.scheme w hw
  --> N k0 : ℕ;  m r1 r2 : ℕ → ℝ;  hS : Scheme V η β1 β2 d1 d2 w N k0 m r1 r2
  obtain ⟨κ, hκ⟩ := exists_cut hw.le hS.m_mono
  --> κ : ℕ → ℕ;  hκ : Cut w m N κ
  have hk0 := k0_le_cut hS hκ
  --> hk0 : ∀ (l : ℕ), k0 ≤ κ l
  have M1 {i k : ℕ} := le_of_le_succ hS.side2.sched.q_le (i := i) (k := k)
  --> M1 : ∀ {i k : ℕ}, i ≤ k → k ≤ N → r1 i ≤ r1 k
  have M2 {i k : ℕ} := le_of_le_succ hS.side1.sched.q_le (i := i) (k := k)
  --> M2 : ∀ {i k : ℕ}, i ≤ k → k ≤ N → 2 * r2 i ≤ 2 * r2 k
  have hη := hC.η_pos
  --> hη : 0 < η
  have hη' := hC.η_le
  --> hη' : η ≤ 1 / 1000
  have T1 := tangent (K := K) hS.side1 hS.m_init hκ hk0 hw (by linarith [hC.β_le])
  --> T1 : Tangent K w (fun l => 2 * r2 (κ l)) (fun l => r1 (κ l) - η) (excess β1 m (fun k => 2 * r2 k) N - w / 2 * ∑ l ∈ range K, 2 * r2 (κ l))
  have T2 := tangent (K := K) hS.side2 hS.m_init hκ hk0 hw (by linarith)
  --> T2 : Tangent K w (fun l => r1 (κ l)) (fun l => r2 (κ l) - η) (excess β2 m r1 N - w / 2 * ∑ l ∈ range K, r1 (κ l))
  have := und K w η _ _ (fun l => r1 (κ l) - η) (fun l => r2 (κ l) - η) hK0 hw hη.le
    (fun l l' h => by linarith [M1 (hκ.mono h) (hκ.le l')])
    (fun l l' h => by linarith [M2 (hκ.mono h) (hκ.le l')])
    (fun l => ⟨by linarith [M1 (hk0 l) (hκ.le l), hS.side2.q_k0],
      by linarith [M1 (hκ.le l) le_rfl, hS.r1_end, hC.d1_nonneg]⟩)
    (fun l => ⟨by linarith [M2 (hk0 l) (hκ.le l), hS.side1.q_k0],
      by linarith [M2 (hκ.le l) le_rfl, hS.r2_end, hC.d2_nonneg]⟩)
    (by simp only [sub_add_cancel]; exact T1) (by simp only [sub_add_cancel]; /-> ⊢ Tangent K w (fun l => r1 (κ l)) (fun l => r2 (κ l) - η) ?m.587 -/ exact T2)
  --> this : GUpper (excess β1 m (fun k => 2 * r2 k) N - w / 2 * ∑ l ∈ range K, 2 * r2 (κ l) + 2 * (excess β2 m r1 N - w / 2 * ∑ l ∈ range K, r1 (κ l)) + (↑K + 10) * w + w * ∑ l ∈ range K, ((r1 (κ l) - η) * (r2 (κ l) - η) + 2 * η))
  filter_upwards [this (ε / 2) (by positivity)] with n hn
  --> n : ℕ
  --> hn : gaussBest n / ↑n ≤ excess β1 m (fun k => 2 * r2 k) N - w / 2 * ∑ l ∈ range K, 2 * r2 (κ l) + 2 * (excess β2 m r1 N - w / 2 * ∑ l ∈ range K, r1 (κ l)) + (↑K + 10) * w + w * ∑ l ∈ range K, ((r1 (κ l) - η) * (r2 (κ l) - η) + 2 * η) + ε / 2
  linarith [total_le hC hS hκ hw hK]

end SG.U1

end

end

section -- SG.U1.Main



/-! The sliding argument: a solution of the Parisi equations gives a tangent cone. -/

noncomputable section

open Finset Filter Topology

namespace SG.U1

variable {μ Q qs m q r : ℕ → ℝ} {K N k0 k : ℕ} {Φ : ℝ → ℝ → ℝ} {E : ℝ → (ℝ → ℝ) → ℝ → ℝ}
  {β B s η w : ℝ} {κ : ℕ → ℕ}

/-! ### Sliding -/

/-- The nodes `Q`, capped at `qs + s`. -/
def slide (Q qs : ℕ → ℝ) (s : ℝ) : ℕ → ℝ
  | 0 => Q 0
  | l + 1 => min (Q (l + 1)) (qs l + s)

lemma Stairs.slide (h : Stairs μ Q) (hqs : Monotone qs) (h0 : 0 ≤ qs 0) (hs : 0 ≤ s) :
    Stairs μ (slide Q qs s) :=
  ⟨h.μ_pos, h.μ_mono, h.Q_zero, monotone_nat_of_le_succ fun
    | 0 => h.Q_zero.trans_le (le_min (h.nonneg _) (add_nonneg h0 hs))
    | l + 1 => min_le_min (h.Q_mono (Nat.le_succ _)) (add_le_add (hqs l.le_succ) le_rfl)⟩

lemma slide_gain (h : Stairs μ Q) (hqs : Monotone qs) (h0 : 0 ≤ qs 0) (p : ℕ → ℝ)
    (hp : ∀ {s Q Φ E}, 0 ≤ s → Flow μ Q K Φ E → (∀ l, Q (l + 1) ≤ qs l + s) →
      ∀ l, p l ≤ ovAt Φ E (qs l + s)) :
    ∑ l ∈ range K, (μ (l + 1) - μ l) * (p l * (Q (l + 1) - slide Q qs 0 (l + 1))) ≤
      2 * (psi μ (slide Q qs 0) K (1 / 4) - psi μ Q K (1 / 4)) := by
  let S (ε : ℝ) (Q Q' : ℕ → ℝ) :=
    ∑ l ∈ range K, (μ (l + 1) - μ l) * ((p l - 3 * μ K ^ 2 * ε) * (Q (l + 1) - Q' (l + 1)))
  let R (ε : ℝ) (Q Q' : ℕ → ℝ) := S ε Q Q' ≤ 2 * (psi μ Q' K (1 / 4) - psi μ Q K (1 / 4))
  suffices ∀ ε > 0, R ε Q (slide Q qs 0) by
    --> this : ∀ ε > 0, R ε Q (slide Q qs 0)
    have hc : ContinuousWithinAt (fun ε => S ε Q (slide Q qs 0)) (Set.Ioi 0) 0 :=
      Continuous.continuousWithinAt (by fun_prop)
    simpa [S] using le_of_tendsto hc (eventually_nhdsWithin_of_forall this)
  intro ε hε
  --> ε : ℝ;  hε : ε > 0
  have step {s : ℝ} (hs : 0 ≤ s) : R ε (slide Q qs (s + ε)) (slide Q qs s) := by
    have hs' := add_nonneg hs hε.le
    --> hs' : 0 ≤ s + ε
    obtain ⟨Φ, E, hF⟩ := (h.slide hqs h0 hs').exists_flow K
    --> Φ : ℝ → ℝ → ℝ;  E : ℝ → (ℝ → ℝ) → ℝ → ℝ;  hF : Flow μ (slide Q qs (s + ε)) K Φ E
    obtain ⟨Φ', E', hF'⟩ := (h.slide hqs h0 hs).exists_flow K
    --> Φ' : ℝ → ℝ → ℝ;  E' : ℝ → (ℝ → ℝ) → ℝ → ℝ;  hF' : Flow μ (slide Q qs s) K Φ' E'
    refine hF.gain hF' (fun | 0 => le_rfl | l + 1 => min_le_min le_rfl (by linarith)) _
      fun l t h1 h2 => ?_
    --> l : ℕ;  t : ℝ;  h1 : slide Q qs s (l + 1) ≤ t;  h2 : t < slide Q qs (s + ε) (l + 1)
    --> ⊢ p l - 3 * μ K ^ 2 * ε ≤ ovAt Φ E t
    have h3 : qs l + s ≤ t := (min_le_iff.1 h1).resolve_left (lt_min_iff.1 h2).1.not_ge
    linarith [hp hs' hF (fun l => min_le_right _ _) l,
      hF.ovAt_le ((hF'.nonneg _).trans h1) (lt_min_iff.1 h2).2.le,
      mul_le_mul_of_nonneg_left h3 (sq_nonneg (μ K))]
  have iter (n : ℕ) : R ε (slide Q qs (n * ε)) (slide Q qs 0) := by
    induction n with
    --> ⊢ R ε (slide Q qs (↑0 * ε)) (slide Q qs 0)
    | zero => simp [R, S]
    | succ n ih =>
      --> ih : R ε (slide Q qs (↑n * ε)) (slide Q qs 0)  ⊢ R ε (slide Q qs (↑(n + 1) * ε)) (slide Q qs 0)
      have e (A B C : ℕ → ℝ) : S ε A C = S ε A B + S ε B C := by
        simp only [S, ← sum_add_distrib, ← mul_add, sub_add_sub_cancel]
      rw [Nat.cast_succ, add_one_mul]
      --> ⊢ R ε (slide Q qs (↑n * ε + ε)) (slide Q qs 0)
      exact (e ..).trans_le ((add_le_add (step (by positivity)) ih).trans_eq (by ring))
  obtain ⟨n, hn⟩ := exists_nat_ge (Q K / ε)
  --> n : ℕ;  hn : Q K / ε ≤ ↑n
  rw [div_le_iff₀ hε] at hn
  --> hn : Q K ≤ ↑n * ε
  have e : ∀ j ≤ K, slide Q qs (n * ε) j = Q j
    | 0, _ => rfl
    | l + 1, hl => min_eq_left (by linarith [h.Q_mono hl, hqs l.zero_le])
  --> e : ∀ j ≤ K, slide Q qs (↑n * ε) j = Q j
  have e1 : S ε (slide Q qs (n * ε)) = S ε Q :=
    funext fun _ => sum_congr rfl fun l hl => by rw [e _ (mem_range.1 hl)]
  have e2 : steps μ (slide Q qs (n * ε)) 0 K = steps μ Q 0 K :=
    steps_congr fun i _ hi => ⟨rfl, by rw [e _ hi, e _ hi.le]⟩
  simpa only [R, psi, Phi, e1, e2, e K le_rfl] using iter n

/-! ### Comparison with the reference schedule -/

/-- The step function of `(μ, Q)` dominates that of `(m, q)` delayed by `s`. -/
structure Dom (β : ℝ) (m q : ℕ → ℝ) (N : ℕ) (μ Q : ℕ → ℝ) (K : ℕ) (s : ℝ) : Prop where
  sched : Sched β m q N
  q_zero : q 0 = 0
  s_nonneg : 0 ≤ s
  top : β ≤ μ K
  last : Q K ≤ q N + s
  le : ∀ k < N, ∀ j, q k + s < Q (j + 1) → m k ≤ μ j

lemma Dom.nonneg (hD : Dom β m q N μ Q K s) (hk : k ≤ N) : 0 ≤ q k + s :=
  add_nonneg (hD.q_zero ▸ hD.sched.q_mono k.zero_le hk) hD.s_nonneg

lemma Dom.step (hD : Dom β m q N μ Q K s) (hF : Flow μ Q K Φ E) (hk : k < N)
    (h : Flatter (μ K) (Phi β m q N (k + 1)) (Φ (q (k + 1) + s))) :
    Flatter (μ K) (Phi β m q N k) (Φ (q k + s)) ∧ ∀ g x, EI g → EG g →
      E (q k + s) (tilt (m k) (q (k + 1) - q k) (Phi β m q N (k + 1)) g) x ≤ E (q (k + 1) + s) g x := by
  rw [Phi_step hk, ← add_sub_add_right_eq_sub _ _ s]
  --> ⊢ Flatter (μ K) (ch (m k) (q (k + 1) + s - (q k + s)) (Phi β m q N (k + 1))) (Φ (q k + s)) ∧ ∀ (g : ℝ → ℝ) (x : ℝ), EI g → EG g → E (q k + s) (tilt (m k) (q (k + 1) + s - (q k + s)) (Phi β m q N (k + 1)) g) x ≤ E (q (k + 1) + s) g x
  refine hF.dom_step (hD.nonneg hk.le) (by linarith [hD.sched.q_le k hk]) (hD.sched.m_pos k hk)
    (fun j hj H => ?_) h
  --> j : ℕ;  hj : j ≤ K;  H : j < K → q k + s < Q (j + 1)  ⊢ m k ≤ μ j
  rcases hj.eq_or_lt with rfl | hj
  --> hD : Dom β m q N μ Q j s;  hF : Flow μ Q j Φ E
  --> h : Flatter (μ j) (Phi β m q N (k + 1)) (Φ (q (k + 1) + s));  hj : j ≤ j
  --> H : j < j → q k + s < Q (j + 1)
  · exact (hD.sched.m_le k hk).trans hD.top
  --> hj : j < K
  · exact hD.le k hk j (H hj)

lemma Dom.flatter (hD : Dom β m q N μ Q K s) (hF : Flow μ Q K Φ E) (hk : k ≤ N) :
    Flatter (μ K) (Phi β m q N k) (Φ (q k + s)) := by
  induction hk using Nat.decreasingInduction with
  --> hk : k < N;  ih : Flatter (μ K) (Phi β m q N (k + 1)) (Φ (q (k + 1) + s))
  | of_succ k hk ih => exact (hD.step hF hk ih).1
  | self =>
    --> ⊢ Flatter (μ K) (Phi β m q N N) (Φ (q N + s))
    refine ⟨(hD.sched.pot N).mono hD.top, hF.pot (hD.nonneg le_rfl), fun x hx => ?_⟩
    --> x : ℝ;  hx : 0 ≤ x  ⊢ deriv (Phi β m q N N) x ≤ deriv (Φ (q N + s)) x
    rw [Phi_self, hF.Φ_end hD.last, deriv_add_const, deriv_lcosh, deriv_lcosh]
    --> ⊢ (fun x => Real.tanh (β * x)) x ≤ (fun x => Real.tanh (μ K * x)) x
    exact tanh_mono (mul_le_mul_of_nonneg_right hD.top hx)

/-- Initial steps with equal parameters merge. -/
lemma Tr_init (hS : Sched β m q N) (hm : ∀ j < k, m j = m 0) (hk : k ≤ N) {g : ℝ → ℝ} (hg : EG g) :
    Tr β m q N 0 k g = tilt (m 0) (q k - q 0) (Phi β m q N k) g := by
  induction k generalizing g with
  --> hm : ∀ j < 0, m j = m 0;  hk : 0 ≤ N  ⊢ Tr β m q N 0 0 g = tilt (m 0) (q 0 - q 0) (Phi β m q N 0) g
  | zero => simp
  | succ k ih =>
    --> ih : (∀ j < k, m j = m 0) → k ≤ N → ∀ {g : ℝ → ℝ}, EG g → Tr β m q N 0 k g = tilt (m 0) (q k - q 0) (Phi β m q N k) g
    --> hm : ∀ j < k + 1, m j = m 0;  hk : k + 1 ≤ N
    --> ⊢ Tr β m q N 0 (k + 1) g = tilt (m 0) (q (k + 1) - q 0) (Phi β m q N (k + 1)) g
    rw [Tr_succ k.zero_le hk, ih (fun j hj => hm j (by omega)) (by omega) (by fun_prop), Phi_step hk,
      hm k k.lt_succ_self, tilt_tilt (sub_nonneg.2 (hS.q_mono k.zero_le (by omega)))
        (sub_nonneg.2 (hS.q_le k hk)), sub_add_sub_cancel']

lemma Dom.ov_le (hD : Dom β m q N μ Q K s) (hF : Flow μ Q K Φ E) (hm : ∀ j < k0, m j = m 0)
    (hm0 : 0 < m 0) (hμ : m 0 ≤ μ 0) (hq : 1 / 8 ≤ q k0) (hk0 : k0 ≤ k) (hk : k ≤ N) :
    ov β m q N k ≤ ovAt Φ E (q k + s) := by
  suffices ∀ g, EI g → EG g → Tr β m q N 0 k g (1 / 4) ≤ E (q k + s) g (1 / 4) by
    --> this : ∀ (g : ℝ → ℝ), EI g → EG g → Tr β m q N 0 k g (1 / 4) ≤ E (q k + s) g (1 / 4)
    have h := hD.flatter hF hk
    --> h : Flatter (μ K) (Phi β m q N k) (Φ (q k + s))
    have hΦ := h.right
    --> hΦ : Pot (μ K) (Φ (q k + s))
    exact (this _ h.left.ei_d_sq (by fun_prop)).trans ((hF.markov (hD.nonneg hk)).mono h.sq_le)
  induction k, hk0 using Nat.le_induction with
  | base =>
    --> hk : k0 ≤ N  ⊢ ∀ (g : ℝ → ℝ), EI g → EG g → Tr β m q N 0 k0 g (1 / 4) ≤ E (q k0 + s) g (1 / 4)
    intro g he hg
    --> g : ℝ → ℝ;  he : EI g;  hg : EG g
    have h := hD.flatter hF hk
    --> h : Flatter (μ K) (Phi β m q N k0) (Φ (q k0 + s))
    refine le_trans ?_ ((hF.dom_step le_rfl (hD.nonneg hk) hm0
      (fun j _ _ => hμ.trans (hF.μ_mono j.zero_le)) h).2 g _ he hg)
    --> ⊢ Tr β m q N 0 k0 g (1 / 4) ≤ E 0 (tilt (m 0) (q k0 + s - 0) (Phi β m q N k0) g) (1 / 4)
    rw [Tr_init hD.sched hm hk hg, hF.E_zero, hD.q_zero, sub_zero, sub_zero]
    --> ⊢ tilt (m 0) (q k0) (Phi β m q N k0) g (1 / 4) ≤ tilt (m 0) (q k0 + s) (Phi β m q N k0) g (1 / 4)
    exact tilt_mono_var hq (le_add_of_nonneg_right hD.s_nonneg) h.left he hg
  | succ k _ ih =>
    --> ih : k ≤ N → ∀ (g : ℝ → ℝ), EI g → EG g → Tr β m q N 0 k g (1 / 4) ≤ E (q k + s) g (1 / 4)
    --> hk : k + 1 ≤ N
    --> ⊢ ∀ (g : ℝ → ℝ), EI g → EG g → Tr β m q N 0 (k + 1) g (1 / 4) ≤ E (q (k + 1) + s) g (1 / 4)
    intro g he hg
    --> g : ℝ → ℝ;  he : EI g;  hg : EG g
    have h := hD.flatter hF hk
    --> h : Flatter (μ K) (Phi β m q N (k + 1)) (Φ (q (k + 1) + s))
    rw [Tr_succ k.zero_le hk]
    --> ⊢ Tr β m q N 0 k (tilt (m k) (q (k + 1) - q k) (Phi β m q N (k + 1)) g) (1 / 4) ≤ E (q (k + 1) + s) g (1 / 4)
    exact (ih (by omega) _ (ei_tilt (sub_nonneg.2 (hD.sched.q_le k hk)) h.left he hg)
      (by fun_prop)).trans ((hD.step hF hk h).2 g _ he hg)

lemma Cut.dom (hκ : Cut w m N κ) (hS : Sched β m q N) (hq : q 0 = 0) (hβ : β ≤ (K + 1) * w)
    (hs : 0 ≤ s) (h0 : Q 0 = 0) (hQ : ∀ l, Q (l + 1) ≤ q (κ l) + s) :
    Dom β m q N (fun j => (j + 1) * w) Q K s := by
  refine ⟨hS, hq, hs, hβ, ?_, fun k hk j h => (hκ.lt_iff j k hk).1 (not_le.1 fun H => ?_)⟩
  --> ⊢ Q K ≤ q N + s
  · rcases K with _ | K
    --> hβ : β ≤ (↑0 + 1) * w  ⊢ Q 0 ≤ q N + s
    · linarith [hS.q_mono N.zero_le le_rfl]
    --> hβ : β ≤ (↑(K + 1) + 1) * w  ⊢ Q (K + 1) ≤ q N + s
    · linarith [hS.q_mono (hκ.le K) le_rfl, hQ K]
  --> k : ℕ;  hk : k < N;  j : ℕ;  h : q k + s < Q (j + 1);  H : κ j ≤ k  ⊢ False
  · linarith [hS.q_mono H hk.le, hQ j]

/-! ### The tangent cone -/

lemma excess_le (hS : Sched β m q N) (hS' : Sched B μ Q K)
    (h : EI fun x => Phi B μ Q K 0 x - Phi β m q N 0 x) : excess B μ Q K ≤ excess β m q N := by
  have hβ := hS.β_pos
  --> hβ : 0 < β
  have hB := hS'.β_pos
  --> hB : 0 < B
  have lo := (hS.tail N.zero_le hβ (by linarith)).lo
  --> lo : ∀ (x : ℝ), x + (∑ j ∈ Ico 0 N, m j * (q (j + 1) - q j)) / 2 ≤ Phi β m q N 0 x
  have hi := (hS'.tail K.zero_le hB (by linarith)).hi
  --> hi : ∀ (x : ℝ), Phi B μ Q K 0 x ≤ x + (∑ j ∈ Ico 0 K, μ j * (Q (j + 1) - Q j)) / 2 + 2 * Real.exp (-B * x + B ^ 2 * (Q K - Q 0) / 2) / B
  rw [← range_eq_Ico] at lo hi
  --> lo : ∀ (x : ℝ), x + (∑ j ∈ range N, m j * (q (j + 1) - q j)) / 2 ≤ Phi β m q N 0 x
  --> hi : ∀ (x : ℝ), Phi B μ Q K 0 x ≤ x + (∑ j ∈ range K, μ j * (Q (j + 1) - Q j)) / 2 + …
  have lim := ((Real.tendsto_exp_atBot.comp (tendsto_atBot_add_const_right _ (B ^ 2 * (Q K - Q 0) / 2)
    (tendsto_id.const_mul_atTop_of_neg (neg_neg_of_pos hB)))).const_mul 2).div_const B
  --> lim : Tendsto (fun a => 2 * (Real.exp ∘ fun x => -B * id x + B ^ 2 * (Q K - Q 0) / 2) a / B) atTop (𝓝 (2 * 0 / B))
  simp only [mul_zero, zero_div, Function.comp_apply, id] at lim
  --> lim : Tendsto (fun a => 2 * Real.exp (-B * a + B ^ 2 * (Q K - Q 0) / 2) / B) atTop (𝓝 0)
  refine sub_nonpos.1 (ge_of_tendsto lim ?_)
  --> ⊢ ∀ᶠ (c : ℝ) in atTop, excess B μ Q K - excess β m q N ≤ 2 * Real.exp (-B * c + B ^ 2 * (Q K - Q 0) / 2) / B
  filter_upwards [eventually_ge_atTop |1 / 4|] with x hx
  --> x : ℝ;  hx : |1 / 4| ≤ x
  --> ⊢ excess B μ Q K - excess β m q N ≤ 2 * Real.exp (-B * x + B ^ 2 * (Q K - Q 0) / 2) / B
  unfold excess
  --> ⊢ Phi B μ Q K 0 (1 / 4) - (∑ k ∈ range K, μ k * (Q (k + 1) - Q k)) / 2 - (Phi β m q N 0 (1 / 4) - (∑ k ∈ range N, m k * (q (k + 1) - q k)) / 2) ≤ …
  linarith [h _ x (hx.trans (le_abs_self x)), lo x, hi x]

lemma excess_eq (h0 : Q 0 = 0) : excess ((K + 1) * w) (fun j => (j + 1) * w) Q K =
    psi (fun j => (j + 1) * w) Q K (1 / 4) + w / 2 * ∑ l ∈ range K, Q (l + 1) := by
  have : ∑ j ∈ range K, (j + 1) * w * (Q (j + 1) - Q j) =
      (K + 1) * w * Q K - w * ∑ l ∈ range K, Q (l + 1) := by
    induction K with
    --> ⊢ ∑ j ∈ range 0, (↑j + 1) * w * (Q (j + 1) - Q j) = (↑0 + 1) * w * Q 0 - w * ∑ l ∈ range 0, Q (l + 1)
    | zero => simp [h0]
    --> ih : ∑ j ∈ range K, (↑j + 1) * w * (Q (j + 1) - Q j) = (↑K + 1) * w * Q K - w * ∑ l ∈ range K, Q (l + 1)
    --> ⊢ ∑ j ∈ range (K + 1), (↑j + 1) * w * (Q (j + 1) - Q j) = (↑(K + 1) + 1) * w * Q (K + 1) - w * ∑ l ∈ range (K + 1), Q (l + 1)
    | succ K ih => rw [sum_range_succ, sum_range_succ, ih]; push_cast; /-> ⊢ (↑K + 1) * w * Q K - w * ∑ l ∈ range K, Q (l + 1) + (↑K + 1) * w * (Q (K + 1) - Q K) = (↑K + 1 + 1) * w * Q (K + 1) - w * (∑ l ∈ range K, Q (l + 1) + Q (K + 1)) -/ ring
  rw [excess, psi, this]
  --> ⊢ Phi ((↑K + 1) * w) (fun j => (↑j + 1) * w) Q K 0 (1 / 4) - ((↑K + 1) * w * Q K - w * ∑ l ∈ range K, Q (l + 1)) / 2 = Phi ((↑K + 1) * w) (fun j => (↑j + 1) * w) Q K 0 (1 / 4) - (↑K + 1) * w * Q K / 2 + w / 2 * ∑ l ∈ range K, Q (l + 1)
  ring

theorem tangent (hS : Side η β w N k0 m q r) (hm : ∀ k < k0, m k = m 0) (hκ : Cut w m N κ)
    (hk0 : ∀ l, k0 ≤ κ l) (hw : 0 < w) (hβ : β ≤ (K + 1) * w) :
    Tangent K w (fun l => q (κ l)) (fun l => r (κ l) - η)
      (excess β m q N - w / 2 * ∑ l ∈ range K, q (κ l)) := by
  intro Q hQ0 hQ
  --> Q : ℕ → ℝ;  hQ0 : Q 0 = 0;  hQ : Monotone Q
  --> ⊢ Phi ((↑K + 1) * w) (fun j => (↑j + 1) * w) Q K 0 (1 / 4) - (↑K + 1) * w * Q K / 2 ≤ excess β m q N - w / 2 * ∑ l ∈ range K, q (κ l) + w / 2 * ∑ l ∈ range K, max ((fun l => r (κ l) - η) l * ((fun l => q (κ l)) l - Q (l + 1))) ((fun l => q (κ l)) l - Q (l + 1))
  have h : Stairs (fun j => (j + 1) * w) Q :=
    ⟨fun j => by positivity, fun i j h => by gcongr, hQ0, hQ⟩
  have hqs : Monotone fun l => q (κ l) := fun _ _ h => hS.sched.q_mono (hκ.mono h) (hκ.le _)
  have h0 : 0 ≤ q (κ 0) := hS.q_zero ▸ hS.sched.q_mono (Nat.zero_le _) (hκ.le 0)
  have hκ0 : 0 < κ 0 := (Nat.pos_of_ne_zero (by rintro rfl; linarith [hS.q_zero, hS.q_k0])).trans_le (hk0 0)
  have hN := hκ0.trans_le (hκ.le 0)
  --> hN : 0 < N
  have gain := slide_gain (K := K) h hqs h0 (fun l => r (κ l) - η) fun hs hF H l =>
    (hS.ov_ge _ (hκ.le l)).trans ((hκ.dom hS.sched hS.q_zero hβ hs hF.Q_zero H).ov_le hF hm
      (hS.sched.m_pos 0 hN) ((hκ.lt_iff 0 0 hN).1 hκ0) hS.q_k0 (hk0 l) (hκ.le l))
  --> gain : ∑ l ∈ range K, ((↑(l + 1) + 1) * w - (↑l + 1) * w) * ((r (κ l) - η) * (Q (l + 1) - slide Q (fun l => q (κ l)) 0 (l + 1))) ≤ 2 * (psi (fun j => (↑j + 1) * w) (slide Q (fun l => q (κ l)) 0) K (1 / 4) - psi (fun j => (↑j + 1) * w) Q K (1 / 4))
  have h' := h.slide hqs h0 le_rfl
  --> h' : Stairs (fun j => (↑j + 1) * w) (slide Q (fun l => q (κ l)) 0)
  have e (l : ℕ) : slide Q (fun l => q (κ l)) 0 (l + 1) = min (Q (l + 1)) (q (κ l)) := by simp [slide]
  generalize slide Q (fun l => q (κ l)) 0 = Q' at gain h' e
  --> Q' : ℕ → ℝ
  --> gain : ∑ l ∈ range K, ((↑(l + 1) + 1) * w - (↑l + 1) * w) * ((r (κ l) - η) * (Q (l + 1) - Q' (l + 1))) ≤ 2 * (psi (fun j => (↑j + 1) * w) Q' K (1 / 4) - …)
  --> h' : Stairs (fun j => (↑j + 1) * w) Q';  e : ∀ (l : ℕ), Q' (l + 1) = min (Q (l + 1)) (q (κ l))
  obtain ⟨Φ, E, hF⟩ := h'.exists_flow K
  --> Φ : ℝ → ℝ → ℝ;  E : ℝ → (ℝ → ℝ) → ℝ → ℝ;  hF : Flow (fun j => (↑j + 1) * w) Q' K Φ E
  have hE := ((hκ.dom hS.sched hS.q_zero hβ le_rfl hF.Q_zero (by simp [e])).flatter hF N.zero_le).ei
  --> hE : EI fun x => Φ (q 0 + 0) x - Phi β m q N 0 x
  rw [hS.q_zero, add_zero, hF.Φ_zero] at hE
  --> hE : EI fun x => psi (fun j => (↑j + 1) * w) Q' K x - Phi β m q N 0 x
  unfold psi at hE
  --> hE : EI fun x => Phi ((fun j => (↑j + 1) * w) K) (fun j => (↑j + 1) * w) Q' K 0 x - (fun j => (↑j + 1) * w) K * Q' K / 2 - Phi β m q N 0 x
  have ex := excess_le hS.sched (h'.sched K) fun x y hxy => by linarith [hE x y hxy]
  --> ex : excess ((↑K + 1) * w) (fun j => (↑j + 1) * w) Q' K ≤ excess β m q N
  rw [excess_eq h'.Q_zero] at ex
  --> ex : psi (fun j => (↑j + 1) * w) Q' K (1 / 4) + w / 2 * ∑ l ∈ range K, Q' (l + 1) ≤ excess β m q N
  have cone : ∑ l ∈ range K, (q (κ l) - Q' (l + 1) - (r (κ l) - η) * (Q (l + 1) - Q' (l + 1))) ≤
      ∑ l ∈ range K, max ((r (κ l) - η) * (q (κ l) - Q (l + 1))) (q (κ l) - Q (l + 1)) := by
    refine sum_le_sum fun l _ => ?_
    --> l : ℕ;  x✝ : l ∈ range K  ⊢ q (κ l) - Q' (l + 1) - … ≤ …
    rcases min_choice (Q (l + 1)) (q (κ l)) with H | H <;> rw [e, H]
    --> H : min (Q (l + 1)) (q (κ l)) = Q (l + 1)
    --> ⊢ q (κ l) - Q (l + 1) - (r (κ l) - η) * (Q (l + 1) - Q (l + 1)) ≤ …
    · exact le_max_of_le_right (by linarith)
    --> H : min (Q (l + 1)) (q (κ l)) = q (κ l)
    --> ⊢ q (κ l) - q (κ l) - (r (κ l) - η) * (Q (l + 1) - q (κ l)) ≤ …
    · exact le_max_of_le_left (by linarith)
  grw [← cone]
  --> ⊢ … ≤ … + w / 2 * ∑ l ∈ range K, (q (κ l) - Q' (l + 1) - (r (κ l) - η) * (Q (l + 1) - Q' (l + 1)))
  rw [sum_sub_distrib, sum_sub_distrib]
  --> ⊢ … ≤ … + w / 2 * (∑ x ∈ range K, q (κ x) - ∑ x ∈ range K, Q' (x + 1) - ∑ x ∈ range K, (r (κ x) - η) * (Q (x + 1) - Q' (x + 1)))
  have hμ (l : ℕ) : ((l + 1 : ℕ) + 1) * w - (l + 1) * w = w := by push_cast; /-> ⊢ (↑l + 1 + 1) * w - (↑l + 1) * w = w -/ ring
  simp only [hμ, ← mul_sum, psi] at gain ex
  --> ex : Phi ((↑K + 1) * w) (fun j => (↑j + 1) * w) Q' K 0 (1 / 4) - (↑K + 1) * w * Q' K / 2 + w / 2 * ∑ l ∈ range K, Q' (l + 1) ≤ excess β m q N
  --> gain : w * ∑ i ∈ range K, (r (κ i) - η) * (Q (i + 1) - Q' (i + 1)) ≤ 2 * (Phi ((↑K + 1) * w) (fun j => (↑j + 1) * w) Q' K 0 (1 / 4) - (↑K + 1) * w * Q' K / 2 - (Phi ((↑K + 1) * w) (fun j => (↑j + 1) * w) Q K 0 (1 / 4) - (↑K + 1) * w * Q K / 2))
  linarith

/-- A slightly sharper form of `StmtUpper`. -/
theorem sharp (und : StmtUND) {V η β1 β2 d1 d2 : ℝ} (hC : Cert V η β1 β2 d1 d2) :
    GUpper (V + 7 * η + β2 * (d1 + η) * (d2 + η)) :=
  upper_of_tangent und hC tangent

theorem result (und : StmtUND) : StmtUpper := fun _ _ _ _ _ _ => sharp und

-- Left out here: 269 repetitive declarations (Deg, mono, const, …, result).
end SG.U1
end





theorem SG.upper_of_facts (F : Facts) : Upper Numerics.upper := by
  obtain ⟨V, η, β1, β2, d1, d2, cert, h, -⟩ := SG.Pol.result F
  --> V η β1 β2 d1 d2 : ℝ;  cert : Cert V η β1 β2 d1 d2
  --> h : V + 7 * η + β2 * (d1 + η) * (d2 + η) ≤ Numerics.upper
  exact le_trans (SG.Univ.upper _ (SG.U1.result SG.UND.result _ _ _ _ _ _ cert)) h

end

theorem main : Facts → Upper (2.68938687747723473182182482) :=
  SG.upper_of_facts
```
